# SiO¹⁸⁺: fourth level: bounds proved in Lean

## Problem

I want rigorous lower and upper bounds on the fourth lowest energy level, in hartree, of SiO¹⁸⁺ with its nuclei 1.5 bohr apart, among states with the symmetry ³Σ⁺ (total spin 1, orbital angular momentum 0 about the axis, even under reflection in a plane that contains the axis). Each multiplet counts as one level. The Hamiltonian is the nonrelativistic Coulomb one, with fixed point nuclei, and the energy includes their repulsion. The Lean file below gives their positions in bohr.

## Result

The exact value is between -176.4251057533 and -176.4250558394. The bounds differ by 2.8e-7 of the size of the lower one.

## The claim in Lean 4

```lean
import Mathlib

open MeasureTheory

abbrev Space := EuclideanSpace ℝ (Fin 3)

/-- `N` quantum particles: their masses, their potential energy, and a condition on their wave function. -/
structure Particles (N : ℕ) where
  mass : Fin N → ℝ
  potential : (Fin N → Space) → ℝ
  Allowed : ((Fin N → Space) → ℝ) → Prop

def Particles.IsState {N : ℕ} (S : Particles N) (ψ : (Fin N → Space) → ℝ) : Prop :=
  ContDiff ℝ (⊤ : ℕ∞) ψ ∧ HasCompactSupport ψ ∧ S.Allowed ψ ∧ ∫ x, ψ x ^ 2 = 1

noncomputable def kinetic {N : ℕ} (mass : Fin N → ℝ) (ψ : (Fin N → Space) → ℝ)
    (x : Fin N → Space) : ℝ :=
  ∑ i, ∑ k, fderiv ℝ ψ x (Pi.single i (EuclideanSpace.single k 1)) ^ 2 / (2 * mass i)

noncomputable def Particles.energy {N : ℕ} (S : Particles N) (ψ : (Fin N → Space) → ℝ) : ℝ :=
  ∫ x, (kinetic S.mass ψ x + S.potential x * ψ x ^ 2)

noncomputable def Particles.groundEnergy {N : ℕ} (S : Particles N) : ℝ :=
  sInf (S.energy '' {ψ | S.IsState ψ})

/-- The Pauli principle for electrons, of which the first `up` have spin up and the rest spin down. -/
def Pauli {N : ℕ} (up : ℕ) (ψ : (Fin N → Space) → ℝ) : Prop :=
  ∀ i j : Fin N, i ≠ j → (i.val < up ↔ j.val < up) → ∀ x, ψ (x ∘ Equiv.swap i j) = -ψ x

/-- The Coulomb energy of electrons at `x`, among nuclei given as (charge, position). -/
noncomputable def coulomb {N : ℕ} (nuclei : List (ℝ × Space)) (x : Fin N → Space) : ℝ :=
  ∑ i, ((∑ j ∈ Finset.Iio i, 1 / ‖x i - x j‖) - (nuclei.map fun n => n.1 / ‖x i - n.2‖).sum)

/-- The Coulomb repulsion of the nuclei, with each pair counted once. -/
noncomputable def nuclearRepulsion : List (ℝ × Space) → ℝ
  | [] => 0
  | n :: rest => (rest.map fun m => n.1 * m.1 / ‖n.2 - m.2‖).sum + nuclearRepulsion rest

/-- `N` electrons, `up` of them with spin up, among fixed nuclei. -/
noncomputable def molecule (N up : ℕ) (nuclei : List (ℝ × Space)) : Particles N where
  mass _ := 1
  potential x := coulomb nuclei x + nuclearRepulsion nuclei
  Allowed := Pauli up

/-- The same particles, with a further condition on their wave function. -/
def Particles.restrict {N : ℕ} (S : Particles N) (P : ((Fin N → Space) → ℝ) → Prop) : Particles N :=
  { S with Allowed := fun ψ => S.Allowed ψ ∧ P ψ }

/-- The same particles, with `V` added to their potential energy. -/
def Particles.perturb {N : ℕ} (S : Particles N) (V : (Fin N → Space) → ℝ) : Particles N :=
  { S with potential := fun x => S.potential x + V x }

/-- The energy levels, by the min-max principle. They are counted from 0, with multiplicity. -/
noncomputable def Particles.level {N : ℕ} (S : Particles N) (k : ℕ) : ℝ :=
  sInf {E | ∃ ψ : Fin (k + 1) → (Fin N → Space) → ℝ, ∀ c : Fin (k + 1) → ℝ, ∑ a, c a ^ 2 = 1 →
    S.IsState (∑ a, c a • ψ a) ∧ S.energy (∑ a, c a • ψ a) ≤ E}

noncomputable def mean {N : ℕ} (f ψ : (Fin N → Space) → ℝ) : ℝ :=
  ∫ x, f x * ψ x ^ 2

/-- The value of `A` in the ground state, or its least value if there are several: the lower limit of
`A ψ` as the energy of `ψ` tends to the lowest. -/
noncomputable def Particles.groundValue {N : ℕ} (S : Particles N) (A : ((Fin N → Space) → ℝ) → ℝ) : ℝ :=
  sSup {a | ∃ ε > 0, ∀ ψ, S.IsState ψ → S.energy ψ ≤ S.groundEnergy + ε → a ≤ A ψ}

/-- Fock's condition that the spin can't be raised. With `Pauli up`, it makes the total spin exactly `up - N / 2`. -/
def PureSpin {N : ℕ} (up : ℕ) (ψ : (Fin N → Space) → ℝ) : Prop :=
  ∀ j : Fin N, up ≤ j.val → ∀ x, ψ x = ∑ i : Fin N with i.val < up, ψ (x ∘ Equiv.swap i j)

/-- Applying `g` to all the positions at once multiplies `ψ` by `s`. -/
def HasSign {N : ℕ} (g : Space → Space) (s : ℝ) (ψ : (Fin N → Space) → ℝ) : Prop :=
  ∀ x, ψ (g ∘ x) = s * ψ x

noncomputable def rotateAboutZ (θ : ℝ) (r : Space) : Space :=
  !₂[Real.cos θ * r 0 - Real.sin θ * r 1, Real.sin θ * r 0 + Real.cos θ * r 1, r 2]

/-- `ψ` combines only the total orbital angular momenta `m` and `-m` about the z axis. -/
def HasAxialMomentum {N : ℕ} (m : ℕ) (ψ : (Fin N → Space) → ℝ) : Prop :=
  ∀ θ x, ψ (rotateAboutZ θ ∘ x) + ψ (rotateAboutZ (-θ) ∘ x) = 2 * Real.cos (m * θ) * ψ x

noncomputable def nuclei : List (ℝ × Space) :=
  [(14, !₂[0, 0, -0.545]), (8, !₂[0, 0, 0.955])]

noncomputable def states : Particles 4 :=
  (molecule 4 3 nuclei).restrict fun ψ =>
    PureSpin 3 ψ ∧
    HasAxialMomentum 0 ψ ∧
    HasSign (fun r => !₂[r 0, -r 1, r 2]) 1 ψ

noncomputable def quantity : ℝ :=
  states.level 3

def Claim (bound : ℝ) : Prop :=
  bound ≤ quantity
```

## Numerical facts

These assertions were checked in ball arithmetic. The proof assumes them, as the proposition `Facts` about exact real numbers, with their definitions in the namespace `Numerics`. A body of `...` stands for an array in the certificate.

```python
bits = 896
#PART Na
# Grids, interpolation and the Poisson basis, in the spheroidal coordinates t = 2/(xi+1) (axis 0) and eta (axis 1).
def deg() -> Nat: ...
def MG(g: Nat) -> Nat: ...
def node(g: Nat, ax: Nat, i: Nat) -> Real: ...
dg = deg()
D = 2 * dg + 12
MX = MG(0)
def NN(g: Nat) -> Nat:
    return (g + 1) * D
assert all(-real(ax) < node(g, ax, i) and node(g, ax, i) < 1 and all(node(g, ax, j) < node(g, ax, i) for j in range(i)) for g in range(3) for ax in range(2) for i in range(NN(g)))
@table(3, 2, 3 * D, 3 * D)
def pw(g: Nat, ax: Nat, i: Nat, k: Nat) -> Real:
    return node(g, ax, i) ** k
@table(3, 2, 3 * D + 1, 3 * D + 1)
def om(g: Nat, ax: Nat, n: Nat, k: Nat) -> Real:
    return (real(1) if k == 0 else real(0)) if n == 0 else (real(0) if k == 0 else om(g, ax, n - 1, k - 1)) - node(g, ax, n - 1) * om(g, ax, n - 1, k)
@table(3, 2, 3 * D)
def nw(g: Nat, ax: Nat, i: Nat) -> Real:
    return prod(real(1) if j == i else node(g, ax, i) - node(g, ax, j) for j in range(NN(g)))
@table(3, 2, 3 * D, 3 * D)
def Lc(g: Nat, ax: Nat, i: Nat, k: Nat) -> Real:
    return sum(pw(g, ax, i, j) * om(g, ax, NN(g), k + 1 + j) for j in range(NN(g) - k)) / nw(g, ax, i)
def sqa(ax: Nat, x: Real) -> Real:
    return sqrt(1 - x ** (ax + 1))
@table(3, 2, 3 * D, MX)
def sqp(g: Nat, ax: Nat, i: Nat, M: Nat) -> Real:
    return sqa(ax, node(g, ax, i)) ** M
@table(2, MX, 3 * D + MX)
def Mom(ax: Nat, j: Nat, k: Nat) -> Real:
    return sum(choose(j, i) * (-1) ** i * ((1 - (-real(ax)) ** (k + (ax + 1) * i + 1)) / (k + (ax + 1) * i + 1)) for i in range(j + 1))
def Lam0(g: Nat, ax: Nat, M: Nat, j: Nat, i: Nat) -> Real:
    return sum(Lc(g, ax, i, k) * Mom(ax, (M + 1) // 2, k + j + (1 - ax) * M) for k in range(NN(g))) / (pw(g, ax, i, 1 - ax) * sqp(g, ax, i, M % 2))
@table(2, MX, D, D)
def Lam(ax: Nat, M: Nat, i: Nat, j: Nat) -> Real:
    return Lam0(0, ax, M, j, i)
@table(2, 3 * D)
def wq(ax: Nat, i: Nat) -> Real:
    return Lam0(2, ax, 0, 0, i)
def BB(M: Nat, K: Nat) -> Real:
    return (K + 2 * M + 1) * (K + M + 1)
@table(MX, D, D, D)
def rc(M: Nat, l: Nat, K: Nat, j: Nat) -> Real:
    return real(0) if K < j else (real(1) if j == l else real(0)) if j <= l else rc(M, l, K, j - 1) * (BB(M, j - 1) - BB(M, K)) / ((j - l) * (j + l + 2 * M + 1))
@table(MX, D, D)
def ec(M: Nat, l: Nat, j: Nat) -> Real:
    return real(0) if l < j else (real(1) if j == l % 2 else real(0)) if j < 2 else ec(M, l, j - 2) * (real((j - 2) * (j - 2 + 2 * M + 1)) - l * (l + 2 * M + 1)) / (j * (j - 1))
def vt(g: Nat, M: Nat, l: Nat, K: Nat, i: Nat) -> Real:
    return sqp(g, 0, i, M) * sum(rc(M, l, K, j) * pw(g, 0, i, j + M + 1) for j in range(K + 1))
def ve(g: Nat, M: Nat, l: Nat, i: Nat) -> Real:
    return sqp(g, 1, i, M) * sum(ec(M, l, j) * pw(g, 1, i, j) for j in range(l + 1))
@table(MX, D, D, D)
def rt(M: Nat, l: Nat, K: Nat, i: Nat) -> Real:
    return sum(rc(M, l, K, j) * Lam(0, M, i, j) for j in range(K + 1)) if l <= K and 2 * K + 3 * M + 4 <= 2 * D else real(0)
@table(MX, D, D)
def rs(M: Nat, l: Nat, i: Nat) -> Real:
    return sum(ec(M, l, j) * Lam(1, M, i, j) for j in range(l + 1))
@table(MX, D)
def nre(M: Nat, l: Nat) -> Real:
    return sum(ve(0, M, l, i) * rs(M, l, i) for i in range(D))
@table(MX, D, D)
def nrt(M: Nat, l: Nat, K: Nat) -> Real:
    return sum(node(0, 0, i) * vt(0, M, l, K, i) * rt(M, l, K, i) for i in range(D)) * nre(M, l) if l <= K and 2 * K + 3 * M + 4 <= 2 * D else real(1)
assert all(0 < nrt(M, l, K) for M in range(MX) for l in range(D) for K in range(D))
# Moments and weights for integrands with an extra 1/(rA rB).
@table(2, 2 * D + 2)
def Hm(p: Nat, n: Nat) -> Real:
    return sum(1 / real(i + 1) ** (p + 1) for i in range(n))
@table(2 * D + 1, 2 * D + 1)
def Bk(i: Nat, j: Nat) -> Real:
    return pi ** 2 / 6 - Hm(1, i) if i == j else (Hm(0, i) - Hm(0, j)) / (real(i) - j)
@table(2 * D, 2 * D)
def mu(k: Nat, l: Nat) -> Real:
    return 2 * (pi ** 2 / 8 if k == 0 else mu(k - 1, l)) - Bk(k, 0) if l == 0 else (1 - (-1) ** (l - 1)) / 2 * sum(real(2) ** j * (-1) ** (l - 1 - j) * choose(l - 1, j) * Bk(k, j) for j in range(l))
@table(2, 2 * D, 2 * D)
def ws1(g: Nat, j: Nat, k: Nat) -> Real:
    return sum(Lc(g, 1, j, l) * mu(k, l) for l in range(NN(g)))
def Jf(t: Real, e: Real) -> Real:
    return (2 / t - 1) ** 2 - e ** 2
def mf(u: Nat, t: Real, e: Real) -> Real:
    return real(1) if u == 0 else 9 / 16 * ((2 / t - 1) ** 2 + e ** 2 - 1) if u == 1 else 3 / 4 * (2 / t - 1) * e if u == 2 else 3 / 2 * sqrt(1 - t) / t * sqrt(1 - e ** 2) if u == 3 else 1 / Jf(t, e)
@table(3, 5, 3 * D, 3 * D)
def mv(g: Nat, u: Nat, i: Nat, j: Nat) -> Real:
    return mf(u, node(g, 0, i), node(g, 1, j))
# The kinds of integral are 0: two electrons, 1: the same with a singular density, 2: a chain of three, 3: an overlap.
@table(4, 3 * D, 3 * D)
def Wk(kd: Nat, i: Nat, j: Nat) -> Real:
    g = kd % 3
    J = Jf(node(g, 0, i), node(g, 1, j))
    return (J if kd == 0 else wq(0, i) * wq(1, j) * (J / node(g, 0, i)) if kd == 2 else sum(Lc(g, 0, i, k) * ws1(g, j, k) for k in range(NN(g))) / node(g, 0, i) * J ** 2) if i < NN(g) and j < NN(g) else real(0)
#PART Nb
# Orbitals. Those of one family are orthonormalized exactly.
def sz(i: Nat) -> Nat: ...
def dm(b: Nat) -> Nat: ...
def org(b: Nat) -> Nat: ...
def eps(b: Nat) -> Real: ...
def oc(b: Nat, l: Nat, n: Nat) -> Real: ...
def fs(f: Nat) -> Nat: ...
def bf(b: Nat) -> Nat: ...
nB = sz(0)
nF = sz(1)
FN = sz(2)
def mb(b: Nat) -> Nat:
    return min(dm(b), 15)
@table(sz(3), dg + 1, dg + 1, dg + 1)
def jaco(m: Nat, l: Nat, k: Nat, n: Nat) -> Real:
    lo = max(l, sz(4) - m)
    be = 2 * (lo + m) + 6
    return (-1) ** (n + k - lo) * choose(n + be, n + lo - k) * choose(n + m + be + k - lo, k - lo) if lo <= k and k <= n + lo else real(0)
@table(sz(3), dg + 1, dg + 1)
def lege(m: Nat, j: Nat, l: Nat) -> Real:
    h = (l - j) // 2
    return (-1) ** h * choose(l + m, h) * choose(2 * (l + m - h), l + m) * choose(j + m, m) if j <= l and (l + j) % 2 == 0 else real(0)
@table(nB, dg + 1, dg + 1)
def raw1(b: Nat, k: Nat, l: Nat) -> Real:
    return sum(jaco(mb(b), l, k, n) * oc(b, l, n) for n in range(dg + 1 - l)) if l <= k else real(0)
@table(nB, dg + 1, dg + 1)
def raw(b: Nat, k: Nat, j: Nat) -> Real:
    return sum(lege(mb(b), j, l) * raw1(b, k, l) for l in range(k + 1)) if j <= k and 2 * k + 3 * mb(b) <= 2 * dg else real(0)
def tfn(j: Nat, m: Nat, k: Nat, t: Real) -> Real:
    return t ** k if j == 0 else k * t ** k / t if j == 1 else k * (real(k) - 2 * real(m) - 1 - (real(k) - m) * t) * t ** k
def efn(j: Nat, m: Nat, l: Nat, e: Real) -> Real:
    return e ** l if j == 0 else l * e ** (l - 1) if j == 1 else l * ((real(l) - 1) * e ** (l - 2) - (real(l) + 2 * real(m) + 1) * e ** l)
@table(3, 3, sz(3), 3 * D, dg + 1)
def tft(g: Nat, a: Nat, m: Nat, i: Nat, k: Nat) -> Real:
    return tfn(a, m, k + (2 * m + 5), node(g, 0, i))
@table(3, 3, sz(3), 3 * D, dg + 1)
def eft(g: Nat, a: Nat, m: Nat, j: Nat, l: Nat) -> Real:
    return efn(a, m, l, node(g, 1, j))
@table(3, sz(3), 3 * D, 3 * D)
def rp(g: Nat, m: Nat, i: Nat, j: Nat) -> Real:
    return mv(g, 3, i, j) ** m
@table(fs(nF), D, dg + 1)
def rv1(b: Nat, i: Nat, l: Nat) -> Real:
    return sum(raw(b, k, l) * tft(0, 0, mb(b), i, k) for k in range(dg + 1))
@table(fs(nF), D, D)
def rv(b: Nat, i: Nat, j: Nat) -> Real:
    m = mb(b)
    return rp(0, m, i, j) * sum(rv1(b, i, l) * eft(0, 0, m, j, l) for l in range(dg + 1))
def fn(f: Nat) -> Nat:
    return fs(f + 1) - fs(f)
cc = 27 / 16 * pi
@table(nF, FN, FN)
def G0(f: Nat, p: Nat, q: Nat) -> Real:
    return cc * sum(Wk(3, i, j) * (rv(fs(f) + p, i, j) * rv(fs(f) + q, i, j)) for i in range(D) for j in range(D)) if p < fn(f) and q <= p else real(0)
@table(nF, FN, FN)
def Ch(f: Nat, p: Nat, q: Nat) -> Real:
    return (sqrt(G0(f, p, q) - sum(Ch(f, p, j) * Ch(f, p, j) for j in range(q))) if p <= q else (G0(f, p, q) - sum(Ch(f, p, j) * Ch(f, q, j) for j in range(q))) / Ch(f, q, q)) if p < fn(f) and q <= p else real(0)
@table(nF, FN, dg + 1, dg + 1)
def gs(f: Nat, p: Nat, k: Nat, l: Nat) -> Real:
    return (raw(fs(f) + p, k, l) - sum(Ch(f, p, j) * gs(f, j, k, l) for j in range(p))) / Ch(f, p, p) if p < fn(f) else real(0)
assert all(0 < Ch(f, p, p) and mb(fs(f) + p) == mb(fs(f)) for f in range(nF) for p in range(fn(f)))
def fam(b: Nat) -> Nat:
    return bf(b) + 1 if bf(b) < nF and fs(bf(b)) <= b and b < fs(bf(b) + 1) else 0
@table(nB, dg + 1, dg + 1)
def co(b: Nat, k: Nat, l: Nat) -> Real:
    return raw(b, k, l) if fam(b) == 0 else gs(bf(b), b - fs(bf(b)), k, l)
# An id is 16 * orbital + operator.
def zo(o: Nat) -> Real:
    return 3 / 4 if o == 0 else -(3 / 4)
def opf(op: Nat, b: Nat, t: Real, e: Real, z: Real, r: Real, iJ: Real, P: Real, A: Real, B: Real, L: Real) -> Real:
    xi = 2 / t - 1
    T = -(8 / 9) * L * iJ
    H = T - (4 / 3 * (22 * xi - 6 * e) * iJ + eps(b)) * P
    def Pr() -> Real:
        return 16 / 9 * (-t * (2 - t) / 2 * A - e * B) * iJ
    def Pz() -> Real:
        return 4 / 3 * (-2 * e * (1 - t) * A + xi * (1 - e ** 2) * B) * iJ
    w = z + zo(0 if op < 3 else 1 if 10 < op else org(b))
    return H if op == 7 else T if op == 10 else w * P if op == 1 or op == 11 else (r ** 2 + w ** 2) * P if op == 2 or op == 12 else r * P if op == 3 or op == 4 else (r ** 2 + w ** 2) * H - (real(mb(b)) + 1) * P - r ** 2 * Pr() - w * Pz() if op == 5 else Pz() - 2 * w * H if op == 6 else r * (Pr() / 2 - H) + mb(b) * P / r if op == 8 else r * (Pr() / 2 - H) if op == 9 else P
def jg(s: Nat) -> Nat: ...
def jb(s: Nat) -> Nat: ...
def jt(s: Nat) -> Nat: ...
def jsl(g: Nat, b: Nat, a: Nat) -> Nat: ...
def ev1(g: Nat, b: Nat, a: Nat, i: Nat, l: Nat) -> Real:
    m = mb(b)
    return sum(co(b, k, l) * tft(g, a, m, i, k) for k in range(dg + 1))
@table(sz(5), 3 * D, dg + 1)
def ev2(s: Nat, i: Nat, l: Nat) -> Real:
    return ev1(jg(s), jb(s), jt(s), i, l) if i < NN(jg(s)) else real(0)
def ev3(g: Nat, b: Nat, a: Nat, c: Nat, i: Nat, j: Nat) -> Real:
    s = jsl(g, b, a)
    m = mb(b)
    return sum(ev2(s, i, l) * eft(g, c, m, j, l) for l in range(dg + 1)) if jg(s) == g and jb(s) == b and jt(s) == a else sum(ev1(g, b, a, i, l) * eft(g, c, m, j, l) for l in range(dg + 1))
def kg(s: Nat) -> Nat: ...
def kb(s: Nat) -> Nat: ...
def ksl(g: Nat, b: Nat) -> Nat: ...
def ev4(g: Nat, b: Nat, a: Nat, i: Nat, j: Nat) -> Real:
    return ev3(g, b, 2, 0, i, j) + ev3(g, b, 0, 2, i, j) if a == 3 else ev3(g, b, a % 2, a // 2, i, j)
@table(sz(6), 4, 3 * D, 3 * D)
def ev5(s: Nat, a: Nat, i: Nat, j: Nat) -> Real:
    return ev4(kg(s), kb(s), a, i, j) if i < NN(kg(s)) and j < NN(kg(s)) else real(0)
def ev6(g: Nat, b: Nat, a: Nat, i: Nat, j: Nat) -> Real:
    s = ksl(g, b)
    return ev5(s, a, i, j) if kg(s) == g and kb(s) == b else ev4(g, b, a, i, j)
def pv(g: Nat, o: Nat, i: Nat, j: Nat) -> Real:
    b = o // 16
    op = o % 16
    return rp(g, mb(b), i, j) * (ev6(g, b, 0, i, j) if op == 0 else opf(op, b, node(g, 0, i), node(g, 1, j), mv(g, 2, i, j), mv(g, 3, i, j), mv(g, 4, i, j), ev6(g, b, 0, i, j), real(0) if op == 7 or op == 10 else ev6(g, b, 1, i, j), real(0) if op == 7 or op == 10 else ev6(g, b, 2, i, j), ev6(g, b, 3, i, j)))
def sing(o: Nat) -> Nat:
    return 1 if 5 <= o % 16 and o % 16 <= 10 else 0
# The potential of r12 is a combination of Coulomb potentials.
def acl(n: Nat, M: Nat) -> Nat:
    return 0 if n == 0 else 1 if M == 0 else 2
def an(c: Nat) -> Nat:
    return 1 if c == 0 else 4 if c == 1 else 2
def asu(c: Nat, a: Nat) -> Nat:
    return 3 if c == 2 else a % 4
def atu(c: Nat, a: Nat) -> Nat:
    return 1 - a if c == 1 and a < 2 else asu(c, a)
def atc(c: Nat, a: Nat) -> Real:
    return -2 if 2 <= a else -1 if c == 2 and a == 1 else real(1)
def aM(c: Nat, M: Nat, a: Nat) -> Nat:
    return (M + 1 if a == 0 else M - 1) if c == 2 else 1 if a == 3 else M
def asc(c: Nat, M: Nat) -> Real:
    return 1 / (2 * real(M)) if c == 2 else real(1)
#PART Nc
# Fixed point: n stands for n / 2^61 - 1.
def fmul(a: Nat, b: Nat) -> Nat:
    return min(2 * ((a // 2147483648) * (b // 2147483648)) + ((a // 2147483648) * (b % 2147483648) + (a % 2147483648) * (b // 2147483648)) // 1073741824 + 4611686018427387904 - a - b, 4611686018427387904)
def fin(n: Nat, s: Nat) -> Nat:
    return min((s + 144115188075855872 - n * 144115188075855872) * 16, 4611686018427387904)
def bis(x: Real, k: Nat, w: Nat, lo: Nat) -> Nat:
    return lo if k == 0 else bis(x, k - 1, w // 2, lo if x < lo + w // 2 else lo + w // 2)
def cv(x: Real) -> Nat:
    return bis((x + 1) * 2305843009213693952 + 0.3, 62, 4611686018427387904, 0)
def bad(n: Nat) -> Nat:
    return 0 if 1 < n and n < 4611686018427387903 else 1
def sgm(g: Nat, ax: Nat, i: Nat) -> Real: ...
def tau(g: Nat, ax: Nat, i: Nat) -> Real: ...
def Tn(M: Nat, l: Nat, K: Nat) -> Real: ...
def An(M: Nat, l: Nat) -> Real: ...
def nu(u: Nat) -> Real: ...
def tn(g: Nat, c: Nat) -> Real: ...
def gain(g: Nat, c: Nat) -> Nat: ...
def onr(o: Nat) -> Real: ...
def og(s: Nat) -> Nat: ...
def oi(s: Nat) -> Nat: ...
def osl(g: Nat, o: Nat) -> Nat: ...
assert all(0 < sgm(g, ax, i) and 0 < tau(g, ax, i) for g in range(3) for ax in range(2) for i in range(NN(g))) and all(0 < Tn(M, l, K) and 0 < An(M, l) for M in range(MX) for l in range(D) for K in range(D)) and all(0 < nu(u) for u in range(6)) and all(0 < tn(g, c) and 0 < gain(g, c) and gain(g, c) <= 10000 for g in range(3) for c in range(3)) and all(0 < Wk(2, i, j) for i in range(NN(2)) for j in range(NN(2))) and D <= 120
@table(3, 3 * D, 3 * D)
def so(g: Nat, i: Nat, j: Nat) -> Real:
    return sqrt(Jf(node(g, 0, i), node(g, 1, j)) * sgm(g, 0, i) * sgm(g, 1, j)) / node(g, 0, i)
@table(sz(7), 3 * D, 3 * D)
def ob(s: Nat, i: Nat, j: Nat) -> Nat:
    return cv(pv(og(s), oi(s), i, j) * so(og(s), i, j) / onr(oi(s))) if i < NN(og(s)) and j < NN(og(s)) else 0
assert all(0 < onr(oi(s)) and all(bad(ob(s, i, j)) == 0 for i in range(NN(og(s))) for j in range(NN(og(s)))) and sum((real(ob(s, i, j)) / 2305843009213693952 - 1) ** 2 for i in range(NN(og(s))) for j in range(NN(og(s)))) <= 0.999 for s in range(sz(7)))
@table(4, D, D)
def msr(u: Nat, i: Nat, j: Nat) -> Nat:
    return cv(node(0, 0, i) ** 2 * mv(0, u, i, j) / nu(u))
def ut(g: Nat, M: Nat, l: Nat, K: Nat, i: Nat) -> Real:
    return rt(M, l, K, i) if g == 0 else vt(g, M, l, K, i)
def ue(g: Nat, M: Nat, l: Nat, j: Nat) -> Real:
    return rs(M, l, j) if g == 0 else ve(g, M, l, j)
def tu(g: Nat, ax: Nat, i: Nat) -> Real:
    return sgm(0, ax, i) if g == 0 else tau(g, ax, i)
def nK(M: Nat, l: Nat) -> Nat:
    return (2 * D - 2 - 3 * M) // 2 - l
@table(3, MX, D, 3 * D, D)
def tb(g: Nat, M: Nat, l: Nat, i: Nat, k: Nat) -> Nat:
    return cv(ut(g, M, l, l + k, i) / (tu(g, 0, i) * Tn(M, l, l + k))) if M < MG(g) and i < NN(g) and k < nK(M, l) else 2
@table(3, MX, 3 * D, D)
def eb(g: Nat, M: Nat, j: Nat, l: Nat) -> Nat:
    return cv(ue(g, M, l, j) / (tu(g, 1, j) * An(M, l))) if M < MG(g) and j < NN(g) else 2
def cf(M: Nat, l: Nat, K: Nat) -> Real:
    return 9 / 4 * pi / BB(M, K) / nrt(M, l, K)
def wr(M: Nat, l: Nat, K: Nat) -> Real:
    return cf(M, l, K) * (Tn(M, l, K) * An(M, l)) ** 2 / nu(4)
@table(MX, D, D)
def wb(M: Nat, l: Nat, k: Nat) -> Nat:
    return cv(wr(M, l, l + k)) if k < nK(M, l) else 2
def fW(g: Nat, i: Nat, j: Nat) -> Real:
    return sqrt(Wk(2, i, j)) / so(2, i, j) if g == 2 else Wk(g, i, j) / so(g, i, j) ** 2
@table(3, 3, 4, 3 * D, 3 * D)
def mt(g: Nat, c: Nat, a: Nat, i: Nat, j: Nat) -> Nat:
    return cv(fW(g, i, j) * tu(g, 0, i) * tu(g, 1, j) * atc(c, a) * mv(g, atu(c, a), i, j) * nu(asu(c, a)) / tn(g, c)) if a < an(c) and i < NN(g) and j < NN(g) else 2
@table(D, D)
def gw(i: Nat, j: Nat) -> Nat:
    return cv(Wk(3, i, j) / so(0, i, j) ** 2 / nu(5))
assert all(bad(msr(u, i, j)) == 0 and bad(gw(i, j)) == 0 for u in range(4) for i in range(D) for j in range(D))
assert all(bad(eb(g, M, i, l)) == 0 and all(bad(tb(g, M, l, i, k)) == 0 for k in range(D)) for M in range(MX) for g in range(3) for l in range(D) for i in range(NN(g)))
assert all(sum(abs(wr(M, l, l + k)) for l in range(nK(M, 0)) for k in range(nK(M, l))) <= 1 and all(bad(wb(M, l, k)) == 0 for l in range(D) for k in range(D)) for M in range(MX))
assert all(bad(mt(g, c, a, i, j)) == 0 for g in range(3) for c in range(3) for a in range(4) for i in range(NN(g)) for j in range(NN(g)))
# The integrals are listed in the data, and checked here in batches that share potentials.
def pn(p: Nat) -> Nat: ...
def pM(p: Nat) -> Nat: ...
def pp(p: Nat) -> Nat: ...
def pq(p: Nat) -> Nat: ...
def ia(x: Nat) -> Nat: ...
def ib(x: Nat) -> Nat: ...
def iu(x: Nat) -> Nat: ...
def iv(x: Nat) -> Nat: ...
def vman(x: Nat) -> Nat: ...
def vexp(x: Nat) -> Nat: ...
@table(64)
def ulp(k: Nat) -> Real:
    return 1 / real(4) ** k
def vtol(x: Nat) -> Real:
    return ulp(vexp(x))
def val(x: Nat) -> Real:
    return (real(vman(x)) if vman(x) % 2 == 0 else -real(vman(x) + 1)) * 0.75 * vtol(x)
def jk(kd: Nat) -> Nat: ...
def jp(n: Nat) -> Nat: ...
def ji(n: Nat) -> Nat: ...
def pcl(p: Nat) -> Nat:
    return acl(pn(p), pM(p))
def psc(g: Nat, p: Nat) -> Real:
    return nu(4) * tn(g, pcl(p)) * asc(pcl(p), pM(p)) * onr(pp(p)) * onr(pq(p)) / gain(g, pcl(p))
def per(g: Nat, p: Nat) -> Nat:
    return gain(g, pcl(p)) * (an(pcl(p)) * (45 * D ** 2))
def isc(kd: Nat, x: Nat) -> Real:
    return cc * onr(iu(x)) * onr(iv(x)) * (nu(5) if kd == 3 else psc(kd, ia(x)) * psc(kd, ib(x)) if kd == 2 else psc(kd, ia(x)))
def ier(kd: Nat, x: Nat) -> Real:
    return abs(isc(kd, x)) * (real(72 * NN(kd % 3) ** 2 + (1 if kd == 3 else per(kd, ia(x)) + 2 * per(kd, ib(x)) + 3 if kd == 2 else per(kd, ia(x)))) / 2305843009213693952)
def oko(g: Nat, o: Nat) -> Nat:
    return 0 if osl(g, o) < sz(7) and og(osl(g, o)) == g and oi(osl(g, o)) == o else 1
def okp(g: Nat, p: Nat) -> Nat:
    return 0 if oko(0, pp(p)) == 0 and oko(0, pq(p)) == 0 and sing(pp(p)) + sing(pq(p)) < 2 and pM(p) + 1 < MG(g) and pM(p) + 1 < MX else 1
def amp(w: Nat, x: Nat) -> Nat:
    return 2305843009213693952 + w * (x - 2305843009213693952) - w * (2305843009213693952 - x)
# Tables with one index are faster.
@table(MX * D * D)
def ebA(z: Nat) -> Nat:
    return eb(0, z // D // D, z % D, z // D % D)
@table(MX * D * D * D)
def tbA(z: Nat) -> Nat:
    return tb(0, z // D // D // D, z // D // D % D, z % D, z // D % D)
@table(MX * 9 * D * D * D)
def tbB(z: Nat) -> Nat:
    return tb(z // D // (3 * D) // D % 3, z // D // (3 * D) // D // 3, z // D // (3 * D) % D, z // D % (3 * D), z % D)
@table(MX * 9 * D * D)
def ebB(z: Nat) -> Nat:
    return eb(z // D // (3 * D) % 3, z // D // (3 * D) // 3, z // D % (3 * D), z % D)
def job(kd: Nat, n: Nat) -> Nat:
    g = kd % 3
    N = NN(g)
    p0 = jp(n)
    np = jp(n + 1) - p0
    nq = np * (an(pcl(p0)) if np == 1 else 4)
    @table(nq)
    def Mm(q: Nat) -> Nat:
        return aM(pcl(p0 + q % np), pM(p0 + q % np), q // np)
    @table(nq)
    def Ln(q: Nat) -> Nat:
        return nK(Mm(q), 0) if q // np < an(pcl(p0 + q % np)) else 0
    @table(np, D, D)
    def s0(p: Nat, i: Nat, j: Nat) -> Nat:
        return fmul(ob(osl(0, pp(p0 + p)), i, j), ob(osl(0, pq(p0 + p)), i, j))
    @table(nq * D * D)
    def s1(z: Nat) -> Nat:
        q = z // D // D
        i = z // D % D
        j = z % D
        return fmul(s0(q % np, i, j), msr(asu(pcl(p0 + q % np), q // np), i, j))
    @table(nq * D * D)
    def s2(z: Nat) -> Nat:
        q = z // D // D
        l = z // D % D
        x0 = (q * D + z % D) * D
        y0 = (Mm(q) * D + l) * D
        def mac(h: Nat) -> Nat:
            x = s1(x0 + h)
            y = ebA(y0 + h)
            return (min(2 * ((x // 2147483648) * (y // 2147483648)) + ((x // 2147483648) * (y % 2147483648) + (x % 2147483648) * (y // 2147483648)) // 1073741824 + 4611686018427387904 - x - y, 4611686018427387904) + 8) // 16
        return fin(D, sum(mac(j) for j in range(D))) if l < Ln(q) else 0
    @table(nq * D * D)
    def s3(z: Nat) -> Nat:
        q = z // D // D
        l = z // D % D
        k = z % D
        M = Mm(q)
        x0 = (q * D + l) * D
        y0 = ((M * D + l) * D + k) * D
        def mac(h: Nat) -> Nat:
            x = s2(x0 + h)
            y = tbA(y0 + h)
            return (min(2 * ((x // 2147483648) * (y // 2147483648)) + ((x // 2147483648) * (y % 2147483648) + (x % 2147483648) * (y // 2147483648)) // 1073741824 + 4611686018427387904 - x - y, 4611686018427387904) + 8) // 16
        return fmul(wb(M, l, k), fin(D, sum(mac(i) for i in range(D)))) if l + k < Ln(q) else 0
    @table(nq * N * D)
    def s4(z: Nat) -> Nat:
        q = z // D // N
        i = z // D % N
        l = z % D
        K = Ln(q) - l
        x0 = (q * D + l) * D
        y0 = (((Mm(q) * 3 + g) * D + l) * (3 * D) + i) * D
        def mac(h: Nat) -> Nat:
            x = s3(x0 + h)
            y = tbB(y0 + h)
            return (min(2 * ((x // 2147483648) * (y // 2147483648)) + ((x // 2147483648) * (y % 2147483648) + (x % 2147483648) * (y // 2147483648)) // 1073741824 + 4611686018427387904 - x - y, 4611686018427387904) + 8) // 16
        return fin(K, sum(mac(k) for k in range(K)))
    def s5(p: Nat, a: Nat, i: Nat, j: Nat) -> Nat:
        q = a * np + p
        K = Ln(q)
        x0 = (q * N + i) * D
        y0 = ((Mm(q) * 3 + g) * (3 * D) + j) * D
        def mac(h: Nat) -> Nat:
            x = s4(x0 + h)
            y = ebB(y0 + h)
            return (min(2 * ((x // 2147483648) * (y // 2147483648)) + ((x // 2147483648) * (y % 2147483648) + (x % 2147483648) * (y // 2147483648)) // 1073741824 + 4611686018427387904 - x - y, 4611686018427387904) + 8) // 16
        return fin(K, sum(mac(l) for l in range(K)))
    @table(np, N, N)
    def s6(p: Nat, i: Nat, j: Nat) -> Nat:
        c = pcl(p0 + p)
        return amp(gain(g, c), fin(an(c), sum((fmul(s5(p, a, i, j), mt(g, c, a, i, j)) + 8) // 16 for a in range(an(c)))))
    def one(x: Nat) -> Nat:
        a = ia(x) - p0
        b = ib(x) - p0
        u = osl(g, iu(x))
        v = osl(g, iv(x))
        return 0 if oko(g, iu(x)) == 0 and oko(g, iv(x)) == 0 and (kd == 3 or (p0 <= ia(x) and a < np)) and (kd != 2 or (p0 <= ib(x) and b < np)) and abs(isc(kd, x) * sum(real(sum(fmul(gw(i, j) if kd == 3 else fmul(s6(a, i, j), s6(b, i, j)) if kd == 2 else s6(a, i, j), fmul(ob(u, i, j), ob(v, i, j))) // 64 for j in range(N))) / 36028797018963968 - N for i in range(N)) - val(x)) <= vtol(x) else 1
    return sum(okp(g, p0 + p) + sum(bad(s6(p, i, j)) for i in range(N) for j in range(N)) for p in range(np)) + sum(one(ji(n) + x) for x in range(ji(n + 1) - ji(n)))
assert all(job(kd, jk(kd) + n) == 0 for kd in range(4) for n in range(jk(kd + 1) - jk(kd))) and all(jk(kd) <= jk(kd + 1) for kd in range(4))
#PART Nd
# Four-electron terms. A code is 2 * id + (1 for the complex conjugate). Integral 0 means "not listed", and 1 is the number 1.
nI = ji(jk(4))
def ikd(x: Nat) -> Nat:
    return 0 if x < ji(jk(1)) else 1 if x < ji(jk(2)) else 2 if x < ji(jk(3)) else 3
def short(e: Real) -> Real:
    return max(e, real(cv(e - 1) + 2) / 2305843009213693952)
@table(nI + 2)
def mid(x: Nat) -> Real:
    return real(1) if x < 2 else val(x - 2)
@table(nI + 2)
def mag(x: Nat) -> Real:
    return real(1) if x < 2 else abs(val(x - 2)) + short(ier(ikd(x - 2), x - 2)) + vtol(x - 2)
@table(32 * nB)
def ms(c: Nat) -> Nat:
    op = c // 2 % 16
    m = mb(c // 32) + (2 if op == 3 or op == 9 else 0 if op == 4 or op == 8 else 1)
    return 31 + m if c % 2 == 0 else 33 - m
@table(32 * nB)
def fa(c: Nat) -> Nat:
    return fam(c // 32) if c // 2 % 16 == 0 else 0
def zS(p: Nat, q: Nat) -> Nat:
    return 1 if ms(p) + ms(q) != 64 or (p // 2 != q // 2 and fa(p) != 0 and fa(p) == fa(q)) else 0
def dM(p: Nat, q: Nat) -> Nat:
    s = ms(p) + ms(q)
    return (s - 64) + (64 - s)
def pkey(n: Nat, M: Nat, p: Nat, q: Nat) -> Nat:
    return ((n * 4 + M % 7) * 32768 + p) * 32768 + q
def ikey(a: Nat, b: Nat, u: Nat, v: Nat) -> Nat:
    return a * 1073741824 + (u * 32768 + v + b * sz(14)) % 1073741789
@table(nI)
def keys(x: Nat) -> Nat:
    kd = ikd(x)
    return ikey(0 if kd == 3 else pkey(pn(ia(x)), pM(ia(x)), pp(ia(x)), pq(ia(x))), pkey(pn(ib(x)), pM(ib(x)), pp(ib(x)), pq(ib(x))) if kd == 2 else 0, iu(x), iv(x))
def search(key: Nat, lo: Nat, n: Nat) -> Nat:
    return lo if n < 2 else search(key, lo, n // 2) if key < keys(lo + n // 2) else search(key, lo + n // 2, n - n // 2)
def pis(x: Nat, n: Nat, p: Nat, q: Nat) -> Nat:
    return 1 if pn(x) == n and pM(x) == dM(p, q) and pp(x) == min(p // 2, q // 2) and pq(x) == max(p // 2, q // 2) else 0
def dkey(n: Nat, p: Nat, q: Nat) -> Nat:
    return pkey(n, dM(p, q), min(p // 2, q // 2), max(p // 2, q // 2))
def look(kd: Nat, u: Nat, v: Nat, n: Nat, p: Nat, q: Nat, k: Nat, r: Nat, s: Nat) -> Nat:
    x = search(ikey(0 if kd == 3 else dkey(n, p, q), dkey(k, r, s) if kd == 2 else 0, min(u // 2, v // 2), max(u // 2, v // 2)), ji(jk(kd)), ji(jk(kd + 1)) - ji(jk(kd)))
    return x + 2 if ji(jk(kd)) <= x and x < ji(jk(kd + 1)) and ikd(x) == kd and iu(x) == min(u // 2, v // 2) and iv(x) == max(u // 2, v // 2) and (kd == 3 or pis(ia(x), n, p, q) == 1) and (kd != 2 or pis(ib(x), k, r, s) == 1) and (kd % 2 == 1 or sing(u // 2) + sing(v // 2) < 2) else 0
@table(sz(13), sz(13))
def lSt(i: Nat, j: Nat) -> Nat:
    return look(3, 2 * oi(i), 2 * oi(j), 0, 0, 0, 0, 0, 0)
@table(32 * nB)
def lSi(u: Nat) -> Nat:
    return osl(0, u // 2) + 1 if oi(osl(0, u // 2)) == u // 2 else 0
def lS(u: Nat, v: Nat) -> Nat:
    i = lSi(u)
    j = lSi(v)
    return 0 if i == 0 or j == 0 else lSt(i - 1, j - 1)
def lE(n: Nat, u: Nat, v: Nat, p: Nat, q: Nat) -> Nat:
    x = look(sing(u // 2) * sing(v // 2), u, v, n, p, q, 0, 0, 0)
    return look(sing(p // 2) * sing(q // 2), p, q, n, u, v, 0, 0, 0) if x == 0 else x
def p4(md: Nat, c: Real, i: Nat, j: Nat, k: Nat, l: Nat) -> Real:
    y = mid(i) * mid(j) * mid(k) * mid(l)
    return c * y if md == 0 else real(1) if i == 0 or j == 0 or k == 0 or l == 0 else abs(c) * (mag(i) * mag(j) * mag(k) * mag(l) - abs(y))
def wop(c: Nat, op: Nat) -> Nat:
    return c // 32 * 32 + 2 * op + c % 2
def par(md: Nat, c: Real, n: Nat, a0: Nat, b0: Nat, a1: Nat, b1: Nat, a2: Nat, b2: Nat, a3: Nat, b3: Nat) -> Real:
    def sq2(w: Real, o: Nat, p: Nat) -> Real:
        return real(0) if zS(wop(a0, o), b0) == 1 or zS(wop(a1, p), b1) == 1 else p4(md, c * w, lS(wop(a0, o), b0), lS(wop(a1, p), b1), lS(a2, b2), lS(a3, b3))
    s = (a0 + a1) % 2
    return real(0) if zS(a2, b2) == 1 or zS(a3, b3) == 1 or ms(a0) + ms(b0) + ms(a1) + ms(b1) != 128 else (real(0) if zS(a0, b0) == 1 or zS(a1, b1) == 1 else p4(md, c, lS(a0, b0), lS(a1, b1), lS(a2, b2), lS(a3, b3))) if n == 2 else p4(md, c, lE(n - 1, a0, b0, a1, b1), 1, lS(a2, b2), lS(a3, b3)) if n == 1 or n == 3 else sq2(1, 2, 0) + sq2(1, 0, 2) + sq2(-2, 1, 1) + sq2(-1, 3, 4 - s) + sq2(-1, 4, 3 + s) if n == 4 and wop(a0, 0) == a0 and wop(a1, 0) == a1 else real(1)
def chain(md: Nat, c: Real, n: Nat, k: Nat, a0: Nat, b0: Nat, a1: Nat, b1: Nat, a2: Nat, b2: Nat, a3: Nat, b3: Nat) -> Real:
    return par(md, c, n + 1, a0, b0, a1, b1, a2, b2, a3, b3) if k == 1 else real(0) if zS(a3, b3) == 1 or ms(a0) + ms(b0) + ms(a1) + ms(b1) + ms(a2) + ms(b2) != 192 else p4(md, c, look(2, a0, b0, n, a1, b1, k, a2, b2), 1, 1, lS(a3, b3))
def apart(md: Nat, c: Real, n: Nat, k: Nat, a0: Nat, b0: Nat, a1: Nat, b1: Nat, a2: Nat, b2: Nat, a3: Nat, b3: Nat) -> Real:
    return par(md, c, n + 1, a0, b0, a1, b1, a2, b2, a3, b3) if k == 1 else real(0) if ms(a0) + ms(b0) + ms(a1) + ms(b1) != 128 or ms(a2) + ms(b2) + ms(a3) + ms(b3) != 128 else p4(md, c, lE(n, a0, b0, a1, b1), lE(k, a2, b2, a3, b3), 1, 1)
def eig(k: Nat) -> Nat: ...
def flip(c: Nat) -> Nat:
    return c // 2 * 2 + (1 - c % 2)
def proj(md: Nat, c: Real, n: Nat, k: Nat, a0: Nat, b0: Nat, a1: Nat, b1: Nat, a2: Nat, b2: Nat, a3: Nat, b3: Nat) -> Real:
    e = wop(eig(0), 0)
    f = flip(e)
    def go(i: Nat, j: Nat, u: Nat, v: Nat, x: Nat, y: Nat) -> Real:
        z = mid(i) * mid(j) * mid(u) * mid(v) * mid(x) * mid(y)
        return c * z if md == 0 else real(1) if i == 0 or j == 0 or u == 0 or v == 0 or x == 0 or y == 0 else abs(c) * (mag(i) * mag(j) * mag(u) * mag(v) * mag(x) * mag(y) - abs(z))
    return real(0) if zS(a2, b2) == 1 or zS(a3, b3) == 1 or (zS(a0, e) == 1 or zS(a1, e) == 1 if n == 1 else ms(a0) + ms(e) + ms(a1) + ms(e) != 128) or (zS(b0, f) == 1 or zS(b1, f) == 1 if k == 1 else ms(b0) + ms(f) + ms(b1) + ms(f) != 128) else go(lS(a0, e) if n == 1 else lE(n, a0, e, a1, e), lS(a1, e) if n == 1 else 1, lS(b0, f) if k == 1 else lE(k, b0, f, b1, f), lS(b1, f) if k == 1 else 1, lS(a2, b2), lS(a3, b3))
def leaf(md: Nat, c: Real, n: Nat, k: Nat, u0: Nat, u1: Nat, u2: Nat, a0: Nat, b0: Nat, a1: Nat, b1: Nat, a2: Nat, b2: Nat, a3: Nat, b3: Nat) -> Real:
    return par(md, c, n + k, a0, b0, a1, b1, a2, b2, a3, b3) if n == 1 or (u0 < 2 and u1 < 2) else (chain(md, c, n, k, a0, b0, a2, b2, a1, b1, a3, b3) if u2 < 2 else chain(md, c, n, k, a0, b0, a3, b3, a1, b1, a2, b2)) if u0 < 2 else (chain(md, c, n, k, a1, b1, a2, b2, a0, b0, a3, b3) if u2 < 2 else chain(md, c, n, k, a1, b1, a3, b3, a0, b0, a2, b2)) if u1 < 2 else apart(md, c, n, k, a2, b2, a3, b3, a0, b0, a1, b1)
# Lists of terms, as trees: list, first spectator, second spectator, pair.
def lof(x: Nat) -> Nat: ...
def sof(s: Nat) -> Nat: ...
def ssp(s: Nat) -> Nat: ...
def ssw(s: Nat) -> Nat: ...
def bof(b: Nat) -> Nat: ...
def bsp(b: Nat) -> Nat: ...
def tp(t: Nat) -> Nat: ...
def tq(t: Nat) -> Nat: ...
def tc(t: Nat) -> Real: ...
def prm(i: Nat) -> Real: ...
def vc(v: Nat, s: Nat, c: Nat, d: Nat) -> Nat:
    a = v % 5
    return c if v == 20 else wop(c, 7 if v == 2 + s else 10 if v == 6 + s else (5 + a if v // 5 == 2 + s else 0 if a == 0 else (a if org(d // 32) == 0 else a + 10) if a < 3 else a if (c + d) % 2 == 0 else 7 - a) if 10 <= v and s < 2 else 0)
def vw(v: Nat, t: Nat, r: Nat, s: Nat) -> Real:
    return tc(t) * (prm(0) - eps(tp(t) // 32) - eps(tq(t) // 32) - eps(r // 32) - eps(s // 32)) if v == 1 else tc(t)
def sp2(s: Nat, b: Nat) -> Nat:
    return bsp(b) if ssw(s) == 0 else ssp(s)
def sp3(s: Nat, b: Nat) -> Nat:
    return ssp(s) if ssw(s) == 0 else bsp(b)
# These sums are written as recursions, which skip their zero terms faster.
def zT(m: Nat, f: Nat, p: Nat, q: Nat) -> Nat:
    return 1 if m + ms(q) != 64 or (p // 2 != q // 2 and f != 0 and f == fa(q)) else 0
def kto(md: Nat, c: Real, v: Nat, a0: Nat, a1: Nat, r: Nat, s: Nat, i2: Nat, i3: Nat, m: Nat, f: Nat, o: Nat, i: Nat) -> Real:
    t = o + (i - 1)
    p = tp(t)
    q = tq(t)
    b0 = vc(v, 0, p, q)
    return real(0) if i == 0 else kto(md, c, v, a0, a1, r, s, i2, i3, m, f, o, i - 1) if zT(m, f, a0, b0) == 1 or zS(a1, vc(v, 1, q, p)) == 1 else kto(md, c, v, a0, a1, r, s, i2, i3, m, f, o, i - 1) + p4(md, c * vw(v, t, r, s), lS(a0, b0), lS(a1, vc(v, 1, q, p)), i2, i3)
def kblk(md: Nat, pr: Nat, c: Real, n: Nat, k: Nat, u0: Nat, u1: Nat, u2: Nat, a0: Nat, a1: Nat, a2: Nat, a3: Nat, v: Nat, b: Nat, r: Nat, s: Nat) -> Real:
    o = bof(b)
    b2 = vc(v, 2, r, 0)
    b3 = vc(v, 3, s, 0)
    def trm(t: Nat) -> Real:
        p = tp(t)
        q = tq(t)
        b0 = vc(v, 0, p, q)
        b1 = vc(v, 1, q, p)
        return proj(md, c * vw(v, t, r, s), n, k, a0, b0, a1, b1, a2, b2, a3, b3) if pr == 1 else leaf(md, c * vw(v, t, r, s), n, k, u0, u1, u2, a0, b0, a1, b1, a2, b2, a3, b3)
    return kto(md, c, v, a0, a1, r, s, lS(a2, b2), lS(a3, b3), ms(a0), fa(a0), o, bof(b + 1) - o) if pr != 1 and n == 1 and k == 1 else sum(trm(o + t) for t in range(bof(b + 1) - o))
def kbs(md: Nat, pr: Nat, c: Real, n: Nat, k: Nat, u0: Nat, u1: Nat, u2: Nat, a0: Nat, a1: Nat, a2: Nat, a3: Nat, v: Nat, w: Nat, z: Nat, u: Nat, m: Nat, f: Nat, o: Nat, i: Nat) -> Real:
    b = o + (i - 1)
    y = bsp(b)
    return real(0) if i == 0 else kbs(md, pr, c, n, k, u0, u1, u2, a0, a1, a2, a3, v, w, z, u, m, f, o, i - 1) if (n == 1 or 2 <= u) and (zT(m, f, a2, vc(v, 2, y, 0)) if w == 0 else zT(m, f, a3, vc(v, 3, y, 0))) == 1 else kbs(md, pr, c, n, k, u0, u1, u2, a0, a1, a2, a3, v, w, z, u, m, f, o, i - 1) + kblk(md, pr, c, n, k, u0, u1, u2, a0, a1, a2, a3, v, b, y if w == 0 else z, z if w == 0 else y)
def kss(md: Nat, pr: Nat, c: Real, n: Nat, k: Nat, u0: Nat, u1: Nat, u2: Nat, a0: Nat, a1: Nat, a2: Nat, a3: Nat, v: Nat, u3: Nat, m2: Nat, f2: Nat, m3: Nat, f3: Nat, o: Nat, i: Nat) -> Real:
    s = o + (i - 1)
    w = ssw(s)
    z = ssp(s)
    return real(0) if i == 0 else kss(md, pr, c, n, k, u0, u1, u2, a0, a1, a2, a3, v, u3, m2, f2, m3, f3, o, i - 1) if (n == 1 or 2 <= (u3 if w == 0 else u2)) and (zT(m3, f3, a3, vc(v, 3, z, 0)) if w == 0 else zT(m2, f2, a2, vc(v, 2, z, 0))) == 1 else kss(md, pr, c, n, k, u0, u1, u2, a0, a1, a2, a3, v, u3, m2, f2, m3, f3, o, i - 1) + kbs(md, pr, c, n, k, u0, u1, u2, a0, a1, a2, a3, v, w, z, u2 if w == 0 else u3, m2 if w == 0 else m3, f2 if w == 0 else f3, sof(s), sof(s + 1) - sof(s))
def ket(md: Nat, pr: Nat, c: Real, n: Nat, k: Nat, u0: Nat, u1: Nat, u2: Nat, u3: Nat, a0: Nat, a1: Nat, a2: Nat, a3: Nat, x: Nat, v: Nat) -> Real:
    return kss(md, pr, c, n, k, u0, u1, u2, a0, a1, a2, a3, v, u3, ms(a2), fa(a2), ms(a3), fa(a3), lof(x), lof(x + 1) - lof(x))
def pos(t: Nat, s: Nat) -> Nat:
    return (t // 1000 if s == 0 else t // 100 if s == 1 else t // 10 if s == 2 else t) % 10 % 4
def sym(y: Nat) -> Nat:
    return 123 if y < 2 else 1023 if y < 4 else 1203 if y < 6 else 2103 if y < 8 else 2013 if y < 10 else 213
def inv(y: Nat, t: Nat, p: Nat) -> Nat:
    return 0 if pos(y, pos(t, 0)) == p else 1 if pos(y, pos(t, 1)) == p else 2 if pos(y, pos(t, 2)) == p else 3
def sel(u: Nat, a: Nat, b: Nat, c: Nat, d: Nat) -> Nat:
    return a if u == 0 else b if u == 1 else c if u == 2 else d
#ITEMS
# Digits: list, variant (2), kernel, weight, placement (4).
def item(c: Nat, j: Nat) -> Nat:
    return (160123 if j == 0 else 100162301 if j == 1 else 200260123 if j == 2 else 300262301) if c == 0 else (1160123 if j == 0 else 2100123 if j == 1 else 3100123 if j == 2 else 4100123 if j == 3 else 5100123 if j == 4 else 201260123 if j == 5 else 204200123 if j == 6 else 205200123 if j == 7 else 420100123 if j == 8 else 101162301 if j == 9 else 102102301 if j == 10 else 103102301 if j == 11 else 104102301 if j == 12 else 105102301 if j == 13 else 301262301 if j == 14 else 304202301 if j == 15 else 305202301 if j == 16 else 520102301) if c == 1 else (420160123 if j == 0 else 210000123 if j == 1 else 211000123 if j == 2 else 212000123 if j == 3 else 213000123 if j == 4 else 214000123 if j == 5 else 215000123 if j == 6 else 216000123 if j == 7 else 217000123 if j == 8 else 218000123 if j == 9 else 219000123) if c == 2 else (520162301 if j == 0 else 310002301 if j == 1 else 311002301 if j == 2 else 312002301 if j == 3 else 313002301 if j == 4 else 314002301 if j == 5 else 315002301 if j == 6 else 316002301 if j == 7 else 317002301 if j == 8 else 318002301 if j == 9 else 319002301) if c == 3 else (600160123 if j == 0 else 200240123 if j == 1 else 420220123 if j == 2 else 210140123 if j == 3 else 211140123 if j == 4 else 212140123 if j == 5 else 213140123 if j == 6 else 214140123 if j == 7 else 215140123 if j == 8 else 216140123 if j == 9 else 217140123 if j == 10 else 218140123 if j == 11 else 219140123) if c == 4 else (700162301 if j == 0 else 300242301 if j == 1 else 520222301 if j == 2 else 310142301 if j == 3 else 311142301 if j == 4 else 312142301 if j == 5 else 313142301 if j == 6 else 314142301 if j == 7 else 315142301 if j == 8 else 316142301 if j == 9 else 317142301 if j == 10 else 318142301 if j == 11 else 319142301) if c == 5 else (140123 if j == 0 else 122103 if j == 1 else 141203 if j == 2 else 200222103 if j == 3 else 200241203 if j == 4 else 100142301 if j == 5 else 100121302 if j == 6 else 100141320 if j == 7 else 300242301 if j == 8 else 300221302 if j == 9 else 300241320 if j == 10 else 600100123 if j == 11 else 800160123 if j == 12 else 800161023) if c == 6 else (140123 if j == 0 else 100142301 if j == 1 else 100120321 if j == 2 else 100121302 if j == 3 else 200240123 if j == 4 else 300220321 if j == 5 else 300221302 if j == 6 else 700102301 if j == 7 else 900100213) if c == 7 else (122103 if j == 0 else 120213 if j == 1 else 200222103 if j == 2 else 200220213 if j == 3 else 900160213)
def nit(c: Nat) -> Nat:
    return 4 if c == 0 else 18 if c == 1 else 11 if c == 2 else 11 if c == 3 else 13 if c == 4 else 13 if c == 5 else 14 if c == 6 else 9 if c == 7 else 5
#END
def irole(c: Nat, j: Nat) -> Nat:
    return item(c, j) // 100000000
def iw(c: Nat, j: Nat) -> Real:
    return real(item(c, j) // 10000 % 10) / 3 - 1
def ipl(c: Nat, j: Nat) -> Nat:
    return item(c, j) % 10000
# A modifier is 0 to 3 for the kinetic energy of that electron, 4 for 1/r12, 5 for nothing, and 6 for r12.
def ivr(c: Nat, m: Nat, j: Nat) -> Nat:
    return 6 + inv(123, ipl(c, j), m) if m < 4 else item(c, j) // 1000000 % 100
def ikn(c: Nat, m: Nat, j: Nat) -> Nat:
    return item(c, j) // 100000 % 10 + (5 if m < 4 else m) - 5
def bra(md: Nat, pr: Nat, y: Nat, c: Nat, m: Nat, j: Nat, k: Nat, d: Nat, e: Nat, l: Nat) -> Real:
    v = ivr(c, m, j)
    n = ikn(c, m, j)
    x = 10 * k + irole(c, j)
    def it(i: Nat) -> Real:
        w = iw(c, j) * iw(d, i) * (-1) ** (y // 2)
        u0 = inv(sym(y), ipl(c, j), pos(ipl(d, i), 0))
        u1 = inv(sym(y), ipl(c, j), pos(ipl(d, i), 1))
        u2 = inv(sym(y), ipl(c, j), pos(ipl(d, i), 2))
        u3 = inv(sym(y), ipl(c, j), pos(ipl(d, i), 3))
        n2 = ikn(d, e, i)
        v2 = ivr(d, e, i)
        x2 = 10 * l + irole(d, i)
        def trm(t: Nat, r: Nat, s: Nat) -> Real:
            def a(u: Nat) -> Nat:
                z = sel(u, vc(v, 0, tp(t), tq(t)), vc(v, 1, tq(t), tp(t)), vc(v, 2, r, 0), vc(v, 3, s, 0))
                return flip(z) if y % 2 == 0 else z
            return ket(md, pr, w * vw(v, t, r, s), n, n2, u0, u1, u2, u3, a(u0), a(u1), a(u2), a(u3), x2, v2)
        def blk(b: Nat, r: Nat, s: Nat) -> Real:
            return sum(trm(bof(b) + t, r, s) for t in range(bof(b + 1) - bof(b)))
        def sup(s: Nat) -> Real:
            return sum(blk(sof(s) + b, sp2(s, sof(s) + b), sp3(s, sof(s) + b)) for b in range(sof(s + 1) - sof(s)))
        return sum(sup(lof(x) + s) for s in range(lof(x + 1) - lof(x)))
    return sum(it(i) for i in range(nit(d)))
def fb(f: Nat) -> Nat:
    return 1 if f == 3 else 0 if f < 5 else f - 3 if f < 9 else 5 if f == 9 else f // 2 + 1
def fk(f: Nat) -> Nat:
    return f + 2 if f < 2 else 1 if f == 2 else fb(f)
def fm(f: Nat) -> Nat:
    return 6 if f == 5 or f == 6 else 4 if f == 7 or f == 8 else 0 if f == 11 else 2 if f == 13 else 3 if f == 15 else 5
def fy(f: Nat) -> Nat:
    return 12 if f < 5 else 2 if f == 10 or f == 11 else 4
nL = sz(8)
@table(16, 2, 20, 12, nL + 3, nL + 3)
def Q1(f: Nat, md: Nat, j: Nat, y: Nat, k: Nat, l: Nat) -> Real:
    pr = 1 if f == 9 else 0
    return real(0) if fy(f) <= y else (bra(md, pr, y, fb(f), fm(f), j, k, fk(f), 5, l) if j < nit(fb(f)) else real(0)) if l <= k else (bra(md, pr, y, fk(f), 5, j, l, fb(f), fm(f), k) if j < nit(fk(f)) and not (fb(f) == fk(f) and fm(f) == 5) else real(0))
@table(16, 2, nL + 3, nL + 3)
def Q2(f: Nat, md: Nat, k: Nat, l: Nat) -> Real:
    return sum((Q1(f, md, j, y, l, k) if k < l and fb(f) == fk(f) and fm(f) == 5 else Q1(f, md, j, y, k, l)) for y in range(fy(f)) for j in range(nit(fb(f) if l <= k else fk(f))))
assert all(Q2(f, 1, k, l) < 1 for f in range(16) for k in range(nL + 3) for l in range(nL + 3))
#PART Ne
# Counting the one-electron levels below prm(2), by cell averages in each spheroidal coordinate.
def cx(ax: Nat, k: Nat) -> Real: ...
def cnr(m: Nat) -> Nat: ...
def cal(m: Nat) -> Real: ...
def cd(m: Nat, r: Nat) -> Real: ...
def ce(m: Nat, r: Nat, k: Nat) -> Real: ...
def cr(k: Nat) -> Nat: ...
def cg(k: Nat, l: Nat) -> Real: ...
NC = sz(9)
nE = sz(10)
P2 = -(9 / 8) * prm(2)
def ch(ax: Nat, k: Nat) -> Real:
    return cx(ax, k + 1) - cx(ax, k)
def cp(ax: Nat, k: Nat) -> Real:
    return (cx(0, k) - 1) * (cx(0, k - 1) + 1) if ax == 0 else 1 - cx(1, k) ** 2
def cq(ax: Nat, m: Nat, k: Nat) -> Real:
    a = cx(ax, k)
    b = cx(ax, k + 1)
    lo = min(a ** 2, 2 * a * b - a ** 2)
    hi = max(a ** 2, b ** 2)
    return real(m) ** 2 / (hi - 1 + 1 / 10000) + P2 * lo - 33 * b if ax == 0 else real(m) ** 2 / (1 - lo + 1 / 10000) - P2 * hi + 9 * a
def ck(ax: Nat, k: Nat) -> Real:
    return 2 * prm(3) * cp(ax, k) / (ch(ax, k - 1) + ch(ax, k)) if 0 < k and k < NC else real(0)
assert 0 < NC and cx(0, 0) == 1 and cx(1, 0) == -1 and cx(1, NC) == 1 and 6 <= cx(0, NC) and 6.5 <= P2 and P2 <= 9 and 0 <= prm(3) and all(0 < ch(ax, k) and 240 * ch(ax, k) ** 2 <= (1 - prm(3)) * max(cp(ax, k), cp(ax, k + 1)) and all(24 * real(ax) - 42 <= cq(ax, m, k) for m in range(8)) for ax in range(2) for k in range(NC))
def tri(ax: Nat, m: Nat, s: Real, i: Nat, j: Nat) -> Real:
    return (ck(ax, i) + ck(ax, i + 1) + (cq(ax, m, i) + s) * ch(ax, i) if i == j else real(0)) - (ck(ax, j) if j == i + 1 else real(0)) - (ck(ax, i) if i == j + 1 else real(0))
assert all(psd(NC, lambda i, j: (ch(0, i) if i == j else real(0)) - sum(ce(m, r, i) * ce(m, r, j) for r in range(cnr(m)))) and psd(NC, lambda i, j: tri(0, m, -cal(m), i, j) + sum(cd(m, r) * (ce(m, r, i) * ce(m, r, j)) for r in range(cnr(m)))) and psd(NC, lambda i, j: tri(1, m, cal(m), i, j)) for m in range(8))
def cm(k: Nat) -> Nat: ...
def cof(s: Nat) -> Nat: ...
def am(s: Nat) -> Nat:
    return (s - 7) + (7 - s)
assert all(cof(s) <= cof(s + 1) and cof(s + 1) <= nE and all(cm(cof(s) + k) == s for k in range(cof(s + 1) - cof(s))) and all(psd(NC, lambda i, j: tri(1, am(s), cal(am(s)) - cd(am(s), r), i, j) + sum(cg(cof(s) + k, i) * cg(cof(s) + k, j) if cr(cof(s) + k) == r else real(0) for k in range(cof(s + 1) - cof(s)))) for r in range(cnr(am(s)))) for s in range(15))
#PART Nf
# The index of the base operator. prm: 0 lower energy, 1 upper energy, 4 residual, 5 shift, 6 and 7 core repulsion.
def dp(k: Nat) -> Nat: ...
def det(t: Nat, s: Nat) -> Nat: ...
def eg(k: Nat) -> Nat:
    return wop(eig(k), 0)
def dep(k: Nat) -> Real:
    return prm(2) - eps(eig(k) // 32)
def rsd(k: Nat) -> Nat:
    return lS(flip(wop(eig(k), 7)), wop(eig(k), 7))
assert 0 < prm(4) and sum(mag(rsd(k)) for k in range(nE)) <= prm(4) ** 2 and all(rsd(k) != 0 and fa(eg(k)) != 0 and 2 * prm(4) < dep(k) and 1000 * (dep(k) ** 2 / (dep(k) - 2 * prm(4))) <= dp(k) and all(k == l or zS(flip(eg(k)), eg(l)) == 1 for l in range(nE)) for k in range(nE))
def dq(k: Nat) -> Nat:
    return dp(k) if k < nE else 0
assert 0 < nE and real(sz(11)) <= 1000 * (4 * (prm(2) - prm(4)) - prm(0) - prm(5)) and all(not (p <= q and q <= r) or (q < nE and (p == q or q == r)) or all(dq(p) + dq(q) + dq(r) + dq(s) <= sz(11) + (sz(12) if p == 0 and s == 0 else 0) or (r < nE and s < nE and (ms(eg(p)) + ms(eg(q)) + ms(eg(r)) + ms(eg(s)) != 128 or (p == 0 and s == 0 and (eg(q) == flip(eg(r)) or 0 < sum(1 if det(t, 0) == q and det(t, 1) == r else 0 for t in range(nL + 3)))))) for s in range(nE + 1)) for p in range(nE + 1) for q in range(nE + 1) for r in range(nE + 1))
iaa = lE(2, flip(eg(0)), eg(0), flip(eg(0)), eg(0))
assert ms(eg(0)) == 32 and iaa != 0 and all(0 < prm(5 + i) for i in range(14)) and prm(6) * mag(iaa) <= 1 and real(sz(12)) / 1000 * (1 / prm(6) + 1 / prm(7)) <= 1 and 1 / prm(8) + 1 / prm(9) + 1 / prm(10) <= 1 and 1 / prm(11) + 1 / prm(12) <= 1 and 1 / prm(13) + 1 / prm(14) + 1 / prm(15) <= 1
def mz(t: Nat, r: Nat, s: Nat) -> Nat:
    return 0 if ms(wop(tp(t), 0)) + ms(wop(tq(t), 0)) + ms(wop(r, 0)) + ms(wop(s, 0)) == 128 else 1
def mzs(x: Nat) -> Nat:
    return sum(mz(bof(sof(lof(x) + s) + b) + t, sp2(lof(x) + s, sof(lof(x) + s) + b), sp3(lof(x) + s, sof(lof(x) + s) + b)) for s in range(lof(x + 1) - lof(x)) for b in range(sof(lof(x) + s + 1) - sof(lof(x) + s)) for t in range(bof(sof(lof(x) + s) + b + 1) - bof(sof(lof(x) + s) + b)))
assert prm(1) <= prm(0) + prm(5) and all(mzs(10 * k + r) == 0 for k in range(nL + 3) for r in range(4))
def wK(f: Nat) -> Real:
    return real(1) if f < 2 else -1 if f == 2 else -(1 / 3) if f == 5 or f == 6 else real(0)
def wgt(sd: Nat, f: Nat) -> Real:
    return wK(f) - (1 / prm(5) if f == 3 else 3 * prm(7) * (prm(8) if f == 9 else prm(9) if f == 12 else prm(10) if f == 14 else real(0))) if sd == 0 else -wK(f) - (prm(0) - prm(1) if f == 4 else 3 * (prm(11) if f == 7 else prm(13) if f == 8 else prm(12) * prm(16) if f == 10 else prm(12) / (2 * prm(16)) if f == 11 else prm(14) * prm(17) if f == 12 else prm(14) / (2 * prm(17)) if f == 13 else prm(15) * prm(18) if f == 14 else prm(15) / (2 * prm(18)) if f == 15 else real(0)))
def tix(sd: Nat, i: Nat) -> Nat:
    return i if sd == 0 or i == 0 else nL - 1 + i
def tnum(sd: Nat) -> Nat:
    return nL if sd == 0 else 4
def Mmid(sd: Nat, i: Nat, j: Nat) -> Real:
    return sum(wgt(sd, f) * (Q2(f, 0, tix(sd, i), tix(sd, j)) / fy(f)) for f in range(16))
def Mrad(sd: Nat, i: Nat, j: Nat) -> Real:
    return sum(abs(wgt(sd, f)) * (Q2(f, 1, tix(sd, i), tix(sd, j)) / fy(f)) for f in range(16))
assert 0 < nL and all(psd(tnum(sd), lambda i, j: Mmid(sd, i, j) - (1 / 1000000000000 + sum((Mrad(sd, i, l) + Mrad(sd, l, i)) / 2 * ((real(1000) if l == 0 else real(1)) / (real(1000) if i == 0 else real(1))) for l in range(tnum(sd))) if i == j else real(0))) for sd in range(2))
#PART Ng
assert -176.4251057533 <= prm(0) + 224 / 3 and prm(1) + 224 / 3 < -176.4250558394
```

The certificate's arrays, by value or by size: deg = 28; dm: 1381; org: 1381; eps: 1381; oc: 1381 × 29 × 29; fs: 132; bf: 1381; eig: 61; lof: 171; sof: 1101; bof: 7300; ssp: 1101; ssw: 1101; bsp: 7299; tp: 41375; tq: 41375; tc: 41375; sz = [1381, 131, 42, 8, 4, 2337, 66, 2989, 14, 360, 61, 222410, 5063, 2624, 865561803]; prm: 19; vexp: 1626929; vman: 1626929; jg: 2337; jb: 2337; jt: 2337; kg: 66; kb: 66; jsl: 3 × 1381 × 3; ksl: 3 × 1381; og: 2989; oi: 2989; osl: 3 × 22096; onr: 22096; MG = [12, 8, 5]; node: 3 × 2 × 204; sgm: 3 × 2 × 204; tau: 3 × 2 × 204; Tn: 12 × 68 × 68; An: 12 × 68; nu = [1.001, 2.26, 0.76, 0.58, 25.329609258183766, 0.47546062373618003]; tn: 3 × 3; gain = [[8, 41, 26], [19, 116, 28], [12, 66, 162]]; pn: 59893; pM: 59893; pp: 59893; pq: 59893; ia: 1626929; ib: 1626929; iu: 1626929; iv: 1626929; jk = [0, 55667, 58207, 58208, 58408]; jp: 58409; ji: 58409; cx: 2 × 361; cnr = [4, 3, 3, 2, 1, 0, 0, 0]; cal: 8; cd: 8 × 12; ce: 8 × 12 × 360; cm: 61; cr: 61; cg: 61 × 360; cof = [0, 0, 0, 0, 1, 4, 11, 22, 39, 50, 57, 60, 61, 61, 61, 61]; det: 17 × 2; dp: 61.

## Proof

Comments that start with `-->` or `/->` are Lean's own output: what is new in the first goal and its hypotheses before the next tactic, apart from very long entries. In them, … is a subterm that hasn't changed since that goal or hypothesis was last shown.

```lean
-- Left out here: 6 repetitive declarations (FNa, FNb, FNc, …, FNf).
open MeasureTheory Filter Topology Set ComplexConjugate
noncomputable section
namespace LG
section ip
variable {X : Type*} [MeasureSpace X] {f g h : X → ℂ}
def L2 (f : X → ℂ) : Prop := MemLp f 2
def ic (f g : X → ℂ) : ℂ := ∫ x, conj (f x) * g x
def ip (f g : X → ℂ) : ℝ := (ic f g).re
def mulR (V : X → ℝ) : (X → ℂ) →ₗ[ℂ] (X → ℂ) where
  toFun f := fun x => V x * f x
  map_add' f g := by ext; /-> x✝ : X  ⊢ ↑(V x✝) * (f + g) x✝ = ((fun x => ↑(V x) * f x) + fun x => ↑(V x) * g x) x✝ -/ simp [mul_add]
  map_smul' c f := by ext; simp; /-> x✝ : X  ⊢ ↑(V x✝) * (c * f x✝) = c * (↑(V x✝) * f x✝) -/ ring
omit [MeasureSpace X] in
lemma mulR_apply (V : X → ℝ) (f : X → ℂ) (x : X) : mulR V f x = V x * f x := rfl
lemma L2.add (hf : L2 f) (hg : L2 g) : L2 (f + g) := MemLp.add hf hg
lemma L2.sub (hf : L2 f) (hg : L2 g) : L2 (f - g) := MemLp.sub hf hg
lemma L2.neg (hf : L2 f) : L2 (-f) := MemLp.neg hf
lemma L2.zero : L2 (0 : X → ℂ) := MemLp.zero
lemma L2.smul (c : ℂ) (hf : L2 f) : L2 (c • f) := MemLp.const_smul hf c
lemma L2.rsmul (c : ℝ) (hf : L2 f) : L2 (c • f) := MemLp.const_smul hf c
lemma L2.sum {ι : Type*} (s : Finset ι) {f : ι → X → ℂ} (hf : ∀ i, L2 (f i)) : L2 (∑ i ∈ s, f i) :=
  memLp_finset_sum' s fun i _ => hf i
syntax "ltwo" : tactic
macro_rules | `(tactic| ltwo) => `(tactic| with_reducible first
  | assumption
  | exact L2.zero
  | (apply L2.add <;> ltwo)
  | (apply L2.sub <;> ltwo)
  | (apply L2.neg; ltwo)
  | (apply L2.smul; ltwo)
  | (apply L2.rsmul; ltwo)
  | (apply L2.sum; intro _; ltwo)
  | (apply_assumption -exfalso -symm <;> ltwo))
lemma L2.cj (hf : L2 f) : L2 (fun x => conj (f x)) := MemLp.star hf
lemma L2.imul (hf : L2 f) (hg : L2 g) : Integrable (fun x => f x * g x) := MemLp.integrable_mul hf hg
lemma L2.int (hf : L2 f) (hg : L2 g) : Integrable (fun x => conj (f x) * g x) := hf.cj.imul hg
open Classical in
def toL (f : X → ℂ) : Lp ℂ 2 (volume : Measure X) := if h : MemLp f 2 then h.toLp f else 0
lemma toL_eq (hf : L2 f) : toL f = MemLp.toLp f hf := dif_pos hf
lemma toL_add (hf : L2 f) (hg : L2 g) : toL (f + g) = toL f + toL g := by
  rw [toL_eq hf, toL_eq hg, toL_eq (hf.add hg)]; /-> ⊢ MemLp.toLp (f + g) ⋯ = MemLp.toLp f hf + MemLp.toLp g hg -/ rfl
lemma toL_sub (hf : L2 f) (hg : L2 g) : toL (f - g) = toL f - toL g := by
  rw [toL_eq hf, toL_eq hg, toL_eq (hf.sub hg)]; /-> ⊢ MemLp.toLp (f - g) ⋯ = MemLp.toLp f hf - MemLp.toLp g hg -/ rfl
lemma toL_smul (c : ℂ) (hf : L2 f) : toL (c • f) = c • toL f := by
  rw [toL_eq hf, toL_eq (hf.smul c)]; /-> ⊢ MemLp.toLp (c • f) ⋯ = c • MemLp.toLp f hf -/ rfl
lemma toL_zero : toL (0 : X → ℂ) = 0 := by rw [toL_eq L2.zero]; /-> ⊢ MemLp.toLp 0 ⋯ = 0 -/ rfl
lemma ic_eq (hf : L2 f) (hg : L2 g) : ic f g = inner ℂ (toL f) (toL g) := by
  rw [toL_eq hf, toL_eq hg, MeasureTheory.L2.inner_def]
  --> ⊢ ic f g = ∫ (a : X), inner ℂ (↑↑(MemLp.toLp f hf) a) (↑↑(MemLp.toLp g hg) a)
  apply integral_congr_ae
  --> ⊢ (fun a => (starRingEnd ℂ) (f a) * g a) =ᵐ[volume] fun a => …
  filter_upwards [MemLp.coeFn_toLp hf, MemLp.coeFn_toLp hg] with x h1 h2
  --> x : X;  h1 : ↑↑(MemLp.toLp f hf) x = f x;  h2 : ↑↑(MemLp.toLp g hg) x = g x
  --> ⊢ (starRingEnd ℂ) (f x) * g x = inner ℂ (↑↑(MemLp.toLp f hf) x) (↑↑(MemLp.toLp g hg) x)
  simp [h1, h2, mul_comm]
lemma ic_conj (f g : X → ℂ) : conj (ic f g) = ic g f := by
  simp [ic, ← integral_conj, mul_comm]
lemma ip_comm (f g : X → ℂ) : ip f g = ip g f := by
  rw [ip, ← ic_conj, Complex.conj_re, ip]
lemma ic_add_r (hf : L2 f) (hg : L2 g) (hh : L2 h) : ic f (g + h) = ic f g + ic f h := by
  simp (disch := ltwo) only [ic_eq, toL_add, inner_add_right]
lemma ic_add_l (hf : L2 f) (hg : L2 g) (hh : L2 h) : ic (g + h) f = ic g f + ic h f := by
  simp (disch := ltwo) only [ic_eq, toL_add, inner_add_left]
lemma ic_sub_r (hf : L2 f) (hg : L2 g) (hh : L2 h) : ic f (g - h) = ic f g - ic f h := by
  simp (disch := ltwo) only [ic_eq, toL_sub, inner_sub_right]
lemma ic_sub_l (hf : L2 f) (hg : L2 g) (hh : L2 h) : ic (g - h) f = ic g f - ic h f := by
  simp (disch := ltwo) only [ic_eq, toL_sub, inner_sub_left]
lemma ic_smul_r (c : ℂ) (f g : X → ℂ) : ic f (c • g) = c * ic f g := by
  simp [ic, ← integral_const_mul, mul_left_comm]
lemma ic_smul_l (c : ℂ) (f g : X → ℂ) : ic (c • f) g = conj c * ic f g := by
  simp [ic, ← integral_const_mul, mul_assoc]
lemma ic_sum_r {ι : Type*} (s : Finset ι) {g : ι → X → ℂ} (hf : L2 f) (hg : ∀ i, L2 (g i)) :
    ic f (∑ i ∈ s, g i) = ∑ i ∈ s, ic f (g i) := by
  simp only [ic, Finset.sum_apply, Finset.mul_sum]
  --> ⊢ ∫ (x : X), ∑ i ∈ s, (starRingEnd ℂ) (f x) * g i x = ∑ i ∈ s, ∫ (x : X), (starRingEnd ℂ) (f x) * g i x
  exact integral_finset_sum _ fun i _ => hf.int (hg i)
lemma ic_sum_l {ι : Type*} (s : Finset ι) {g : ι → X → ℂ} (hf : L2 f) (hg : ∀ i, L2 (g i)) :
    ic (∑ i ∈ s, g i) f = ∑ i ∈ s, ic (g i) f := by
  rw [← ic_conj, ic_sum_r s hf hg]; /-> ⊢ (starRingEnd ℂ) (∑ i ∈ s, ic f (g i)) = ∑ i ∈ s, ic (g i) f -/ simp [ic_conj]
lemma ic_sum_sum {ι : Type*} (s : Finset ι) (a : ι → ℂ) {f g : ι → X → ℂ} (hf : ∀ i, L2 (f i)) (hg : ∀ i, L2 (g i)) :
    ic (∑ i ∈ s, a i • f i) (∑ i ∈ s, a i • g i) = ∑ i ∈ s, ∑ j ∈ s, conj (a i) * ic (f i) (g j) * a j := by
  rw [ic_sum_l s (by ltwo) (fun i => by ltwo)]
  --> ⊢ ∑ i ∈ s, ic (a i • f i) (∑ i ∈ s, a i • g i) = ∑ i ∈ s, ∑ j ∈ s, (starRingEnd ℂ) (a i) * ic (f i) (g j) * a j
  refine Finset.sum_congr rfl fun i _ => ?_
  --> i : ι;  x✝ : i ∈ s
  --> ⊢ ic (a i • f i) (∑ i ∈ s, a i • g i) = ∑ j ∈ s, (starRingEnd ℂ) (a i) * ic (f i) (g j) * a j
  rw [ic_sum_r s (by ltwo) (fun i => by ltwo)]
  --> ⊢ ∑ i_1 ∈ s, ic (a i • f i) (a i_1 • g i_1) = ∑ j ∈ s, (starRingEnd ℂ) (a i) * ic (f i) (g j) * a j
  refine Finset.sum_congr rfl fun j _ => ?_
  --> j : ι;  x✝ : j ∈ s  ⊢ ic (a i • f i) (a j • g j) = (starRingEnd ℂ) (a i) * ic (f i) (g j) * a j
  rw [ic_smul_l, ic_smul_r]; /-> ⊢ (starRingEnd ℂ) (a i) * (a j * ic (f i) (g j)) = (starRingEnd ℂ) (a i) * ic (f i) (g j) * a j -/ ring
lemma ip_add_r (hf : L2 f) (hg : L2 g) (hh : L2 h) : ip f (g + h) = ip f g + ip f h := by
  simp [ip, ic_add_r hf hg hh]
lemma ip_add_l (hf : L2 f) (hg : L2 g) (hh : L2 h) : ip (g + h) f = ip g f + ip h f := by
  simp [ip, ic_add_l hf hg hh]
lemma ip_sub_r (hf : L2 f) (hg : L2 g) (hh : L2 h) : ip f (g - h) = ip f g - ip f h := by
  simp [ip, ic_sub_r hf hg hh]
lemma ip_sub_l (hf : L2 f) (hg : L2 g) (hh : L2 h) : ip (g - h) f = ip g f - ip h f := by
  simp [ip, ic_sub_l hf hg hh]
omit [MeasureSpace X] in
lemma rsmul_eq (c : ℝ) (f : X → ℂ) : c • f = (c : ℂ) • f := by ext; simp
lemma ip_smul_r (c : ℝ) (f g : X → ℂ) : ip f (c • g) = c * ip f g := by
  rw [ip, rsmul_eq, ic_smul_r]; /-> ⊢ (↑c * ic f g).re = c * ip f g -/ simp [ip]
lemma ip_smul_l (c : ℝ) (f g : X → ℂ) : ip (c • f) g = c * ip f g := by
  rw [ip_comm, ip_smul_r, ip_comm]
lemma ip_sum_r {ι : Type*} (s : Finset ι) {g : ι → X → ℂ} (hf : L2 f) (hg : ∀ i, L2 (g i)) :
    ip f (∑ i ∈ s, g i) = ∑ i ∈ s, ip f (g i) := by simp [ip, ic_sum_r s hf hg]
lemma ip_sum_l {ι : Type*} (s : Finset ι) {g : ι → X → ℂ} (hf : L2 f) (hg : ∀ i, L2 (g i)) :
    ip (∑ i ∈ s, g i) f = ∑ i ∈ s, ip (g i) f := by simp [ip, ic_sum_l s hf hg]
lemma ip_sum_sum {ι : Type*} (s : Finset ι) (a : ι → ℝ) {f g : ι → X → ℂ} (hf : ∀ i, L2 (f i)) (hg : ∀ i, L2 (g i)) :
    ip (∑ i ∈ s, a i • f i) (∑ i ∈ s, a i • g i) = ∑ i ∈ s, ∑ j ∈ s, a i * ip (f i) (g j) * a j := by
  simp only [rsmul_eq, ip, ic_sum_sum s _ hf hg]; /-> ⊢ (∑ i ∈ s, ∑ j ∈ s, (starRingEnd ℂ) ↑(a i) * ic (f i) (g j) * ↑(a j)).re = ∑ i ∈ s, ∑ j ∈ s, a i * (ic (f i) (g j)).re * a j -/ simp
macro "ipx" loc:(Lean.Parser.Tactic.location)? : tactic =>
  `(tactic| simp (disch := ltwo) only [ip_add_r, ip_add_l, ip_sub_r, ip_sub_l, ip_smul_r, ip_smul_l] $[$loc]?)
lemma ip_int (hf : L2 f) (hg : L2 g) : ip f g = ∫ x, (conj (f x) * g x).re :=
  (integral_re (hf.int hg)).symm
lemma ip_mulR (V : X → ℝ) (f : X → ℂ) : ip f (mulR V f) = ∫ x, V x * ‖f x‖ ^ 2 := by
  have : ∀ x, conj (f x) * mulR V f x = ((V x * ‖f x‖ ^ 2 : ℝ) : ℂ) := fun x => by
    --> x : X  ⊢ (starRingEnd ℂ) (f x) * (mulR V) f x = ↑(V x * ‖f x‖ ^ 2)
    rw [mulR_apply, mul_left_comm, Complex.conj_mul']; /-> ⊢ ↑(V x) * ↑‖f x‖ ^ 2 = ↑(V x * ‖f x‖ ^ 2) -/ simp
  simp only [ip, ic, this, integral_complex_ofReal, Complex.ofReal_re]
lemma int_mulR {V : X → ℝ} (hf : L2 f) (hg : L2 (mulR V f)) : Integrable fun x => V x * ‖f x‖ ^ 2 := by
  refine (hf.int hg).re.congr (ae_of_all _ fun x => ?_)
  --> x : X  ⊢ (fun x => RCLike.re ((starRingEnd ℂ) (f x) * (mulR V) f x)) x = (fun x => V x * ‖f x‖ ^ 2) x
  simp only [mulR_apply]; rw [mul_left_comm, Complex.conj_mul']; /-> ⊢ RCLike.re (↑(V x) * ↑‖f x‖ ^ 2) = V x * ‖f x‖ ^ 2 -/ norm_cast
lemma ip_self (f : X → ℂ) : ip f f = ∫ x, ‖f x‖ ^ 2 := by
  have := ip_mulR (fun _ => 1) f
  --> this : ip f ((mulR fun x => 1) f) = ∫ (x : X), 1 * ‖f x‖ ^ 2
  rw [show mulR (fun _ => 1) f = f by ext; simp [mulR_apply]] at this; /-> this : ip f f = ∫ (x : X), 1 * ‖f x‖ ^ 2 -/ simpa using this
lemma ip_nonneg (f : X → ℂ) : 0 ≤ ip f f := by rw [ip_self]; /-> ⊢ 0 ≤ ∫ (x : X), ‖f x‖ ^ 2 -/ positivity
lemma ip_mulR_nonneg {V : X → ℝ} (hV : ∀ x, 0 ≤ V x) (f : X → ℂ) : 0 ≤ ip f (mulR V f) := by
  rw [ip_mulR]; /-> ⊢ 0 ≤ ∫ (x : X), V x * ‖f x‖ ^ 2 -/ exact integral_nonneg fun x => mul_nonneg (hV x) (sq_nonneg _)
lemma ic_mulR_comm (V : X → ℝ) (f g : X → ℂ) : ic (mulR V f) g = ic f (mulR V g) := by
  simp only [ic, mulR_apply]; congr 1; ext; simp; /-> x✝ : X  ⊢ ↑(V x✝) * (starRingEnd ℂ) (f x✝) * g x✝ = (starRingEnd ℂ) (f x✝) * (↑(V x✝) * g x✝) -/ ring
lemma ip_mulR_comm (V : X → ℝ) (f g : X → ℂ) : ip f (mulR V g) = ip g (mulR V f) := by
  rw [ip_comm, ip, ic_mulR_comm, ip]
lemma ip_norm (hf : L2 f) : ip f f = ‖toL f‖ ^ 2 := by
  rw [ip, ic_eq hf hf]; /-> ⊢ (inner ℂ (toL f) (toL f)).re = ‖toL f‖ ^ 2 -/ exact (norm_sq_eq_re_inner (𝕜 := ℂ) _).symm
lemma ic_congr {f' g' : X → ℂ} (h1 : f =ᵐ[volume] f') (h2 : g =ᵐ[volume] g') : ic f g = ic f' g' := by
  apply integral_congr_ae; filter_upwards [h1, h2] with x a b; /-> x : X;  a : f x = f' x;  b : g x = g' x  ⊢ (starRingEnd ℂ) (f x) * g x = (starRingEnd ℂ) (f' x) * g' x -/ rw [a, b]
lemma ip_amgm (hf : L2 f) (hg : L2 g) {c : ℝ} (hc : 0 < c) : 2 * |ip f g| ≤ c * ip f f + ip g g / c := by
  have h1 := ip_nonneg (c • f - g); have h2 := ip_nonneg (c • f + g)
  --> h1 : 0 ≤ ip (c • f - g) (c • f - g);  h2 : 0 ≤ ip (c • f + g) (c • f + g)
  ipx at h1 h2
  --> h1 : 0 ≤ c * (c * ip f f - ip g f) - (c * ip f g - ip g g)
  --> h2 : 0 ≤ c * (c * ip f f + ip g f) + (c * ip f g + ip g g)
  rw [ip_comm g f] at h1 h2
  --> h1 : 0 ≤ c * (c * ip f f - ip f g) - (c * ip f g - ip g g)
  --> h2 : 0 ≤ c * (c * ip f f + ip f g) + (c * ip f g + ip g g)
  rw [← sub_le_iff_le_add', le_div_iff₀ hc]
  --> ⊢ (2 * |ip f g| - c * ip f f) * c ≤ ip g g
  rcases abs_cases (ip f g) with h | h <;> rw [h.1] <;> nlinarith
end ip

section core
variable {E : Type*} [NormedAddCommGroup E] [NormedSpace ℝ E] {ι : Type*} [Fintype ι] (e : ι → E) {φ ψ : E → ℂ}
def Test (φ : E → ℂ) : Prop := ContDiff ℝ (⊤ : ℕ∞) φ ∧ HasCompactSupport φ
def dd (v : E) (φ : E → ℂ) : E → ℂ := fun x => fderiv ℝ φ x v
def lap (φ : E → ℂ) : E → ℂ := ∑ i, dd (e i) (dd (e i) φ)
lemma Test.diff (h : Test φ) : Differentiable ℝ φ := h.1.differentiable (by simp)
lemma Test.dd (h : Test φ) (v : E) : Test (dd v φ) :=
  ⟨(h.1.fderiv_right (by simp)).clm_apply contDiff_const, h.2.fderiv_apply ℝ v⟩
lemma Test.zero : Test (0 : E → ℂ) := ⟨contDiff_const, HasCompactSupport.zero⟩
lemma Test.add (h : Test φ) (k : Test ψ) : Test (φ + ψ) := ⟨h.1.add k.1, h.2.add k.2⟩
lemma Test.sub (h : Test φ) (k : Test ψ) : Test (φ - ψ) := ⟨h.1.sub k.1, h.2.sub k.2⟩
lemma Test.smul (h : Test φ) (c : ℂ) : Test (c • φ) := ⟨h.1.const_smul c, h.2.comp_left (g := fun z => c • z) (by simp)⟩
lemma Test.cj (h : Test φ) : Test fun x => conj (φ x) := ⟨Complex.conjCLE.contDiff.comp h.1, h.2.comp_left (by simp)⟩
lemma Test.sum {κ : Type*} (s : Finset κ) {f : κ → E → ℂ} (h : ∀ i, Test (f i)) : Test (∑ i ∈ s, f i) :=
  Finset.sum_induction _ _ (fun _ _ => Test.add) Test.zero fun i _ => h i
lemma Test.lap (h : Test φ) : Test (lap e φ) := Test.sum _ fun _ => (h.dd _).dd _
lemma dd_add (h : Test φ) (k : Test ψ) (v : E) : dd v (φ + ψ) = dd v φ + dd v ψ := by
  ext x; /-> x : E  ⊢ dd v (φ + ψ) x = (dd v φ + dd v ψ) x -/ simp [dd, fderiv_add (h.diff x) (k.diff x)]
lemma dd_smul (h : Test φ) (c : ℂ) (v : E) : dd v (c • φ) = c • dd v φ := by
  ext x; /-> x : E  ⊢ dd v (c • φ) x = (c • dd v φ) x -/ simp [dd, fderiv_const_smul (h.diff x)]
lemma dd_cj (v : E) : dd v (fun x => conj (φ x)) = fun x => conj (dd v φ x) := by
  ext x; /-> x : E  ⊢ dd v (fun x => (starRingEnd ℂ) (φ x)) x = (starRingEnd ℂ) (dd v φ x) -/ exact congrArg (· v) (Complex.conjCLE.comp_fderiv (f := φ) (x := x))
lemma lap_add (h : Test φ) (k : Test ψ) : lap e (φ + ψ) = lap e φ + lap e ψ := by
  simp only [lap, dd_add h k, dd_add (h.dd _) (k.dd _), Finset.sum_add_distrib]
lemma lap_smul (h : Test φ) (c : ℂ) : lap e (c • φ) = c • lap e φ := by
  simp only [lap, dd_smul h, dd_smul (h.dd _), Finset.smul_sum]
lemma lap_zero : lap e 0 = 0 := by simpa using lap_smul e Test.zero 0
lemma lap_sum {κ : Type*} (s : Finset κ) (a : κ → ℂ) {f : κ → E → ℂ} (h : ∀ i, Test (f i)) :
    lap e (∑ i ∈ s, a i • f i) = ∑ i ∈ s, a i • lap e (f i) := by
  classical
  induction s using Finset.induction with
  --> ⊢ lap e (∑ i ∈ ∅, a i • f i) = ∑ i ∈ ∅, a i • lap e (f i)
  | empty => simp [lap_zero]
  | insert i s hi ih =>
    --> i : κ;  hi : i ∉ s;  ih : lap e (∑ i ∈ s, a i • f i) = ∑ i ∈ s, a i • lap e (f i)
    --> ⊢ lap e (∑ i ∈ insert i s, a i • f i) = ∑ i ∈ insert i s, a i • lap e (f i)
    rw [Finset.sum_insert hi, Finset.sum_insert hi, lap_add e ((h i).smul _) (Test.sum _ fun j => (h j).smul _), ih, lap_smul e (h i)]
lemma line_dd (h : Differentiable ℝ φ) (x v : E) (s : ℝ) :
    HasDerivAt (fun s : ℝ => φ (x + s • v)) (dd v φ (x + s • v)) s := by
  have := (h _).hasFDerivAt.comp_hasDerivAt s (((hasDerivAt_id s).smul_const v).const_add x)
  --> this : HasDerivAt (φ ∘ fun x_1 => x + id x_1 • v) ((fderiv ℝ φ (x + id s • v)) (1 • v)) s
  simp only [id, one_smul] at this; /-> this : HasDerivAt (φ ∘ fun x_1 => x + x_1 • v) ((fderiv ℝ φ (x + s • v)) v) s -/ exact this
lemma dd_comp {F : Type*} [NormedAddCommGroup F] [NormedSpace ℝ F] (h : Differentiable ℝ φ) {g : F → E} (hg : Differentiable ℝ g)
    (v : F) (w : E) (hv : ∀ x (s : ℝ), g (x + s • v) = g x + s • w) : dd v (fun x => φ (g x)) = fun x => dd w φ (g x) := by
  ext x
  --> x : F  ⊢ dd v (fun x => φ (g x)) x = dd w φ (g x)
  have h1 := line_dd (φ := fun x => φ (g x)) (h.comp hg) x v 0
  --> h1 : HasDerivAt (fun s => φ (g (x + s • v))) (dd v (fun x => φ (g x)) (x + 0 • v)) 0
  simp only [hv] at h1
  --> h1 : HasDerivAt (fun s => φ (g x + s • w)) (dd v (fun x => φ (g x)) (x + 0 • v)) 0
  simpa using h1.unique (line_dd h (g x) w 0)

lemma second_le {h h' : ℝ → ℝ} {c : ℝ} (h1 : ∀ s, HasDerivAt h (h' s) s) (h2 : HasDerivAt h' c 0) (hm : ∀ s, h s ≤ h 0) : c ≤ 0 := …  -- left out, as it's proved elsewhere

variable [FiniteDimensional ℝ E] [mE : MeasureSpace E] [BorelSpace E] [(volume : Measure E).IsAddHaarMeasure]
lemma Test.l2 (h : Test φ) : L2 φ := h.1.continuous.memLp_of_hasCompactSupport h.2
lemma ic_dd (h : Test φ) (k : Test ψ) (v : E) : ic φ (dd v ψ) = - ic (dd v φ) ψ := by
  have := integral_mul_fderiv_eq_neg_fderiv_mul_of_integrable (μ := volume) (v := v) ((h.cj.dd v).l2.imul k.l2) (h.cj.l2.imul (k.dd v).l2)
    (h.cj.l2.imul k.l2) (fun x _ => h.cj.diff x) (fun x _ => k.diff x)
  --> this : ∫ (x : E), (starRingEnd ℂ) (φ x) * (fderiv ℝ ψ x) v = -∫ (x : E), (fderiv ℝ (fun x => (starRingEnd ℂ) (φ x)) x) v * ψ x
  refine this.trans ?_
  --> ⊢ -∫ (x : E), (fderiv ℝ (fun x => (starRingEnd ℂ) (φ x)) x) v * ψ x = -ic (dd v φ) ψ
  change -∫ x, dd v (fun x => conj (φ x)) x * ψ x = _
  --> ⊢ -∫ (x : E), dd v (fun x => (starRingEnd ℂ) (φ x)) x * ψ x = -ic (dd v φ) ψ
  rw [dd_cj]; /-> ⊢ -∫ (x : E), (fun x => (starRingEnd ℂ) (dd v φ x)) x * ψ x = -ic (dd v φ) ψ -/ rfl
lemma ic_lap (h : Test φ) (k : Test ψ) : ic φ (lap e ψ) = - ∑ i, ic (dd (e i) φ) (dd (e i) ψ) := by
  rw [lap, ic_sum_r _ h.l2 fun i => ((k.dd _).dd _).l2]; /-> ⊢ ∑ i, ic φ (dd (e i) (dd (e i) ψ)) = -∑ i, ic (dd (e i) φ) (dd (e i) ψ) -/ simp [ic_dd h (k.dd _)]
lemma ip_lap (h : Test φ) : ip φ (lap e φ) = - ∑ i, ip (dd (e i) φ) (dd (e i) φ) := by
  simp [ip, ic_lap e h h]
structure WL (f g : E → ℂ) : Prop where
  hf : L2 f
  hg : L2 g
  eq : ∀ φ, Test φ → ic (lap e φ) f = ic φ g
lemma Test.wl (h : Test φ) : WL e φ (LG.lap e φ) :=
  ⟨h.l2, (h.lap e).l2, fun ψ k => by rw [← ic_conj, ic_lap e h k, ic_lap e k h]; /-> ⊢ (starRingEnd ℂ) (-∑ i, ic (LG.dd (e i) φ) (LG.dd (e i) ψ)) = -∑ i, ic (LG.dd (e i) ψ) (LG.dd (e i) φ) -/ simp [ic_conj]⟩
variable {e} {f g f' g' : E → ℂ}
lemma WL.add (h : WL e f g) (k : WL e f' g') : WL e (f + f') (g + g') :=
  ⟨h.hf.add k.hf, h.hg.add k.hg, fun φ t => by
    --> ⊢ ic (lap e φ) (f + f') = ic φ (g + g')
    rw [ic_add_r (t.lap e).l2 h.hf k.hf, ic_add_r t.l2 h.hg k.hg, h.eq φ t, k.eq φ t]⟩
lemma WL.smul (h : WL e f g) (c : ℂ) : WL e (c • f) (c • g) :=
  ⟨h.hf.smul c, h.hg.smul c, fun φ t => by rw [ic_smul_r, ic_smul_r, h.eq φ t]⟩
lemma WL.sub (h : WL e f g) (k : WL e f' g') : WL e (f - f') (g - g') := by
  simpa [sub_eq_add_neg] using h.add (k.smul (-1))
lemma WL.zero : WL e 0 0 := ⟨L2.zero, L2.zero, fun _ _ => by simp [ic]⟩
lemma WL.sum {κ : Type*} (s : Finset κ) {f g : κ → E → ℂ} (h : ∀ i, WL e (f i) (g i)) : WL e (∑ i ∈ s, f i) (∑ i ∈ s, g i) := by
  classical
  induction s using Finset.induction with
  --> ⊢ WL e (∑ i ∈ ∅, f i) (∑ i ∈ ∅, g i)
  | empty => simpa using WL.zero
  --> i : κ;  hi : i ∉ s;  ih : WL e (∑ i ∈ s, f i) (∑ i ∈ s, g i)
  --> ⊢ WL e (∑ i ∈ insert i s, f i) (∑ i ∈ insert i s, g i)
  | insert i s hi ih => rw [Finset.sum_insert hi, Finset.sum_insert hi]; /-> ⊢ WL e (f i + ∑ x ∈ s, f x) (g i + ∑ x ∈ s, g x) -/ exact (h i).add ih
lemma WL.congr (h : WL e f g) (h1 : f =ᵐ[volume] f') (h2 : g =ᵐ[volume] g') : WL e f' g' :=
  ⟨MemLp.ae_eq h1 h.hf, MemLp.ae_eq h2 h.hg, fun φ t => by
    --> ⊢ ic (lap e φ) f' = ic φ g'
    rw [← ic_congr .rfl h1, ← ic_congr .rfl h2, h.eq φ t]⟩

open Convolution in
lemma core_zero {w : E → ℂ} (hw : L2 w) (h : ∀ φ, Test φ → ic w (lap e φ) = ic w φ) (hφ : Test φ) : ip w φ ≤ 0 := by
  let G : (E → ℂ) → E → ℂ := fun ρ => (fun t => conj (w t)) ⋆[ContinuousLinearMap.mul ℝ ℂ] ρ
  have li : LocallyIntegrable (fun t => conj (w t)) := MemLp.locallyIntegrable hw.cj (by norm_num)
  have Gd : ∀ ρ, Test ρ → Differentiable ℝ (G ρ) ∧ ∀ v, dd v (G ρ) = G (dd v ρ) := fun ρ t => by
    --> ρ : E → ℂ;  t : Test ρ  ⊢ Differentiable ℝ (G ρ) ∧ ∀ (v : E), dd v (G ρ) = G (dd v ρ)
    have := t.2.hasFDerivAt_convolution_right (ContinuousLinearMap.mul ℝ ℂ) li (t.1.of_le (by simp))
    --> this : ∀ (x₀ : E), HasFDerivAt ((fun t => (starRingEnd ℂ) (w t)) ⋆[ContinuousLinearMap.mul ℝ ℂ, volume] ρ) (((fun t => (starRingEnd ℂ) (w t)) ⋆[ContinuousLinearMap.precompR E (ContinuousLinearMap.mul ℝ ℂ), volume] fderiv ℝ ρ) x₀) x₀
    refine ⟨fun x => (this x).differentiableAt, fun v => funext fun x => ?_⟩
    --> v x : E  ⊢ dd v (G ρ) x = G (dd v ρ) x
    rw [dd, (this x).fderiv, convolution_precompR_apply _ li (t.2.fderiv ℝ) (t.1.continuous_fderiv (by simp))]; /-> ⊢ ((fun t => (starRingEnd ℂ) (w t)) ⋆[ContinuousLinearMap.mul ℝ ℂ, volume] fun a => (fderiv ℝ ρ a) v) x = G (dd v ρ) x -/ rfl
  have Ge : ∀ ρ x, G ρ x = ic w (fun t => ρ (x - t)) := fun _ _ => rfl
  have Ts : ∀ ρ : E → ℂ, Test ρ → ∀ x, Test fun t => ρ (x - t) := fun ρ t x =>
    ⟨t.1.comp (contDiff_const.sub contDiff_id), t.2.comp_homeomorph (Homeomorph.subLeft x)⟩
  suffices ∀ ρ, Test ρ → (G ρ 0).re ≤ 0 by simpa [Ge, ip] using this _ (Ts φ hφ 0)
  intro ρ t
  --> ρ : E → ℂ;  t : Test ρ
  have Glap : ∀ x, ∑ i, G (dd (e i) (dd (e i) ρ)) x = G ρ x := fun x => by
    --> x : E  ⊢ ∑ i, G (dd (e i) (dd (e i) ρ)) x = G ρ x
    rw [Ge, ← h _ (Ts ρ t x), lap, ic_sum_r _ hw fun i => (((Ts ρ t x).dd _).dd _).l2]
    --> ⊢ ∑ i, G (dd (e i) (dd (e i) ρ)) x = ∑ i, ic w (dd (e i) (dd (e i) fun t => ρ (x - t)))
    refine Finset.sum_congr rfl fun i _ => ?_
    --> i : ι;  x✝ : i ∈ Finset.univ
    --> ⊢ G (dd (e i) (dd (e i) ρ)) x = ic w (dd (e i) (dd (e i) fun t => ρ (x - t)))
    have hv : ∀ (y : E) (s : ℝ), x - (y + s • e i) = x - y + s • -e i := fun y s => by module
    rw [Ge, dd_comp t.diff (by fun_prop) _ _ hv, dd_comp (t.dd _).diff (by fun_prop) _ _ hv]
    --> ⊢ (ic w fun t => dd (e i) (dd (e i) ρ) (x - t)) = ic w fun x_1 => dd (-e i) (dd (-e i) ρ) (x - x_1)
    unfold dd; /-> ⊢ (ic w fun t => (fderiv ℝ (fun x => (fderiv ℝ ρ x) (e i)) (x - t)) (e i)) = ic w fun x_1 => (fderiv ℝ (fun x => (fderiv ℝ ρ x) (-e i)) (x - x_1)) (-e i) -/ simp
  have Gb : ∀ x, (G ρ x).re ≤ ip w w + ip ρ ρ := fun x => by
    --> x : E  ⊢ (G ρ x).re ≤ ip w w + ip ρ ρ
    have := ip_amgm hw (Ts ρ t x).l2 one_pos
    --> this : 2 * |ip w fun t => ρ (x - t)| ≤ 1 * ip w w + (ip (fun t => ρ (x - t)) fun t => ρ (x - t)) / 1
    rw [ip_self (fun t => ρ (x - t)), integral_sub_left_eq_self (fun t => ‖ρ t‖ ^ 2), ← ip_self] at this
    --> this : 2 * |ip w fun t => ρ (x - t)| ≤ 1 * ip w w + ip ρ ρ / 1
    change ip w (fun t => ρ (x - t)) ≤ _
    --> ⊢ (ip w fun t => ρ (x - t)) ≤ ip w w + ip ρ ρ
    linarith [le_abs_self (ip w fun t => ρ (x - t)), abs_nonneg (ip w fun t => ρ (x - t))]
  let T := (toEuclidean (E := E))
  have key : ∀ ε > 0, (G ρ 0).re ≤ ε * ∑ i, 2 * ‖T (e i)‖ ^ 2 := fun ε hε => by
    --> ε : ℝ;  hε : ε > 0  ⊢ (G ρ 0).re ≤ ε * ∑ i, 2 * ‖T (e i)‖ ^ 2
    have hc : Continuous fun x => (G ρ x).re - ε * ‖T x‖ ^ 2 := by have := (Gd ρ t).1.continuous; /-> this : Continuous[PseudoMetricSpace.toUniformSpace.toTopologicalSpace, _] (G ρ) -/ fun_prop
    obtain ⟨x, hx⟩ := hc.exists_forall_ge (by
      --> ⊢ Tendsto (fun x => (G ρ x).re - ε * ‖T x‖ ^ 2) (cocompact E) atBot
      have h1 : Tendsto (fun x => ‖T x‖) (cocompact E) atTop := tendsto_norm_cocompact_atTop.comp T.toHomeomorph.isClosedEmbedding.tendsto_cocompact
      have h2 := tendsto_neg_atTop_atBot.comp (((tendsto_pow_atTop two_ne_zero).comp h1).const_mul_atTop hε)
      --> h2 : Tendsto (Neg.neg ∘ fun x => ε * ((fun x => x ^ 2) ∘ fun x => ‖T x‖) x) (cocompact E) atBot
      exact tendsto_atBot_add_left_of_ge _ _ Gb h2)
    --> x : E;  hx : ∀ (y : E), (G ρ y).re - ε * ‖T y‖ ^ 2 ≤ (G ρ x).re - ε * ‖T x‖ ^ 2
    have h0 := hx 0
    --> h0 : (G ρ 0).re - ε * ‖T 0‖ ^ 2 ≤ (G ρ x).re - ε * ‖T x‖ ^ 2
    have : (G ρ x).re ≤ ε * ∑ i, 2 * ‖T (e i)‖ ^ 2 := by
      rw [← Glap, Complex.re_sum, Finset.mul_sum]
      --> ⊢ ∑ i, (G (dd (e i) (dd (e i) ρ)) x).re ≤ ∑ i, ε * (2 * ‖T (e i)‖ ^ 2)
      refine Finset.sum_le_sum fun i _ => ?_
      --> i : ι;  x✝ : i ∈ Finset.univ  ⊢ (G (dd (e i) (dd (e i) ρ)) x).re ≤ ε * (2 * ‖T (e i)‖ ^ 2)
      have D : ∀ ρ, Test ρ → ∀ s : ℝ, HasDerivAt (fun s : ℝ => (G ρ (x + s • e i)).re) (G (dd (e i) ρ) (x + s • e i)).re s := fun ρ t s => by
        --> t✝ : Test ρ✝;  Glap : ∀ (x : E), ∑ i, G (dd (e i) (dd (e i) ρ✝)) x = G ρ✝ x
        --> Gb : ∀ (x : E), (G ρ✝ x).re ≤ ip w w + ip ρ✝ ρ✝
        --> hc : Continuous[PseudoMetricSpace.toUniformSpace.toTopologicalSpace, _] fun x => (G ρ✝ x).re - ε * ‖T x‖ ^ 2
        --> hx : ∀ (y : E), (G ρ✝ y).re - ε * ‖T y‖ ^ 2 ≤ (G ρ✝ x).re - ε * ‖T x‖ ^ 2
        --> h0 : (G ρ✝ 0).re - ε * ‖T 0‖ ^ 2 ≤ (G ρ✝ x).re - ε * ‖T x‖ ^ 2;  s : ℝ
        --> ⊢ HasDerivAt (fun s => (G ρ (x + s • e i)).re) (G (dd (e i) ρ) (x + s • e i)).re s
        rw [← (Gd ρ t).2]; /-> ⊢ HasDerivAt (fun s => (G ρ (x + s • e i)).re) (dd (e i) (G ρ) (x + s • e i)).re s -/ exact Complex.reCLM.hasFDerivAt.comp_hasDerivAt s (line_dd (Gd ρ t).1 x (e i) s)
      set A := ‖T (e i)‖ ^ 2; set B := 2 * inner ℝ (T x) (T (e i))
      --> ⊢ (G (dd (e i) (dd (e i) ρ)) x).re ≤ ε * (2 * A)
      have := second_le (h := fun s => (G ρ (x + s • e i)).re - ε * (B * s + A * s ^ 2))
        (h' := fun s => (G (dd (e i) ρ) (x + s • e i)).re - ε * (B + 2 * A * s))
        (fun s => ((D ρ t s).sub ((((hasDerivAt_id s).const_mul B).add ((hasDerivAt_pow 2 s).const_mul A)).const_mul ε)).congr_deriv (by norm_num; left; /-> s : ℝ  ⊢ A * (2 * s) = 2 * A * s -/ ring))
        ((D _ (t.dd _) 0).sub ((((hasDerivAt_id (0:ℝ)).const_mul (2 * A)).const_add B).const_mul ε))
        (fun s => by
          --> s : ℝ
          --> ⊢ (G ρ (x + s • e i)).re - ε * (B * s + A * s ^ 2) ≤ (G ρ (x + 0 • e i)).re - ε * (B * 0 + A * 0 ^ 2)
          have := hx (x + s • e i)
          --> this : (G ρ (x + s • e i)).re - ε * ‖T (x + s • e i)‖ ^ 2 ≤ (G ρ x).re - ε * ‖T x‖ ^ 2
          simp [norm_add_sq_real, inner_smul_right, norm_smul, mul_pow, A, B] at this ⊢; /-> this : (G ρ (x + s • e i)).re ≤ (G ρ x).re - ε * ‖T x‖ ^ 2 + ε * (‖T x‖ ^ 2 + 2 * (s * inner ℝ (T x) (T (e i))) + s ^ 2 * ‖T (e i)‖ ^ 2)  ⊢ (G ρ (x + s • e i)).re ≤ (G ρ x).re + ε * (2 * inner ℝ (T x) (T (e i)) * s + ‖T (e i)‖ ^ 2 * s ^ 2) -/ linarith)
      --> this : (G (dd (e i) (dd (e i) ρ)) (x + 0 • e i)).re - ε * (2 * A * 1) ≤ 0
      simpa using this
    simp at h0; /-> h0 : (G ρ 0).re ≤ (G ρ x).re - ε * ‖T x‖ ^ 2 -/ nlinarith [mul_nonneg hε.le (sq_nonneg ‖T x‖)]
  have : Tendsto (fun ε : ℝ => ε * ∑ i, 2 * ‖T (e i)‖ ^ 2) (𝓝[>] 0) (𝓝 (0 * ∑ i, 2 * ‖T (e i)‖ ^ 2)) :=
    (tendsto_id.mul_const _).mono_left nhdsWithin_le_nhds
  simpa using ge_of_tendsto this (eventually_nhdsWithin_of_forall key)

variable (e) in
lemma core_dense : Dense {u : Lp ℂ 2 (volume : Measure E) | ∃ φ, Test φ ∧ u = toL φ - toL (lap e φ)} := by
  let S : Submodule ℂ (Lp ℂ 2 (volume : Measure E)) :=
    { carrier := {u | ∃ φ, Test φ ∧ u = toL φ - toL (lap e φ)}
      zero_mem' := ⟨0, Test.zero, by simp [lap_zero]⟩
      add_mem' := by
        --> ⊢ ∀ {a b : ↥(Lp ℂ 2 volume)}, a ∈ … → b ∈ {u | ∃ φ, Test φ ∧ u = toL φ - toL (lap e φ)} → a + b ∈ {u | ∃ φ, Test φ ∧ u = toL φ - toL (lap e φ)}
        rintro _ _ ⟨φ, h, rfl⟩ ⟨ψ, k, rfl⟩
        --> φ : E → ℂ;  h : Test φ;  ψ : E → ℂ;  k : Test ψ
        --> ⊢ toL φ - toL (lap e φ) + (toL ψ - toL (lap e ψ)) ∈ {u | ∃ φ, Test φ ∧ u = toL φ - toL (lap e φ)}
        exact ⟨φ + ψ, h.add k, by rw [lap_add e h k, toL_add h.l2 k.l2, toL_add (h.lap e).l2 (k.lap e).l2]; /-> ⊢ toL φ - toL (lap e φ) + (toL ψ - toL (lap e ψ)) = toL φ + toL ψ - (toL (lap e φ) + toL (lap e ψ)) -/ abel⟩
      smul_mem' := by
        --> ⊢ ∀ (c : ℂ) {x : ↥(Lp ℂ 2 volume)}, x ∈ … → c • x ∈ {u | ∃ φ, Test φ ∧ u = toL φ - toL (lap e φ)}
        rintro c _ ⟨φ, h, rfl⟩
        --> c : ℂ;  φ : E → ℂ;  h : Test φ
        --> ⊢ c • (toL φ - toL (lap e φ)) ∈ {u | ∃ φ, Test φ ∧ u = toL φ - toL (lap e φ)}
        exact ⟨c • φ, h.smul c, by rw [lap_smul e h, toL_smul c h.l2, toL_smul c (h.lap e).l2, smul_sub]⟩ }
  change Dense (S : Set (Lp ℂ 2 (volume : Measure E)))
  rw [Submodule.dense_iff_topologicalClosure_eq_top, Submodule.topologicalClosure_eq_top_iff, Submodule.eq_bot_iff]
  --> ⊢ ∀ x ∈ Sᗮ, x = 0
  intro w hw
  --> w : ↥(Lp ℂ 2 volume);  hw : w ∈ Sᗮ  ⊢ w = 0
  have lw : L2 (w : E → ℂ) := Lp.memLp w
  have tw : toL (w : E → ℂ) = w := by rw [toL_eq lw]; /-> ⊢ MemLp.toLp (↑↑w) lw = w -/ exact Lp.toLp_coeFn _ _
  have h1 := fun φ t => core_zero (e := e) (φ := φ) lw (fun φ t => by
    --> φ✝ : E → ℂ;  t✝ : Test φ✝;  φ : E → ℂ;  t : Test φ  ⊢ ic (↑↑w) (lap e φ) = ic (↑↑w) φ
    have := Submodule.inner_left_of_mem_orthogonal (K := S) ⟨φ, t, rfl⟩ hw
    --> this : inner ℂ w (toL φ - toL (lap e φ)) = 0
    rw [ic_eq lw t.l2, ic_eq lw (t.lap e).l2, tw]; rw [inner_sub_right] at this; exact (sub_eq_zero.1 this).symm) t
  --> h1 : ∀ (φ : E → ℂ), Test φ → ip (↑↑w) φ ≤ 0
  have : (inner ℂ w w).re ≤ 0 := by
    refine (Lp.dense_hasCompactSupport_contDiff (F := ℂ) (μ := (volume : Measure E)) (p := 2) (by simp)).induction (P := fun u => (inner ℂ w u).re ≤ 0) ?_ (isClosed_le (by fun_prop) continuous_const) w
    --> ⊢ ∀ x ∈ {f | ∃ g, ↑↑f =ᵐ[volume] g ∧ HasCompactSupport g ∧ ContDiff ℝ (↑⊤) g}, (inner ℂ w x).re ≤ 0
    rintro u ⟨φ, h2, h3, h4⟩
    --> u : ↥(Lp ℂ 2 volume);  φ : E → ℂ;  h2 : ↑↑u =ᵐ[volume] φ;  h3 : HasCompactSupport φ
    --> h4 : ContDiff ℝ (↑⊤) φ  ⊢ (inner ℂ w u).re ≤ 0
    have t : Test φ := ⟨h4, h3⟩
    have : toL φ = u := by rw [toL_eq t.l2]; /-> ⊢ MemLp.toLp φ ⋯ = u -/ exact Lp.ext ((MemLp.coeFn_toLp _).trans h2.symm)
    have h := h1 φ t
    --> h : ip (↑↑w) φ ≤ 0
    rwa [ip, ic_eq lw t.l2, tw, this] at h
  exact (re_inner_self_nonpos (𝕜 := ℂ)).1 this

lemma WL.inn (h : WL e f g) (t : Test φ) : inner ℂ (toL φ - toL (lap e φ)) (toL f) = inner ℂ (toL φ) (toL f - toL g) := by
  rw [inner_sub_left, inner_sub_right, ← ic_eq (t.lap e).l2 h.hf, h.eq φ t, ic_eq t.l2 h.hg]
lemma norm_le_of_core (e : ι → E) {u : Lp ℂ 2 (volume : Measure E)} {C : ℝ} (hC : 0 ≤ C)
    (h : ∀ φ, Test φ → ‖inner ℂ (toL φ - toL (lap e φ)) u‖ ≤ ‖toL φ - toL (lap e φ)‖ * C) : ‖u‖ ≤ C := by
  have := (core_dense e).induction (P := fun v => ‖inner ℂ v u‖ ≤ ‖v‖ * C) (by rintro _ ⟨φ, t, rfl⟩; exact h φ t) (isClosed_le (by fun_prop) (by fun_prop)) u
  --> this : ‖inner ℂ u u‖ ≤ ‖u‖ * C
  simp at this; /-> this : ‖u‖ ^ 2 ≤ ‖u‖ * C -/ nlinarith [norm_nonneg u]
lemma WL.norm_le (h : WL e f g) : ‖toL f‖ ≤ ‖toL f - toL g‖ := by
  refine norm_le_of_core e (norm_nonneg _) fun φ t => ?_
  --> φ : E → ℂ;  t : Test φ
  --> ⊢ ‖inner ℂ (toL φ - toL (lap e φ)) (toL f)‖ ≤ ‖toL φ - toL (lap e φ)‖ * ‖toL f - toL g‖
  rw [h.inn t]; refine (norm_inner_le_norm _ _).trans ?_
  --> ⊢ ‖toL φ‖ * ‖toL f - toL g‖ ≤ ‖toL φ - toL (lap e φ)‖ * ‖toL f - toL g‖
  gcongr
  --> ⊢ ‖toL φ‖ ≤ ‖toL φ - toL (lap e φ)‖
  refine (abs_le_of_sq_le_sq' ?_ (norm_nonneg _)).2
  --> ⊢ ‖toL φ‖ ^ 2 ≤ ‖toL φ - toL (lap e φ)‖ ^ 2
  have := ip_lap e t
  --> this : ip φ (lap e φ) = -∑ i, ip (dd (e i) φ) (dd (e i) φ)
  have h2 : 0 ≤ ∑ i, ip (dd (e i) φ) (dd (e i) φ) := Finset.sum_nonneg fun _ _ => ip_nonneg _
  rw [ip, ic_eq t.l2 (t.lap e).l2] at this
  --> this : (inner ℂ (toL φ) (toL (lap e φ))).re = -∑ i, ip (dd (e i) φ) (dd (e i) φ)
  rw [norm_sub_sq (𝕜 := ℂ)]; simp only [RCLike.re_to_complex]; /-> ⊢ ‖toL φ‖ ^ 2 ≤ ‖toL φ‖ ^ 2 - 2 * (inner ℂ (toL φ) (toL (lap e φ))).re + ‖toL (lap e φ)‖ ^ 2 -/ nlinarith [sq_nonneg ‖toL (lap e φ)‖]
variable (e) in
def Appr (φ : ℕ → E → ℂ) (f g : E → ℂ) : Prop :=
  (∀ n, Test (φ n)) ∧ Tendsto (fun n => toL (φ n)) atTop (𝓝 (toL f)) ∧ Tendsto (fun n => toL (lap e (φ n))) atTop (𝓝 (toL g))
lemma WL.appr_of (h : WL e f g) {φ : ℕ → E → ℂ} (t : ∀ n, Test (φ n))
    (hl : Tendsto (fun n => toL (φ n) - toL (lap e (φ n))) atTop (𝓝 (toL f - toL g))) : Appr e φ f g := by
  have : Tendsto (fun n => toL (φ n)) atTop (𝓝 (toL f)) := by
    rw [tendsto_iff_norm_sub_tendsto_zero] at hl ⊢
    --> hl : Tendsto (fun e_1 => ‖toL (φ e_1) - toL (lap e (φ e_1)) - (toL f - toL g)‖) atTop (𝓝 0)
    --> ⊢ Tendsto (fun e => ‖toL (φ e) - toL f‖) atTop (𝓝 0)
    refine squeeze_zero (fun _ => norm_nonneg _) (fun n => ?_) hl
    --> n : ℕ  ⊢ ‖toL (φ n) - toL f‖ ≤ ‖toL (φ n) - toL (lap e (φ n)) - (toL f - toL g)‖
    have := (((t n).wl e).sub h).norm_le
    --> this : ‖toL (φ n - f)‖ ≤ ‖toL (φ n - f) - toL (lap e (φ n) - g)‖
    rwa [toL_sub (t n).l2 h.hf, toL_sub ((t n).lap e).l2 h.hg, sub_sub_sub_comm] at this
  exact ⟨t, this, by simpa using this.sub hl⟩
lemma WL.appr (h : WL e f g) : ∃ φ, Appr e φ f g := by
  obtain ⟨u, h1, h2⟩ := mem_closure_iff_seq_limit.1 (core_dense e (toL f - toL g))
  --> u : ℕ → ↥(Lp ℂ 2 volume);  h1 : ∀ (n : ℕ), u n ∈ {u | ∃ φ, Test φ ∧ u = toL φ - toL (lap e φ)}
  --> h2 : Tendsto u atTop (𝓝 (toL f - toL g))
  choose φ t hφ using h1
  --> φ : ℕ → E → ℂ;  t : ∀ (n : ℕ), Test (φ n);  hφ : ∀ (n : ℕ), u n = toL (φ n) - toL (lap e (φ n))
  exact ⟨φ, h.appr_of t (h2.congr hφ)⟩
lemma tendsto_ic {X : Type*} [MeasureSpace X] {a b : ℕ → X → ℂ} {f g : X → ℂ} (ha : ∀ n, L2 (a n)) (hb : ∀ n, L2 (b n)) (hf : L2 f) (hg : L2 g)
    (h1 : Tendsto (fun n => toL (a n)) atTop (𝓝 (toL f))) (h2 : Tendsto (fun n => toL (b n)) atTop (𝓝 (toL g))) :
    Tendsto (fun n => ic (a n) (b n)) atTop (𝓝 (ic f g)) := by
  simp only [ic_eq (ha _) (hb _), ic_eq hf hg]; /-> ⊢ Tendsto (fun n => inner ℂ (toL (a n)) (toL (b n))) atTop (𝓝 (inner ℂ (toL f) (toL g))) -/ exact h1.inner h2
lemma WL.symm (h : WL e f g) (k : WL e f' g') : ic g f' = ic f g' := by
  obtain ⟨φ, t, h1, h2⟩ := h.appr
  --> φ : ℕ → E → ℂ;  t : ∀ (n : ℕ), Test (φ n);  h1 : Tendsto (fun n => toL (φ n)) atTop (𝓝 (toL f))
  --> h2 : Tendsto (fun n => toL (lap e (φ n))) atTop (𝓝 (toL g))
  refine tendsto_nhds_unique (tendsto_ic (fun n => ((t n).lap e).l2) (fun _ => k.hf) h.hg k.hf h2 tendsto_const_nhds) ?_
  --> ⊢ Tendsto (fun n => ic (lap e (φ n)) f') atTop (𝓝 (ic f g'))
  simp only [k.eq _ (t _)]
  --> ⊢ Tendsto (fun n => ic (φ n) g') atTop (𝓝 (ic f g'))
  exact tendsto_ic (fun n => (t n).l2) (fun _ => k.hg) h.hf k.hg h1 tendsto_const_nhds
variable (e) in
def FB (W : E → ℝ) (a b : ℝ) : Prop := (∀ x, 0 ≤ W x) ∧
  ∀ φ, Test φ → L2 (mulR W φ) ∧ ip φ (mulR W φ) ≤ a * ip φ φ - b * ip φ (lap e φ)
lemma tre {u : ℕ → ℂ} {z : ℂ} (h : Tendsto u atTop (𝓝 z)) : Tendsto (fun n => (u n).re) atTop (𝓝 z.re) :=
  (Complex.continuous_re.tendsto _).comp h
lemma WL.fb {W : E → ℝ} {a b : ℝ} (h : WL e f g) (hW : FB e W a b) (hl : L2 (mulR W f)) :
    ip f (mulR W f) ≤ a * ip f f - b * ip f g := by
  obtain ⟨φ, t, h1, h2⟩ := h.appr
  --> φ : ℕ → E → ℂ;  t : ∀ (n : ℕ), Test (φ n);  h1 : Tendsto (fun n => toL (φ n)) atTop (𝓝 (toL f))
  --> h2 : Tendsto (fun n => toL (lap e (φ n))) atTop (𝓝 (toL g))
  have l := fun n => (t n).l2
  --> l : ∀ (n : ℕ), L2 (φ n)
  have A := ((tre (tendsto_ic l (fun _ => hl) h.hf hl h1 tendsto_const_nhds)).const_mul 2).sub_const (ip f (mulR W f))
  --> A : Tendsto (fun x => 2 * (ic (φ x) ((mulR W) f)).re - ip f ((mulR W) f)) atTop (𝓝 (2 * (ic f ((mulR W) f)).re - ip f ((mulR W) f)))
  have B := ((tre (tendsto_ic l l h.hf h.hf h1 h1)).const_mul a).sub ((tre (tendsto_ic l (fun n => ((t n).lap e).l2) h.hf h.hg h1 h2)).const_mul b)
  --> B : Tendsto (fun x => a * (ic (φ x) (φ x)).re - b * (ic (φ x) (lap e (φ x))).re) atTop (𝓝 (a * (ic f f).re - b * (ic f g).re))
  have := le_of_tendsto_of_tendsto' A B fun n => by
    --> n : ℕ
    --> ⊢ 2 * (ic (φ n) ((mulR W) f)).re - ip f ((mulR W) f) ≤ a * (ic (φ n) (φ n)).re - b * (ic (φ n) (lap e (φ n))).re
    obtain ⟨k1, k2⟩ := hW.2 _ (t n)
    --> k1 : L2 ((mulR W) (φ n))
    --> k2 : ip (φ n) ((mulR W) (φ n)) ≤ a * ip (φ n) (φ n) - b * ip (φ n) (lap e (φ n))
    have := ip_mulR_nonneg hW.1 (φ n - f)
    --> this : 0 ≤ ip (φ n - f) ((mulR W) (φ n - f))
    have hf := h.hf
    --> hf : L2 f
    rw [map_sub] at this; ipx at this
    --> this : 0 ≤ ip (φ n) ((mulR W) (φ n)) - ip f ((mulR W) (φ n)) - (ip (φ n) ((mulR W) f) - ip f ((mulR W) f))
    rw [ip_mulR_comm W f (φ n)] at this
    --> this : 0 ≤ ip (φ n) ((mulR W) (φ n)) - ip (φ n) ((mulR W) f) - (ip (φ n) ((mulR W) f) - ip f ((mulR W) f))
    simp only [ip] at *; linarith
  --> this : 2 * (ic f ((mulR W) f)).re - ip f ((mulR W) f) ≤ a * (ic f f).re - b * (ic f g).re
  simp only [ip] at *; /-> A : Tendsto (fun x => 2 * (ic (φ x) ((mulR W) f)).re - (ic f ((mulR W) f)).re) atTop (𝓝 (2 * (ic f ((mulR W) f)).re - (ic f ((mulR W) f)).re));  this : 2 * (ic f ((mulR W) f)).re - (ic f ((mulR W) f)).re ≤ a * (ic f f).re - b * (ic f g).re  ⊢ (ic f ((mulR W) f)).re ≤ a * (ic f f).re - b * (ic f g).re -/ linarith
def ham (V : E → ℝ) (f g : E → ℂ) : E → ℂ := mulR V f - (1/2 : ℂ) • g
lemma L2.mulR_le {X : Type*} [MeasureSpace X] {V W : X → ℝ} {f : X → ℂ} (hV : Measurable V) (hb : ∀ x, |V x| ≤ W x) (hf : L2 f) (h : L2 (mulR W f)) : L2 (mulR V f) :=
  MemLp.of_le h ((Complex.measurable_ofReal.comp hV).aestronglyMeasurable.mul hf.1) (ae_of_all _ fun x => by
    --> ⊢ ‖(mulR V) f x‖ ≤ ‖(mulR W) f x‖
    simp only [mulR_apply, norm_mul, Complex.norm_real, Real.norm_eq_abs]; gcongr ?_ * _; /-> ⊢ |V x| ≤ |W x| -/ exact (hb x).trans (le_abs_self _))
lemma ham_tendsto {V W : E → ℝ} {a b : ℝ} (hW : FB e W a b) (hV : Measurable V) (hb : ∀ x, |V x| ≤ W x)
    {φ ψ : ℕ → E → ℂ} (h : WL e f g) (k : WL e f' g') (hl : L2 (mulR W f)) (kl : L2 (mulR W f'))
    (A : Appr e φ f g) (B : Appr e ψ f' g') :
    Tendsto (fun n => ic (φ n) (ham V (ψ n) (lap e (ψ n)))) atTop (𝓝 (ic f (ham V f' g'))) := by
  have Z : ∀ {f g φ}, WL e f g → L2 (mulR W f) → Appr e φ f g → (∀ n, L2 (mulR W (φ n - f))) ∧ Tendsto (fun n => ip (φ n - f) (mulR W (φ n - f))) atTop (𝓝 0) := by
    rintro f g φ h hl ⟨t, h1, h2⟩
    --> h✝ : WL e f✝ g✝;  hl✝ : L2 ((mulR W) f✝);  A : Appr e φ✝ f✝ g✝;  t : ∀ (n : ℕ), Test (φ n)
    --> h1 : Tendsto (fun n => toL (φ n)) atTop (𝓝 (toL f))
    --> h2 : Tendsto (fun n => toL (lap e (φ n))) atTop (𝓝 (toL g))
    have l : ∀ n, L2 (mulR W (φ n - f)) := fun n => by rw [map_sub]; /-> n : ℕ  ⊢ L2 ((mulR W) (φ n) - (mulR W) f) -/ exact (hW.2 _ (t n)).1.sub hl
    have w := fun n => ((t n).wl e).sub h
    --> w : ∀ (n : ℕ), WL e (φ n - f) (lap e (φ n) - g)
    refine ⟨l, squeeze_zero (fun _ => ip_mulR_nonneg hW.1 _) (fun n => (w n).fb hW (l n)) ?_⟩
    --> ⊢ Tendsto (fun n => a * ip (φ n - f) (φ n - f) - b * ip (φ n - f) (lap e (φ n) - g)) atTop (𝓝 0)
    simp only [ip, ic_eq (w _).hf (w _).hf, ic_eq (w _).hf (w _).hg, toL_sub (t _).l2 h.hf, toL_sub ((t _).lap e).l2 h.hg]
    --> ⊢ Tendsto (fun n => a * (inner ℂ (toL (φ n) - toL f) (toL (φ n) - toL f)).re - b * (inner ℂ (toL (φ n) - toL f) (toL (lap e (φ n)) - toL g)).re) atTop (𝓝 0)
    have a1 := tendsto_sub_nhds_zero_iff.2 h1; have a2 := tendsto_sub_nhds_zero_iff.2 h2
    --> a1 : Tendsto (fun x => toL (φ x) - toL f) atTop (𝓝 0)
    --> a2 : Tendsto (fun x => toL (lap e (φ x)) - toL g) atTop (𝓝 0)
    convert ((tre (a1.inner (𝕜 := ℂ) a1)).const_mul a).sub ((tre (a1.inner (𝕜 := ℂ) a2)).const_mul b); /-> ⊢ 0 = a * (inner ℂ 0 0).re - b * (inner ℂ 0 0).re -/ simp
  obtain ⟨l1, z1⟩ := Z h hl A; obtain ⟨l2', z2⟩ := Z k kl B
  --> l1 : ∀ (n : ℕ), L2 ((mulR W) (φ n - f))
  --> z1 : Tendsto (fun n => ip (φ n - f) ((mulR W) (φ n - f))) atTop (𝓝 0)
  --> l2' : ∀ (n : ℕ), L2 ((mulR W) (ψ n - f'))
  --> z2 : Tendsto (fun n => ip (ψ n - f') ((mulR W) (ψ n - f'))) atTop (𝓝 0)
  have lφ := fun n => (A.1 n).l2; have lψ := fun n => (B.1 n).l2; have lf := h.hf; have lf' := k.hf; have lg' := k.hg
  --> lφ : ∀ (n : ℕ), L2 (φ n);  lψ : ∀ (n : ℕ), L2 (ψ n);  lf : L2 f;  lf' : L2 f';  lg' : L2 g'
  have lL := fun n => ((B.1 n).lap e).l2
  --> lL : ∀ (n : ℕ), L2 (lap e (ψ n))
  have v1 := lf.mulR_le hV hb hl; have v2 := lf'.mulR_le hV hb kl
  --> v1 : L2 ((mulR V) f);  v2 : L2 ((mulR V) f')
  have v3 := fun n => (lψ n).mulR_le hV hb (hW.2 _ (B.1 n)).1
  --> v3 : ∀ (n : ℕ), L2 ((mulR V) (ψ n))
  have z : Tendsto (fun n => ic (φ n - f) (mulR V (ψ n - f'))) atTop (𝓝 0) := by
    refine squeeze_zero_norm (fun n => ?_) (by simpa only [add_zero] using z1.add z2)
    --> n : ℕ
    --> ⊢ ‖ic (φ n - f) ((mulR V) (ψ n - f'))‖ ≤ ip (φ n - f) ((mulR W) (φ n - f)) + ip (ψ n - f') ((mulR W) (ψ n - f'))
    have i1 := int_mulR ((lφ n).sub lf) (l1 n); have i2 := int_mulR ((lψ n).sub lf') (l2' n)
    --> i1 : Integrable (fun x => W x * ‖(φ n - f) x‖ ^ 2) volume
    --> i2 : Integrable (fun x => W x * ‖(ψ n - f') x‖ ^ 2) volume
    rw [ip_mulR, ip_mulR, ← integral_add i1 i2]
    --> ⊢ ‖ic (φ n - f) ((mulR V) (ψ n - f'))‖ ≤ ∫ (a : E), W a * ‖(φ n - f) a‖ ^ 2 + W a * ‖(ψ n - f') a‖ ^ 2
    refine norm_integral_le_of_norm_le (i1.add i2) (ae_of_all _ fun x => ?_)
    --> x : E
    --> ⊢ ‖(starRingEnd ℂ) ((φ n - f) x) * (mulR V) (ψ n - f') x‖ ≤ W x * ‖(φ n - f) x‖ ^ 2 + W x * ‖(ψ n - f') x‖ ^ 2
    simp only [mulR_apply, norm_mul, Complex.norm_real, Real.norm_eq_abs, Complex.norm_conj]
    --> ⊢ ‖(φ n - f) x‖ * (|V x| * ‖(ψ n - f') x‖) ≤ W x * ‖(φ n - f) x‖ ^ 2 + W x * ‖(ψ n - f') x‖ ^ 2
    calc _ ≤ ‖(φ n - f) x‖ * (W x * ‖(ψ n - f') x‖) := by gcongr; /-> ⊢ |V x| ≤ W x -/ exact hb x
      _ ≤ _ := by
        have := hW.1 x
        --> this : 0 ≤ W x
        nlinarith [mul_nonneg this (sq_nonneg (‖(φ n - f) x‖ - ‖(ψ n - f') x‖)), mul_nonneg this (sq_nonneg ‖(φ n - f) x‖), mul_nonneg this (sq_nonneg ‖(ψ n - f') x‖)]
  have := (((z.add (tendsto_ic lφ (fun _ => v2) lf v2 A.2.1 tendsto_const_nhds)).add
    (tendsto_ic (fun _ => v1) lψ v1 lf' tendsto_const_nhds B.2.1)).sub_const (ic f (mulR V f'))).sub
    ((tendsto_ic lφ lL lf lg' A.2.1 B.2.2).const_mul (1/2))
  --> this : Tendsto (fun x => ic (φ x - f) ((mulR V) (ψ x - f')) + ic (φ x) ((mulR V) f') + ic ((mulR V) f) (ψ x) - ic f ((mulR V) f') - 1 / 2 * ic (φ x) (lap e (ψ x))) atTop (𝓝 (0 + ic f ((mulR V) f') + ic ((mulR V) f) f' - ic f ((mulR V) f') - 1 / 2 * ic f g'))
  clear Z l1 l2'
  simp (disch := ltwo) only [ham, map_sub, ic_sub_l, ic_sub_r, ic_smul_r, ic_mulR_comm] at this ⊢
  --> this : Tendsto (fun x => ic (φ x) ((mulR V) (ψ x)) - ic f ((mulR V) (ψ x)) - (ic (φ x) ((mulR V) f') - ic f ((mulR V) f')) + ic (φ x) ((mulR V) f') + ic f ((mulR V) (ψ x)) - ic f ((mulR V) f') - 1 / 2 * ic (φ x) (lap e (ψ x))) atTop (𝓝 (0 + ic f ((mulR V) f') + ic f ((mulR V) f') - ic f ((mulR V) f') - 1 / 2 * ic f g'))
  --> ⊢ Tendsto (fun n => ic (φ n) ((mulR V) (ψ n)) - 1 / 2 * ic (φ n) (lap e (ψ n))) atTop (𝓝 (ic f ((mulR V) f') - 1 / 2 * ic f g'))
  convert this using 2 <;> ring
omit [NormedAddCommGroup E] [NormedSpace ℝ E] [FiniteDimensional ℝ E] mE [BorelSpace E] [(volume : Measure E).IsAddHaarMeasure] in
lemma ham_sum {κ : Type*} (s : Finset κ) (V : E → ℝ) (a : κ → ℂ) (f g : κ → E → ℂ) :
    ham V (∑ i ∈ s, a i • f i) (∑ i ∈ s, a i • g i) = ∑ i ∈ s, a i • ham V (f i) (g i) := by
  simp only [ham, map_sum, map_smul, Finset.smul_sum, smul_sub, Finset.sum_sub_distrib, smul_comm (1/2 : ℂ)]
end core

lemma neg_open {𝕜 κ : Type*} [RCLike 𝕜] [Fintype κ] {M : κ → κ → 𝕜} {A : ℕ → κ → κ → 𝕜}
    (h : ∀ i j, Tendsto (fun n => A n i j) atTop (𝓝 (M i j)))
    (hM : ∀ a : κ → 𝕜, a ≠ 0 → RCLike.re (∑ i, ∑ j, conj (a i) * M i j * a j) < 0) :
    ∃ n, ∀ a : κ → 𝕜, a ≠ 0 → RCLike.re (∑ i, ∑ j, conj (a i) * A n i j * a j) < 0 := by
  have hT : Tendsto A atTop (𝓝 M) := tendsto_pi_nhds.2 fun i => tendsto_pi_nhds.2 (h i)
  have := (isCompact_sphere (0 : κ → 𝕜) 1).eventually_forall_of_forall_eventually (x₀ := M)
    (P := fun M a => RCLike.re (∑ i, ∑ j, conj (a i) * M i j * a j) < 0) fun a ha =>
    (isOpen_lt (f := fun z : (κ → κ → 𝕜) × (κ → 𝕜) => RCLike.re (∑ i, ∑ j, conj (z.2 i) * z.1 i j * z.2 j)) (RCLike.continuous_re.comp (continuous_finset_sum _ fun i _ => continuous_finset_sum _ fun j _ => (Continuous.mul (RCLike.continuous_conj.comp (by fun_prop)) ((continuous_apply_apply i j).comp continuous_fst)).mul (by fun_prop))) continuous_const).mem_nhds (hM a (by rintro rfl; /-> ha : 0 ∈ Metric.sphere 0 1  ⊢ False -/ simp at ha))
  --> this : ∀ᶠ (x : κ → κ → 𝕜) in 𝓝 M, ∀ y ∈ Metric.sphere 0 1, RCLike.re (∑ i, ∑ j, (starRingEnd 𝕜) (y i) * x i j * y j) < 0
  obtain ⟨n, hn⟩ := (hT.eventually this).exists
  --> n : ℕ;  hn : ∀ y ∈ Metric.sphere 0 1, RCLike.re (∑ i, ∑ j, (starRingEnd 𝕜) (y i) * A n i j * y j) < 0
  refine ⟨n, fun a ha => ?_⟩
  --> a : κ → 𝕜;  ha : a ≠ 0
  have := hn (((‖a‖⁻¹ : ℝ) : 𝕜) • a) (by simp [norm_smul, ha])
  --> this : RCLike.re (∑ i, ∑ j, (starRingEnd 𝕜) ((↑‖a‖⁻¹ • a) i) * A n i j * (↑‖a‖⁻¹ • a) j) < 0
  have e : ∑ i, ∑ j, conj ((((‖a‖⁻¹ : ℝ) : 𝕜) • a) i) * A n i j * (((‖a‖⁻¹ : ℝ) : 𝕜) • a) j = ((‖a‖⁻¹ ^ 2 : ℝ) : 𝕜) * ∑ i, ∑ j, conj (a i) * A n i j * a j := by
    simp only [Finset.mul_sum]; congr! 2; simp; /-> x✝¹ : κ;  a✝¹ : x✝¹ ∈ Finset.univ;  x✝ : κ;  a✝ : x✝ ∈ Finset.univ  ⊢ (↑‖a‖)⁻¹ * (starRingEnd 𝕜) (a x✝¹) * A n x✝¹ x✝ * (((algebraMap ℝ 𝕜) ‖a‖)⁻¹ * a x✝) = ((algebraMap ℝ 𝕜) ‖a‖ ^ 2)⁻¹ * ((starRingEnd 𝕜) (a x✝¹) * A n x✝¹ x✝ * a x✝) -/ ring
  rw [e, RCLike.re_ofReal_mul] at this
  --> this : ‖a‖⁻¹ ^ 2 * RCLike.re (∑ i, ∑ j, (starRingEnd 𝕜) (a i) * A n i j * a j) < 0
  exact neg_of_mul_neg_right this (sq_nonneg _)

lemma fiber_nonneg {Y : Type*} [MeasureSpace Y] [SigmaFinite (volume : Measure Y)] [Inhabited Y] {n : ℕ} (i : Fin (n + 1)) {F : (Fin (n + 1) → Y) → ℝ}
    (hF : Integrable F) (P : Fin (n + 1) → Y → Prop) (hP : ∀ j, ∀ᵐ y, P j y)
    (h : ∀ x : Fin (n + 1) → Y, (∀ j, j ≠ i → P j (x j)) → 0 ≤ ∫ y, F (Function.update x i y)) : 0 ≤ ∫ x, F x := by
  have mp := (volume_preserving_piFinSuccAbove (fun _ => Y) i).symm
  --> mp : MeasurePreserving (⇑(MeasurableEquiv.piFinSuccAbove (fun x => Y) i).symm) volume volume
  rw [← mp.integral_comp', Measure.volume_eq_prod, integral_prod_symm _ (by exact mp.integrable_comp_of_integrable hF)]
  --> ⊢ 0 ≤ ∫ (y : Fin n → Y) (x : Y), F ((MeasurableEquiv.piFinSuccAbove (fun x => Y) i).symm (x, y))
  apply integral_nonneg_of_ae
  --> ⊢ 0 ≤ᵐ[volume] fun x => ∫ (x_1 : Y), F ((MeasurableEquiv.piFinSuccAbove (fun x => Y) i).symm (x_1, x))
  have : ∀ᵐ z : Fin n → Y, ∀ j, P (i.succAbove j) (z j) := ae_all_iff.2 fun j => Measure.tendsto_eval_ae_ae.eventually (hP _)
  filter_upwards [this] with z hz
  --> z : Fin n → Y;  hz : ∀ (j : Fin n), P (i.succAbove j) (z j)
  --> ⊢ 0 z ≤ ∫ (x : Y), F ((MeasurableEquiv.piFinSuccAbove (fun x => Y) i).symm (x, z))
  have := h (i.insertNth default z) (fun j hj => by obtain ⟨k, rfl⟩ := Fin.exists_succAbove_eq hj; /-> k : Fin n;  hj : i.succAbove k ≠ i  ⊢ P (i.succAbove k) (i.insertNth default z (i.succAbove k)) -/ simpa using hz k)
  --> this : 0 ≤ ∫ (y : Y), F (Function.update (i.insertNth default z) i y)
  simpa [MeasurableEquiv.piFinSuccAbove, Fin.insertNthEquiv] using this
lemma fiber_zero {Y : Type*} [MeasureSpace Y] [SigmaFinite (volume : Measure Y)] [Inhabited Y] {n : ℕ} (i : Fin (n + 1)) {F : (Fin (n + 1) → Y) → ℂ}
    (hF : Integrable F) (P : Fin (n + 1) → Y → Prop) (hP : ∀ j, ∀ᵐ y, P j y)
    (h : ∀ x : Fin (n + 1) → Y, (∀ j, j ≠ i → P j (x j)) → ∫ y, F (Function.update x i y) = 0) : ∫ x, F x = 0 := by
  have mp := (volume_preserving_piFinSuccAbove (fun _ => Y) i).symm
  --> mp : MeasurePreserving (⇑(MeasurableEquiv.piFinSuccAbove (fun x => Y) i).symm) volume volume
  rw [← mp.integral_comp', Measure.volume_eq_prod, integral_prod_symm _ (by exact mp.integrable_comp_of_integrable hF)]
  --> ⊢ ∫ (y : Fin n → Y) (x : Y), F ((MeasurableEquiv.piFinSuccAbove (fun x => Y) i).symm (x, y)) = 0
  apply integral_eq_zero_of_ae
  --> ⊢ (fun a => ∫ (x : Y), F ((MeasurableEquiv.piFinSuccAbove (fun x => Y) i).symm (x, a))) =ᵐ[volume] 0
  have : ∀ᵐ z : Fin n → Y, ∀ j, P (i.succAbove j) (z j) := ae_all_iff.2 fun j => Measure.tendsto_eval_ae_ae.eventually (hP _)
  filter_upwards [this] with z hz
  --> z : Fin n → Y;  hz : ∀ (j : Fin n), P (i.succAbove j) (z j)
  --> ⊢ ∫ (x : Y), F ((MeasurableEquiv.piFinSuccAbove (fun x => Y) i).symm (x, z)) = 0 z
  have := h (i.insertNth default z) (fun j hj => by obtain ⟨k, rfl⟩ := Fin.exists_succAbove_eq hj; simpa using hz k)
  --> this : ∫ (y : Y), F (Function.update (i.insertNth default z) i y) = 0
  simpa [MeasurableEquiv.piFinSuccAbove, Fin.insertNthEquiv] using this
end LG
end

open MeasureTheory Filter Topology Set ComplexConjugate
noncomputable section
namespace LG
open Asymptotics

def ee (i : Fin 3) : Space := EuclideanSpace.single i 1
def nA : Space := !₂[0, 0, -0.545]
def nB : Space := !₂[0, 0, 0.955]
def wt (x : Space) : ℝ := (1 + ‖x‖)⁻¹
def ri (y x : Space) : ℝ := ‖x - y‖⁻¹
def off (x : Space) : Prop := 0 < x 0 ^ 2 + x 1 ^ 2
def good (y x : Space) : Prop := off x ∧ x ≠ y
def sg (y x : Space) : ℝ := ri nA x + ri nB x + ri y x
def gd (y : Space) : Filter Space := 𝓟 {x | good y x}
lemma wt_pos (x : Space) : 0 < wt x := by unfold wt; positivity
lemma wt_le (x : Space) : wt x ≤ 1 := inv_le_one_of_one_le₀ (by simp)
lemma ri_nn (y x : Space) : 0 ≤ ri y x := by unfold ri; positivity
lemma sg_nn (y x : Space) : 0 ≤ sg y x := by unfold sg ri; /-> ⊢ 0 ≤ ‖x - nA‖⁻¹ + ‖x - nB‖⁻¹ + ‖x - y‖⁻¹ -/ positivity
@[fun_prop] lemma wt_meas : Measurable wt := by unfold wt; fun_prop
@[fun_prop] lemma ri_meas (y : Space) : Measurable (ri y) := by unfold ri; fun_prop
lemma nsq (x : Space) : ‖x‖ ^ 2 = x 0 ^ 2 + x 1 ^ 2 + x 2 ^ 2 := by
  simp [EuclideanSpace.norm_sq_eq, Fin.sum_univ_three]
lemma off.nA {x : Space} (h : off x) : x ≠ nA := by rintro rfl; /-> h : off LG.nA  ⊢ False -/ simp [off, LG.nA] at h
lemma off.nB {x : Space} (h : off x) : x ≠ nB := by rintro rfl; /-> h : off LG.nB  ⊢ False -/ simp [off, LG.nB] at h
lemma ae_off : ∀ᵐ x : Space, off x := by
  have : ∀ᵐ x : Fin 3 → ℝ, x 0 ≠ 0 := Measure.ae_eval_ne _ _ _
  filter_upwards [(PiLp.volume_preserving_ofLp (Fin 3)).quasiMeasurePreserving.ae this] with x hx
  --> x : Space;  hx : x.ofLp 0 ≠ 0
  unfold off; /-> ⊢ 0 < x.ofLp 0 ^ 2 + x.ofLp 1 ^ 2 -/ positivity
lemma ae_good (y : Space) : ∀ᵐ x : Space, good y x := ae_off.and (Measure.ae_ne _ _)
variable {y : Space}
lemma Obd {F : Type*} [Norm F] {f : Space → F} {g : Space → ℝ} (C : ℝ) (h : ∀ x, good y x → ‖f x‖ ≤ C * g x) : f =O[gd y] g :=
  IsBigO.of_bound |C| fun x hx => (h x hx).trans ((le_abs_self _).trans (by simp))
lemma Obr {f g : Space → ℝ} (C : ℝ) (h0 : ∀ x, 0 ≤ f x) (h : ∀ x, good y x → f x ≤ C * g x) : f =O[gd y] g :=
  Obd C fun x hx => by rw [Real.norm_of_nonneg (h0 x)]; /-> ⊢ f x ≤ C * g x -/ exact h x hx
lemma Ocg {F : Type*} [Norm F] {f f' : Space → F} {g g' : Space → ℝ} (h : f =O[gd y] g) (h1 : ∀ x, good y x → f x = f' x)
    (h2 : ∀ x, good y x → g x = g' x) : f' =O[gd y] g' := h.congr' h1 h2
lemma Or' (g : Space → ℝ) : g =O[gd y] g := isBigO_refl _ _
lemma O_wt1 : wt =O[gd y] fun _ => (1:ℝ) := Obr 1 (fun x => (wt_pos x).le) fun x _ => by simpa using wt_le x
lemma O_one : (fun _ => (1:ℝ)) =O[gd y] fun x => (wt x)⁻¹ := Obr 1 (by simp) fun x _ => by simp [wt]
lemma O_r (a : Space) : (fun x => ‖x - a‖) =O[gd y] fun x => (wt x)⁻¹ := Obr (1 + ‖a‖) (by simp) fun x _ => by
  --> ⊢ ‖x - a‖ ≤ (1 + ‖a‖) * (wt x)⁻¹
  simp only [wt, inv_inv]; /-> ⊢ ‖x - a‖ ≤ (1 + ‖a‖) * (1 + ‖x‖) -/ nlinarith [norm_sub_le x a, norm_nonneg x, norm_nonneg a]
lemma O_r' (a : Space) : (fun x => (1 + ‖x - a‖)⁻¹) =O[gd y] wt := Obr (1 + ‖a‖) (fun _ => by positivity) fun x _ => by
  --> ⊢ (1 + ‖x - a‖)⁻¹ ≤ (1 + ‖a‖) * wt x
  rw [wt, ← div_eq_mul_inv, ← one_div, div_le_div_iff₀ (by positivity) (by positivity)]
  --> ⊢ 1 * (1 + ‖x‖) ≤ (1 + ‖a‖) * (1 + ‖x - a‖)
  nlinarith [norm_le_norm_sub_add x a, norm_nonneg (x - a), norm_nonneg a]
lemma O_ri {a : Space} (h : a = nA ∨ a = nB ∨ a = y) : ri a =O[gd y] sg y := Obr 1 (ri_nn a) fun x _ => by
  --> ⊢ ri a x ≤ 1 * sg y x
  have := ri_nn nA x; have := ri_nn nB x; have := ri_nn y x
  --> this✝¹ : 0 ≤ ri nA x;  this✝ : 0 ≤ ri nB x;  this : 0 ≤ ri y x
  rcases h with h | h | h <;> rw [h, sg] <;> linarith
lemma good.pos {x a : Space} (hx : good y x) (h : a = nA ∨ a = nB ∨ a = y) : 0 < ‖x - a‖ := by
  rw [norm_pos_iff, sub_ne_zero]; rcases h with h | h | h <;> rw [h]
  --> h : a = nA  ⊢ x ≠ nA
  exacts [hx.1.nA, hx.1.nB, hx.2]
lemma O_wt : wt =O[gd y] sg y := by
  refine Ocg (((O_r y).mul (Or' wt)).mul (O_ri (a := y) (by simp))) (fun x hx => ?_) fun x _ => ?_
  --> x : Space;  hx : good y x  ⊢ ‖x - y‖ * wt x * ri y x = wt x
  · have := hx.pos (a := y) (by simp); unfold ri; /-> this : 0 < ‖x - y‖  ⊢ ‖x - y‖ * wt x * ‖x - y‖⁻¹ = wt x -/ field_simp
  --> x : Space;  x✝ : good y x  ⊢ (wt x)⁻¹ * wt x * sg y x = sg y x
  · have := wt_pos x; /-> this : 0 < wt x -/ field_simp
lemma int_wt4 : Integrable fun x => wt x ^ 4 := by
  refine (integrable_one_add_norm (E := Space) (μ := volume) (r := 4) (by simp; norm_num)).congr (ae_of_all _ fun x => ?_)
  simp [wt]
lemma unif : ∃ C, ∀ y, Integrable (fun x => wt x ^ 4 * ri y x ^ 2) ∧ ∫ x, wt x ^ 4 * ri y x ^ 2 ≤ C := by
  have ib : Integrable ((Metric.ball (0 : Space) 1).indicator fun x => ‖x‖⁻¹ ^ 2) :=
    (integrable_indicator_iff Metric.isOpen_ball.measurableSet).2 (integrableOn_ball_of_norm_le_rpow (C := 1) (α := 2) (by simp) (by simp; /-> ⊢ 2 < 3 -/ norm_num)
      (ae_of_all _ fun x => by simp) (by fun_prop))
  refine ⟨(∫ x, (Metric.ball (0 : Space) 1).indicator (fun x => ‖x‖⁻¹ ^ 2) x) + ∫ x, wt x ^ 4, fun y => ?_⟩
  --> y : Space
  --> ⊢ … ∧ … ≤ (∫ (x : Space), (Metric.ball 0 1).indicator (fun x => ‖x‖⁻¹ ^ 2) x) + ∫ (x : Space), wt x ^ 4
  have le : ∀ x, wt x ^ 4 * ri y x ^ 2 ≤ (Metric.ball (0 : Space) 1).indicator (fun x => ‖x‖⁻¹ ^ 2) (x - y) + wt x ^ 4 := fun x => by
    --> x : Space
    --> ⊢ wt x ^ 4 * ri y x ^ 2 ≤ (Metric.ball 0 1).indicator (fun x => ‖x‖⁻¹ ^ 2) (x - y) + wt x ^ 4
    have w0 := pow_pos (wt_pos x) 4
    --> w0 : 0 < wt x ^ 4
    by_cases h : ‖x - y‖ < 1
    --> h : ‖x - y‖ < 1
    · rw [indicator_of_mem (by simpa), ri]; have := pow_le_one₀ (n := 4) (wt_pos x).le (wt_le x); /-> this : wt x ^ 4 ≤ 1  ⊢ wt x ^ 4 * ‖x - y‖⁻¹ ^ 2 ≤ ‖x - y‖⁻¹ ^ 2 + wt x ^ 4 -/ nlinarith [sq_nonneg ‖x - y‖⁻¹]
    --> h : ¬‖x - y‖ < 1
    · rw [indicator_of_notMem (by simpa using h)]; have := pow_le_one₀ (n := 2) (ri_nn y x) (inv_le_one_of_one_le₀ (not_lt.1 h)); /-> this : ri y x ^ 2 ≤ 1  ⊢ wt x ^ 4 * ri y x ^ 2 ≤ 0 + wt x ^ 4 -/ nlinarith
  have i2 := (ib.comp_sub_right y).add int_wt4
  --> i2 : Integrable ((fun t => (Metric.ball 0 1).indicator (fun x => ‖x‖⁻¹ ^ 2) (t - y)) + fun x => wt x ^ 4) volume
  have i1 : Integrable (fun x => wt x ^ 4 * ri y x ^ 2) := i2.mono' (by fun_prop) (ae_of_all _ fun x => by rw [Real.norm_of_nonneg (by positivity)]; /-> x : Space  ⊢ wt x ^ 4 * ri y x ^ 2 ≤ ((fun t => (Metric.ball 0 1).indicator (fun x => ‖x‖⁻¹ ^ 2) (t - y)) + fun x => wt x ^ 4) x -/ exact le x)
  refine ⟨i1, (integral_mono i1 i2 le).trans ?_⟩
  --> ⊢ ∫ (x : Space), ((fun t => (Metric.ball 0 1).indicator (fun x => ‖x‖⁻¹ ^ 2) (t - y)) + fun x => wt x ^ 4) x ≤ …
  rw [integral_add' (ib.comp_sub_right y) int_wt4, integral_sub_right_eq_self]
lemma O_lp {F : Type*} [NormedAddCommGroup F] {p : ENNReal} {f : Space → F} {g : Space → ℝ} (h : f =O[gd y] g) (hf : AEStronglyMeasurable f) (hg : MemLp g p) : MemLp f p := by
  obtain ⟨C, hC⟩ := h.bound
  --> C : ℝ;  hC : ∀ᶠ (x : Space) in gd y, ‖f x‖ ≤ C * ‖g x‖
  exact hg.of_le_mul (c := C) hf ((ae_good y).mono fun x hx => hC hx)
lemma lp_wt2 : MemLp (fun x => wt x ^ 2) 2 := (memLp_two_iff_integrable_sq (by fun_prop)).2 (by simpa [← pow_mul] using int_wt4)
lemma lp_ri (y : Space) : MemLp (fun x => wt x * ri y x) 2 := by
  obtain ⟨C, hC⟩ := unif
  --> C : ℝ
  --> hC : ∀ (y : Space), Integrable (fun x => wt x ^ 4 * ri y x ^ 2) volume ∧ ∫ (x : Space), wt x ^ 4 * ri y x ^ 2 ≤ C
  have : MemLp (fun x => wt x ^ 2 * ri y x) 2 := (memLp_two_iff_integrable_sq (by fun_prop)).2 (by simpa [mul_pow, ← pow_mul] using (hC y).1)
  refine O_lp (y := y) (Ocg ((O_r' y).mul (Or' fun x => wt x * (ri y x + 1))) (fun x hx => ?_) fun x _ => ?_) (by fun_prop) (this.add lp_wt2)
  --> x : Space;  hx : good y x  ⊢ (1 + ‖x - y‖)⁻¹ * (wt x * (ri y x + 1)) = wt x * ri y x
  · have := hx.pos (a := y) (by simp); unfold ri; /-> this : 0 < ‖x - y‖  ⊢ (1 + ‖x - y‖)⁻¹ * (wt x * (‖x - y‖⁻¹ + 1)) = wt x * ‖x - y‖⁻¹ -/ field_simp
  --> x : Space;  x✝ : good y x
  --> ⊢ wt x * (wt x * (ri y x + 1)) = ((fun x => wt x ^ 2 * ri y x) + fun x => wt x ^ 2) x
  · simp; /-> ⊢ wt x * (wt x * (ri y x + 1)) = wt x ^ 2 * ri y x + wt x ^ 2 -/ ring
lemma lp_sg (y : Space) : MemLp (fun x => wt x * sg y x) 2 := by
  simp only [sg, mul_add]; /-> ⊢ MemLp (fun x => wt x * ri nA x + wt x * ri nB x + wt x * ri y x) 2 volume -/ exact ((lp_ri nA).add (lp_ri nB)).add (lp_ri y)

def LD (y : Space) (i : Fin 3) (f a : Space → ℂ) : Prop :=
  ∀ x (s : ℝ), good y (x + s • ee i) → HasDerivAt (fun s : ℝ => f (x + s • ee i)) (a (x + s • ee i)) s
lemma div_zero' {i : Fin 3} {G G' : Space → ℂ} (h : LD y i G G') (hi : Integrable G') (hO : G =O[gd y] sg y) : ∫ x, G' x = 0 := by
  have mp := PiLp.volume_preserving_toLp (Fin 3)
  --> mp : MeasurePreserving (WithLp.toLp 2) volume volume
  rw [← mp.integral_comp (MeasurableEquiv.toLp 2 _).measurableEmbedding]
  --> ⊢ ∫ (x : Fin 3 → ℝ), G' (WithLp.toLp 2 x) ∂volume = 0
  refine fiber_zero i (mp.integrable_comp_of_integrable hi) (fun j s => s ≠ 0 ∧ s ≠ y j) (fun j => (Measure.ae_ne _ _).and (Measure.ae_ne _ _)) fun x hx => ?_
  --> x : Fin (2 + 1) → ℝ;  hx : ∀ (j : Fin (2 + 1)), j ≠ i → x j ≠ 0 ∧ x j ≠ y.ofLp j
  --> ⊢ ∫ (y : ℝ), G' (WithLp.toLp 2 (Function.update x i y)) = 0
  set z : Space := WithLp.toLp 2 (Function.update x i 0)
  have e : ∀ s, (WithLp.toLp 2 (Function.update x i s) : Space) = z + s • ee i := fun s => by
    --> s : ℝ  ⊢ WithLp.toLp 2 (Function.update x i s) = z + s • ee i
    ext j; /-> j : Fin 3  ⊢ (WithLp.toLp 2 (Function.update x i s)).ofLp j = (z + s • ee i).ofLp j -/ by_cases hj : j = i <;> simp [z, ee, hj]
  have g : ∀ s : ℝ, good y (z + s • ee i) := fun s => by
    --> s : ℝ  ⊢ good y (z + s • ee i)
    rw [← e]
    --> ⊢ good y (WithLp.toLp 2 (Function.update x i s))
    obtain ⟨j, hj, h01⟩ : ∃ j : Fin 3, j ≠ i ∧ (j = 0 ∨ j = 1) := by fin_cases i <;> decide
    have := hx j hj
    --> this : x j ≠ 0 ∧ x j ≠ y.ofLp j
    refine ⟨?_, fun h => this.2 (by rw [← h]; /-> h : WithLp.toLp 2 (Function.update x i s) = y  ⊢ x j = (WithLp.toLp 2 (Function.update x i s)).ofLp j -/ simp [hj])⟩
    --> ⊢ off (WithLp.toLp 2 (Function.update x i s))
    have := this.1
    --> this : x j ≠ 0
    rcases h01 with rfl | rfl <;> simp only [off, Function.update_of_ne hj] <;> positivity
  simp only [e]
  --> ⊢ ∫ (y : ℝ), G' (z + y • ee i) = 0
  by_cases hI : Integrable fun s : ℝ => G' (z + s • ee i)
  swap; /-> hI : ¬Integrable (fun s => G' (z + s • ee i)) volume -/ exact integral_undef hI
  --> hI : Integrable (fun s => G' (z + s • ee i)) volume
  have t1 : ∀ a, Tendsto (fun s : ℝ => ri a (z + s • ee i)) (cocompact ℝ) (𝓝 0) := fun a => by
    --> a : Space  ⊢ Tendsto (fun s => ri a (z + s • ee i)) (cocompact ℝ) (𝓝 0)
    refine tendsto_inv_atTop_zero.comp (tendsto_atTop_mono (fun s => ?_) (tendsto_atTop_add_const_right _ (-‖z - a‖) tendsto_norm_cocompact_atTop))
    --> s : ℝ  ⊢ ‖s‖ + -‖z - a‖ ≤ ‖z + s • ee i - a‖
    have := norm_sub_le (z + s • ee i - a) (z - a)
    --> this : ‖z + s • ee i - a - (z - a)‖ ≤ ‖z + s • ee i - a‖ + ‖z - a‖
    rw [show z + s • ee i - a - (z - a) = s • ee i by abel, norm_smul, show ‖ee i‖ = 1 by simp [ee]] at this; /-> this : ‖s‖ * 1 ≤ ‖z + s • ee i - a‖ + ‖z - a‖ -/ linarith
  have t : Tendsto (fun s : ℝ => G (z + s • ee i)) (cocompact ℝ) (𝓝 0) :=
    (hO.comp_tendsto (k := fun s : ℝ => z + s • ee i) (tendsto_principal.2 (Eventually.of_forall g))).trans_tendsto (by
      --> ⊢ Tendsto (sg y ∘ fun s => z + s • ee i) (cocompact ℝ) (𝓝 0)
      have := ((t1 nA).add (t1 nB)).add (t1 y); simp only [add_zero] at this; /-> this : Tendsto (fun x => ri nA (z + x • ee i) + ri nB (z + x • ee i) + ri y (z + x • ee i)) (cocompact ℝ) (𝓝 0) -/ exact this)
  simpa using integral_of_hasDerivAt_of_tendsto (fun s => h z s (g s)) hI (t.mono_left atBot_le_cocompact) (t.mono_left atTop_le_cocompact)

structure J1 (y : Space) (i : Fin 3) (u g : Space → ℝ) (f a b : Space → ℂ) : Prop where
  m0 : Measurable f
  m1 : Measurable a
  m2 : Measurable b
  d1 : LD y i f a
  d2 : LD y i a b
  o0 : f =O[gd y] g
  o1 : a =O[gd y] fun x => g x * u x
  o2 : b =O[gd y] fun x => g x * u x * sg y x
  ou : u =O[gd y] sg y
def Jet (y : Space) (u g : Space → ℝ) (f : Space → ℂ) (G : Fin 3 → Space → ℂ) (L : Space → ℂ) : Prop :=
  ∃ (f0 : Space → ℂ) (a b : Fin 3 → Space → ℂ), (∀ i, J1 y i u g f0 (a i) (b i)) ∧
    ∀ x, good y x → f x = f0 x ∧ (∀ i, G i x = a i x) ∧ L x = ∑ i, b i x
section jet
variable {u g g' : Space → ℝ} {f f' L L' : Space → ℂ} {G G' : Fin 3 → Space → ℂ}
lemma Jet.congr (h : Jet y u g f G L) (e : ∀ x, good y x → f' x = f x ∧ (∀ i, G' i x = G i x) ∧ L' x = L x) : Jet y u g f' G' L' := by
  obtain ⟨f0, a, b, j, q⟩ := h
  --> f0 : Space → ℂ;  a b : Fin 3 → Space → ℂ;  j : ∀ (i : Fin 3), J1 y i u g f0 (a i) (b i)
  --> q : ∀ (x : Space), good y x → f x = f0 x ∧ (∀ (i : Fin 3), G i x = a i x) ∧ L x = ∑ i, b i x
  exact ⟨f0, a, b, j, fun x hx => by simp [e x hx, q x hx]⟩
lemma Jet.mono (h : Jet y u g f G L) (o : g =O[gd y] g') : Jet y u g' f G L := by
  obtain ⟨f0, a, b, j, q⟩ := h
  --> f0 : Space → ℂ;  a b : Fin 3 → Space → ℂ;  j : ∀ (i : Fin 3), J1 y i u g f0 (a i) (b i)
  --> q : ∀ (x : Space), good y x → f x = f0 x ∧ (∀ (i : Fin 3), G i x = a i x) ∧ L x = ∑ i, b i x
  refine ⟨f0, a, b, fun i => ?_, q⟩
  --> i : Fin 3  ⊢ J1 y i u g' f0 (a i) (b i)
  obtain ⟨m0, m1, m2, d1, d2, o0, o1, o2, ou⟩ := j i
  --> m0 : Measurable f0;  m1 : Measurable (a i);  m2 : Measurable (b i);  d1 : LD y i f0 (a i)
  --> d2 : LD y i (a i) (b i);  o0 : f0 =O[gd y] g;  o1 : a i =O[gd y] fun x => g x * u x
  --> o2 : b i =O[gd y] fun x => g x * u x * sg y x;  ou : u =O[gd y] sg y
  exact ⟨m0, m1, m2, d1, d2, o0.trans o, o1.trans (o.mul (Or' _)), o2.trans ((o.mul (Or' _)).mul (Or' _)), ou⟩
lemma Jet.weq (h : Jet y u g f G L) (o : ∀ x, good y x → g x = g' x) : Jet y u g' f G L := h.mono (Ocg (Or' g) (fun _ _ => rfl) o)
lemma Jet.bd (h : Jet y u g f G L) : f =O[gd y] g := by
  obtain ⟨f0, a, b, j, q⟩ := h
  --> f0 : Space → ℂ;  a b : Fin 3 → Space → ℂ;  j : ∀ (i : Fin 3), J1 y i u g f0 (a i) (b i)
  --> q : ∀ (x : Space), good y x → f x = f0 x ∧ (∀ (i : Fin 3), G i x = a i x) ∧ L x = ∑ i, b i x
  exact Ocg (j 0).o0 (fun x hx => (q x hx).1.symm) fun _ _ => rfl
lemma Jet.bdL (h : Jet y u g f G L) : L =O[gd y] fun x => g x * u x * sg y x := by
  obtain ⟨f0, a, b, j, q⟩ := h
  --> f0 : Space → ℂ;  a b : Fin 3 → Space → ℂ;  j : ∀ (i : Fin 3), J1 y i u g f0 (a i) (b i)
  --> q : ∀ (x : Space), good y x → f x = f0 x ∧ (∀ (i : Fin 3), G i x = a i x) ∧ L x = ∑ i, b i x
  exact Ocg (((j 0).o2.add (j 1).o2).add (j 2).o2) (fun x hx => by simp [q x hx, Fin.sum_univ_three]) fun _ _ => rfl
lemma Jet.meas (h : Jet y u g f G L) : AEStronglyMeasurable f ∧ AEStronglyMeasurable L := by
  obtain ⟨f0, a, b, j, q⟩ := h
  --> f0 : Space → ℂ;  a b : Fin 3 → Space → ℂ;  j : ∀ (i : Fin 3), J1 y i u g f0 (a i) (b i)
  --> q : ∀ (x : Space), good y x → f x = f0 x ∧ (∀ (i : Fin 3), G i x = a i x) ∧ L x = ∑ i, b i x
  exact ⟨(j 0).m0.aestronglyMeasurable.congr ((ae_good y).mono fun x hx => (q x hx).1.symm),
    (Finset.measurable_sum Finset.univ fun i _ => (j i).m2).aestronglyMeasurable.congr ((ae_good y).mono fun x hx => (q x hx).2.2.symm)⟩
lemma Jet.const' (c : ℂ) (h : (fun _ => c) =O[gd y] g) : Jet y wt g (fun _ => c) (fun _ _ => 0) fun _ => 0 :=
  ⟨fun _ => c, fun _ _ => 0, fun _ _ => 0, fun _ => ⟨by fun_prop, by fun_prop, by fun_prop, fun _ _ _ => hasDerivAt_const _ _, fun _ _ _ => hasDerivAt_const _ _,
    h, isBigO_zero _ _, isBigO_zero _ _, O_wt⟩, by simp⟩
lemma Jet.const (c : ℂ) : Jet y wt (fun _ => 1) (fun _ => c) (fun _ _ => 0) fun _ => 0 := .const' c (Obd ‖c‖ (by simp))
lemma Jet.add (h : Jet y u g f G L) (k : Jet y u g f' G' L') :
    Jet y u g (fun x => f x + f' x) (fun i x => G i x + G' i x) fun x => L x + L' x := by
  obtain ⟨f0, a, b, j, q⟩ := h; obtain ⟨f1, a', b', j', q'⟩ := k
  --> f0 : Space → ℂ;  a b : Fin 3 → Space → ℂ;  j : ∀ (i : Fin 3), J1 y i u g f0 (a i) (b i)
  --> q : ∀ (x : Space), good y x → f x = f0 x ∧ (∀ (i : Fin 3), G i x = a i x) ∧ L x = ∑ i, b i x
  --> f1 : Space → ℂ;  a' b' : Fin 3 → Space → ℂ;  j' : ∀ (i : Fin 3), J1 y i u g f1 (a' i) (b' i)
  --> q' : ∀ (x : Space), good y x → f' x = f1 x ∧ (∀ (i : Fin 3), G' i x = a' i x) ∧ L' x = ∑ i, b' i x
  refine ⟨fun x => f0 x + f1 x, fun i x => a i x + a' i x, fun i x => b i x + b' i x, fun i => ?_, fun x hx => by simp [q x hx, q' x hx, Finset.sum_add_distrib]⟩
  --> i : Fin 3
  --> ⊢ J1 y i u g (fun x => f0 x + f1 x) ((fun i x => a i x + a' i x) i) ((fun i x => b i x + b' i x) i)
  have j := j i; have k := j' i
  --> j : J1 y i u g f0 (a i) (b i);  k : J1 y i u g f1 (a' i) (b' i)
  exact ⟨j.m0.add k.m0, j.m1.add k.m1, j.m2.add k.m2, fun x s h => (j.d1 x s h).add (k.d1 x s h), fun x s h => (j.d2 x s h).add (k.d2 x s h),
    j.o0.add k.o0, j.o1.add k.o1, j.o2.add k.o2, j.ou⟩
lemma Jet.mul (h : Jet y u g f G L) (k : Jet y u g' f' G' L') :
    Jet y u (fun x => g x * g' x) (fun x => f x * f' x) (fun i x => G i x * f' x + f x * G' i x)
      fun x => L x * f' x + 2 * (∑ i, G i x * G' i x) + f x * L' x := by
  obtain ⟨f0, a, b, j, q⟩ := h; obtain ⟨f1, a', b', j', q'⟩ := k
  --> f0 : Space → ℂ;  a b : Fin 3 → Space → ℂ;  j : ∀ (i : Fin 3), J1 y i u g f0 (a i) (b i)
  --> q : ∀ (x : Space), good y x → f x = f0 x ∧ (∀ (i : Fin 3), G i x = a i x) ∧ L x = ∑ i, b i x
  --> f1 : Space → ℂ;  a' b' : Fin 3 → Space → ℂ;  j' : ∀ (i : Fin 3), J1 y i u g' f1 (a' i) (b' i)
  --> q' : ∀ (x : Space), good y x → f' x = f1 x ∧ (∀ (i : Fin 3), G' i x = a' i x) ∧ L' x = ∑ i, b' i x
  refine ⟨fun x => f0 x * f1 x, fun i x => a i x * f1 x + f0 x * a' i x, fun i x => (b i x * f1 x + a i x * a' i x) + (a i x * a' i x + f0 x * b' i x),
    fun i => ?_, fun x hx => by simp [q x hx, q' x hx, Fin.sum_univ_three]; /-> x : Space;  hx : good y x  ⊢ (b 0 x + b 1 x + b 2 x) * f1 x + 2 * (a 0 x * a' 0 x + a 1 x * a' 1 x + a 2 x * a' 2 x) + f0 x * (b' 0 x + b' 1 x + b' 2 x) = b 0 x * f1 x + a 0 x * a' 0 x + (a 0 x * a' 0 x + f0 x * b' 0 x) + (b 1 x * f1 x + a 1 x * a' 1 x + (a 1 x * a' 1 x + f0 x * b' 1 x)) + (b 2 x * f1 x + a 2 x * a' 2 x + (a 2 x * a' 2 x + f0 x * b' 2 x)) -/ ring⟩
  --> i : Fin 3
  --> ⊢ J1 y i u (fun x => g x * g' x) (fun x => f0 x * f1 x) ((fun i x => a i x * f1 x + f0 x * a' i x) i) ((fun i x => b i x * f1 x + a i x * a' i x + (a i x * a' i x + f0 x * b' i x)) i)
  have j := j i; have k := j' i
  --> j : J1 y i u g f0 (a i) (b i);  k : J1 y i u g' f1 (a' i) (b' i)
  have o : (fun x => a i x * a' i x) =O[gd y] fun x => g x * g' x * u x * sg y x :=
    (j.o1.mul (k.o1.trans ((Or' g').mul j.ou))).congr_right fun x => by ring
  exact ⟨j.m0.mul k.m0, (j.m1.mul k.m0).add (j.m0.mul k.m1), ((j.m2.mul k.m0).add (j.m1.mul k.m1)).add ((j.m1.mul k.m1).add (j.m0.mul k.m2)),
    fun x s h => (j.d1 x s h).mul (k.d1 x s h), fun x s h => ((j.d2 x s h).mul (k.d1 x s h)).add ((j.d1 x s h).mul (k.d2 x s h)),
    j.o0.mul k.o0, ((j.o1.mul k.o0).congr_right fun x => by ring).add ((j.o0.mul k.o1).congr_right fun x => by ring),
    (IsBigO.add ((j.o2.mul k.o0).congr_right fun x => by ring) o).add (o.add ((j.o0.mul k.o2).congr_right fun x => by ring)), j.ou⟩
lemma Jet.cmul (h : Jet y wt g f G L) (c : ℂ) : Jet y wt g (fun x => c * f x) (fun i x => c * G i x) fun x => c * L x :=
  (((Jet.const c).mul h).weq (by simp)).congr (by simp)
lemma Jet.sum (n : ℕ) {f L : ℕ → Space → ℂ} {G : ℕ → Fin 3 → Space → ℂ} (h : ∀ k < n, Jet y wt g (f k) (G k) (L k)) :
    Jet y wt g (fun x => ∑ k ∈ Finset.range n, f k x) (fun i x => ∑ k ∈ Finset.range n, G k i x) fun x => ∑ k ∈ Finset.range n, L k x := by
  induction n with
  --> h : ∀ k < 0, Jet y wt g (f k) (G k) (L k)
  --> ⊢ Jet y wt g (fun x => ∑ k ∈ Finset.range 0, f k x) (fun i x => ∑ k ∈ Finset.range 0, G k i x) fun x => ∑ k ∈ Finset.range 0, L k x
  | zero => simpa using Jet.const' 0 (isBigO_zero _ _)
  --> ih : (∀ k < n, Jet y wt g (f k) (G k) (L k)) → Jet y wt g (fun x => ∑ k ∈ Finset.range n, f k x) (fun i x => ∑ k ∈ Finset.range n, G k i x) fun x => ∑ k ∈ Finset.range n, L k x
  --> h : ∀ k < n + 1, Jet y wt g (f k) (G k) (L k)
  --> ⊢ Jet y wt g (fun x => ∑ k ∈ Finset.range (n + 1), f k x) (fun i x => ∑ k ∈ Finset.range (n + 1), G k i x) fun x => ∑ k ∈ Finset.range (n + 1), L k x
  | succ n ih => simpa only [Finset.sum_range_succ] using (ih fun k hk => h k (by omega)).add (h n (by omega))
lemma Jet.inv (h : Jet y u g f G L) (h0 : ∀ x, good y x → f x ≠ 0 ∧ g x * g' x = 1) (o : (fun x => (f x)⁻¹) =O[gd y] g') :
    Jet y u g' (fun x => (f x)⁻¹) (fun i x => -G i x / f x ^ 2) fun x => 2 * (∑ i, G i x * G i x) / f x ^ 3 - L x / f x ^ 2 := by
  obtain ⟨f0, a, b, j, q⟩ := h
  --> f0 : Space → ℂ;  a b : Fin 3 → Space → ℂ;  j : ∀ (i : Fin 3), J1 y i u g f0 (a i) (b i)
  --> q : ∀ (x : Space), good y x → f x = f0 x ∧ (∀ (i : Fin 3), G i x = a i x) ∧ L x = ∑ i, b i x
  have n : ∀ x, good y x → f0 x ≠ 0 := fun x hx => (q x hx).1 ▸ (h0 x hx).1
  have o : (fun x => (f0 x)⁻¹) =O[gd y] g' := Ocg o (fun x hx => by rw [(q x hx).1]) fun _ _ => rfl
  refine ⟨fun x => (f0 x)⁻¹, fun i x => -a i x / f0 x ^ 2, fun i x => 2 * (a i x * a i x * (f0 x)⁻¹ ^ 3) - b i x * (f0 x)⁻¹ ^ 2,
    fun i => ?_, fun x hx => by simp [q x hx, Fin.sum_univ_three]; /-> x : Space;  hx : good y x  ⊢ 2 * (a 0 x * a 0 x + a 1 x * a 1 x + a 2 x * a 2 x) / f0 x ^ 3 - (b 0 x + b 1 x + b 2 x) / f0 x ^ 2 = 2 * (a 0 x * a 0 x * (f0 x ^ 3)⁻¹) + 2 * (a 1 x * a 1 x * (f0 x ^ 3)⁻¹) + 2 * (a 2 x * a 2 x * (f0 x ^ 3)⁻¹) - (b 0 x * (f0 x ^ 2)⁻¹ + b 1 x * (f0 x ^ 2)⁻¹ + b 2 x * (f0 x ^ 2)⁻¹) -/ ring⟩
  --> i : Fin 3
  --> ⊢ J1 y i u g' (fun x => (f0 x)⁻¹) ((fun i x => -a i x / f0 x ^ 2) i) ((fun i x => 2 * (a i x * a i x * (f0 x)⁻¹ ^ 3) - b i x * (f0 x)⁻¹ ^ 2) i)
  obtain ⟨m0, m1, m2, d1, d2, o0, o1, o2, ou⟩ := j i
  --> m0 : Measurable f0;  m1 : Measurable (a i);  m2 : Measurable (b i);  d1 : LD y i f0 (a i)
  --> d2 : LD y i (a i) (b i);  o0 : f0 =O[gd y] g;  o1 : a i =O[gd y] fun x => g x * u x
  --> o2 : b i =O[gd y] fun x => g x * u x * sg y x;  ou : u =O[gd y] sg y
  refine ⟨by fun_prop, by fun_prop, by fun_prop, fun x s h => ?_, fun x s h => ?_, o, ?_, .sub (.const_mul_left ?_ _) ?_, ou⟩
  --> x : Space;  s : ℝ;  h : good y (x + s • ee i)
  --> ⊢ HasDerivAt (fun s => (f0 (x + s • ee i))⁻¹) ((fun i x => -a i x / f0 x ^ 2) i (x + s • ee i)) s
  · have := (hasDerivAt_const s (1:ℂ)).fun_div (d1 x s h) (n _ h)
    --> this : HasDerivAt (fun y => 1 / f0 (x + y • ee i)) ((0 * f0 (x + s • ee i) - 1 * a i (x + s • ee i)) / f0 (x + s • ee i) ^ 2) s
    simp only [one_div, zero_mul, one_mul, zero_sub] at this; /-> this : HasDerivAt (fun y => (f0 (x + y • ee i))⁻¹) (-a i (x + s • ee i) / f0 (x + s • ee i) ^ 2) s -/ exact this
  --> x : Space;  s : ℝ;  h : good y (x + s • ee i)
  --> ⊢ HasDerivAt (fun s => (fun i x => -a i x / f0 x ^ 2) i (x + s • ee i)) (… i (x + s • ee i)) s
  · have := n _ h
    --> this : f0 (x + s • ee i) ≠ 0
    refine ((d2 x s h).fun_neg.fun_div ((d1 x s h).fun_pow 2) (by simpa)).congr_deriv ?_
    --> ⊢ (-b i (x + s • ee i) * f0 (x + s • ee i) ^ 2 - -a i (x + s • ee i) * (↑2 * f0 (x + s • ee i) ^ (2 - 1) * a i (x + s • ee i))) / (f0 (x + s • ee i) ^ 2) ^ 2 = … i (x + s • ee i)
    norm_num; field_simp; /-> ⊢ -(b i (x + s • ee i) * f0 (x + s • ee i)) + a i (x + s • ee i) ^ 2 * 2 = a i (x + s • ee i) ^ 2 * 2 - b i (x + s • ee i) * f0 (x + s • ee i) -/ ring
  --> ⊢ (fun i x => -a i x / f0 x ^ 2) i =O[gd y] fun x => g' x * u x
  · exact Ocg (o1.mul (o.pow 2)).neg_left (fun x _ => by ring) fun x hx => by linear_combination u x * g' x * (h0 x hx).2
  --> ⊢ (fun x => a i x * a i x * (f0 x)⁻¹ ^ 3) =O[gd y] fun x => g' x * u x * sg y x
  · exact Ocg ((o1.mul (o1.trans ((Or' g).mul ou))).mul (o.pow 3)) (fun x _ => rfl) fun x hx => by linear_combination u x * g' x * sg y x * (g x * g' x + 1) * (h0 x hx).2
  --> ⊢ (fun x => b i x * (f0 x)⁻¹ ^ 2) =O[gd y] fun x => g' x * u x * sg y x
  · exact Ocg (o2.mul (o.pow 2)) (fun x _ => rfl) fun x hx => by linear_combination u x * g' x * sg y x * (h0 x hx).2
lemma Jet.coord (j : Fin 3) : Jet y wt (fun x => (wt x)⁻¹) (fun x => (x j : ℂ)) (fun i _ => (ee i j : ℂ)) fun _ => 0 := by
  refine ⟨fun x => (x j : ℂ), fun i _ => (ee i j : ℂ), fun _ _ => 0, fun i => ⟨by fun_prop, by fun_prop, by fun_prop, fun x s _ => ?_, fun _ _ _ => hasDerivAt_const _ _,
    Obd 1 fun x _ => ?_, Obd ‖(ee i j : ℂ)‖ fun x _ => by simp [(wt_pos x).ne'], isBigO_zero _ _, O_wt⟩, by simp⟩
  --> i : Fin 3;  x : Space;  s : ℝ;  x✝ : good y (x + s • ee i)
  --> ⊢ HasDerivAt (fun s => ↑((x + s • ee i).ofLp j)) ((fun i x => ↑((ee i).ofLp j)) i (x + s • ee i)) s
  · exact ((hasDerivAt_mul_const (ee i j)).const_add (x j)).ofReal_comp
  --> i : Fin 3;  x : Space;  x✝ : good y x  ⊢ ‖↑(x.ofLp j)‖ ≤ 1 * (wt x)⁻¹
  · have := PiLp.norm_apply_le x j; simp [wt] at this ⊢; /-> this : |x.ofLp j| ≤ ‖x‖  ⊢ |x.ofLp j| ≤ 1 + ‖x‖ -/ linarith
lemma Jet.dist {a : Space} (ha : a = nA ∨ a = nB ∨ a = y) (o0 : (fun x => ‖x - a‖) =O[gd y] g) (o1 : (fun _ => (1:ℝ)) =O[gd y] fun x => g x * u x) (ou : u =O[gd y] sg y) :
    Jet y u g (fun x => (‖x - a‖ : ℂ)) (fun i x => (((x i - a i) / ‖x - a‖ : ℝ) : ℂ)) fun x => ((2 / ‖x - a‖ : ℝ) : ℂ) := by
  have le : ∀ (x : Space) i, |(x i - a i) / ‖x - a‖| ≤ 1 := fun x i => by
    --> x : Space;  i : Fin 3  ⊢ |(x.ofLp i - a.ofLp i) / ‖x - a‖| ≤ 1
    rw [abs_div, abs_norm]; /-> ⊢ |x.ofLp i - a.ofLp i| / ‖x - a‖ ≤ 1 -/ exact div_le_one_of_le₀ (PiLp.norm_apply_le (x - a) i) (norm_nonneg _)
  have d : ∀ i x (s : ℝ), good y (x + s • ee i) → HasDerivAt (fun s : ℝ => ‖x + s • ee i - a‖) (((x + s • ee i) i - a i) / ‖x + s • ee i - a‖) s := fun i x s h => by
    --> i : Fin 3;  x : Space;  s : ℝ;  h : good y (x + s • ee i)
    --> ⊢ HasDerivAt (fun s => ‖x + s • ee i - a‖) (((x + s • ee i).ofLp i - a.ofLp i) / ‖x + s • ee i - a‖) s
    have p := h.pos ha
    --> p : 0 < ‖x + s • ee i - a‖
    have := (((((hasDerivAt_id s).smul_const (ee i)).const_add x).sub_const a).norm_sq).sqrt (by simp only [id]; /-> ⊢ ‖x + s • ee i - a‖ ^ 2 ≠ 0 -/ positivity)
    --> this : HasDerivAt (fun y => √(‖x + id y • ee i - a‖ ^ 2)) (2 * inner ℝ (x + id s • ee i - a) (1 • ee i) / (2 * √(‖x + id s • ee i - a‖ ^ 2))) s
    simp only [id, Real.sqrt_sq (norm_nonneg _), one_smul] at this
    --> this : HasDerivAt (fun y => ‖x + y • ee i - a‖) (2 * inner ℝ (x + s • ee i - a) (ee i) / (2 * ‖x + s • ee i - a‖)) s
    refine this.congr_deriv ?_
    --> ⊢ 2 * inner ℝ (x + s • ee i - a) (ee i) / (2 * ‖x + s • ee i - a‖) = ((x + s • ee i).ofLp i - a.ofLp i) / ‖x + s • ee i - a‖
    rw [mul_div_mul_left _ _ two_ne_zero]; congr 1; /-> ⊢ inner ℝ (x + s • ee i - a) (ee i) = (x + s • ee i).ofLp i - a.ofLp i -/ simp [ee, EuclideanSpace.inner_single_right]
  refine ⟨_, _, fun i x => (((1 - ((x i - a i) / ‖x - a‖) ^ 2) * ri a x : ℝ) : ℂ), fun i => ?_, fun x hx => ⟨rfl, fun _ => rfl, ?_⟩⟩
  --> i : Fin 3
  --> ⊢ J1 y i u g (fun x => ↑‖x - a‖) (fun x => ↑((x.ofLp i - a.ofLp i) / ‖x - a‖)) ((fun i x => ↑((1 - ((x.ofLp i - a.ofLp i) / ‖x - a‖) ^ 2) * ri a x)) i)
  · refine ⟨by fun_prop, by fun_prop, by fun_prop, fun x s h => (d i x s h).ofReal_comp, fun x s h => HasDerivAt.ofReal_comp ?_,
      (Obd 1 (by simp)).trans o0, (Obd 1 fun x _ => by rw [Complex.norm_real, one_mul]; exact le x i).trans o1, (Obd 1 fun x _ => ?_).trans (o1.mul (O_ri ha)), ou⟩
    --> x : Space;  s : ℝ;  h : good y (x + s • ee i)
    --> ⊢ HasDerivAt (fun s => ((x + s • ee i).ofLp i - a.ofLp i) / ‖x + s • ee i - a‖) ((1 - (((x + s • ee i).ofLp i - a.ofLp i) / ‖x + s • ee i - a‖) ^ 2) * ri a (x + s • ee i)) s
    · have p := h.pos ha
      --> p : 0 < ‖x + s • ee i - a‖
      refine ((((hasDerivAt_mul_const (ee i i)).const_add (x i)).sub_const (a i)).fun_div (d i x s h) p.ne').congr_deriv ?_
      --> ⊢ ((ee i).ofLp i * ‖x + s • ee i - a‖ - (x.ofLp i + s * (ee i).ofLp i - a.ofLp i) * …) / ‖x + s • ee i - a‖ ^ 2 = (1 - (((x + s • ee i).ofLp i - a.ofLp i) / ‖x + s • ee i - a‖) ^ 2) * ri a (x + s • ee i)
      simp only [ri, PiLp.add_apply, PiLp.smul_apply, smul_eq_mul, show ee i i = 1 by simp [ee]]; /-> ⊢ (1 * ‖x + s • ee i - a‖ - (x.ofLp i + s * 1 - a.ofLp i) * ((x.ofLp i + s * 1 - a.ofLp i) / ‖x + s • ee i - a‖)) / ‖x + s • ee i - a‖ ^ 2 = (1 - ((x.ofLp i + s * 1 - a.ofLp i) / ‖x + s • ee i - a‖) ^ 2) * ‖x + s • ee i - a‖⁻¹ -/ field_simp
    --> x : Space;  x✝ : good y x
    --> ⊢ ‖(fun i x => ↑((1 - ((x.ofLp i - a.ofLp i) / ‖x - a‖) ^ 2) * ri a x)) i x‖ ≤ 1 * (1 * ri a x)
    · have := (sq_le_one_iff_abs_le_one _).2 (le x i); have r := ri_nn a x
      --> this : ((x.ofLp i - a.ofLp i) / ‖x - a‖) ^ 2 ≤ 1;  r : 0 ≤ ri a x
      rw [Complex.norm_real, Real.norm_of_nonneg (mul_nonneg (by linarith) r)]; /-> ⊢ (1 - ((x.ofLp i - a.ofLp i) / ‖x - a‖) ^ 2) * ri a x ≤ 1 * (1 * ri a x) -/ nlinarith [sq_nonneg ((x i - a i) / ‖x - a‖)]
  --> x : Space;  hx : good y x
  --> ⊢ (fun x => ↑(2 / ‖x - a‖)) x = ∑ i, (fun i x => ↑((1 - ((x.ofLp i - a.ofLp i) / ‖x - a‖) ^ 2) * ri a x)) i x
  · have p := hx.pos ha; have := nsq (x - a)
    --> p : 0 < ‖x - a‖;  this : ‖x - a‖ ^ 2 = (x - a).ofLp 0 ^ 2 + (x - a).ofLp 1 ^ 2 + (x - a).ofLp 2 ^ 2
    rw [← Complex.ofReal_sum]; beta_reduce; congr 1
    --> ⊢ 2 / ‖x - a‖ = ∑ i, (1 - ((x.ofLp i - a.ofLp i) / ‖x - a‖) ^ 2) * ri a x
    simp only [Fin.sum_univ_three, ri, PiLp.sub_apply] at this ⊢; field_simp; /-> this : ‖x - a‖ ^ 2 = (x.ofLp 0 - a.ofLp 0) ^ 2 + (x.ofLp 1 - a.ofLp 1) ^ 2 + (x.ofLp 2 - a.ofLp 2) ^ 2  ⊢ 2 * ‖x - a‖ ^ 2 = ‖x - a‖ ^ 2 - (x.ofLp 0 - a.ofLp 0) ^ 2 + (‖x - a‖ ^ 2 - (x.ofLp 1 - a.ofLp 1) ^ 2) + (‖x - a‖ ^ 2 - (x.ofLp 2 - a.ofLp 2) ^ 2) -/ linarith
lemma Jet.dist' {a : Space} (ha : a = nA ∨ a = nB ∨ a = y) :
    Jet y wt (fun x => (wt x)⁻¹) (fun x => (‖x - a‖ : ℂ)) (fun i x => (((x i - a i) / ‖x - a‖ : ℝ) : ℂ)) fun x => ((2 / ‖x - a‖ : ℝ) : ℂ) :=
  .dist ha (O_r a) (Obr 1 (by simp) fun x _ => by simp [(wt_pos x).ne']) O_wt
lemma Test.O {φ : Space → ℂ} (t : Test φ) (k : ℕ) : φ =O[gd y] fun x => wt x ^ k := by
  have := t.1.continuous
  --> this : Continuous φ
  obtain ⟨C, hC⟩ := (t.2.norm.mul_right (f' := fun x => (1 + ‖x‖) ^ k)).exists_bound_of_continuous (by fun_prop)
  --> C : ℝ;  hC : ∀ (x : Space), ‖((fun x => ‖φ x‖) * fun x => (1 + ‖x‖) ^ k) x‖ ≤ C
  refine Obd C fun x _ => ?_
  --> x : Space;  x✝ : good y x  ⊢ ‖φ x‖ ≤ C * wt x ^ k
  rw [wt, inv_pow, le_mul_inv_iff₀ (by positivity)]; /-> ⊢ ‖φ x‖ * (1 + ‖x‖) ^ k ≤ C -/ exact (le_abs_self _).trans (hC x)
lemma Test.jet {φ : Space → ℂ} (t : Test φ) (k : ℕ) : Jet y wt (fun x => wt x ^ k) φ (fun i => LG.dd (ee i) φ) (LG.lap ee φ) :=
  ⟨φ, fun i => LG.dd (ee i) φ, fun i => LG.dd (ee i) (LG.dd (ee i) φ), fun _ => ⟨t.1.continuous.measurable, (t.dd _).1.continuous.measurable, ((t.dd _).dd _).1.continuous.measurable,
    fun x s _ => line_dd t.diff x _ s, fun x s _ => line_dd (t.dd _).diff x _ s, t.O k, (t.dd _).O (k + 1),
    (((t.dd _).dd _).O (k + 2)).trans ((Or' fun x => wt x ^ k * wt x).mul O_wt), O_wt⟩, by simp [LG.lap]⟩
lemma Jet.green {u' : Space → ℝ} (h : Jet y u g f G L) (k : Jet y u' g' f' G' L')
    (o1 : (fun x => g x * u x * (g' x * u' x)) =O[gd y] fun x => wt x ^ 2 * sg y x * sg y x)
    (o2 : (fun x => ‖f x‖ * (g' x * u' x)) =O[gd y] fun x => wt x ^ 2 * sg y x) :
    Integrable (fun x => (∑ i, G i x * G' i x) + f x * L' x) ∧ ∫ x, (∑ i, G i x * G' i x) + f x * L' x = 0 := by
  obtain ⟨f0, a, b, j, q⟩ := h; obtain ⟨f1, a', b', j', q'⟩ := k
  --> f0 : Space → ℂ;  a b : Fin 3 → Space → ℂ;  j : ∀ (i : Fin 3), J1 y i u g f0 (a i) (b i)
  --> q : ∀ (x : Space), good y x → f x = f0 x ∧ (∀ (i : Fin 3), G i x = a i x) ∧ L x = ∑ i, b i x
  --> f1 : Space → ℂ;  a' b' : Fin 3 → Space → ℂ;  j' : ∀ (i : Fin 3), J1 y i u' g' f1 (a' i) (b' i)
  --> q' : ∀ (x : Space), good y x → f' x = f1 x ∧ (∀ (i : Fin 3), G' i x = a' i x) ∧ L' x = ∑ i, b' i x
  have o : f0 =O[gd y] fun x => ‖f x‖ := Obd 1 fun x hx => by simp [q x hx]
  have I : ∀ i, Integrable fun x => a i x * a' i x + f0 x * b' i x := fun i => by
    --> i : Fin 3  ⊢ Integrable (fun x => a i x * a' i x + f0 x * b' i x) volume
    refine memLp_one_iff_integrable.1 (O_lp (y := y) (g := fun x => wt x ^ 2 * sg y x * sg y x) ?_ (((j i).m1.mul (j' i).m1).add ((j i).m0.mul (j' i).m2)).aestronglyMeasurable
      (memLp_one_iff_integrable.2 ((lp_sg y).integrable_sq.congr (ae_of_all _ fun x => by ring))))
    --> ⊢ (fun x => a i x * a' i x + f0 x * b' i x) =O[gd y] fun x => wt x ^ 2 * sg y x * sg y x
    exact (((j i).o1.mul (j' i).o1).trans o1).add ((o.mul (j' i).o2).trans ((o2.mul (Or' (sg y))).congr_left fun x => by ring))
  have e : (fun x => ∑ i, (a i x * a' i x + f0 x * b' i x)) =ᵐ[volume] fun x => (∑ i, G i x * G' i x) + f x * L' x :=
    (ae_good y).mono fun x hx => by simp [q x hx, q' x hx, Finset.sum_add_distrib, Finset.mul_sum]
  refine ⟨(integrable_finset_sum _ fun i _ => I i).congr e, ?_⟩
  --> ⊢ ∫ (x : Space), ∑ i, G i x * G' i x + f x * L' x = 0
  rw [← integral_congr_ae e, integral_finset_sum _ fun i _ => I i]
  --> ⊢ ∑ i, ∫ (a_1 : Space), a i a_1 * a' i a_1 + f0 a_1 * b' i a_1 ∂volume = 0
  exact Finset.sum_eq_zero fun i _ => div_zero' (y := y) (i := i) (G := fun x => f0 x * a' i x) (fun x s h => ((j i).d1 x s h).mul ((j' i).d2 x s h)) (I i)
    (((o.mul (j' i).o1).trans o2).trans (((O_wt1.pow 2).mul (Or' _)).congr_right (by simp)))
lemma Jet.green2 {u' : Space → ℝ} (h : Jet y u g f G L) (k : Jet y u' g' f' G' L')
    (o1 : (fun x => g x * u x * (g' x * u' x)) =O[gd y] fun x => wt x ^ 2 * sg y x * sg y x)
    (o2 : (fun x => ‖f x‖ * (g' x * u' x)) =O[gd y] fun x => wt x ^ 2 * sg y x)
    (o3 : (fun x => ‖f' x‖ * (g x * u x)) =O[gd y] fun x => wt x ^ 2 * sg y x) : ∫ x, f' x * L x - f x * L' x = 0 := by
  have a := h.green k o1 o2; have b := k.green h (o1.congr_left fun x => by ring) o3
  --> a : Integrable (fun x => ∑ i, G i x * G' i x + f x * L' x) volume ∧ ∫ (x : Space), ∑ i, G i x * G' i x + f x * L' x = 0
  --> b : Integrable (fun x => ∑ i, G' i x * G i x + f' x * L x) volume ∧ ∫ (x : Space), ∑ i, G' i x * G i x + f' x * L x = 0
  have := integral_sub b.1 a.1
  --> this : ∫ (a : Space), ∑ i, G' i a * G i a + f' a * L a - (∑ i, G i a * G' i a + f a * L' a) = (∫ (a : Space), ∑ i, G' i a * G i a + f' a * L a) - ∫ (a : Space), ∑ i, G i a * G' i a + f a * L' a
  rw [a.2, b.2] at this
  --> this : ∫ (a : Space), ∑ i, G' i a * G i a + f' a * L a - (∑ i, G i a * G' i a + f a * L' a) = 0 - 0
  simpa [mul_comm (G' _ _)] using this
lemma Jet.wl (h : Jet y wt (fun x => wt x ^ 2) f G L) : WL ee f L := by
  have l1 : L2 f := O_lp h.bd h.meas.1 lp_wt2
  have h := h.mono (g' := fun _ => 1) (by simpa using O_wt1.pow 2)
  --> h : Jet y wt (fun x => 1) f G L
  have l2 : L2 L := O_lp (h.bdL.congr_right (by simp)) h.meas.2 (lp_sg y)
  refine ⟨l1, l2, fun φ t => ?_⟩
  --> φ : Space → ℂ;  t : Test φ  ⊢ ic (lap ee φ) f = ic φ L
  have j := t.cj.jet (y := y) 2
  --> j : Jet y wt (fun x => wt x ^ 2) (fun x => (starRingEnd ℂ) (φ x)) (fun i => dd (ee i) fun x => (starRingEnd ℂ) (φ x)) (lap ee fun x => (starRingEnd ℂ) (φ x))
  have o := (Or' (y := y) fun x => wt x ^ 2).mul O_wt
  --> o : (fun x => wt x ^ 2 * wt x) =O[gd y] fun x => wt x ^ 2 * sg y x
  have := j.green2 h ((o.mul O_wt).congr_left (by simp)) ((j.bd.norm_left.mul O_wt).congr_left (by simp)) ((h.bd.norm_left.mul o).congr_right (by simp))
  --> this : ∫ (x : Space), f x * lap ee (fun x => (starRingEnd ℂ) (φ x)) x - (starRingEnd ℂ) (φ x) * L x = 0
  rw [← sub_eq_zero, ic, ic, ← integral_sub ((t.lap ee).l2.int l1) (t.l2.int l2), ← this]
  --> ⊢ ∫ (a : Space), (starRingEnd ℂ) (lap ee φ a) * f a - (starRingEnd ℂ) (φ a) * L a = ∫ (x : Space), f x * lap ee (fun x => (starRingEnd ℂ) (φ x)) x - (starRingEnd ℂ) (φ x) * L x
  simp [lap, dd_cj, mul_comm]
lemma Jet.fund (h : Jet y wt wt f G L) (c : ℂ) (hc : (fun x => f x - c) =O[gd y] fun x => ‖x - y‖) :
    Integrable (fun x => ri y x * L x) ∧ ∫ x, ri y x * L x = -4 * Real.pi * c := by
  have hy : y = nA ∨ y = nB ∨ y = y := by simp
  have I : ∀ {f G L}, Jet y wt wt f G L → Integrable (fun x => ri y x * L x) := fun h =>
    memLp_one_iff_integrable.1 (O_lp (y := y) (g := fun x => (wt x * sg y x) ^ 2)
      ((((Obd 1 fun x _ => by simp [abs_of_nonneg (ri_nn y x)]).trans (O_ri hy)).mul h.bdL).congr_right fun x => by ring)
      (.mul (by fun_prop) h.meas.2) (memLp_one_iff_integrable.2 (lp_sg y).integrable_sq))
  have n1 : ∀ x, (1 + ‖x - y‖ : ℂ) ≠ 0 := fun x => by norm_cast; /-> x : Space  ⊢ ¬1 + ‖x - y‖ = 0 -/ positivity
  have s1 : ∀ x, good y x → ∑ i, (((x i - y i) / ‖x - y‖ : ℝ) : ℂ) * (((x i - y i) / ‖x - y‖ : ℝ) : ℂ) = 1 := fun x hx => by
    --> x : Space;  hx : good y x
    --> ⊢ ∑ i, ↑((x.ofLp i - y.ofLp i) / ‖x - y‖) * ↑((x.ofLp i - y.ofLp i) / ‖x - y‖) = 1
    have p := hx.pos hy; have := nsq (x - y)
    --> p : 0 < ‖x - y‖;  this : ‖x - y‖ ^ 2 = (x - y).ofLp 0 ^ 2 + (x - y).ofLp 1 ^ 2 + (x - y).ofLp 2 ^ 2
    norm_cast; simp only [Fin.sum_univ_three, PiLp.sub_apply] at this ⊢; field_simp; /-> this : ‖x - y‖ ^ 2 = (x.ofLp 0 - y.ofLp 0) ^ 2 + (x.ofLp 1 - y.ofLp 1) ^ 2 + (x.ofLp 2 - y.ofLp 2) ^ 2  ⊢ (x.ofLp 0 - y.ofLp 0) ^ 2 + (x.ofLp 1 - y.ofLp 1) ^ 2 + (x.ofLp 2 - y.ofLp 2) ^ 2 = ‖x - y‖ ^ 2 -/ linarith
  have jg := (((Jet.const 1).mono O_one).add (Jet.dist' hy)).inv (g' := wt) (fun x _ => ⟨n1 x, inv_mul_cancel₀ (wt_pos x).ne'⟩)
    ((Obd 1 fun x _ => by norm_cast; rw [Real.norm_of_nonneg (by positivity), one_mul]).trans (O_r' y))
  --> jg : Jet y wt wt (fun x => (1 + ↑‖x - y‖)⁻¹) (fun i x => -(0 + ↑((x.ofLp i - y.ofLp i) / ‖x - y‖)) / (1 + ↑‖x - y‖) ^ 2) fun x => (2 * ∑ i, (0 + ↑((x.ofLp i - y.ofLp i) / ‖x - y‖)) * (0 + ↑((x.ofLp i - y.ofLp i) / ‖x - y‖))) / (1 + ↑‖x - y‖) ^ 3 - (0 + ↑(2 / ‖x - y‖)) / (1 + ↑‖x - y‖) ^ 2
  have jk := (Jet.dist (u := sg y) hy (Or' _) (Ocg ((Or' fun x => ‖x - y‖).mul (O_ri hy)) (fun x hx => mul_inv_cancel₀ (hx.pos hy).ne') fun _ _ => rfl) (Or' _)).inv (g' := ri y)
    (fun x hx => ⟨by exact_mod_cast (hx.pos hy).ne', mul_inv_cancel₀ (hx.pos hy).ne'⟩) (Obd 1 fun x _ => by simp [ri])
  --> jk : Jet y (sg y) (ri y) (fun x => (↑‖x - y‖)⁻¹) (fun i x => -↑((x.ofLp i - y.ofLp i) / ‖x - y‖) / ↑‖x - y‖ ^ 2) fun x => (2 * ∑ i, ↑((x.ofLp i - y.ofLp i) / ‖x - y‖) * ↑((x.ofLp i - y.ofLp i) / ‖x - y‖)) / ↑‖x - y‖ ^ 3 - ↑(2 / ‖x - y‖) / ↑‖x - y‖ ^ 2
  have jW := h.add (jg.cmul (-c))
  --> jW : Jet y wt wt (fun x => f x + -c * (1 + ↑‖x - y‖)⁻¹) (fun i x => G i x + -c * (-(0 + ↑((x.ofLp i - y.ofLp i) / ‖x - y‖)) / (1 + ↑‖x - y‖) ^ 2)) fun x => L x + -c * ((2 * ∑ i, (0 + ↑((x.ofLp i - y.ofLp i) / ‖x - y‖)) * (0 + ↑((x.ofLp i - y.ofLp i) / ‖x - y‖))) / (1 + ↑‖x - y‖) ^ 3 - (0 + ↑(2 / ‖x - y‖)) / (1 + ↑‖x - y‖) ^ 2)
  set W := fun x => f x + -c * (1 + ‖x - y‖ : ℂ)⁻¹ with hW
  have w0 : (fun x => ‖W x‖ * ri y x) =O[gd y] fun _ => (1:ℝ) := by
    have : W =O[gd y] fun x => ‖x - y‖ := (hc.add (((Obd (f := fun x => (‖x - y‖ : ℂ)) (g := fun x => ‖x - y‖) 1 (by simp)).mul ((jg.cmul c).bd.trans O_wt1)).congr_right (by simp))).congr_left fun x => by
      --> x : Space  ⊢ f x - c + ↑‖x - y‖ * (c * (1 + ↑‖x - y‖)⁻¹) = W x
      have := n1 x; simp only [W]; field_simp; /-> this : 1 + ↑‖x - y‖ ≠ 0  ⊢ (f x - c) * (1 + ↑‖x - y‖) + c * ↑‖x - y‖ = f x * (1 + ↑‖x - y‖) + -c -/ ring
    exact Ocg (this.norm_left.mul (Or' _)) (fun _ _ => rfl) fun x hx => mul_inv_cancel₀ (hx.pos hy).ne'
  --> w0 : (fun x => ‖W x‖ * ri y x) =O[gd y] fun x => 1
  have st : ∀ g : Space → ℝ, (fun x => ‖W x‖ * ri y x) =O[gd y] g → W =O[gd y] g → (fun x => ‖W x‖ * ri y x) =O[gd y] fun x => g x * wt x := fun g a b =>
    Ocg ((a.add b.norm_left).mul (O_r' y)) (fun x hx => by have := hx.pos hy; unfold ri; field_simp) fun _ _ => rfl
  have w2 := st wt (by simpa using st _ w0 (jW.bd.trans O_wt1)) jW.bd
  --> w2 : (fun x => ‖W x‖ * ri y x) =O[gd y] fun x => wt x * wt x
  have := jW.green2 jk ((((Or' fun x => wt x ^ 2).mul (O_ri hy)).mul (Or' _)).congr_left fun x => by ring)
    ((w2.mul (Or' (sg y))).congr (fun x => by ring) fun x => by ring) (((jk.bd.norm_left.trans (O_ri hy)).mul (Or' _)).congr_right fun x => by ring)
  --> this : ∫ (x : Space), (↑‖x - y‖)⁻¹ * (L x + -c * ((2 * ∑ i, (0 + ↑((x.ofLp i - y.ofLp i) / ‖x - y‖)) * (0 + ↑((x.ofLp i - y.ofLp i) / ‖x - y‖))) / (1 + ↑‖x - y‖) ^ 3 - (0 + ↑(2 / ‖x - y‖)) / (1 + ↑‖x - y‖) ^ 2)) - W x * ((2 * ∑ i, ↑((x.ofLp i - y.ofLp i) / ‖x - y‖) * ↑((x.ofLp i - y.ofLp i) / ‖x - y‖)) / ↑‖x - y‖ ^ 3 - ↑(2 / ‖x - y‖) / ↑‖x - y‖ ^ 2) = 0
  have Ig := I jg
  --> Ig : Integrable (fun x => ↑(ri y x) * ((2 * ∑ i, (0 + ↑((x.ofLp i - y.ofLp i) / ‖x - y‖)) * (0 + ↑((x.ofLp i - y.ofLp i) / ‖x - y‖))) / (1 + ↑‖x - y‖) ^ 3 - (0 + ↑(2 / ‖x - y‖)) / (1 + ↑‖x - y‖) ^ 2)) volume
  refine ⟨I h, ?_⟩
  --> ⊢ ∫ (x : Space), ↑(ri y x) * L x = -4 * ↑Real.pi * c
  rw [integral_congr_ae (g := fun x => ri y x * L x - c * (ri y x * _)), integral_sub (I h) (Ig.const_mul c), sub_eq_zero, integral_const_mul] at this
  swap
  · filter_upwards [ae_good y] with x hx
    --> x : Space;  hx : good y x  ⊢ (long)
    simp only [zero_add, s1 x hx, ri]; push_cast; /-> ⊢ (↑‖x - y‖)⁻¹ * (L x + -c * (2 * 1 / (1 + ↑‖x - y‖) ^ 3 - 2 / ↑‖x - y‖ / (1 + ↑‖x - y‖) ^ 2)) - W x * (2 * 1 / ↑‖x - y‖ ^ 3 - 2 / ↑‖x - y‖ / ↑‖x - y‖ ^ 2) = (↑‖x - y‖)⁻¹ * L x - c * ((↑‖x - y‖)⁻¹ * (2 * 1 / (1 + ↑‖x - y‖) ^ 3 - 2 / ↑‖x - y‖ / (1 + ↑‖x - y‖) ^ 2)) -/ ring
  --> this : ∫ (a : Space), ↑(ri y a) * L a ∂volume = c * ∫ (a : Space), ↑(ri y a) * ((2 * ∑ i, (0 + ↑((a.ofLp i - y.ofLp i) / ‖a - y‖)) * (0 + ↑((a.ofLp i - y.ofLp i) / ‖a - y‖))) / (1 + ↑‖a - y‖) ^ 3 - (0 + ↑(2 / ‖a - y‖)) / (1 + ↑‖a - y‖) ^ 2) ∂volume
  rw [this, mul_comm]; congr 1
  --> ⊢ ∫ (a : Space), ↑(ri y a) * ((2 * ∑ i, (0 + ↑((a.ofLp i - y.ofLp i) / ‖a - y‖)) * (0 + ↑((a.ofLp i - y.ofLp i) / ‖a - y‖))) / (1 + ↑‖a - y‖) ^ 3 - (0 + ↑(2 / ‖a - y‖)) / (1 + ↑‖a - y‖) ^ 2) ∂volume = -4 * ↑Real.pi
  rw [integral_congr_ae (g := fun x => (((fun r : ℝ => -2 / (r ^ 2 * (1 + r) ^ 3)) ‖x - y‖ : ℝ) : ℂ))]
  swap
  --> ⊢ (fun a => …) =ᵐ[volume] fun x => ↑((fun r => -2 / (r ^ 2 * (1 + r) ^ 3)) ‖x - y‖)
  · filter_upwards [ae_good y] with x hx
    --> x : Space;  hx : good y x
    --> ⊢ ↑(ri y x) * ((2 * ∑ i, (0 + ↑((x.ofLp i - y.ofLp i) / ‖x - y‖)) * (0 + ↑((x.ofLp i - y.ofLp i) / ‖x - y‖))) / (1 + ↑‖x - y‖) ^ 3 - (0 + ↑(2 / ‖x - y‖)) / (1 + ↑‖x - y‖) ^ 2) = ↑(-2 / (‖x - y‖ ^ 2 * (1 + ‖x - y‖) ^ 3))
    have : (‖x - y‖ : ℂ) ≠ 0 := by exact_mod_cast (hx.pos hy).ne'
    have := n1 x
    --> this : 1 + ↑‖x - y‖ ≠ 0
    simp only [zero_add, s1 x hx, ri]; push_cast; field_simp; /-> ⊢ ↑‖x - y‖ - (1 + ↑‖x - y‖) = -1 -/ ring
  --> ⊢ ∫ (a : Space), ↑((fun r => -2 / (r ^ 2 * (1 + r) ^ 3)) ‖a - y‖) ∂volume = -4 * ↑Real.pi
  rw [integral_complex_ofReal, integral_sub_right_eq_self (fun x : Space => (fun r : ℝ => -2 / (r ^ 2 * (1 + r) ^ 3)) ‖x‖), integral_fun_norm_addHaar volume (fun r : ℝ => -2 / (r ^ 2 * (1 + r) ^ 3))]
  --> ⊢ ↑(Module.finrank ℝ Space • volume.real (Metric.ball 0 1) • ∫ (y : ℝ) in Ioi 0, y ^ (Module.finrank ℝ Space - 1) • (-2 / (y ^ 2 * (1 + y) ^ 3))) = -4 * ↑Real.pi
  rw [integral_Ioi_of_hasDerivAt_of_nonpos (g := fun r : ℝ => ((1 + r) ^ 2)⁻¹) (l := 0)]
  --> ⊢ ↑(Module.finrank ℝ Space • volume.real (Metric.ball 0 1) • (0 - ((1 + 0) ^ 2)⁻¹)) = -4 * ↑Real.pi
  · simp [Measure.real, ENNReal.toReal_ofReal (by positivity : 0 ≤ Real.pi * 4 / 3)]; /-> ⊢ 3 * (↑Real.pi * 4 / 3) = 4 * ↑Real.pi -/ ring
  --> ⊢ ContinuousWithinAt (fun r => ((1 + r) ^ 2)⁻¹) (Ici 0) 0
  · exact ContinuousAt.continuousWithinAt (by fun_prop (disch := norm_num))
  --> ⊢ ∀ x ∈ Ioi 0, HasDerivAt (fun r => ((1 + r) ^ 2)⁻¹) (x ^ (Module.finrank ℝ Space - 1) • (-2 / (x ^ 2 * (1 + x) ^ 3))) x
  · intro r (hr : 0 < r)
    --> r : ℝ;  hr : 0 < r
    --> ⊢ HasDerivAt (fun r => ((1 + r) ^ 2)⁻¹) (r ^ (Module.finrank ℝ Space - 1) • (-2 / (r ^ 2 * (1 + r) ^ 3))) r
    refine ((((hasDerivAt_id' r).const_add 1).fun_pow 2).fun_inv (by positivity)).congr_deriv ?_
    --> ⊢ -(↑2 * (1 + r) ^ (2 - 1) * 1) / ((1 + r) ^ 2) ^ 2 = r ^ (Module.finrank ℝ Space - 1) • (-2 / (r ^ 2 * (1 + r) ^ 3))
    simp; /-> ⊢ -(2 * (1 + r)) / ((1 + r) ^ 2) ^ 2 = r ^ 2 * (-2 / (r ^ 2 * (1 + r) ^ 3)) -/ field_simp
  --> ⊢ ∀ x ∈ Ioi 0, x ^ (Module.finrank ℝ Space - 1) • (-2 / (x ^ 2 * (1 + x) ^ 3)) ≤ 0
  · intro r (hr : 0 < r)
    --> r : ℝ;  hr : 0 < r  ⊢ r ^ (Module.finrank ℝ Space - 1) • (-2 / (r ^ 2 * (1 + r) ^ 3)) ≤ 0
    exact mul_nonpos_of_nonneg_of_nonpos (by positivity) (div_nonpos_of_nonpos_of_nonneg (by norm_num) (by positivity))
  --> ⊢ Tendsto (fun r => ((1 + r) ^ 2)⁻¹) atTop (𝓝 0)
  · exact tendsto_inv_atTop_zero.comp ((tendsto_pow_atTop two_ne_zero).comp (tendsto_atTop_add_const_left _ 1 tendsto_id))
end jet

lemma kato (y : Space) {α : ℝ} (hα : 0 < α) : FB ee (ri y) α (1 / (4 * α)) := by
  refine ⟨ri_nn y, fun φ t => ?_⟩
  --> φ : Space → ℂ;  t : Test φ
  --> ⊢ L2 ((mulR (ri y)) φ) ∧ ip φ ((mulR (ri y)) φ) ≤ α * ip φ φ - 1 / (4 * α) * ip φ (lap ee φ)
  have hy : y = nA ∨ y = nB ∨ y = y := by simp
  have l : L2 (mulR (ri y) φ) := O_lp (y := y) (((Obd (f := fun x => (ri y x : ℂ)) (g := ri y) 1 fun x _ => by simp [abs_of_nonneg (ri_nn y x)]).mul (t.O 1)).congr_right fun x => by ring)
    (.mul (by fun_prop) t.l2.1) (lp_ri y)
  have j := (t.cj.jet (y := y) 2).mul (t.jet 1)
  --> j : Jet y wt (fun x => wt x ^ 2 * wt x ^ 1) (fun x => (starRingEnd ℂ) (φ x) * φ x) (fun i x => dd (ee i) (fun x => (starRingEnd ℂ) (φ x)) x * φ x + (starRingEnd ℂ) (φ x) * dd (ee i) φ x) fun x => lap ee (fun x => (starRingEnd ℂ) (φ x)) x * φ x + 2 * ∑ i, dd (ee i) (fun x => (starRingEnd ℂ) (φ x)) x * dd (ee i) φ x + (starRingEnd ℂ) (φ x) * lap ee φ x
  have o := (Or' (y := y) fun x => wt x ^ 2).mul O_wt
  --> o : (fun x => wt x ^ 2 * wt x) =O[gd y] fun x => wt x ^ 2 * sg y x
  obtain ⟨I, z⟩ := j.green (Jet.dist' hy) ((o.mul O_wt).congr_left fun x => by simp [(wt_pos x).ne'])
    ((j.bd.norm_left.mul (Or' _)).trans (o.congr_left fun x => by simp [(wt_pos x).ne']))
  --> I : Integrable (fun x => ∑ i, (dd (ee i) (fun x => (starRingEnd ℂ) (φ x)) x * φ x + (starRingEnd ℂ) (φ x) * dd (ee i) φ x) * ↑((x.ofLp i - y.ofLp i) / ‖x - y‖) + (starRingEnd ℂ) (φ x) * φ x * ↑(2 / ‖x - y‖)) volume
  --> z : ∫ (x : Space), ∑ i, (dd (ee i) (fun x => (starRingEnd ℂ) (φ x)) x * φ x + (starRingEnd ℂ) (φ x) * dd (ee i) φ x) * ↑((x.ofLp i - y.ofLp i) / ‖x - y‖) + (starRingEnd ℂ) (φ x) * φ x * ↑(2 / ‖x - y‖) = 0
  have z := congrArg RCLike.re z
  --> z : RCLike.re (∫ (x : Space), …) = RCLike.re 0
  rw [← integral_re I] at z
  --> z : ∫ (x : Space), RCLike.re (… + …) = RCLike.re 0
  have sq : ∀ {ψ : Space → ℂ}, Test ψ → Integrable fun x => ‖ψ x‖ ^ 2 := fun t => MemLp.integrable_norm_pow (p := 2) t.l2 (by norm_num)
  refine ⟨l, ?_⟩
  --> ⊢ ip φ ((mulR (ri y)) φ) ≤ α * ip φ φ - 1 / (4 * α) * ip φ (lap ee φ)
  have i2 := (integrable_finset_sum Finset.univ fun i _ => sq (t.dd (ee i))).const_mul (1 / (4 * α))
  --> i2 : Integrable (fun x => 1 / (4 * α) * ∑ i, ‖dd (ee i) φ x‖ ^ 2) volume
  have := integral_mono (int_mulR t.l2 l) (((I.re.const_mul (1/2)).add ((sq t).const_mul α)).add i2) fun x => by
    --> x : Space
    --> ⊢ ri y x * ‖φ x‖ ^ 2 ≤ (((fun x => 1 / 2 * RCLike.re (∑ i, (dd (ee i) (fun x => (starRingEnd ℂ) (φ x)) x * φ x + (starRingEnd ℂ) (φ x) * dd (ee i) φ x) * ↑((x.ofLp i - y.ofLp i) / ‖x - y‖) + (starRingEnd ℂ) (φ x) * φ x * ↑(2 / ‖x - y‖))) + fun x => α * ‖φ x‖ ^ 2) + fun x => 1 / (4 * α) * ∑ i, ‖dd (ee i) φ x‖ ^ 2) x
    have k : ∀ (a b : ℂ) (c : ℝ), 0 ≤ c * (a.re * b.re + a.im * b.im) + α * ‖a‖ ^ 2 * c ^ 2 + 1 / (4 * α) * ‖b‖ ^ 2 := fun a b c => by
      --> a b : ℂ;  c : ℝ  ⊢ 0 ≤ c * (a.re * b.re + a.im * b.im) + α * ‖a‖ ^ 2 * c ^ 2 + 1 / (4 * α) * ‖b‖ ^ 2
      have : 0 ≤ ((2 * α * c * a.re + b.re) ^ 2 + (2 * α * c * a.im + b.im) ^ 2) / (4 * α) := by positivity
      convert this using 1; simp only [Complex.sq_norm, Complex.normSq_apply]; field_simp; /-> ⊢ c * α * (a.re * b.re + a.im * b.im + c * α * (a.re ^ 2 + a.im ^ 2)) * 4 + (b.re ^ 2 + b.im ^ 2) = (c * a.re * α * 2 + b.re) ^ 2 + (c * a.im * α * 2 + b.im) ^ 2 -/ ring
    have k := fun i => k (φ x) (dd (ee i) φ x) ((x i - y i) / ‖x - y‖)
    --> k : ∀ (i : Fin 3), 0 ≤ (x.ofLp i - y.ofLp i) / ‖x - y‖ * ((φ x).re * (dd (ee i) φ x).re + (φ x).im * (dd (ee i) φ x).im) + α * ‖φ x‖ ^ 2 * ((x.ofLp i - y.ofLp i) / ‖x - y‖) ^ 2 + 1 / (4 * α) * ‖dd (ee i) φ x‖ ^ 2
    have s : ∑ i, ((x i - y i) / ‖x - y‖) ^ 2 ≤ 1 := by
      simp only [div_pow, ← Finset.sum_div]; rw [Fin.sum_univ_three, nsq]; /-> ⊢ ((x.ofLp 0 - y.ofLp 0) ^ 2 + (x.ofLp 1 - y.ofLp 1) ^ 2 + (x.ofLp 2 - y.ofLp 2) ^ 2) / ((x - y).ofLp 0 ^ 2 + (x - y).ofLp 1 ^ 2 + (x - y).ofLp 2 ^ 2) ≤ 1 -/ exact div_self_le_one _
    have s := mul_le_mul_of_nonneg_left s (by positivity : 0 ≤ α * ‖φ x‖ ^ 2)
    --> s : α * ‖φ x‖ ^ 2 * ∑ i, ((x.ofLp i - y.ofLp i) / ‖x - y‖) ^ 2 ≤ α * ‖φ x‖ ^ 2 * 1
    have k0 := k 0; have k1 := k 1; have k2 := k 2
    --> k0 : 0 ≤ (x.ofLp 0 - y.ofLp 0) / ‖x - y‖ * ((φ x).re * (dd (ee 0) φ x).re + (φ x).im * (dd (ee 0) φ x).im) + α * ‖φ x‖ ^ 2 * ((x.ofLp 0 - y.ofLp 0) / ‖x - y‖) ^ 2 + 1 / (4 * α) * ‖dd (ee 0) φ x‖ ^ 2
    --> k1 : 0 ≤ (x.ofLp 1 - y.ofLp 1) / ‖x - y‖ * ((φ x).re * (dd (ee 1) φ x).re + (φ x).im * (dd (ee 1) φ x).im) + α * ‖φ x‖ ^ 2 * ((x.ofLp 1 - y.ofLp 1) / ‖x - y‖) ^ 2 + 1 / (4 * α) * ‖dd (ee 1) φ x‖ ^ 2
    --> k2 : 0 ≤ (x.ofLp 2 - y.ofLp 2) / ‖x - y‖ * ((φ x).re * (dd (ee 2) φ x).re + (φ x).im * (dd (ee 2) φ x).im) + α * ‖φ x‖ ^ 2 * ((x.ofLp 2 - y.ofLp 2) / ‖x - y‖) ^ 2 + 1 / (4 * α) * ‖dd (ee 2) φ x‖ ^ 2
    simp only [Pi.add_apply, Fin.sum_univ_three, RCLike.re_to_complex, Complex.add_re, Complex.re_mul_ofReal, dd_cj] at s ⊢
    --> s : α * ‖φ x‖ ^ 2 * (((x.ofLp 0 - y.ofLp 0) / ‖x - y‖) ^ 2 + ((x.ofLp 1 - y.ofLp 1) / ‖x - y‖) ^ 2 + ((x.ofLp 2 - y.ofLp 2) / ‖x - y‖) ^ 2) ≤ α * ‖φ x‖ ^ 2 * 1
    --> ⊢ (long)
    simp only [Complex.mul_re, Complex.conj_re, Complex.conj_im, Complex.sq_norm, Complex.normSq_apply, ri, div_eq_mul_inv (2:ℝ)] at s k0 k1 k2 ⊢
    --> s : α * ((φ x).re * (φ x).re + (φ x).im * (φ x).im) * … ≤ α * ((φ x).re * (φ x).re + (φ x).im * (φ x).im) * 1
    --> k0 : 0 ≤ … + α * ((φ x).re * (φ x).re + (φ x).im * (φ x).im) * … + 1 / (4 * α) * ((dd (ee 0) φ x).re * (dd (ee 0) φ x).re + (dd (ee 0) φ x).im * (dd (ee 0) φ x).im)
    --> k1 : 0 ≤ … + α * ((φ x).re * (φ x).re + (φ x).im * (φ x).im) * … + 1 / (4 * α) * ((dd (ee 1) φ x).re * (dd (ee 1) φ x).re + (dd (ee 1) φ x).im * (dd (ee 1) φ x).im)
    --> k2 : 0 ≤ … + α * ((φ x).re * (φ x).re + (φ x).im * (φ x).im) * … + 1 / (4 * α) * ((dd (ee 2) φ x).re * (dd (ee 2) φ x).re + (dd (ee 2) φ x).im * (dd (ee 2) φ x).im)
    --> ⊢ (long)
    linear_combination k0 + k1 + k2 + s
  --> this : ∫ (x : Space), ri y x * ‖φ x‖ ^ 2 ≤ ∫ (x : Space), (((fun x => 1 / 2 * RCLike.re (∑ i, (dd (ee i) (fun x => (starRingEnd ℂ) (φ x)) x * φ x + (starRingEnd ℂ) (φ x) * dd (ee i) φ x) * ↑((x.ofLp i - y.ofLp i) / ‖x - y‖) + (starRingEnd ℂ) (φ x) * φ x * ↑(2 / ‖x - y‖))) + fun x => α * ‖φ x‖ ^ 2) + fun x => 1 / (4 * α) * ∑ i, ‖dd (ee i) φ x‖ ^ 2) x
  rw [integral_add' ((I.re.const_mul (1/2)).add ((sq t).const_mul α)) i2, integral_add' (I.re.const_mul (1/2)) ((sq t).const_mul α)] at this
  --> this : ∫ (x : Space), ri y x * ‖φ x‖ ^ 2 ≤ ((∫ (a : Space), 1 / 2 * RCLike.re (∑ i, (dd (ee i) (fun x => (starRingEnd ℂ) (φ x)) a * φ a + (starRingEnd ℂ) (φ a) * dd (ee i) φ a) * ↑((a.ofLp i - y.ofLp i) / ‖a - y‖) + (starRingEnd ℂ) (φ a) * φ a * ↑(2 / ‖a - y‖))) + ∫ (a : Space), α * ‖φ a‖ ^ 2) + ∫ (a : Space), 1 / (4 * α) * ∑ i, ‖dd (ee i) φ a‖ ^ 2
  simp only [integral_const_mul, z, integral_finset_sum Finset.univ fun i _ => sq (t.dd (ee i)), map_zero] at this
  --> this : ∫ (x : Space), ri y x * ‖φ x‖ ^ 2 ≤ (1 / 2 * 0 + α * ∫ (a : Space), ‖φ a‖ ^ 2) + 1 / (4 * α) * ∑ i, ∫ (a : Space), ‖dd (ee i) φ a‖ ^ 2 ∂volume
  rw [ip_lap ee t, ip_mulR]; simp only [ip_self]; /-> ⊢ ∫ (x : Space), ri y x * ‖φ x‖ ^ 2 ≤ (α * ∫ (x : Space), ‖φ x‖ ^ 2) - 1 / (4 * α) * -∑ x, ∫ (x_1 : Space), ‖dd (ee x) φ x_1‖ ^ 2 -/ linarith
end LG
end

open MeasureTheory Filter Topology Set ComplexConjugate
noncomputable section
namespace LG
open Asymptotics Real

def tt (x : Space) : ℝ := 3 * (3 / 2 + (‖x - nA‖ + ‖x - nB‖))⁻¹
def et (x : Space) : ℝ := 2 / 3 * (‖x - nA‖ - ‖x - nB‖)
def ze (x : Space) : ℂ := x 0 + Complex.I * x 1
def JJ (t e : ℝ) : ℝ := (2 / t - 1) ^ 2 - e ^ 2
def rho (t e : ℝ) : ℝ := 3 / 2 * √(1 - t) / t * √(1 - e ^ 2)
structure Om (t e : ℝ) : Prop where
  t0 : 0 < t
  t1 : t < 1
  e0 : -1 < e
  e1 : e < 1
@[fun_prop] lemma tt_meas : Measurable tt := by unfold tt; fun_prop
@[fun_prop] lemma et_meas : Measurable et := by unfold et; /-> ⊢ Measurable fun x => 2 / 3 * (‖x - nA‖ - ‖x - nB‖) -/ fun_prop
@[fun_prop] lemma ze_meas : Measurable ze := by unfold ze; /-> ⊢ Measurable fun x => ↑(x.ofLp 0) + Complex.I * ↑(x.ofLp 1) -/ fun_prop
section
variable {t e : ℝ} {x y : Space}
lemma Om.xi (h : Om t e) : 1 < 2 / t - 1 := by have := (lt_div_iff₀ h.t0 (a := 2) (b := 2)).2 (by linarith [h.t1]); /-> this : 2 < 2 / t -/ linarith
lemma Om.e2 (h : Om t e) : 0 < 1 - e ^ 2 := by nlinarith [h.e0, h.e1]
lemma Om.J (h : Om t e) : 0 < JJ t e := by unfold JJ; /-> ⊢ 0 < (2 / t - 1) ^ 2 - e ^ 2 -/ nlinarith [h.xi, h.e2]
lemma Om.rp (h : Om t e) : 0 < rho t e := by
  have := h.t0; have := h.e2; have := sub_pos.2 h.t1; unfold rho; /-> this✝¹ : 0 < t;  this✝ : 0 < 1 - e ^ 2;  this : 0 < 1 - t  ⊢ 0 < 3 / 2 * √(1 - t) / t * √(1 - e ^ 2) -/ positivity
lemma Om.r2 (h : Om t e) : rho t e ^ 2 = 9 / 4 * (1 - t) / t ^ 2 * (1 - e ^ 2) := by
  simp only [rho, mul_pow, div_pow, sq_sqrt h.e2.le, sq_sqrt (sub_pos.2 h.t1).le]; /-> ⊢ 3 ^ 2 / 2 ^ 2 * (1 - t) / t ^ 2 * (1 - e ^ 2) = 9 / 4 * (1 - t) / t ^ 2 * (1 - e ^ 2) -/ ring
lemma dA (x : Space) : ‖x - nA‖ ^ 2 = x 0 ^ 2 + x 1 ^ 2 + (x 2 + 0.545) ^ 2 := by simp [nsq, nA]
lemma dB (x : Space) : ‖x - nB‖ ^ 2 = x 0 ^ 2 + x 1 ^ 2 + (x 2 - 0.955) ^ 2 := by simp [nsq, nB]
lemma xi_eq (x : Space) : 2 / tt x - 1 = 2 / 3 * (‖x - nA‖ + ‖x - nB‖) := by unfold tt; field_simp; /-> ⊢ 3 + 2 * (‖x - nA‖ + ‖x - nB‖) - 3 = 2 * (‖x - nA‖ + ‖x - nB‖) -/ ring
lemma rA_eq (x : Space) : ‖x - nA‖ = 3 / 4 * (2 / tt x - 1 + et x) := by rw [xi_eq, et]; /-> ⊢ ‖x - nA‖ = 3 / 4 * (2 / 3 * (‖x - nA‖ + ‖x - nB‖) + 2 / 3 * (‖x - nA‖ - ‖x - nB‖)) -/ ring
lemma rB_eq (x : Space) : ‖x - nB‖ = 3 / 4 * (2 / tt x - 1 - et x) := by rw [xi_eq, et]; /-> ⊢ ‖x - nB‖ = 3 / 4 * (2 / 3 * (‖x - nA‖ + ‖x - nB‖) - 2 / 3 * (‖x - nA‖ - ‖x - nB‖)) -/ ring
lemma J_eq (x : Space) : JJ (tt x) (et x) = 16 / 9 * (‖x - nA‖ * ‖x - nB‖) := by rw [JJ, xi_eq, et]; /-> ⊢ (2 / 3 * (‖x - nA‖ + ‖x - nB‖)) ^ 2 - (2 / 3 * (‖x - nA‖ - ‖x - nB‖)) ^ 2 = 16 / 9 * (‖x - nA‖ * ‖x - nB‖) -/ ring
lemma z_eq (x : Space) : x 2 = 41 / 200 + 3 / 4 * (2 / tt x - 1) * et x := by
  have := dA x; have := dB x; rw [xi_eq, et]; norm_num at *; /-> this✝ : ‖x - nA‖ ^ 2 = x.ofLp 0 ^ 2 + x.ofLp 1 ^ 2 + (x.ofLp 2 + 109 / 200) ^ 2;  this : ‖x - nB‖ ^ 2 = x.ofLp 0 ^ 2 + x.ofLp 1 ^ 2 + (x.ofLp 2 - 191 / 200) ^ 2  ⊢ x.ofLp 2 = 41 / 200 + 3 / 4 * (2 / 3 * (‖x - nA‖ + ‖x - nB‖)) * (2 / 3 * (‖x - nA‖ - ‖x - nB‖)) -/ linarith
lemma off.om (h : off x) : Om (tt x) (et x) := by
  have a := dA x; have b := dB x
  --> a : ‖x - LG.nA‖ ^ 2 = x.ofLp 0 ^ 2 + x.ofLp 1 ^ 2 + (x.ofLp 2 + 0.545) ^ 2
  --> b : ‖x - LG.nB‖ ^ 2 = x.ofLp 0 ^ 2 + x.ofLp 1 ^ 2 + (x.ofLp 2 - 0.955) ^ 2
  unfold off at h
  --> h : 0 < x.ofLp 0 ^ 2 + x.ofLp 1 ^ 2
  have a1 := abs_lt_of_sq_lt_sq' (a := x 2 + 0.545) (by linarith) (norm_nonneg (x - LG.nA))
  --> a1 : -‖x - LG.nA‖ < x.ofLp 2 + 0.545 ∧ x.ofLp 2 + 0.545 < ‖x - LG.nA‖
  have b1 := abs_lt_of_sq_lt_sq' (a := x 2 - 0.955) (by linarith) (norm_nonneg (x - LG.nB))
  --> b1 : -‖x - LG.nB‖ < x.ofLp 2 - 0.955 ∧ x.ofLp 2 - 0.955 < ‖x - LG.nB‖
  norm_num at a b a1 b1
  --> a : ‖x - LG.nA‖ ^ 2 = x.ofLp 0 ^ 2 + x.ofLp 1 ^ 2 + (x.ofLp 2 + 109 / 200) ^ 2
  --> b : ‖x - LG.nB‖ ^ 2 = x.ofLp 0 ^ 2 + x.ofLp 1 ^ 2 + (x.ofLp 2 - 191 / 200) ^ 2
  --> a1 : -‖x - LG.nA‖ < x.ofLp 2 + 109 / 200 ∧ x.ofLp 2 + 109 / 200 < ‖x - LG.nA‖
  --> b1 : 191 / 200 < ‖x - LG.nB‖ + x.ofLp 2 ∧ x.ofLp 2 - 191 / 200 < ‖x - LG.nB‖
  have c := abs_lt_of_sq_lt_sq' (a := ‖x - LG.nA‖) (b := ‖x - LG.nB‖ + 3 / 2) (by nlinarith) (by positivity)
  --> c : -(‖x - LG.nB‖ + 3 / 2) < ‖x - LG.nA‖ ∧ ‖x - LG.nA‖ < ‖x - LG.nB‖ + 3 / 2
  have d := abs_lt_of_sq_lt_sq' (a := ‖x - LG.nB‖) (b := ‖x - LG.nA‖ + 3 / 2) (by nlinarith) (by positivity)
  --> d : -(‖x - LG.nA‖ + 3 / 2) < ‖x - LG.nB‖ ∧ ‖x - LG.nB‖ < ‖x - LG.nA‖ + 3 / 2
  refine ⟨by unfold tt; positivity, ?_, by unfold et; linarith, by unfold et; /-> ⊢ 2 / 3 * (‖x - LG.nA‖ - ‖x - LG.nB‖) < 1 -/ linarith⟩
  --> ⊢ tt x < 1
  rw [tt, mul_inv_lt_iff₀ (by positivity)]; /-> ⊢ 3 < 1 * (3 / 2 + (‖x - LG.nA‖ + ‖x - LG.nB‖)) -/ linarith
lemma off.r2 (h : off x) : x 0 ^ 2 + x 1 ^ 2 = rho (tt x) (et x) ^ 2 := by
  have a := dA x; have := h.om.t0
  --> a : ‖x - LG.nA‖ ^ 2 = x.ofLp 0 ^ 2 + x.ofLp 1 ^ 2 + (x.ofLp 2 + 0.545) ^ 2;  this : 0 < tt x
  rw [← sub_eq_iff_eq_add] at a
  --> a : ‖x - LG.nA‖ ^ 2 - (x.ofLp 2 + 0.545) ^ 2 = x.ofLp 0 ^ 2 + x.ofLp 1 ^ 2
  rw [← a, h.om.r2, rA_eq, z_eq x]; field_simp; /-> ⊢ 3 ^ 2 * (2 - tt x + tt x * et x) ^ 2 * 200 ^ 2 - (4 * tt x * 41 + 3 * (2 - tt x) * et x * 200 + 4 * tt x * 200 * 0.545) ^ 2 = 4 * 200 ^ 2 * 9 * (1 - tt x) * (1 - et x ^ 2) -/ ring
lemma off.nz (h : off x) : ‖ze x‖ = rho (tt x) (et x) := by
  rw [← sq_eq_sq₀ (norm_nonneg _) h.om.rp.le, ← h.r2, Complex.sq_norm]; /-> ⊢ Complex.normSq (ze x) = x.ofLp 0 ^ 2 + x.ofLp 1 ^ 2 -/ simp [ze, Complex.normSq_apply, sq]
lemma off.ze (h : off x) : ze x ≠ 0 := norm_pos_iff.1 (h.nz ▸ h.om.rp)
lemma O_tt : tt =O[gd y] wt := (Obr 3 (fun x => by unfold tt; positivity) fun x _ => by
  --> ⊢ tt x ≤ 3 * (1 + ‖x - nA‖)⁻¹
  unfold tt; gcongr; norm_num; simp).trans (O_r' nA)
lemma off.iA (h : off x) : ‖x - LG.nA‖⁻¹ = 4 / 3 * (2 / tt x - 1 - et x) / JJ (tt x) (et x) := by
  have := norm_pos_iff.2 (sub_ne_zero.2 h.nA); have := norm_pos_iff.2 (sub_ne_zero.2 h.nB)
  --> this✝ : 0 < ‖x - LG.nA‖;  this : 0 < ‖x - LG.nB‖
  rw [J_eq, xi_eq, et]; field_simp; /-> ⊢ 3 ^ 2 * ‖x - LG.nB‖ * 16 = 4 * 2 * (‖x - LG.nA‖ + ‖x - LG.nB‖ - (‖x - LG.nA‖ - ‖x - LG.nB‖)) * 9 -/ ring
lemma off.iB (h : off x) : ‖x - LG.nB‖⁻¹ = 4 / 3 * (2 / tt x - 1 + et x) / JJ (tt x) (et x) := by
  have := norm_pos_iff.2 (sub_ne_zero.2 h.nA); have := norm_pos_iff.2 (sub_ne_zero.2 h.nB)
  --> this✝ : 0 < ‖x - LG.nA‖;  this : 0 < ‖x - LG.nB‖
  rw [J_eq, xi_eq, et]; field_simp; /-> ⊢ 3 ^ 2 * ‖x - LG.nA‖ * 16 = 4 * 2 * (‖x - LG.nA‖ + ‖x - LG.nB‖ + (‖x - LG.nA‖ - ‖x - LG.nB‖)) * 9 -/ ring

abbrev Pf := ℝ → ℝ → ℝ
def gr (t e a b : ℝ) : ℝ := 16 / 9 * (-t * (2 - t) / 2 * a - e * b) / JJ t e
def gz (t e a b : ℝ) : ℝ := 4 / 3 * (-2 * e * (1 - t) * a + (2 / t - 1) * (1 - e ^ 2) * b) / JJ t e
def grad (m : ℕ) (x : Space) (p r z : ℝ) (i : Fin 3) : ℂ :=
  ze x ^ m * (if i = 0 then m * p / ze x + x 0 * r else if i = 1 then m * p / ze x * Complex.I + x 1 * r else z)
def SJ (y : Space) (m : ℕ) (g : Space → ℝ) (P A B L : Pf) : Prop :=
  Jet y wt g (fun x => ze x ^ m * P (tt x) (et x))
    (fun i x => grad m x (P (tt x) (et x)) (gr (tt x) (et x) (A (tt x) (et x)) (B (tt x) (et x))) (gz (tt x) (et x) (A (tt x) (et x)) (B (tt x) (et x))) i)
    fun x => ze x ^ m * ((16 / 9 * L (tt x) (et x) / JJ (tt x) (et x) : ℝ) : ℂ)
variable {m : ℕ} {g g' : Space → ℝ} {P A B L P' A' B' L' : Pf}
lemma SJ.congr (h : SJ y m g P A B L) (q : ∀ t e, Om t e → P' t e = P t e ∧ A' t e = A t e ∧ B' t e = B t e ∧ L' t e = L t e) : SJ y m g P' A' B' L' :=
  Jet.congr h fun x hx => by simp [q _ _ hx.1.om]
lemma SJ.weq (h : SJ y m g P A B L) (o : ∀ x, g x = g' x) : SJ y m g' P A B L := Jet.weq h fun x _ => o x
lemma SJ.add (h : SJ y m g P A B L) (k : SJ y m g P' A' B' L') (c : ℝ) :
    SJ y m g (fun t e => P t e + c * P' t e) (fun t e => A t e + c * A' t e) (fun t e => B t e + c * B' t e) fun t e => L t e + c * L' t e :=
  Jet.congr (Jet.add h (Jet.cmul k c)) fun x hx => ⟨by push_cast; ring, fun i => by simp only [grad, gr, gz]; split_ifs <;> push_cast <;> ring, by push_cast; /-> ⊢ ze x ^ m * (16 / 9 * (↑(L (tt x) (et x)) + ↑c * ↑(L' (tt x) (et x))) / ↑(JJ (tt x) (et x))) = ze x ^ m * (16 / 9 * ↑(L (tt x) (et x)) / ↑(JJ (tt x) (et x))) + ↑c * (ze x ^ m * (16 / 9 * ↑(L' (tt x) (et x)) / ↑(JJ (tt x) (et x)))) -/ ring⟩
lemma SJ.sum {ι : Type*} (s : Finset ι) (c : ι → ℝ) {P A B L : ι → Pf} (h : ∀ k ∈ s, c k ≠ 0 → SJ y m g (P k) (A k) (B k) (L k)) :
    SJ y m g (fun t e => ∑ k ∈ s, c k * P k t e) (fun t e => ∑ k ∈ s, c k * A k t e) (fun t e => ∑ k ∈ s, c k * B k t e) fun t e => ∑ k ∈ s, c k * L k t e := by
  classical
  induction s using Finset.induction with
  --> h : ∀ k ∈ ∅, c k ≠ 0 → SJ y m g (P k) (A k) (B k) (L k)
  --> ⊢ SJ y m g (fun t e => ∑ k ∈ ∅, c k * P k t e) (fun t e => ∑ k ∈ ∅, c k * A k t e) (fun t e => ∑ k ∈ ∅, c k * B k t e) fun t e => ∑ k ∈ ∅, c k * L k t e
  | empty => exact Jet.congr (Jet.const' 0 (isBigO_zero _ _)) (by simp [grad, gr, gz])
  | insert i s hi ih =>
    --> i : ι;  hi : i ∉ s
    --> ih : (∀ k ∈ s, c k ≠ 0 → SJ y m g (P k) (A k) (B k) (L k)) → SJ y m g (fun t e => ∑ k ∈ s, c k * P k t e) (fun t e => ∑ k ∈ s, c k * A k t e) (fun t e => ∑ k ∈ s, c k * B k t e) fun t e => ∑ k ∈ s, c k * L k t e
    --> h : ∀ k ∈ insert i s, c k ≠ 0 → SJ y m g (P k) (A k) (B k) (L k)
    --> ⊢ SJ y m g (fun t e => ∑ k ∈ insert i s, c k * P k t e) (fun t e => ∑ k ∈ insert i s, c k * A k t e) (fun t e => ∑ k ∈ insert i s, c k * B k t e) fun t e => ∑ k ∈ insert i s, c k * L k t e
    have ih := ih fun k hk => h k (by simp [hk])
    --> ih : SJ y m g (fun t e => ∑ k ∈ s, c k * P k t e) (fun t e => ∑ k ∈ s, c k * A k t e) (fun t e => ∑ k ∈ s, c k * B k t e) fun t e => ∑ k ∈ s, c k * L k t e
    by_cases hc : c i = 0
    --> hc : c i = 0
    · simpa [Finset.sum_insert hi, hc] using ih
    --> hc : ¬c i = 0
    · exact (ih.add (h i (by simp) hc) (c i)).congr (by simp [Finset.sum_insert hi, add_comm])
lemma grad_dot (h : off x) (m : ℕ) (p p' a b a' b' : ℝ) :
    ∑ i, grad m x p (gr (tt x) (et x) a b) (gz (tt x) (et x) a b) i * grad 0 x p' (gr (tt x) (et x) a' b') (gz (tt x) (et x) a' b') i =
    ze x ^ m * ((m * p * gr (tt x) (et x) a' b' + 16 / 9 * (a * a' * tt x ^ 2 * (1 - tt x) + b * b' * (1 - et x ^ 2)) / JJ (tt x) (et x) : ℝ) : ℂ) := by
  have : 16 / 9 * (a * a' * tt x ^ 2 * (1 - tt x) + b * b' * (1 - et x ^ 2)) / JJ (tt x) (et x) =
      (x 0 ^ 2 + x 1 ^ 2) * gr (tt x) (et x) a b * gr (tt x) (et x) a' b' + gz (tt x) (et x) a b * gz (tt x) (et x) a' b' := by
    have := h.om.J; have := h.om.t0
    --> this✝ : 0 < JJ (tt x) (et x);  this : 0 < tt x
    rw [h.r2, h.om.r2]; unfold gr gz; field_simp; unfold JJ; field_simp; ring
  have z := h.ze
  --> z : ze x ≠ 0
  rw [this]; simp [grad, Fin.sum_univ_three]; field_simp; unfold ze; ring
lemma SJ.mul (h : SJ y m g P A B L) (k : SJ y 0 g' P' A' B' L') :
    SJ y m (fun x => g x * g' x) (fun t e => P t e * P' t e) (fun t e => A t e * P' t e + P t e * A' t e) (fun t e => B t e * P' t e + P t e * B' t e)
      fun t e => L t e * P' t e + P t e * L' t e + 2 * (A t e * A' t e * t ^ 2 * (1 - t) + B t e * B' t e * (1 - e ^ 2) + m * P t e * (-t * (2 - t) / 2 * A' t e - e * B' t e)) :=
  Jet.congr (Jet.mul h k) fun x hx => ⟨by push_cast; ring, fun i => by simp only [grad, gr, gz]; split_ifs <;> push_cast <;> ring,
    by simp only [grad_dot hx.1]; unfold gr; push_cast; ring⟩
lemma grad0 (x : Space) (p r z : ℝ) (i : Fin 3) : grad 0 x p r z i = ((if i = 2 then z else x i * r : ℝ) : ℂ) := by
  fin_cases i <;> simp [grad]
lemma SJ.eta : SJ y 0 (fun x => (wt x)⁻¹) (fun _ e => e) (fun _ _ => 0) (fun _ _ => 1) fun _ e => -2 * e := by
  refine Jet.congr (((Jet.dist' (a := nA) (by simp)).cmul (2 / 3 : ℝ)).add ((Jet.dist' (a := nB) (by simp)).cmul (-2 / 3 : ℝ))) fun x hx => ?_
  --> x : Space;  hx : good y x  ⊢ (long)
  simp only [grad0, pow_zero, one_mul, ← Complex.ofReal_mul, ← Complex.ofReal_add, Complex.ofReal_inj, div_eq_mul_inv _ ‖_‖, hx.1.iA, hx.1.iB]
  refine ⟨by unfold et; ring, fun i => ?_, by ring⟩
  --> i : Fin 3
  --> ⊢ (if i = 2 then gz (tt x) (et x) 0 1 else x.ofLp i * gr (tt x) (et x) 0 1) = 2 / 3 * ((x.ofLp i - nA.ofLp i) * (4 / 3 * (2 / tt x - 1 - et x) / JJ (tt x) (et x))) + -2 / 3 * ((x.ofLp i - nB.ofLp i) * (4 / 3 * (2 / tt x - 1 + et x) / JJ (tt x) (et x)))
  fin_cases i <;> simp [nA, nB, gr, gz, z_eq x] <;> ring
lemma SJ.tt : SJ y 0 wt (fun t _ => t) (fun _ _ => 1) (fun _ _ => 0) fun t _ => -t ^ 2 := by
  have h : SJ y 0 (fun x => (wt x)⁻¹) (fun t _ => t⁻¹) (fun t _ => -1 / t ^ 2) (fun _ _ => 0) fun t _ => 2 / t - 1 := by
    refine Jet.congr ((((Jet.const (3 / 2 : ℝ)).mono O_one).add ((Jet.dist' (a := nA) (by simp)).add (Jet.dist' (a := nB) (by simp)))).cmul (1 / 3 : ℝ)) fun x hx => ?_
    --> x : Space;  hx : good y x  ⊢ (long)
    simp only [grad0, pow_zero, one_mul, ← Complex.ofReal_mul, ← Complex.ofReal_add, Complex.ofReal_inj, div_eq_mul_inv _ ‖_‖, hx.1.iA, hx.1.iB]
    refine ⟨by unfold LG.tt; field_simp, fun i => ?_, by push_cast; /-> ⊢ 16 / 9 * (2 / ↑(LG.tt x) - 1) / ↑(JJ (LG.tt x) (et x)) = 1 / 3 * (0 + (2 * (4 / 3 * (2 / ↑(LG.tt x) - 1 - ↑(et x)) / ↑(JJ (LG.tt x) (et x))) + 2 * (4 / 3 * (2 / ↑(LG.tt x) - 1 + ↑(et x)) / ↑(JJ (LG.tt x) (et x))))) -/ ring⟩
    --> i : Fin 3
    --> ⊢ ↑(if i = 2 then gz (LG.tt x) (et x) (-1 / LG.tt x ^ 2) 0 else x.ofLp i * gr (LG.tt x) (et x) (-1 / LG.tt x ^ 2) 0) = ↑(1 / 3) * (0 + ↑((x.ofLp i - nA.ofLp i) * (4 / 3 * (2 / LG.tt x - 1 - et x) / JJ (LG.tt x) (et x)) + (x.ofLp i - nB.ofLp i) * (4 / 3 * (2 / LG.tt x - 1 + et x) / JJ (LG.tt x) (et x))))
    have := hx.1.om.t0; have := hx.1.om.J
    --> this✝ : 0 < LG.tt x;  this : 0 < JJ (LG.tt x) (et x)
    fin_cases i <;> simp only [zero_add, Complex.ofReal_inj, ← Complex.ofReal_mul] <;> simp [nA, nB, gr, gz, z_eq x] <;> field_simp <;> ring
  --> h : SJ y 0 (fun x => (wt x)⁻¹) (fun t x => t⁻¹) (fun t x => -1 / t ^ 2) (fun x x_1 => 0) fun t x => 2 / t - 1
  refine Jet.congr (Jet.inv h (fun x hx => ⟨by simp [hx.1.om.t0.ne'], inv_mul_cancel₀ (wt_pos x).ne'⟩) ((Obd 1 fun x hx => by simp [abs_of_pos hx.1.om.t0]).trans O_tt)) fun x hx => ?_
  --> x : Space;  hx : good y x  ⊢ (long)
  have : (LG.tt x : ℂ) ≠ 0 := by simp [hx.1.om.t0.ne']
  have : (JJ (LG.tt x) (et x) : ℂ) ≠ 0 := by simp [hx.1.om.J.ne']
  refine ⟨by simp, fun i => ?_, ?_⟩
  --> i : Fin 3  ⊢ (long)
  · simp only [grad0, gr, gz]; split_ifs <;> push_cast <;> field_simp <;> ring
  · simp only [grad_dot hx.1]; push_cast; field_simp; /-> ⊢ -(16 * ↑(LG.tt x)) = 2 * (9 * ↑(LG.tt x) * ↑(JJ (LG.tt x) (et x)) * 0 * ↑(gr (LG.tt x) (et x) (-(1 / LG.tt x ^ 2)) 0) + 16 * (1 - ↑(LG.tt x) + ↑(LG.tt x) ^ 2 * 0 ^ 2 * (1 - ↑(et x) ^ 2))) - 16 * (2 - ↑(LG.tt x)) -/ ring
lemma SJ.one (m : ℕ) : SJ y m (fun x => (wt x)⁻¹ ^ m) (fun _ _ => 1) (fun _ _ => 0) (fun _ _ => 0) fun _ _ => 0 := by
  induction m with
  --> ⊢ SJ y 0 (fun x => (wt x)⁻¹ ^ 0) (fun x x_1 => 1) (fun x x_1 => 0) (fun x x_1 => 0) fun x x_1 => 0
  | zero => exact Jet.congr ((Jet.const 1).weq (by simp)) (by simp [grad, gr, gz])
  | succ m ih =>
    --> ih : SJ y m (fun x => (wt x)⁻¹ ^ m) (fun x x_1 => 1) (fun x x_1 => 0) (fun x x_1 => 0) fun x x_1 => 0
    --> ⊢ SJ y (m + 1) (fun x => (wt x)⁻¹ ^ (m + 1)) (fun x x_1 => 1) (fun x x_1 => 0) (fun x x_1 => 0) fun x x_1 => 0
    refine Jet.congr (Jet.mul ih ((Jet.coord 0).add ((Jet.coord 1).cmul Complex.I))) fun x hx => ?_
    --> x : Space;  hx : good y x  ⊢ (long)
    have := hx.1.ze
    --> this : ze x ≠ 0  ⊢ (long)
    simp only [show (x 0 + Complex.I * x 1 : ℂ) = ze x from rfl]
    refine ⟨by simp [pow_succ], fun i => ?_, ?_⟩
    --> i : Fin 3
    --> ⊢ grad (m + 1) x 1 (gr (LG.tt x) (et x) 0 0) (gz (LG.tt x) (et x) 0 0) i = grad m x 1 (gr (LG.tt x) (et x) 0 0) (gz (LG.tt x) (et x) 0 0) i * ze x + ze x ^ m * ↑1 * (↑((ee i).ofLp 0) + Complex.I * ↑((ee i).ofLp 1))
    · fin_cases i <;> simp [grad, gr, gz, ee] <;> field_simp <;> ring
    --> ⊢ ze x ^ (m + 1) * ↑(16 / 9 * 0 / JJ (LG.tt x) (et x)) = ze x ^ m * ↑(16 / 9 * 0 / JJ (LG.tt x) (et x)) * ze x + 2 * ∑ x_1, grad m x 1 (gr (LG.tt x) (et x) 0 0) (gz (LG.tt x) (et x) 0 0) x_1 * (↑((ee x_1).ofLp 0) + Complex.I * ↑((ee x_1).ofLp 1)) + ze x ^ m * ↑1 * (0 + Complex.I * 0)
    · simp [grad, gr, gz, ee, Fin.sum_univ_three, mul_assoc]
def tf (j m k : ℕ) (t : ℝ) : ℝ := if j = 0 then t ^ k else if j = 1 then k * t ^ k / t else k * (k - 2 * m - 1 - (k - m) * t) * t ^ k
def ef (j m l : ℕ) (e : ℝ) : ℝ := if j = 0 then e ^ l else if j = 1 then l * e ^ (l - 1) else l * ((l - 1) * e ^ (l - 2) - (l + 2 * m + 1) * e ^ l)
lemma SJ.mon (m k l n : ℕ) (h : l + m + n ≤ k) : SJ y m (fun x => wt x ^ n) (fun t e => tf 0 m k t * ef 0 m l e) (fun t e => tf 1 m k t * ef 0 m l e)
    (fun t e => tf 0 m k t * ef 1 m l e) fun t e => tf 2 m k t * ef 0 m l e + tf 0 m k t * ef 2 m l e := by
  have h1 : SJ y m (fun x => (wt x)⁻¹ ^ (l + m)) (fun _ e => ef 0 m l e) (fun _ _ => 0) (fun _ e => ef 1 m l e) fun _ e => ef 2 m l e := by
    clear h
    induction l with
    --> ⊢ SJ y m (fun x => (wt x)⁻¹ ^ (0 + m)) (fun x e => ef 0 m 0 e) (fun x x_1 => 0) (fun x e => ef 1 m 0 e) fun x e => ef 2 m 0 e
    | zero => simpa [ef] using SJ.one (y := y) m
    | succ l ih =>
      --> ih : SJ y m (fun x => (wt x)⁻¹ ^ (l + m)) (fun x e => ef 0 m l e) (fun x x_1 => 0) (fun x e => ef 1 m l e) fun x e => ef 2 m l e
      --> ⊢ SJ y m (fun x => (wt x)⁻¹ ^ (l + 1 + m)) (fun x e => ef 0 m (l + 1) e) (fun x x_1 => 0) (fun x e => ef 1 m (l + 1) e) fun x e => ef 2 m (l + 1) e
      refine ((ih.mul SJ.eta).weq fun x => by ring).congr fun t e _ => ?_
      --> t e : ℝ;  x✝ : Om t e
      --> ⊢ ef 0 m (l + 1) e = ef 0 m l e * e ∧ 0 = 0 * e + ef 0 m l e * 0 ∧ ef 1 m (l + 1) e = ef 1 m l e * e + ef 0 m l e * 1 ∧ ef 2 m (l + 1) e = ef 2 m l e * e + ef 0 m l e * (-2 * e) + 2 * (0 * 0 * t ^ 2 * (1 - t) + ef 1 m l e * 1 * (1 - e ^ 2) + ↑m * ef 0 m l e * (-t * (2 - t) / 2 * 0 - e * 1))
      rcases l with _ | _ | l <;> refine ⟨?_, ?_, ?_, ?_⟩ <;> simp [ef] <;> ring
  --> h1 : SJ y m (fun x => (wt x)⁻¹ ^ (l + m)) (fun x e => ef 0 m l e) (fun x x_1 => 0) (fun x e => ef 1 m l e) fun x e => ef 2 m l e
  refine Jet.mono (g := fun x => (wt x)⁻¹ ^ (l + m) * wt x ^ k) ?_ (Obr 1 (fun x => by have := wt_pos x; positivity) fun x _ => ?_)
  · clear h
    change SJ y m _ (fun t e => tf 0 m k t * ef 0 m l e) (fun t e => tf 1 m k t * ef 0 m l e) (fun t e => tf 0 m k t * ef 1 m l e) fun t e => tf 2 m k t * ef 0 m l e + tf 0 m k t * ef 2 m l e
    --> ⊢ SJ y m (fun x => (wt x)⁻¹ ^ (l + m) * wt x ^ k) … … … …
    induction k with
    --> ⊢ SJ y m (fun x => (wt x)⁻¹ ^ (l + m) * wt x ^ 0) (fun t e => tf 0 m 0 t * ef 0 m l e) (fun t e => tf 1 m 0 t * ef 0 m l e) (fun t e => tf 0 m 0 t * ef 1 m l e) fun t e => tf 2 m 0 t * ef 0 m l e + tf 0 m 0 t * ef 2 m l e
    | zero => simpa [tf] using h1
    | succ k ih =>
      --> ih : SJ y m (fun x => (wt x)⁻¹ ^ (l + m) * wt x ^ k) (fun t e => tf 0 m k t * ef 0 m l e) (fun t e => tf 1 m k t * ef 0 m l e) (fun t e => tf 0 m k t * ef 1 m l e) fun t e => tf 2 m k t * ef 0 m l e + tf 0 m k t * ef 2 m l e
      --> ⊢ SJ y m (fun x => (wt x)⁻¹ ^ (l + m) * wt x ^ (k + 1)) (fun t e => tf 0 m (k + 1) t * ef 0 m l e) (fun t e => tf 1 m (k + 1) t * ef 0 m l e) (fun t e => tf 0 m (k + 1) t * ef 1 m l e) fun t e => tf 2 m (k + 1) t * ef 0 m l e + tf 0 m (k + 1) t * ef 2 m l e
      refine ((ih.mul SJ.tt).weq fun x => by ring).congr fun t e o => ?_
      --> t e : ℝ;  o : Om t e  ⊢ (long)
      have := o.t0
      --> this : 0 < t  ⊢ (long)
      refine ⟨?_, ?_, ?_, ?_⟩ <;> simp only [tf, ↓reduceIte, one_ne_zero, OfNat.ofNat_ne_zero, OfNat.ofNat_ne_one, Nat.cast_succ] <;> field_simp <;> ring
  --> x : Space;  x✝ : good y x  ⊢ (wt x)⁻¹ ^ (l + m) * wt x ^ k ≤ 1 * wt x ^ n
  · have := wt_pos x
    --> this : 0 < wt x
    rw [inv_pow, inv_mul_le_iff₀ (by positivity), one_mul, ← pow_add]; /-> ⊢ wt x ^ k ≤ wt x ^ (l + m + n) -/ exact pow_le_pow_of_le_one this.le (wt_le x) h
def evp (N k0 m : ℕ) (c : ℕ → ℕ → ℝ) (a b : ℕ) (t e : ℝ) : ℝ := ∑ l ∈ Finset.range N, (∑ k ∈ Finset.range N, c k l * tf a m (k + k0) t) * ef b m l e
lemma SJ.evp (N k0 m n : ℕ) (c : ℕ → ℕ → ℝ) (hc : ∀ k l, c k l ≠ 0 → l ≤ k) (h : m + n ≤ k0) :
    SJ y m (fun x => wt x ^ n) (evp N k0 m c 0 0) (evp N k0 m c 1 0) (evp N k0 m c 0 1) fun t e => evp N k0 m c 2 0 t e + evp N k0 m c 0 2 t e :=
  (SJ.sum (Finset.range N ×ˢ Finset.range N) (fun p => c p.2 p.1) fun p _ hp => SJ.mon m (p.2 + k0) p.1 n (by have := hc _ _ hp; omega)).congr fun t e _ => by
    simp [LG.evp, Finset.sum_product, Finset.sum_mul, mul_add, Finset.sum_add_distrib, mul_assoc]
end

def Ph (u v w : ℝ) : Space := !₂[3 / 4 * sinh u * cos v * cos w, 3 / 4 * sinh u * cos v * sin w, 41 / 200 + 3 / 4 * cosh u * sin v]
def jac (u v : ℝ) : ℝ := 27 / 64 * sinh u * cos v * (cosh u ^ 2 - sin v ^ 2)
lemma Ph_A (u v w : ℝ) : ‖Ph u v w - nA‖ = 3 / 4 * (cosh u + sin v) := by
  rw [← sq_eq_sq₀ (norm_nonneg _) (by linarith [one_le_cosh u, neg_one_le_sin v]), dA]
  --> ⊢ (Ph u v w).ofLp 0 ^ 2 + (Ph u v w).ofLp 1 ^ 2 + ((Ph u v w).ofLp 2 + 0.545) ^ 2 = (3 / 4 * (cosh u + sin v)) ^ 2
  simp [Ph, mul_pow, cos_sq', sinh_sq]; /-> ⊢ (3 / 4) ^ 2 * (cosh u ^ 2 - 1) * (1 - sin v ^ 2) * (1 - sin w ^ 2) + (3 / 4) ^ 2 * (cosh u ^ 2 - 1) * (1 - sin v ^ 2) * sin w ^ 2 + (41 / 200 + 3 / 4 * cosh u * sin v + 0.545) ^ 2 = (3 / 4) ^ 2 * (cosh u + sin v) ^ 2 -/ ring
lemma Ph_B (u v w : ℝ) : ‖Ph u v w - nB‖ = 3 / 4 * (cosh u - sin v) := by
  rw [← sq_eq_sq₀ (norm_nonneg _) (by linarith [one_le_cosh u, sin_le_one v]), dB]
  --> ⊢ (Ph u v w).ofLp 0 ^ 2 + (Ph u v w).ofLp 1 ^ 2 + ((Ph u v w).ofLp 2 - 0.955) ^ 2 = (3 / 4 * (cosh u - sin v)) ^ 2
  simp [Ph, mul_pow, cos_sq', sinh_sq]; /-> ⊢ (3 / 4) ^ 2 * (cosh u ^ 2 - 1) * (1 - sin v ^ 2) * (1 - sin w ^ 2) + (3 / 4) ^ 2 * (cosh u ^ 2 - 1) * (1 - sin v ^ 2) * sin w ^ 2 + (41 / 200 + 3 / 4 * cosh u * sin v - 0.955) ^ 2 = (3 / 4) ^ 2 * (cosh u - sin v) ^ 2 -/ ring
lemma Ph_tt (u v w : ℝ) : tt (Ph u v w) = 2 / (cosh u + 1) := by
  have := cosh_pos u
  --> this : 0 < cosh u
  rw [tt, Ph_A, Ph_B, show 3 / 2 + (3 / 4 * (cosh u + sin v) + 3 / 4 * (cosh u - sin v)) = 3 / 2 * (cosh u + 1) by ring]; /-> ⊢ 3 * (3 / 2 * (cosh u + 1))⁻¹ = 2 / (cosh u + 1) -/ field_simp
lemma Ph_et (u v w : ℝ) : et (Ph u v w) = sin v := by rw [et, Ph_A, Ph_B]; /-> ⊢ 2 / 3 * (3 / 4 * (cosh u + sin v) - 3 / 4 * (cosh u - sin v)) = sin v -/ ring
lemma Ph_ze (u v w : ℝ) : ze (Ph u v w) = ((3 / 4 * sinh u * cos v : ℝ) : ℂ) * (Complex.cos w + Complex.sin w * Complex.I) := by
  simp [ze, Ph]; /-> ⊢ 3 / 4 * Complex.sinh ↑u * Complex.cos ↑v * Complex.cos ↑w + Complex.I * (3 / 4 * Complex.sinh ↑u * Complex.cos ↑v * Complex.sin ↑w) = 3 / 4 * Complex.sinh ↑u * Complex.cos ↑v * … -/ ring
lemma off_iff (x : Space) : off x ↔ ze x ≠ 0 := by
  rw [← Complex.normSq_pos]; /-> ⊢ off x ↔ 0 < Complex.normSq (ze x) -/ simp [off, ze, Complex.normSq_apply, sq]
abbrev Iv : Set ℝ := Ioo (-(π / 2)) (π / 2)
lemma rad_pos {u v : ℝ} (hu : 0 < u) (hv : v ∈ Iv) : 0 < 3 / 4 * sinh u * cos v := by
  have := sinh_pos_iff.2 hu; have := cos_pos_of_mem_Ioo hv; /-> this✝ : 0 < sinh u;  this : 0 < cos v -/ positivity
lemma Ph_nz {u v : ℝ} (hu : 0 < u) (hv : v ∈ Iv) (w : ℝ) : ‖ze (Ph u v w)‖ = 3 / 4 * sinh u * cos v := by
  rw [Ph_ze, norm_mul, Complex.norm_cos_add_sin_mul_I, Complex.norm_real, mul_one, norm_of_nonneg (rad_pos hu hv).le]
lemma Ph_off {u v : ℝ} (hu : 0 < u) (hv : v ∈ Iv) (w : ℝ) : off (Ph u v w) := by
  rw [off_iff, ← norm_pos_iff, Ph_nz hu hv]; /-> ⊢ 0 < 3 / 4 * sinh u * cos v -/ exact rad_pos hu hv
lemma tmap_inj : InjOn (fun u => 2 / (cosh u + 1)) (Ioi 0) := fun a ha b hb h => by
  --> ⊢ a = b
  have := cosh_pos a; have := cosh_pos b
  --> this✝ : 0 < cosh a;  this : 0 < cosh b
  simp only at h; field_simp at h
  --> h : cosh b + 1 = cosh a + 1
  exact cosh_strictMonoOn.injOn (mem_Ici.2 (le_of_lt ha)) (mem_Ici.2 (le_of_lt hb)) (by linarith)
lemma tmap_im : (fun u => 2 / (cosh u + 1)) '' Ioi 0 = Ioo 0 1 := by
  ext t; constructor
  --> t : ℝ  ⊢ t ∈ (fun u => 2 / (cosh u + 1)) '' Ioi 0 → t ∈ Ioo 0 1
  · rintro ⟨u, hu, rfl⟩
    --> u : ℝ;  hu : u ∈ Ioi 0  ⊢ (fun u => 2 / (cosh u + 1)) u ∈ Ioo 0 1
    have := one_lt_cosh.2 (ne_of_gt hu)
    --> this : 1 < cosh u
    exact ⟨by positivity, by rw [div_lt_one] <;> linarith⟩
  --> t : ℝ  ⊢ t ∈ Ioo 0 1 → t ∈ (fun u => 2 / (cosh u + 1)) '' Ioi 0
  · intro h
    --> h : t ∈ Ioo 0 1
    have := (Om.mk (e := 0) h.1 h.2 (by simp) (by simp)).xi; have := h.1
    --> this✝ : 1 < 2 / t - 1;  this : 0 < t
    exact ⟨arcosh (2 / t - 1), arcosh_pos ‹_›, by simp only; rw [cosh_arcosh (by linarith)]; /-> ⊢ 2 / (2 / t - 1 + 1) = t -/ simp⟩
lemma smap_im : sin '' Iv = Ioo (-1) 1 := sinPartialHomeomorph.image_source_eq_target
lemma cov {V : Type*} [NormedAddCommGroup V] [NormedSpace ℝ V] {F : Space → V} (hF : Integrable F) :
    IntegrableOn (fun p : ℝ × ℝ => jac p.1 p.2 • ∫ w in -π..π, F (Ph p.1 p.2 w)) (Ioi 0 ×ˢ Iv) ∧
    ∫ x, F x = ∫ p in Ioi 0 ×ˢ Iv, jac p.1 p.2 • ∫ w in -π..π, F (Ph p.1 p.2 w) := by
  let f : (Fin 3 → ℝ) → Fin 3 → ℝ := fun z => (Ph (z 1) (z 2) (z 0)).ofLp
  let S : Set (Fin 3 → ℝ) := {z | (z 1 ∈ Ioi 0 ∧ z 2 ∈ Iv) ∧ z 0 ∈ Ioc (-π) π}
  have mS : MeasurableSet S := ((measurable_pi_apply 1 measurableSet_Ioi).inter (measurable_pi_apply 2 measurableSet_Ioo)).inter (measurable_pi_apply 0 measurableSet_Ioc)
  let M : (Fin 3 → ℝ) → Matrix (Fin 3) (Fin 3) ℝ := fun z => (3 / 4 : ℝ) •
    !![-sinh (z 1) * cos (z 2) * sin (z 0), cosh (z 1) * cos (z 2) * cos (z 0), -sinh (z 1) * sin (z 2) * cos (z 0);
       sinh (z 1) * cos (z 2) * cos (z 0), cosh (z 1) * cos (z 2) * sin (z 0), -sinh (z 1) * sin (z 2) * sin (z 0);
       0, sinh (z 1) * sin (z 2), cosh (z 1) * cos (z 2)]
  have D : ∀ z ∈ S, HasFDerivWithinAt f (M z).toLin'.toContinuousLinearMap S z := fun z _ => by
    --> z : Fin 3 → ℝ;  x✝ : z ∈ S
    --> ⊢ HasFDerivWithinAt f (LinearMap.toContinuousLinearMap (Matrix.toLin' (M z))) S z
    refine (hasFDerivAt_pi'' fun i => ?_).hasFDerivWithinAt
    --> i : Fin 3
    --> ⊢ HasFDerivAt (fun x => f x i) (ContinuousLinearMap.proj i ∘SL LinearMap.toContinuousLinearMap (Matrix.toLin' (M z))) z
    have p := fun i => hasFDerivAt_apply (𝕜 := ℝ) i z
    --> p : ∀ (i : Fin 3), HasFDerivAt (fun f => f i) (ContinuousLinearMap.proj i) z
    fin_cases i
    --> ⊢ HasFDerivAt (fun x => f x ((fun i => i) ⟨0, ⋯⟩)) (ContinuousLinearMap.proj ((fun i => i) ⟨0, ⋯⟩) ∘SL …) z
    · refine ((((p 1).sinh.const_mul (3 / 4)).fun_mul (p 2).cos).fun_mul (p 0).cos).congr_fderiv ?_
      --> ⊢ (3 / 4 * sinh (z 1) * cos (z 2)) • -sin (z 0) • ContinuousLinearMap.proj 0 + cos (z 0) • ((3 / 4 * sinh (z 1)) • -sin (z 2) • ContinuousLinearMap.proj 2 + cos (z 2) • (3 / 4) • cosh (z 1) • ContinuousLinearMap.proj 1) = … ∘SL …
      ext v; simp [M, dotProduct, Fin.sum_univ_three]; /-> v : Fin 3 → ℝ  ⊢ -(3 / 4 * sinh (z 1) * cos (z 2) * (sin (z 0) * v 0)) + (-(cos (z 0) * (3 / 4 * sinh (z 1) * (sin (z 2) * v 2))) + cos (z 0) * (cos (z 2) * (3 / 4 * (cosh (z 1) * v 1)))) = -(3 / 4 * (sinh (z 1) * cos (z 2) * sin (z 0)) * v 0) + 3 / 4 * (cosh (z 1) * cos (z 2) * cos (z 0)) * v 1 + -(3 / 4 * (sinh (z 1) * sin (z 2) * cos (z 0)) * v 2) -/ ring
    --> ⊢ HasFDerivAt (fun x => f x ((fun i => i) ⟨1, ⋯⟩)) (ContinuousLinearMap.proj ((fun i => i) ⟨1, ⋯⟩) ∘SL …) z
    · refine ((((p 1).sinh.const_mul (3 / 4)).fun_mul (p 2).cos).fun_mul (p 0).sin).congr_fderiv ?_
      --> ⊢ (3 / 4 * sinh (z 1) * cos (z 2)) • cos (z 0) • ContinuousLinearMap.proj 0 + sin (z 0) • ((3 / 4 * sinh (z 1)) • -sin (z 2) • ContinuousLinearMap.proj 2 + cos (z 2) • (3 / 4) • cosh (z 1) • ContinuousLinearMap.proj 1) = … ∘SL …
      ext v; simp [M, dotProduct, Fin.sum_univ_three]; /-> v : Fin 3 → ℝ  ⊢ 3 / 4 * sinh (z 1) * cos (z 2) * (cos (z 0) * v 0) + (-(sin (z 0) * (3 / 4 * sinh (z 1) * (sin (z 2) * v 2))) + sin (z 0) * (cos (z 2) * (3 / 4 * (cosh (z 1) * v 1)))) = 3 / 4 * (sinh (z 1) * cos (z 2) * cos (z 0)) * v 0 + 3 / 4 * (cosh (z 1) * cos (z 2) * sin (z 0)) * v 1 + -(3 / 4 * (sinh (z 1) * sin (z 2) * sin (z 0)) * v 2) -/ ring
    --> ⊢ HasFDerivAt (fun x => f x ((fun i => i) ⟨2, ⋯⟩)) (ContinuousLinearMap.proj ((fun i => i) ⟨2, ⋯⟩) ∘SL …) z
    · refine ((((p 1).cosh.const_mul (3 / 4)).fun_mul (p 2).sin).const_add (41 / 200)).congr_fderiv ?_
      --> ⊢ (3 / 4 * cosh (z 1)) • cos (z 2) • ContinuousLinearMap.proj 2 + sin (z 2) • (3 / 4) • sinh (z 1) • ContinuousLinearMap.proj 1 = … ∘SL …
      ext v; simp [M, dotProduct, Fin.sum_univ_three]; /-> v : Fin 3 → ℝ  ⊢ 3 / 4 * cosh (z 1) * (cos (z 2) * v 2) + sin (z 2) * (3 / 4 * (sinh (z 1) * v 1)) = 3 / 4 * (sinh (z 1) * sin (z 2)) * v 1 + 3 / 4 * (cosh (z 1) * cos (z 2)) * v 2 -/ ring
  have dt : ∀ z ∈ S, |(M z).toLin'.toContinuousLinearMap.det| • F (WithLp.toLp 2 (f z)) = jac (z 1) (z 2) • F (Ph (z 1) (z 2) (z 0)) := fun z hz => by
    --> z : Fin 3 → ℝ;  hz : z ∈ S
    --> ⊢ |(LinearMap.toContinuousLinearMap (Matrix.toLin' (M z))).det| • F (WithLp.toLp 2 (f z)) = jac (z 1) (z 2) • F (Ph (z 1) (z 2) (z 0))
    have : (M z).det = -jac (z 1) (z 2) := by
      simp [M, Matrix.det_fin_three, jac]
      have a := sin_sq_add_cos_sq (z 0); have b := sin_sq_add_cos_sq (z 2); have c := sinh_sq (z 1)
      --> a : sin (z 0) ^ 2 + cos (z 0) ^ 2 = 1;  b : sin (z 2) ^ 2 + cos (z 2) ^ 2 = 1
      --> c : sinh (z 1) ^ 2 = cosh (z 1) ^ 2 - 1  ⊢ (long)
      grind
    rw [LinearMap.det_toContinuousLinearMap, LinearMap.det_toLin', this, abs_neg, abs_of_nonneg]
    --> ⊢ 0 ≤ jac (z 1) (z 2)
    have := rad_pos hz.1.1 hz.1.2
    --> this : 0 < 3 / 4 * sinh (z 1) * cos (z 2)
    exact mul_nonneg (by linarith) (by nlinarith [one_le_cosh (z 1), sin_sq_le_one (z 2)])
  have inj : InjOn f S := fun a ha b hb h => by
    --> a : Fin 3 → ℝ;  ha : a ∈ S;  b : Fin 3 → ℝ;  hb : b ∈ S;  h : f a = f b  ⊢ a = b
    have h : Ph (a 1) (a 2) (a 0) = Ph (b 1) (b 2) (b 0) := congrArg (WithLp.toLp 2) h
    have h1 := congrArg tt h; have h2 := congrArg et h; have h0 := congrArg (fun x => (ze x).arg) h
    --> h1 : tt (Ph (a 1) (a 2) (a 0)) = tt (Ph (b 1) (b 2) (b 0))
    --> h2 : et (Ph (a 1) (a 2) (a 0)) = et (Ph (b 1) (b 2) (b 0))
    --> h0 : (ze (Ph (a 1) (a 2) (a 0))).arg = (ze (Ph (b 1) (b 2) (b 0))).arg
    simp only [Ph_tt, Ph_et, Ph_ze, Complex.arg_mul_cos_add_sin_mul_I (rad_pos ha.1.1 ha.1.2) ha.2, Complex.arg_mul_cos_add_sin_mul_I (rad_pos hb.1.1 hb.1.2) hb.2] at h0 h1 h2
    --> h0 : a 0 = b 0;  h1 : 2 / (cosh (a 1) + 1) = 2 / (cosh (b 1) + 1);  h2 : sin (a 2) = sin (b 2)
    ext i; fin_cases i
    --> ⊢ a ((fun i => i) ⟨0, ⋯⟩) = b ((fun i => i) ⟨0, ⋯⟩)
    exacts [h0, tmap_inj ha.1.1 hb.1.1 h1, injOn_sin (Ioo_subset_Icc_self ha.1.2) (Ioo_subset_Icc_self hb.1.2) h2]
  have mp := PiLp.volume_preserving_toLp (Fin 3)
  --> mp : MeasurePreserving (WithLp.toLp 2) volume volume
  have im : (volume : Measure (Fin 3 → ℝ)).restrict (f '' S) = volume := by
    refine Measure.restrict_eq_self_of_ae_mem ((mp.quasiMeasurePreserving.ae ae_off).mono fun x' hx => ?_)
    --> x' : Fin 3 → ℝ;  hx : off (WithLp.toLp 2 x')  ⊢ x' ∈ f '' S
    set x : Space := WithLp.toLp 2 x'
    obtain ⟨u, hu, e1⟩ := tmap_im.ge (show tt x ∈ Ioo 0 1 from ⟨hx.om.t0, hx.om.t1⟩)
    --> u : ℝ;  hu : u ∈ Ioi 0;  e1 : (fun u => 2 / (cosh u + 1)) u = tt x
    obtain ⟨v, hv, e2⟩ := smap_im.ge (show et x ∈ Ioo (-1) 1 from ⟨hx.om.e0, hx.om.e1⟩)
    --> v : ℝ;  hv : v ∈ Iv;  e2 : sin v = et x
    refine ⟨![(ze x).arg, u, v], ⟨⟨hu, hv⟩, Complex.arg_mem_Ioc _⟩, ?_⟩
    --> ⊢ f ![(ze x).arg, u, v] = x'
    simp only at e1
    --> e1 : 2 / (cosh u + 1) = tt x
    have : ze (Ph u v (ze x).arg) = ze x := by
      rw [Ph_ze, ← Ph_nz hu hv 0, (Ph_off hu hv 0).nz, Ph_tt, Ph_et, e1, e2, ← hx.nz]; /-> ⊢ ↑‖ze x‖ * (Complex.cos ↑(ze x).arg + Complex.sin ↑(ze x).arg * Complex.I) = ze x -/ exact Complex.norm_mul_cos_add_sin_mul_I _
    suffices Ph u v (ze x).arg = x from congrArg WithLp.ofLp this
    have z := z_eq (Ph u v (ze x).arg); rw [Ph_tt, Ph_et, e1, e2, ← z_eq] at z
    --> z : (Ph u v (ze x).arg).ofLp 2 = x.ofLp 2
    generalize Ph u v (ze x).arg = q at *
    --> q : Space;  this : ze q = ze x;  z : q.ofLp 2 = x.ofLp 2  ⊢ q = x
    simp [ze, Complex.ext_iff] at this
    --> this : q.ofLp 0 = x.ofLp 0 ∧ q.ofLp 1 = x.ofLp 1
    ext i; fin_cases i; /-> ⊢ q.ofLp ((fun i => i) ⟨0, ⋯⟩) = x.ofLp ((fun i => i) ⟨0, ⋯⟩) -/ exacts [this.1, this.2, z]
  have i1 := (integrableOn_image_iff_integrableOn_abs_det_fderiv_smul volume mS D inj (fun z => F (WithLp.toLp 2 z))).1 (mp.integrable_comp_of_integrable hF).integrableOn
  --> i1 : IntegrableOn (fun x => |(LinearMap.toContinuousLinearMap (Matrix.toLin' (M x))).det| • F (WithLp.toLp 2 (f x))) S volume
  have e1 := integral_image_eq_integral_abs_det_fderiv_smul volume mS D inj (fun z => F (WithLp.toLp 2 z))
  --> e1 : ∫ (x : Fin 3 → ℝ) in f '' S, F (WithLp.toLp 2 x) = ∫ (x : Fin 3 → ℝ) in S, |(LinearMap.toContinuousLinearMap (Matrix.toLin' (M x))).det| • F (WithLp.toLp 2 (f x))
  rw [im, mp.integral_comp (MeasurableEquiv.toLp 2 _).measurableEmbedding, setIntegral_congr_fun mS dt] at e1
  --> e1 : ∫ (y : WithLp 2 (Fin 3 → ℝ)), F y ∂volume = ∫ (x : Fin 3 → ℝ) in S, jac (x 1) (x 2) • F (Ph (x 1) (x 2) (x 0)) ∂volume
  let q : (ℝ × ℝ) × ℝ ≃ᵐ (Fin 3 → ℝ) := (MeasurableEquiv.prodComm.trans ((MeasurableEquiv.refl ℝ).prodCongr MeasurableEquiv.finTwoArrow.symm)).trans (MeasurableEquiv.piFinSuccAbove (fun _ => ℝ) 0).symm
  have mq : MeasurePreserving q volume volume := (volume_preserving_piFinSuccAbove (fun _ : Fin 3 => ℝ) 0).symm.comp
    (((MeasurePreserving.id volume).prod (volume_preserving_finTwoArrow ℝ).symm).comp Measure.measurePreserving_swap)
  have i2 : IntegrableOn (fun p : (ℝ × ℝ) × ℝ => jac p.1.1 p.1.2 • F (Ph p.1.1 p.1.2 p.2)) ((Ioi 0 ×ˢ Iv) ×ˢ Ioc (-π) π) (volume.prod volume) :=
    (mq.integrableOn_comp_preimage q.measurableEmbedding).2 (i1.congr_fun dt mS)
  simp only [intervalIntegral.integral_of_le (by linarith [pi_pos] : -π ≤ π), ← integral_smul]
  --> ⊢ IntegrableOn (fun p => ∫ (a : ℝ) in Ioc (-π) π, jac p.1 p.2 • F (Ph p.1 p.2 a) ∂volume) (Ioi 0 ×ˢ Iv) volume ∧ ∫ (x : Space), F x = ∫ (p : ℝ × ℝ) in Ioi 0 ×ˢ Iv, ∫ (a : ℝ) in Ioc (-π) π, jac p.1 p.2 • F (Ph p.1 p.2 a) ∂volume
  constructor
  --> ⊢ IntegrableOn (fun p => ∫ (a : ℝ) in Ioc (-π) π, jac p.1 p.2 • F (Ph p.1 p.2 a) ∂volume) (Ioi 0 ×ˢ Iv) volume
  · rw [IntegrableOn, ← Measure.prod_restrict] at i2; /-> i2 : Integrable … ((volume.restrict (Ioi 0 ×ˢ Iv)).prod (volume.restrict (Ioc (-π) π))) -/ exact i2.integral_prod_left
  --> ⊢ ∫ (x : Space), F x = ∫ (p : ℝ × ℝ) in Ioi 0 ×ˢ Iv, ∫ (a : ℝ) in Ioc (-π) π, jac p.1 p.2 • F (Ph p.1 p.2 a) ∂volume
  · rw [e1, ← mq.setIntegral_preimage_emb q.measurableEmbedding]; /-> ⊢ ∫ (x : (ℝ × ℝ) × ℝ) in ⇑q ⁻¹' S, jac (q x 1) (q x 2) • F (Ph (q x 1) (q x 2) (q x 0)) = … -/ exact setIntegral_prod _ i2

def I0 (F : Pf) : ℝ := ∫ x, F (tt x) (et x)
def Ig (F : Pf) : Prop := Integrable fun x => F (tt x) (et x)
def cI : ℝ := 27 / 16 * π
lemma I0_congr {F G : Pf} (h : ∀ t e, Om t e → F t e = G t e) : I0 F = I0 G := integral_congr_ae (ae_off.mono fun _ hx => h _ _ hx.om)
lemma Ig.congr {F G : Pf} (i : Ig F) (h : ∀ t e, Om t e → F t e = G t e) : Ig G := Integrable.congr i (ae_off.mono fun _ hx => h _ _ hx.om)
lemma I0_sep {F : Pf} (i : Ig F) (f g : ℝ → ℝ) (h : ∀ t e, Om t e → F t e = f t * g e * t ^ 2 / JJ t e) :
    I0 F = cI * ((∫ t in (0:ℝ)..1, f t) * ∫ e in (-1:ℝ)..1, g e) := by
  rw [I0, (cov i).2, intervalIntegral.integral_of_le zero_le_one, intervalIntegral.integral_of_le (by norm_num : (-1:ℝ) ≤ 1),
    integral_Ioc_eq_integral_Ioo, integral_Ioc_eq_integral_Ioo, ← tmap_im, ← smap_im,
    integral_image_eq_integral_abs_deriv_smul measurableSet_Ioi (fun u _ => ((hasDerivAt_const u (2:ℝ)).fun_div ((hasDerivAt_cosh u).add_const 1) (by positivity)).hasDerivWithinAt) tmap_inj,
    integral_image_eq_integral_abs_deriv_smul measurableSet_Ioo (fun v _ => (hasDerivAt_sin v).hasDerivWithinAt) (injOn_sin.mono Ioo_subset_Icc_self),
    ← setIntegral_prod_mul, ← integral_const_mul]
  --> ⊢ ∫ (p : ℝ × ℝ) in Ioi 0 ×ˢ Iv, jac p.1 p.2 • ∫ (w : ℝ) in -π..π, F (tt (Ph p.1 p.2 w)) (et (Ph p.1 p.2 w)) = ∫ (a : ℝ × ℝ) in Ioi 0 ×ˢ Ioo (-(π / 2)) (π / 2), cI * (|(0 * (cosh a.1 + 1) - 2 * sinh a.1) / (cosh a.1 + 1) ^ 2| • f (2 / (cosh a.1 + 1)) * |cos a.2| • g (sin a.2)) ∂volume.prod volume
  refine setIntegral_congr_fun (measurableSet_Ioi.prod measurableSet_Ioo) fun p hp => ?_
  --> p : ℝ × ℝ;  hp : p ∈ Ioi 0 ×ˢ Iv
  --> ⊢ … = cI * (|(0 * (cosh p.1 + 1) - 2 * sinh p.1) / (cosh p.1 + 1) ^ 2| • f (2 / (cosh p.1 + 1)) * |cos p.2| • g (sin p.2))
  have o := (Ph_off hp.1 hp.2 0).om
  --> o : Om (tt (Ph p.1 p.2 0)) (et (Ph p.1 p.2 0))
  simp only [Ph_tt, Ph_et] at o ⊢
  --> o : Om (2 / (cosh p.1 + 1)) (sin p.2)
  --> ⊢ jac p.1 p.2 • ∫ (w : ℝ) in -π..π, F (2 / (cosh p.1 + 1)) (sin p.2) = …
  have a := sinh_pos_iff.2 hp.1; have b := cos_pos_of_mem_Ioo hp.2; have c := cosh_pos p.1; have := o.J
  --> a : 0 < sinh p.1;  b : 0 < cos p.2;  c : 0 < cosh p.1;  this : 0 < JJ (2 / (cosh p.1 + 1)) (sin p.2)
  have e : cosh p.1 ^ 2 - sin p.2 ^ 2 = JJ (2 / (cosh p.1 + 1)) (sin p.2) := by unfold JJ; field_simp; /-> ⊢ cosh p.1 ^ 2 - sin p.2 ^ 2 = (cosh p.1 + 1 - 1) ^ 2 - sin p.2 ^ 2 -/ ring
  simp [h _ _ o, jac, e, abs_div, abs_of_pos a, abs_of_pos b, cI]; field_simp; /-> ⊢ 2 * f (2 / (cosh p.1 + 1)) * g (sin p.2) * (1 + 1) * 16 = 64 * f (2 / (cosh p.1 + 1)) * g (sin p.2) -/ ring

def ph (x : Space) : ℂ := ze x / ‖ze x‖
open Classical in
def ax (m : ℤ) (F : Pf) (x : Space) : ℂ := if off x then F (tt x) (et x) * ph x ^ m else 0
section
variable {x : Space} {F G : Pf} {m n : ℤ}
lemma off.ph (h : off x) : ‖ph x‖ = 1 := by simp [LG.ph, h.ze]
lemma off.ph0 (h : off x) : LG.ph x ≠ 0 := by rw [← norm_pos_iff, h.ph]; /-> ⊢ 0 < 1 -/ simp
lemma ax_mul (m n : ℤ) (F G : Pf) (x : Space) : ax m F x * ax n G x = ax (m + n) (fun t e => F t e * G t e) x := by
  unfold ax; split_ifs with h
  --> h : off x
  --> ⊢ ↑(F (tt x) (et x)) * ph x ^ m * (↑(G (tt x) (et x)) * ph x ^ n) = ↑((fun t e => F t e * G t e) (tt x) (et x)) * ph x ^ (m + n)
  · rw [zpow_add₀ h.ph0]; push_cast; /-> ⊢ … = ↑(F (tt x) (et x)) * ↑(G (tt x) (et x)) * (ph x ^ m * ph x ^ n) -/ ring
  --> h : ¬off x  ⊢ 0 * 0 = 0
  · simp
lemma ax_conj (m : ℤ) (F : Pf) (x : Space) : conj (ax m F x) = ax (-m) F x := by
  unfold ax; split_ifs with h
  --> h : off x  ⊢ (starRingEnd ℂ) (↑(F (tt x) (et x)) * ph x ^ m) = ↑(F (tt x) (et x)) * ph x ^ (-m)
  · simp [← Complex.inv_eq_conj h.ph]
  --> h : ¬off x  ⊢ (starRingEnd ℂ) 0 = 0
  · simp
lemma ax_congr (h : ∀ t e, Om t e → F t e = G t e) : ax m F = ax m G := by
  ext x; unfold ax; split_ifs with k; rw [h _ _ k.om]; /-> x : Space;  k : ¬off x  ⊢ 0 = 0 -/ rfl
lemma ax_norm (h : off x) : ‖ax m F x‖ = |F (tt x) (et x)| := by simp [ax, h, h.ph]
lemma ax_nat (h : off x) (m : ℕ) (F : Pf) : ax m (fun t e => rho t e ^ m * F t e) x = ze x ^ m * F (tt x) (et x) := by
  have : (rho (tt x) (et x) : ℂ) ≠ 0 := by simp [h.om.rp.ne']
  simp only [ax, if_pos h, ph, h.nz, zpow_natCast, div_pow]; push_cast; /-> ⊢ ↑(rho (tt x) (et x)) ^ m * ↑(F (tt x) (et x)) * (ze x ^ m / ↑(rho (tt x) (et x)) ^ m) = ze x ^ m * ↑(F (tt x) (et x)) -/ field_simp
lemma ax_meas (h : Measurable fun x => F (tt x) (et x)) : Measurable (ax m F) :=
  Measurable.ite (measurableSet_lt (by fun_prop) (by fun_prop)) ((Complex.measurable_ofReal.comp h).mul (by unfold ph; fun_prop)) measurable_const
lemma ax_sum {ι : Type*} (s : Finset ι) (m : ℤ) (F : ι → Pf) (x : Space) : ax m (fun t e => ∑ i ∈ s, F i t e) x = ∑ i ∈ s, ax m (F i) x := by
  unfold ax; /-> ⊢ (if off x then ↑((fun t e => ∑ i ∈ s, F i t e) (tt x) (et x)) * ph x ^ m else 0) = ∑ i ∈ s, if off x then ↑(F i (tt x) (et x)) * ph x ^ m else 0 -/ split_ifs <;> simp [Finset.sum_mul]
lemma ax_add (m : ℤ) (F G : Pf) (x : Space) : ax m (fun t e => F t e + G t e) x = ax m F x + ax m G x := by
  unfold ax; /-> ⊢ (if off x then ↑((fun t e => F t e + G t e) (tt x) (et x)) * ph x ^ m else 0) = (if off x then ↑(F (tt x) (et x)) * ph x ^ m else 0) + if off x then ↑(G (tt x) (et x)) * ph x ^ m else 0 -/ split_ifs <;> simp [add_mul]
lemma ax_cmul (m : ℤ) (c : ℝ) (F : Pf) (x : Space) : ax m (fun t e => c * F t e) x = c * ax m F x := by
  unfold ax; /-> ⊢ (if off x then ↑((fun t e => c * F t e) (tt x) (et x)) * ph x ^ m else 0) = ↑c * if off x then ↑(F (tt x) (et x)) * ph x ^ m else 0 -/ split_ifs <;> simp [mul_assoc]
lemma ax_Ph {u v : ℝ} (hu : 0 < u) (hv : v ∈ Iv) (w : ℝ) : ax m F (Ph u v w) = F (2 / (cosh u + 1)) (sin v) * Complex.exp (m * Complex.I * w) := by
  rw [ax, if_pos (Ph_off hu hv w), Ph_tt, Ph_et, ph, Ph_nz hu hv, Ph_ze, mul_div_cancel_left₀ _ (Complex.ofReal_ne_zero.2 (rad_pos hu hv).ne'),
    Complex.cos_add_sin_I, ← Complex.exp_int_mul]; congr 2; /-> ⊢ ↑m * (↑w * Complex.I) = ↑m * Complex.I * ↑w -/ ring
lemma exp_per (m : ℤ) : Complex.exp (m * Complex.I * (π : ℝ)) = Complex.exp (m * Complex.I * (-π : ℝ)) :=
  Complex.exp_eq_exp_iff_exists_int.2 ⟨m, by push_cast; /-> ⊢ ↑m * Complex.I * ↑π = ↑m * Complex.I * -↑π + ↑m * (2 * ↑π * Complex.I) -/ ring⟩
lemma ax_int0 (F : Pf) : ∫ x, ax 0 F x = I0 F := by
  rw [I0, ← integral_complex_ofReal]; /-> ⊢ ∫ (x : Space), ax 0 F x = ∫ (x : Space), ↑(F (tt x) (et x)) -/ exact integral_congr_ae (ae_off.mono fun x hx => by simp [ax, hx])
lemma ax_int (F : Pf) (h : m ≠ 0) : ∫ x, ax m F x = 0 := by
  by_cases i : Integrable (ax m F); swap; /-> i : ¬Integrable (ax m F) volume -/ exact integral_undef i
  --> i : Integrable (ax m F) volume
  rw [(cov i).2]; refine setIntegral_eq_zero_of_forall_eq_zero fun p hp => ?_
  --> p : ℝ × ℝ;  hp : p ∈ Ioi 0 ×ˢ Iv  ⊢ jac p.1 p.2 • ∫ (w : ℝ) in -π..π, ax m F (Ph p.1 p.2 w) = 0
  simp only [ax_Ph hp.1 hp.2]
  --> ⊢ jac p.1 p.2 • ∫ (w : ℝ) in -π..π, ↑(F (2 / (cosh p.1 + 1)) (sin p.2)) * Complex.exp (↑m * Complex.I * ↑w) = 0
  rw [intervalIntegral.integral_const_mul, integral_exp_mul_complex (by simpa), exp_per]; /-> ⊢ jac p.1 p.2 • (↑(F (2 / (cosh p.1 + 1)) (sin p.2)) * ((Complex.exp (↑m * Complex.I * ↑(-π)) - Complex.exp (↑m * Complex.I * ↑(-π))) / (↑m * Complex.I))) = 0 -/ simp
lemma ax_rot (F : Pf) (m : ℤ) (y : Space) :
    ∫ x, (2 * m * ‖x - y‖ - (ze x * conj (ze y) - conj (ze x) * ze y) * ri y x) * ax m F x = 0 := by
  by_cases i : Integrable fun x => (2 * m * ‖x - y‖ - (ze x * conj (ze y) - conj (ze x) * ze y) * ri y x) * ax m F x; swap; /-> i : ¬Integrable (fun x => (2 * ↑m * ↑‖x - y‖ - (ze x * (starRingEnd ℂ) (ze y) - (starRingEnd ℂ) (ze x) * ze y) * ↑(ri y x)) * ax m F x) volume -/ exact integral_undef i
  --> i : Integrable (fun x => (2 * ↑m * ↑‖x - y‖ - (ze x * (starRingEnd ℂ) (ze y) - (starRingEnd ℂ) (ze x) * ze y) * ↑(ri y x)) * ax m F x) volume
  rw [(cov i).2]; refine setIntegral_eq_zero_of_ae_eq_zero ?_
  --> ⊢ ∀ᵐ (x : ℝ × ℝ), x ∈ Ioi 0 ×ˢ Iv → jac x.1 x.2 • ∫ (w : ℝ) in -π..π, (2 * ↑m * ↑‖Ph x.1 x.2 w - y‖ - (ze (Ph x.1 x.2 w) * (starRingEnd ℂ) (ze y) - (starRingEnd ℂ) (ze (Ph x.1 x.2 w)) * ze y) * ↑(ri y (Ph x.1 x.2 w))) * ax m F (Ph x.1 x.2 w) = 0
  filter_upwards [Measure.quasiMeasurePreserving_snd.ae (Measure.ae_ne volume (arcsin (et y)))] with ⟨u, v⟩ hn ⟨hu, hv⟩
  --> u v : ℝ;  hn : (u, v).2 ≠ arcsin (et y);  hu : (u, v).1 ∈ Ioi 0;  hv : (u, v).2 ∈ Iv
  --> ⊢ jac (u, v).1 (u, v).2 • ∫ (w : ℝ) in -π..π, (2 * ↑m * ↑‖Ph (u, v).1 (u, v).2 w - y‖ - (ze (Ph (u, v).1 (u, v).2 w) * (starRingEnd ℂ) (ze y) - (starRingEnd ℂ) (ze (Ph (u, v).1 (u, v).2 w)) * ze y) * ↑(ri y (Ph (u, v).1 (u, v).2 w))) * ax m F (Ph (u, v).1 (u, v).2 w) = 0
  simp only at hn hu hv
  --> hn : v ≠ arcsin (et y);  hu : u ∈ Ioi 0;  hv : v ∈ Iv
  have p : ∀ w, 0 < ‖Ph u v w - y‖ := fun w => norm_pos_iff.2 (sub_ne_zero.2 fun h => hn (by rw [← h, Ph_et, arcsin_sin hv.1.le hv.2.le]))
  simp only [ax_Ph hu hv]
  --> ⊢ jac u v • ∫ (w : ℝ) in -π..π, (2 * ↑m * ↑‖Ph u v w - y‖ - (ze (Ph u v w) * (starRingEnd ℂ) (ze y) - (starRingEnd ℂ) (ze (Ph u v w)) * ze y) * ↑(ri y (Ph u v w))) * (↑(F (2 / (cosh u + 1)) (sin v)) * Complex.exp (↑m * Complex.I * ↑w)) = 0
  rw [intervalIntegral.integral_eq_sub_of_hasDerivAt (f := fun w => -2 * Complex.I * (‖Ph u v w - y‖ * (F (2 / (cosh u + 1)) (sin v) * Complex.exp (m * Complex.I * w))))]
  --> ⊢ jac u v • (-2 * Complex.I * (↑‖Ph u v π - y‖ * (↑(F (2 / (cosh u + 1)) (sin v)) * Complex.exp (↑m * Complex.I * ↑π))) - -2 * Complex.I * (↑‖Ph u v (-π) - y‖ * (↑(F (2 / (cosh u + 1)) (sin v)) * Complex.exp (↑m * Complex.I * ↑(-π))))) = 0
  · simp only [exp_per]; /-> ⊢ jac u v • (-2 * Complex.I * (↑‖Ph u v π - y‖ * …) - -2 * Complex.I * (↑‖Ph u v (-π) - y‖ * (↑(F (2 / (cosh u + 1)) (sin v)) * Complex.exp (↑m * Complex.I * ↑(-π))))) = 0 -/ simp [Ph]
  --> ⊢ ∀ x ∈ uIcc (-π) π, HasDerivAt (fun w => -2 * Complex.I * (↑‖Ph u v w - y‖ * …)) ((2 * ↑m * ↑‖Ph u v x - y‖ - (ze (Ph u v x) * (starRingEnd ℂ) (ze y) - (starRingEnd ℂ) (ze (Ph u v x)) * ze y) * ↑(ri y (Ph u v x))) * (↑(F (2 / (cosh u + 1)) (sin v)) * Complex.exp (↑m * Complex.I * ↑x))) x
  · intro w _
    --> w : ℝ;  a✝ : w ∈ uIcc (-π) π
    --> ⊢ HasDerivAt … ((2 * ↑m * ↑‖Ph u v w - y‖ - (ze (Ph u v w) * (starRingEnd ℂ) (ze y) - (starRingEnd ℂ) (ze (Ph u v w)) * ze y) * ↑(ri y (Ph u v w))) * (↑(F (2 / (cosh u + 1)) (sin v)) * Complex.exp (↑m * Complex.I * ↑w))) w
    have d : HasDerivAt (fun w => ‖Ph u v w - y‖ ^ 2) (2 * (Ph u v w 1 * y 0 - Ph u v w 0 * y 1)) w := by
      simp only [nsq]
      --> ⊢ HasDerivAt (fun w => (Ph u v w - y).ofLp 0 ^ 2 + (Ph u v w - y).ofLp 1 ^ 2 + (Ph u v w - y).ofLp 2 ^ 2) … w
      refine ((((((hasDerivAt_cos w).const_mul (3 / 4 * sinh u * cos v)).sub_const (y 0)).fun_pow 2).fun_add ((((hasDerivAt_sin w).const_mul (3 / 4 * sinh u * cos v)).sub_const (y 1)).fun_pow 2)).add_const
        ((41 / 200 + 3 / 4 * cosh u * sin v - y 2) ^ 2)).congr_deriv ?_
      --> ⊢ ↑2 * (3 / 4 * sinh u * cos v * cos w - y.ofLp 0) ^ (2 - 1) * (3 / 4 * sinh u * cos v * -sin w) + ↑2 * (3 / 4 * sinh u * cos v * sin w - y.ofLp 1) ^ (2 - 1) * (3 / 4 * sinh u * cos v * cos w) = 2 * …
      simp [Ph]; /-> ⊢ -(2 * … * (3 / 4 * sinh u * cos v * sin w)) + 2 * … * (3 / 4 * sinh u * cos v * cos w) = 2 * (3 / 4 * sinh u * cos v * sin w * y.ofLp 0 - 3 / 4 * sinh u * cos v * cos w * y.ofLp 1) -/ ring
    have d := d.sqrt (pow_pos (p w) 2).ne'
    --> d : HasDerivAt (fun y_1 => √(‖Ph u v y_1 - y‖ ^ 2)) (2 * … / (2 * √(‖Ph u v w - y‖ ^ 2))) w
    simp only [sqrt_sq (norm_nonneg _)] at d
    --> d : HasDerivAt (fun y_1 => ‖Ph u v y_1 - y‖) (… / (2 * ‖Ph u v w - y‖)) w
    refine ((d.ofReal_comp.fun_mul ((((hasDerivAt_id' w).ofReal_comp.const_mul (m * Complex.I)).cexp).const_mul (F (2 / (cosh u + 1)) (sin v) : ℂ))).const_mul (-2 * Complex.I)).congr_deriv ?_
    --> ⊢ -2 * Complex.I * (↑(2 * ((Ph u v w).ofLp 1 * y.ofLp 0 - (Ph u v w).ofLp 0 * y.ofLp 1) / (2 * ‖Ph u v w - y‖)) * … + ↑‖Ph u v w - y‖ * (↑(F (2 / (cosh u + 1)) (sin v)) * (Complex.exp (↑m * Complex.I * ↑w) * (↑m * Complex.I * ↑1)))) = … * …
    simp only [ze, ri, map_add, map_mul, Complex.conj_ofReal, Complex.conj_I]; push_cast
    linear_combination (-2 * m * ‖Ph u v w - y‖ * F (2 / (cosh u + 1)) (sin v) * Complex.exp (m * Complex.I * w)) * Complex.I_sq
  --> ⊢ IntervalIntegrable (fun w => …) volume (-π) π
  · have c : Continuous (Ph u v) := by unfold Ph; /-> ⊢ Continuous fun w => !₂[3 / 4 * sinh u * cos v * cos w, 3 / 4 * sinh u * cos v * sin w, 41 / 200 + 3 / 4 * cosh u * sin v] -/ fun_prop
    have c2 : Continuous fun w => ri y (Ph u v w) := Continuous.inv₀ (by fun_prop) fun w => (p w).ne'
    apply Continuous.intervalIntegrable; unfold ze; /-> ⊢ Continuous fun w => (2 * ↑m * ↑‖Ph u v w - y‖ - ((↑((Ph u v w).ofLp 0) + Complex.I * ↑((Ph u v w).ofLp 1)) * (starRingEnd ℂ) (↑(y.ofLp 0) + Complex.I * ↑(y.ofLp 1)) - (starRingEnd ℂ) (↑((Ph u v w).ofLp 0) + Complex.I * ↑((Ph u v w).ofLp 1)) * (↑(y.ofLp 0) + Complex.I * ↑(y.ofLp 1))) * ↑(ri y (Ph u v w))) * … -/ fun_prop
end
end LG
end

open MeasureTheory Filter Topology Set ComplexConjugate
noncomputable section
namespace LG
open Asymptotics Real Numerics
notation "𝐑" => Finset.range

inductive Cl (m g τ l : ℤ) : Pf → Prop
  | mon (c : ℝ) (k : ℤ) (j n : ℕ) : -n ≤ m ∧ m ≤ n ∧ (n - m) % 2 = 0 ∧ g + j + 2 * n ≤ k ∧ 2 * k - n ≤ τ ∧ j + n ≤ l →
    Cl m g τ l fun t e => c * (t ^ k * e ^ j * rho t e ^ n)
  | zero : Cl m g τ l fun _ _ => 0
  | add {F G : Pf} : Cl m g τ l F → Cl m g τ l G → Cl m g τ l fun t e => F t e + G t e
  | congr {F G : Pf} : Cl m g τ l F → (∀ t e, Om t e → F t e = G t e) → Cl m g τ l G
section
variable {m g τ l m' g' τ' l' : ℤ} {F G : Pf}
lemma Cl.mono (h : Cl m g τ l F) (q : (m' = m ∨ m' = -m) ∧ g' ≤ g ∧ τ ≤ τ' ∧ l ≤ l' := by omega) : Cl m' g' τ' l' F := by
  induction h with
  --> c : ℝ;  k : ℤ;  j n : ℕ
  --> h : -↑n ≤ m ∧ m ≤ ↑n ∧ (↑n - m) % 2 = 0 ∧ g + ↑j + 2 * ↑n ≤ k ∧ 2 * k - ↑n ≤ τ ∧ ↑j + ↑n ≤ l
  --> ⊢ Cl m' g' τ' l' fun t e => c * (t ^ k * e ^ j * rho t e ^ n)
  | mon c k j n h => exact .mon c k j n (by omega)
  --> ⊢ Cl m' g' τ' l' fun x x_1 => 0
  | zero => exact .zero
  --> a✝¹ : Cl m g τ l F✝;  a✝ : Cl m g τ l G✝;  a : Cl m' g' τ' l' F✝;  b : Cl m' g' τ' l' G✝
  --> ⊢ Cl m' g' τ' l' fun t e => F✝ t e + G✝ t e
  | add _ _ a b => exact a.add b
  --> a✝ : Cl m g τ l F✝;  e : ∀ (t e : ℝ), Om t e → F✝ t e = G✝ t e;  a : Cl m' g' τ' l' F✝
  --> ⊢ Cl m' g' τ' l' G✝
  | congr _ e a => exact a.congr e
lemma Cl.mul (h : Cl m g τ l F) (k : Cl m' g' τ' l' G) : Cl (m + m') (g + g') (τ + τ') (l + l') fun t e => F t e * G t e := by
  induction h with
  | mon c a j n h =>
    --> c : ℝ;  a : ℤ;  j n : ℕ
    --> h : -↑n ≤ m ∧ m ≤ ↑n ∧ (↑n - m) % 2 = 0 ∧ g + ↑j + 2 * ↑n ≤ a ∧ 2 * a - ↑n ≤ τ ∧ ↑j + ↑n ≤ l
    --> ⊢ Cl (m + m') (g + g') (τ + τ') (l + l') fun t e => (fun t e => c * (t ^ a * e ^ j * rho t e ^ n)) t e * G t e
    induction k with
    --> c' : ℝ;  a' : ℤ;  j' n' : ℕ
    --> h' : -↑n' ≤ m' ∧ m' ≤ ↑n' ∧ (↑n' - m') % 2 = 0 ∧ g' + ↑j' + 2 * ↑n' ≤ a' ∧ 2 * a' - ↑n' ≤ τ' ∧ ↑j' + ↑n' ≤ l'
    --> ⊢ Cl (m + m') (g + g') (τ + τ') (l + l') fun t e => … * (fun t e => c' * (t ^ a' * e ^ j' * rho t e ^ n')) t e
    | mon c' a' j' n' h' => exact (Cl.mon (c * c') (a + a') (j + j') (n + n') (by omega)).congr fun t e o => by rw [zpow_add₀ o.t0.ne']; /-> t e : ℝ;  o : Om t e  ⊢ c * c' * (t ^ a * t ^ a' * e ^ (j + j') * rho t e ^ (n + n')) = … -/ ring
    --> ⊢ Cl (m + m') (g + g') (τ + τ') (l + l') fun t e => … * (fun x x_1 => 0) t e
    | zero => exact Cl.zero.congr (by simp)
    --> h : -↑n ≤ m ∧ m ≤ ↑n ∧ (↑n - m) % 2 = 0 ∧ g + ↑j + 2 * ↑n ≤ a✝² ∧ 2 * a✝² - ↑n ≤ τ ∧ ↑j + ↑n ≤ l
    --> a✝¹ : Cl m' g' τ' l' F✝;  a✝ : Cl m' g' τ' l' G✝
    --> a : Cl (m + m') (g + g') (τ + τ') (l + l') fun t e => (fun t e => c * (t ^ a✝² * e ^ j * rho t e ^ n)) t e * F✝ t e
    --> b : Cl (m + m') (g + g') (τ + τ') (l + l') fun t e => (fun t e => c * (t ^ a✝² * e ^ j * rho t e ^ n)) t e * G✝ t e
    --> ⊢ Cl (m + m') (g + g') (τ + τ') (l + l') fun t e => (fun t e => c * (t ^ a✝² * e ^ j * rho t e ^ n)) t e * (fun t e => F✝ t e + G✝ t e) t e
    | add _ _ a b => exact (a.add b).congr fun _ _ _ => by ring
    --> h : -↑n ≤ m ∧ m ≤ ↑n ∧ (↑n - m) % 2 = 0 ∧ g + ↑j + 2 * ↑n ≤ a✝¹ ∧ 2 * a✝¹ - ↑n ≤ τ ∧ ↑j + ↑n ≤ l
    --> a✝ : Cl m' g' τ' l' F✝;  e : ∀ (t e : ℝ), Om t e → F✝ t e = G✝ t e
    --> a : Cl (m + m') (g + g') (τ + τ') (l + l') fun t e => (fun t e => c * (t ^ a✝¹ * e ^ j * rho t e ^ n)) t e * F✝ t e
    --> ⊢ Cl (m + m') (g + g') (τ + τ') (l + l') fun t e => (fun t e => c * (t ^ a✝¹ * e ^ j * rho t e ^ n)) t e * G✝ t e
    | congr _ e a => exact a.congr fun _ _ o => by rw [e _ _ o]
  --> ⊢ Cl (m + m') (g + g') (τ + τ') (l + l') fun t e => (fun x x_1 => 0) t e * G t e
  | zero => exact Cl.zero.congr (by simp)
  --> a✝¹ : Cl m g τ l F✝;  a✝ : Cl m g τ l G✝
  --> a : Cl (m + m') (g + g') (τ + τ') (l + l') fun t e => F✝ t e * G t e
  --> b : Cl (m + m') (g + g') (τ + τ') (l + l') fun t e => G✝ t e * G t e
  --> ⊢ Cl (m + m') (g + g') (τ + τ') (l + l') fun t e => (fun t e => F✝ t e + G✝ t e) t e * G t e
  | add _ _ a b => exact (a.add b).congr fun _ _ _ => by ring
  --> a✝ : Cl m g τ l F✝;  e : ∀ (t e : ℝ), Om t e → F✝ t e = G✝ t e
  --> a : Cl (m + m') (g + g') (τ + τ') (l + l') fun t e => F✝ t e * G t e
  --> ⊢ Cl (m + m') (g + g') (τ + τ') (l + l') fun t e => G✝ t e * G t e
  | congr _ e a => exact a.congr fun _ _ o => by rw [e _ _ o]
lemma Cl.const (c : ℝ) : Cl 0 0 0 0 fun _ _ => c := (Cl.mon c 0 0 0 (by simp)).congr (by simp)
lemma Cl.cmul (h : Cl m g τ l F) (c : ℝ) : Cl m g τ l fun t e => c * F t e := ((Cl.const c).mul h).mono
lemma Cl.sum (n : ℕ) {F : ℕ → Pf} (h : ∀ i < n, Cl m g τ l (F i)) : Cl m g τ l fun t e => ∑ i ∈ 𝐑 n, F i t e := by
  induction n with
  --> h : ∀ i < 0, Cl m g τ l (F i)  ⊢ Cl m g τ l fun t e => ∑ i ∈ 𝐑 0, F i t e
  | zero => simpa using Cl.zero
  --> ih : (∀ i < n, Cl m g τ l (F i)) → Cl m g τ l fun t e => ∑ i ∈ 𝐑 n, F i t e
  --> h : ∀ i < n + 1, Cl m g τ l (F i)  ⊢ Cl m g τ l fun t e => ∑ i ∈ 𝐑 (n + 1), F i t e
  | succ n ih => simpa only [Finset.sum_range_succ] using (ih fun k hk => h k (by omega)).add (h n (by omega))
lemma Cl.mon' (c : ℝ) (k j n : ℕ) (h : c ≠ 0 → -n ≤ m ∧ m ≤ n ∧ (n - m) % 2 = 0 ∧ g + j + 2 * n ≤ k ∧ 2 * k - n ≤ τ ∧ j + n ≤ l) :
    Cl m g τ l fun t e => c * (t ^ k * e ^ j * rho t e ^ n) := by
  by_cases hc : c = 0
  --> hc : c = 0
  · exact Cl.zero.congr (by simp [hc])
  --> hc : ¬c = 0
  · exact (Cl.mon c k j n (h hc)).congr (by simp)
lemma Cl.bd (h : Cl m g τ l F) : ∃ C, ∀ t e, Om t e → |F t e| ≤ C * t ^ g := by
  induction h with
  | mon c k j n h =>
    --> c : ℝ;  k : ℤ;  j n : ℕ
    --> h : -↑n ≤ m ∧ m ≤ ↑n ∧ (↑n - m) % 2 = 0 ∧ g + ↑j + 2 * ↑n ≤ k ∧ 2 * k - ↑n ≤ τ ∧ ↑j + ↑n ≤ l
    --> ⊢ ∃ C, ∀ (t e : ℝ), Om t e → |(fun t e => c * (t ^ k * e ^ j * rho t e ^ n)) t e| ≤ C * t ^ g
    refine ⟨|c| * (3 / 2) ^ n, fun t e o => ?_⟩
    --> t e : ℝ;  o : Om t e
    --> ⊢ |(fun t e => c * (t ^ k * e ^ j * rho t e ^ n)) t e| ≤ |c| * (3 / 2) ^ n * t ^ g
    have t0 := o.t0
    --> t0 : 0 < t
    have : rho t e ≤ 3 / 2 * 1 / t * 1 := by
      unfold rho; /-> ⊢ 3 / 2 * √(1 - t) / t * √(1 - e ^ 2) ≤ 3 / 2 * 1 / t * 1 -/ gcongr <;> exact sqrt_le_one.mpr (by nlinarith)
    have r := o.rp
    --> r : 0 < rho t e
    calc _ = |c| * (t ^ k * |e| ^ j * rho t e ^ n) := by simp [abs_of_pos t0, abs_of_pos r]
      _ ≤ |c| * (t ^ (g + n) * 1 ^ j * (3 / 2 * 1 / t * 1) ^ n) := by
        gcongr _ * (?_ * ?_ ^ _ * ?_ ^ _)
        --> ⊢ t ^ k ≤ t ^ (g + ↑n)
        exacts [zpow_le_zpow_right_of_le_one₀ t0 o.t1.le (by omega), abs_le.2 ⟨o.e0.le, o.e1.le⟩]
      _ = _ := by rw [zpow_add₀ t0.ne']; simp only [mul_one, one_pow, zpow_natCast, div_pow _ t]; /-> ⊢ |c| * (t ^ g * t ^ n * ((3 / 2) ^ n / t ^ n)) = |c| * (3 / 2) ^ n * t ^ g -/ field_simp
  --> ⊢ ∃ C, ∀ (t e : ℝ), Om t e → |(fun x x_1 => 0) t e| ≤ C * t ^ g
  | zero => exact ⟨0, by simp⟩
  --> a✝¹ : Cl m g τ l F✝;  a✝ : Cl m g τ l G✝;  a : ∃ C, ∀ (t e : ℝ), Om t e → |F✝ t e| ≤ C * t ^ g
  --> b : ∃ C, ∀ (t e : ℝ), Om t e → |G✝ t e| ≤ C * t ^ g
  --> ⊢ ∃ C, ∀ (t e : ℝ), Om t e → |(fun t e => F✝ t e + G✝ t e) t e| ≤ C * t ^ g
  | add _ _ a b => obtain ⟨A, a⟩ := a; obtain ⟨B, b⟩ := b; /-> A : ℝ;  a : ∀ (t e : ℝ), Om t e → |F✝ t e| ≤ A * t ^ g;  B : ℝ;  b : ∀ (t e : ℝ), Om t e → |G✝ t e| ≤ B * t ^ g -/ exact ⟨A + B, fun t e o => (abs_add_le _ _).trans (by linarith [a t e o, b t e o])⟩
  --> a✝ : Cl m g τ l F✝;  q : ∀ (t e : ℝ), Om t e → F✝ t e = G✝ t e
  --> a : ∃ C, ∀ (t e : ℝ), Om t e → |F✝ t e| ≤ C * t ^ g
  --> ⊢ ∃ C, ∀ (t e : ℝ), Om t e → |G✝ t e| ≤ C * t ^ g
  | congr _ q a => obtain ⟨A, a⟩ := a; /-> A : ℝ;  a : ∀ (t e : ℝ), Om t e → |F✝ t e| ≤ A * t ^ g -/ exact ⟨A, fun t e o => q t e o ▸ a t e o⟩
lemma Cl.meas (h : Cl m g τ l F) (n : ℤ) : Measurable (ax n F) := by
  induction h with
  --> c : ℝ;  k : ℤ;  j n : ℕ
  --> h : -↑n ≤ m ∧ m ≤ ↑n ∧ (↑n - m) % 2 = 0 ∧ g + ↑j + 2 * ↑n ≤ k ∧ 2 * k - ↑n ≤ τ ∧ ↑j + ↑n ≤ l
  --> ⊢ Measurable (ax n✝ fun t e => c * (t ^ k * e ^ j * rho t e ^ n))
  | mon c k j n h => exact ax_meas (by unfold rho; /-> ⊢ Measurable fun x => c * (tt x ^ k * et x ^ j * (3 / 2 * √(1 - tt x) / tt x * √(1 - et x ^ 2)) ^ n) -/ fun_prop)
  --> ⊢ Measurable (ax n fun x x_1 => 0)
  | zero => exact ax_meas (by fun_prop)
  --> a✝¹ : Cl m g τ l F✝;  a✝ : Cl m g τ l G✝;  a : Measurable (ax n F✝);  b : Measurable (ax n G✝)
  --> ⊢ Measurable (ax n fun t e => F✝ t e + G✝ t e)
  | add _ _ a b => rw [funext (ax_add _ _ _)]; /-> ⊢ Measurable fun x => ax n F✝ x + ax n G✝ x -/ exact a.add b
  --> a✝ : Cl m g τ l F✝;  e : ∀ (t e : ℝ), Om t e → F✝ t e = G✝ t e;  a : Measurable (ax n F✝)
  --> ⊢ Measurable (ax n G✝)
  | congr _ e a => rwa [← ax_congr e]
lemma Cl.z : Cl 0 (-2) 0 1 (mf 2) := ((Cl.mon (3 / 2) (-1) 1 0 (by simp)).add (Cl.mon (-3 / 4) 0 1 0 (by simp))).congr fun t e _ => by simp [mf]; /-> ⊢ 3 / 2 * (t⁻¹ * e) + -3 / 4 * e = 3 / 4 * (2 / t - 1) * e -/ ring
lemma Cl.r : Cl 1 (-2) (-1) 1 rho := (Cl.mon 1 0 0 1 (by simp)).congr (by simp)
lemma Cl.J : Cl 0 (-2) 0 2 JJ := ((((Cl.mon 4 (-2) 0 0 (by simp)).add (Cl.mon (-4) (-1) 0 0 (by simp))).add (Cl.mon 1 0 0 0 (by simp))).add (Cl.mon (-1) 0 2 0 (by simp))).congr
  fun t e o => by have := o.t0; simp [JJ]; field_simp; /-> this : 0 < t  ⊢ 4 * (1 + -t) + t ^ 2 + -(t ^ 2 * e ^ 2) = (2 - t) ^ 2 - t ^ 2 * e ^ 2 -/ ring
lemma Cl.s : Cl 0 (-2) 0 2 (mf 1) := (((Cl.J.add (Cl.mon 2 0 2 0 (by simp))).add (Cl.mon (-1) 0 0 0 (by simp))).cmul (9 / 16)).congr fun t e _ => by simp [mf, JJ]; /-> ⊢ (2 / t - 1) ^ 2 - e ^ 2 + 2 * e ^ 2 + -1 = (2 / t - 1) ^ 2 + e ^ 2 - 1 -/ ring
lemma mf3 : mf 3 = rho := by ext; /-> x✝¹ x✝ : ℝ  ⊢ mf 3 x✝¹ x✝ = rho x✝¹ x✝ -/ simp [mf, rho]

def HasI (F : Pf) (v : ℝ) : Prop := Ig F ∧ I0 F = cI * v
variable {v w : ℝ}
lemma cI_pos : 0 < cI := by unfold cI; positivity
lemma HasI.congr (h : HasI F v) (e : ∀ t e, Om t e → F t e = G t e) (q : v = w) : HasI G w := ⟨h.1.congr e, by rw [← I0_congr e, h.2, q]⟩
lemma HasI.add (h : HasI F v) (k : HasI G w) : HasI (fun t e => F t e + G t e) (v + w) :=
  ⟨Integrable.add h.1 k.1, by rw [mul_add, ← h.2, ← k.2]; /-> ⊢ (I0 fun t e => F t e + G t e) = I0 F + I0 G -/ exact integral_add h.1 k.1⟩
lemma HasI.cmul (h : HasI F v) (c : ℝ) : HasI (fun t e => c * F t e) (c * v) :=
  ⟨Integrable.const_mul h.1 c, by rw [mul_left_comm, ← h.2]; /-> ⊢ (I0 fun t e => c * F t e) = c * I0 F -/ exact integral_const_mul _ _⟩
lemma HasI.sum (n : ℕ) {F : ℕ → Pf} {v : ℕ → ℝ} (h : ∀ i, HasI (F i) (v i)) : HasI (fun t e => ∑ i ∈ 𝐑 n, F i t e) (∑ i ∈ 𝐑 n, v i) := by
  induction n with
  --> ⊢ HasI (fun t e => ∑ i ∈ 𝐑 0, F i t e) (∑ i ∈ 𝐑 0, v i)
  | zero => simp [HasI, Ig, I0]
  --> ih : HasI (fun t e => ∑ i ∈ 𝐑 n, F i t e) (∑ i ∈ 𝐑 n, v i)
  --> ⊢ HasI (fun t e => ∑ i ∈ 𝐑 (n + 1), F i t e) (∑ i ∈ 𝐑 (n + 1), v i)
  | succ n ih => simpa only [Finset.sum_range_succ] using ih.add (h n)
lemma O_iJ {y : Space} : (fun x => (JJ (tt x) (et x))⁻¹) =O[gd y] fun x => wt x * (ri nA x + ri nB x) := by
  refine (Obd 1 fun x hx => ?_).trans (O_tt.mul (Or' _))
  --> x : Space;  hx : good y x  ⊢ ‖(JJ (tt x) (et x))⁻¹‖ ≤ 1 * (tt x * (ri nA x + ri nB x))
  have o := hx.1.om; have := o.J; have := o.t0; have := o.t1
  --> o : Om (tt x) (et x);  this✝¹ : 0 < JJ (tt x) (et x);  this✝ : 0 < tt x;  this : tt x < 1
  rw [ri, ri, hx.1.iA, hx.1.iB, norm_of_nonneg (by positivity)]; field_simp; /-> ⊢ 3 ≤ 4 * (2 - tt x - tt x * et x + (2 - tt x + tt x * et x)) -/ linarith
lemma Ig_cont {p : Pf} (h : Continuous fun z : ℝ × ℝ => p z.1 z.2) : Ig fun t e => p t e / JJ t e ^ 2 := by
  obtain ⟨C, hC⟩ := (isCompact_Icc.prod isCompact_Icc : IsCompact (Icc (0:ℝ) 1 ×ˢ Icc (-1:ℝ) 1)).exists_bound_of_continuousOn h.continuousOn
  --> C : ℝ;  hC : ∀ x ∈ Icc 0 1 ×ˢ Icc (-1) 1, ‖p x.1 x.2‖ ≤ C
  have : MemLp (fun x => (JJ (tt x) (et x))⁻¹) 2 := O_lp (y := 0) O_iJ (by unfold JJ; fun_prop) (by simp only [mul_add]; /-> ⊢ MemLp (fun x => wt x * ri nA x + wt x * ri nB x) 2 volume -/ exact (lp_ri nA).add (lp_ri nB))
  simp only [div_eq_mul_inv, ← inv_pow]
  --> ⊢ Ig fun t e => p t e * (JJ t e)⁻¹ ^ 2
  exact this.integrable_sq.bdd_mul (c := C) (h.measurable.comp (tt_meas.prodMk et_meas)).aestronglyMeasurable
    (ae_off.mono fun x hx => hC (tt x, et x) ⟨⟨hx.om.t0.le, hx.om.t1.le⟩, hx.om.e0.le, hx.om.e1.le⟩)
lemma HasI.sep {f g : ℝ → ℝ} (hf : Continuous f) (hg : Continuous g) :
    HasI (fun t e => f t * g e * t ^ 2 / JJ t e) ((∫ t in (0:ℝ)..1, f t) * ∫ e in (-1:ℝ)..1, g e) := by
  have : Ig fun t e => f t * g e * t ^ 2 / JJ t e := (Ig_cont (p := fun t e => f t * g e * ((2 - t) ^ 2 - t ^ 2 * e ^ 2)) (by fun_prop)).congr fun t e o => by
    --> t e : ℝ;  o : Om t e
    --> ⊢ f t * g e * ((2 - t) ^ 2 - t ^ 2 * e ^ 2) / JJ t e ^ 2 = f t * g e * t ^ 2 / JJ t e
    have := o.J; have := o.t0; field_simp; unfold JJ; /-> this✝ : 0 < JJ t e;  this : 0 < t  ⊢ f t * g e * ((2 - t) ^ 2 - t ^ 2 * e ^ 2) = f t * g e * t ^ 2 * ((2 / t - 1) ^ 2 - e ^ 2) -/ field_simp
  exact ⟨this, I0_sep this f g fun _ _ _ => rfl⟩
lemma HasI.series {p : Pf} (hp : Continuous fun z : ℝ × ℝ => p z.1 z.2) (f g : ℕ → ℝ → ℝ) (hf : ∀ n, Measurable (f n)) (hg : ∀ n, Measurable (g n))
    (h : ∀ t e, Om t e → (∀ n, 0 ≤ f n t * g n e) ∧ HasSum (fun n => f n t * g n e) (p t e / ((2 - t) ^ 2 - t ^ 2 * e ^ 2)))
    (hv : HasSum (fun n => (∫ t in (0:ℝ)..1, f n t) * ∫ e in (-1:ℝ)..1, g n e) v) : HasI (fun t e => p t e / JJ t e ^ 2) v := by
  let F : ℕ → Pf := fun n t e => f n t * g n e * t ^ 2 / JJ t e
  have k : ∀ t e, Om t e → (∀ n, 0 ≤ F n t e) ∧ HasSum (fun n => F n t e) (p t e / JJ t e ^ 2) := fun t e o => by
    --> t e : ℝ;  o : Om t e  ⊢ (∀ (n : ℕ), 0 ≤ F n t e) ∧ HasSum (fun n => F n t e) (p t e / JJ t e ^ 2)
    have := o.J; have := o.t0
    --> this✝ : 0 < JJ t e;  this : 0 < t
    refine ⟨fun n => by have := (h t e o).1 n; positivity, ?_⟩
    --> ⊢ HasSum (fun n => F n t e) (p t e / JJ t e ^ 2)
    have q := ((h t e o).2.mul_right (t ^ 2)).div_const (JJ t e)
    --> q : HasSum (fun i => f i t * g i e * t ^ 2 / JJ t e) (p t e / ((2 - t) ^ 2 - t ^ 2 * e ^ 2) * t ^ 2 / JJ t e)
    rwa [show (2 - t) ^ 2 - t ^ 2 * e ^ 2 = t ^ 2 * JJ t e by unfold JJ; field_simp, show p t e / (t ^ 2 * JJ t e) * t ^ 2 / JJ t e = p t e / JJ t e ^ 2 by field_simp] at q
  have mF : ∀ n, AEStronglyMeasurable fun x => F n (tt x) (et x) := fun n => by
    --> n : ℕ  ⊢ AEStronglyMeasurable (fun x => F n (tt x) (et x)) volume
    have := hf n; have := hg n; simp only [F, JJ]; /-> this✝ : Measurable (f n);  this : Measurable (g n)  ⊢ AEStronglyMeasurable (fun x => f n (tt x) * g n (et x) * tt x ^ 2 / ((2 / tt x - 1) ^ 2 - et x ^ 2)) volume -/ exact Measurable.aestronglyMeasurable (by fun_prop)
  have i := Ig_cont hp
  --> i : Ig fun t e => p t e / JJ t e ^ 2
  have iF : ∀ n, Ig (F n) := fun n => Integrable.mono' i (mF n) (ae_off.mono fun x hx => by
    --> n : ℕ;  x : Space;  hx : off x  ⊢ ‖F n (tt x) (et x)‖ ≤ (fun t e => p t e / JJ t e ^ 2) (tt x) (et x)
    have := k _ _ hx.om; rw [norm_of_nonneg (this.1 n)]; /-> this : (∀ (n : ℕ), 0 ≤ F n (tt x) (et x)) ∧ HasSum (fun n => F n (tt x) (et x)) (p (tt x) (et x) / JJ (tt x) (et x) ^ 2)  ⊢ F n (tt x) (et x) ≤ (fun t e => p t e / JJ t e ^ 2) (tt x) (et x) -/ exact le_hasSum this.2 n fun j _ => this.1 j)
  have := hasSum_integral_of_dominated_convergence (f := fun x => p (tt x) (et x) / JJ (tt x) (et x) ^ 2) (fun n x => F n (tt x) (et x)) mF
    (fun n => ae_off.mono fun x hx => (norm_of_nonneg ((k _ _ hx.om).1 n)).le) (ae_off.mono fun x hx => (k _ _ hx.om).2.summable)
    (Integrable.congr i (ae_off.mono fun x hx => (k _ _ hx.om).2.tsum_eq.symm)) (ae_off.mono fun x hx => (k _ _ hx.om).2)
  --> this : HasSum (fun n => ∫ (a : Space), F n (tt a) (et a) ∂volume) (∫ (a : Space), p (tt a) (et a) / JJ (tt a) (et a) ^ 2 ∂volume)
  exact ⟨i, this.unique ((hv.mul_left cI).congr_fun fun n => I0_sep (iF n) _ _ fun _ _ _ => rfl)⟩
lemma zeta2 (i : ℕ) : HasSum (fun n : ℕ => 1 / ((i:ℝ) + n + 1) ^ 2) (π ^ 2 / 6 - Hm 1 i) := by
  have := (hasSum_nat_add_iff' (i + 1)).2 hasSum_zeta_two
  --> this : HasSum (fun n => 1 / ↑(n + (i + 1)) ^ 2) (π ^ 2 / 6 - ∑ i ∈ 𝐑 (i + 1), 1 / ↑i ^ 2)
  rw [Finset.sum_range_succ'] at this
  --> this : HasSum (fun n => 1 / ↑(n + (i + 1)) ^ 2) (π ^ 2 / 6 - (∑ k ∈ 𝐑 i, 1 / ↑(k + 1) ^ 2 + 1 / ↑0 ^ 2))
  simpa [Hm, add_comm, add_left_comm, add_assoc] using this
lemma Bk_sum (i j : ℕ) : HasSum (fun n : ℕ => 1 / ((i:ℝ) + n + 1) * (1 / ((j:ℝ) + n + 1))) (Bk i j) := by
  unfold Bk; split_ifs with h
  --> h : i = j  ⊢ HasSum (fun n => 1 / (↑i + ↑n + 1) * (1 / (↑j + ↑n + 1))) (π ^ 2 / 6 - Hm 1 i)
  · subst h; /-> ⊢ HasSum (fun n => 1 / (↑i + ↑n + 1) * (1 / (↑i + ↑n + 1))) (π ^ 2 / 6 - Hm 1 i) -/ exact (zeta2 i).congr_fun fun n => by field_simp
  --> h : ¬i = j
  --> ⊢ HasSum (fun n => 1 / (↑i + ↑n + 1) * (1 / (↑j + ↑n + 1))) ((Hm 0 i - Hm 0 j) / (↑i - ↑j))
  have H : ∀ i : ℕ, HasSum (fun n : ℕ => 1 / ((n:ℝ) + 1) - 1 / ((i:ℝ) + n + 1)) (Hm 0 i) := fun i => by
    --> h : ¬i✝ = j  ⊢ HasSum (fun n => 1 / (↑n + 1) - 1 / (↑i + ↑n + 1)) (Hm 0 i)
    induction i with
    --> h : ¬i = j  ⊢ HasSum (fun n => 1 / (↑n + 1) - 1 / (↑0 + ↑n + 1)) (Hm 0 0)
    | zero => simp [Hm]
    | succ i ih =>
      --> ih : HasSum (fun n => 1 / (↑n + 1) - 1 / (↑i + ↑n + 1)) (Hm 0 i)
      --> ⊢ HasSum (fun n => 1 / (↑n + 1) - 1 / (↑(i + 1) + ↑n + 1)) (Hm 0 (i + 1))
      have : HasSum (fun n : ℕ => 1 / ((i:ℝ) + n + 1) - 1 / ((i:ℝ) + (n + 1 : ℕ) + 1)) (1 / ((i:ℝ) + (0:ℕ) + 1) - 0) := by
        rw [hasSum_iff_tendsto_nat_of_nonneg fun n => sub_nonneg.2 (by gcongr; /-> n : ℕ  ⊢ n ≤ n + 1 -/ simp)]
        --> ⊢ Tendsto (fun n => ∑ i_1 ∈ 𝐑 n, (1 / (↑i + ↑i_1 + 1) - 1 / (↑i + ↑(i_1 + 1) + 1))) atTop (𝓝 (1 / (↑i + ↑0 + 1) - 0))
        simp only [Finset.sum_range_sub' fun n : ℕ => 1 / ((i:ℝ) + n + 1)]
        --> ⊢ Tendsto (fun n => 1 / (↑i + ↑0 + 1) - 1 / (↑i + ↑n + 1)) atTop (𝓝 (1 / (↑i + ↑0 + 1) - 0))
        exact tendsto_const_nhds.sub (tendsto_const_nhds.div_atTop (tendsto_atTop_add_const_right _ _ (tendsto_atTop_add_const_left _ _ tendsto_natCast_atTop_atTop)))
      rw [show Hm 0 (i + 1) = Hm 0 i + (1 / ((i:ℝ) + (0:ℕ) + 1) - 0) by simp [Hm, Finset.sum_range_succ]]
      --> ⊢ HasSum (fun n => 1 / (↑n + 1) - 1 / (↑(i + 1) + ↑n + 1)) (Hm 0 i + (1 / (↑i + ↑0 + 1) - 0))
      exact (ih.add this).congr_fun fun n => by push_cast; /-> n : ℕ  ⊢ 1 / (↑n + 1) - 1 / (↑i + 1 + ↑n + 1) = 1 / (↑n + 1) - 1 / (↑i + ↑n + 1) + (1 / (↑i + ↑n + 1) - 1 / (↑i + (↑n + 1) + 1)) -/ ring
  have : (i:ℝ) - j ≠ 0 := sub_ne_zero.2 (by exact_mod_cast h)
  exact (((H i).sub (H j)).div_const _).congr_fun fun n => by field_simp; /-> n : ℕ  ⊢ (↑n + 1) * (↑i - ↑j) = (↑j + ↑n + 1) * (↑i + ↑n + 1 - (↑n + 1)) - (↑i + ↑n + 1) * (↑j + ↑n + 1 - (↑n + 1)) -/ ring
lemma Om.uv {t e : ℝ} (o : Om t e) : 0 < 2 - t + t * e ∧ 0 < 2 - t - t * e := by
  obtain ⟨a, b, c, d⟩ := o; /-> a : 0 < t;  b : t < 1;  c : -1 < e;  d : e < 1 -/ constructor <;> nlinarith
lemma Bk_int {s : ℝ} (hs : s = 1 ∨ s = -1) (i j : ℕ) : HasI (fun t e => t ^ i * ((1 + s * e) / 2) ^ j * (2 - t + t * (s * e)) / JJ t e ^ 2) (Bk i j) := by
  refine HasI.series (by fun_prop) (fun n t => t ^ (i + n)) (fun n e => ((1 + s * e) / 2) ^ (j + n) / 2) (by fun_prop) (by fun_prop) (fun t e o => ?_) ((Bk_sum i j).congr_fun fun n => ?_)
  --> t e : ℝ;  o : Om t e
  --> ⊢ (∀ (n : ℕ), 0 ≤ t ^ (i + n) * (((1 + s * e) / 2) ^ (j + n) / 2)) ∧ HasSum (fun n => t ^ (i + n) * (((1 + s * e) / 2) ^ (j + n) / 2)) (… / ((2 - t) ^ 2 - t ^ 2 * e ^ 2))
  · rw [show e ^ 2 = (s * e) ^ 2 by rcases hs with h | h <;> simp [h]]
    --> ⊢ … ∧ HasSum … (… / ((2 - t) ^ 2 - t ^ 2 * (s * e) ^ 2))
    have o : Om t (s * e) := by obtain ⟨a, b, c, d⟩ := o; rcases hs with h | h <;> rw [h] <;> constructor <;> linarith
    generalize s * e = e at *
    --> o✝ : Om t e✝;  o : Om t e
    --> ⊢ (∀ (n : ℕ), 0 ≤ t ^ (i + n) * (((1 + e) / 2) ^ (j + n) / 2)) ∧ HasSum (fun n => t ^ (i + n) * (((1 + e) / 2) ^ (j + n) / 2)) (t ^ i * ((1 + e) / 2) ^ j * (2 - t + t * e) / ((2 - t) ^ 2 - t ^ 2 * e ^ 2))
    obtain ⟨u, v⟩ := o.uv; obtain ⟨a, b, c, d⟩ := o
    --> o : Om t e✝;  u : 0 < 2 - t + t * e;  v : 0 < 2 - t - t * e;  a : 0 < t;  b : t < 1;  c : -1 < e
    --> d : e < 1
    have : 0 < 1 + e := by linarith
    refine ⟨fun n => by positivity, ?_⟩
    --> ⊢ HasSum (fun n => t ^ (i + n) * (((1 + e) / 2) ^ (j + n) / 2)) (t ^ i * ((1 + e) / 2) ^ j * (2 - t + t * e) / ((2 - t) ^ 2 - t ^ 2 * e ^ 2))
    have := (hasSum_geometric_of_lt_one (r := t * ((1 + e) / 2)) (by positivity) (by linarith)).mul_left (t ^ i * ((1 + e) / 2) ^ j / 2)
    --> this : HasSum (fun i_1 => t ^ i * ((1 + e) / 2) ^ j / 2 * (t * ((1 + e) / 2)) ^ i_1) (t ^ i * ((1 + e) / 2) ^ j / 2 * (1 - t * ((1 + e) / 2))⁻¹)
    rw [show t ^ i * ((1 + e) / 2) ^ j * (2 - t + t * e) / ((2 - t) ^ 2 - t ^ 2 * e ^ 2) = t ^ i * ((1 + e) / 2) ^ j / 2 * (1 - t * ((1 + e) / 2))⁻¹ by
      rw [show (2 - t) ^ 2 - t ^ 2 * e ^ 2 = (2 - t + t * e) * (2 - t - t * e) by ring, show 1 - t * ((1 + e) / 2) = (2 - t - t * e) / 2 by ring]; generalize 2 - t + t * e = U at *; generalize 2 - t - t * e = V at *; /-> U : ℝ;  u : 0 < U;  V : ℝ;  v : 0 < V  ⊢ t ^ i * ((1 + e) / 2) ^ j * U / (U * V) = t ^ i * ((1 + e) / 2) ^ j / 2 * (V / 2)⁻¹ -/ field_simp]
    --> ⊢ HasSum … (t ^ i * ((1 + e) / 2) ^ j / 2 * (1 - t * ((1 + e) / 2))⁻¹)
    exact this.congr_fun fun n => by rw [mul_pow]; generalize (1 + e) / 2 = y; /-> n : ℕ;  y : ℝ  ⊢ t ^ (i + n) * (y ^ (j + n) / 2) = t ^ i * y ^ j / 2 * (t ^ n * y ^ n) -/ ring
  --> n : ℕ
  --> ⊢ (∫ (t : ℝ) in 0..1, t ^ (i + n)) * ∫ (e : ℝ) in -1..1, ((1 + s * e) / 2) ^ (j + n) / 2 = 1 / (↑i + ↑n + 1) * (1 / (↑j + ↑n + 1))
  · rw [intervalIntegral.integral_eq_sub_of_hasDerivAt (f := fun e => s * ((1 + s * e) / 2) ^ (j + n + 1) / (j + n + 1)) (a := -1) (fun e _ => ?_) (Continuous.intervalIntegrable (by fun_prop) _ _)]
    --> ⊢ (∫ (t : ℝ) in 0..1, t ^ (i + n)) * (s * ((1 + s * 1) / 2) ^ (j + n + 1) / (↑j + ↑n + 1) - s * ((1 + s * -1) / 2) ^ (j + n + 1) / (↑j + ↑n + 1)) = …
    · rcases hs with h | h <;> simp [h, neg_div]
    --> e : ℝ;  x✝ : e ∈ uIcc (-1) 1
    --> ⊢ HasDerivAt (fun e => s * ((1 + s * e) / 2) ^ (j + n + 1) / (↑j + ↑n + 1)) (((1 + s * e) / 2) ^ (j + n) / 2) e
    · refine (((((((hasDerivAt_id' e).const_mul s).const_add 1).div_const 2).fun_pow _).const_mul s).div_const _).congr_deriv ?_
      --> ⊢ s * (↑(j + n + 1) * ((1 + s * e) / 2) ^ (j + n + 1 - 1) * (s * 1 / 2)) / (↑j + ↑n + 1) = ((1 + s * e) / 2) ^ (j + n) / 2
      rcases hs with h | h <;> simp [h] <;> field_simp
lemma mu_int (k l : ℕ) : HasI (fun t e => t ^ (k + 1) * e ^ l / JJ t e ^ 2) (mu k l) := by
  rcases l with _ | l
  --> ⊢ HasI (fun t e => t ^ (k + 1) * e ^ 0 / JJ t e ^ 2) (mu k 0)
  · have st : ∀ k v, HasI (fun t e => t ^ k * e ^ 0 / JJ t e ^ 2) v → HasI (fun t e => t ^ (k + 1) * e ^ 0 / JJ t e ^ 2) (2 * v - Bk k 0) := fun k v h =>
      ((h.cmul 2).add (((Bk_int (.inl rfl) k 0).add (Bk_int (.inr rfl) k 0)).cmul (-1 / 2))).congr (fun _ _ _ => by ring) (by ring)
    induction k with
    --> ih : HasI (fun t e => t ^ (k + 1) * e ^ 0 / JJ t e ^ 2) (mu k 0)
    --> ⊢ HasI (fun t e => t ^ (k + 1 + 1) * e ^ 0 / JJ t e ^ 2) (mu (k + 1) 0)
    | succ k ih => rw [mu]; /-> ⊢ HasI … (if 0 = 0 then (2 * if k + 1 = 0 then π ^ 2 / 8 else mu (k + 1 - 1) 0) - Bk (k + 1) 0 else (1 - (-1) ^ (0 - 1)) / 2 * ∑ j ∈ 𝐑 0, 2 ^ j * (-1) ^ (0 - 1 - j) * ↑((0 - 1).choose j) * Bk (k + 1) j) -/ simpa using st _ _ ih
    | zero =>
      --> ⊢ HasI (fun t e => t ^ (0 + 1) * e ^ 0 / JJ t e ^ 2) (mu 0 0)
      rw [mu]; simp only [↓reduceIte]; apply st
      --> ⊢ HasI (fun t e => t ^ 0 * e ^ 0 / JJ t e ^ 2) (π ^ 2 / 8)
      have od : HasSum (fun n : ℕ => 1 / (2 * (n:ℝ) + 1) ^ 2) (π ^ 2 / 8) := by
        obtain ⟨s, hs⟩ : Summable fun n : ℕ => 1 / ((2 * n + 1 : ℕ) : ℝ) ^ 2 := hasSum_zeta_two.summable.comp_injective (i := fun n => 2 * n + 1) fun a b h => by simpa using h
        have := hasSum_zeta_two.unique (HasSum.even_add_odd (f := fun n : ℕ => 1 / (n:ℝ) ^ 2) ((hasSum_zeta_two.div_const 4).congr_fun fun n => by push_cast; ring) hs)
        --> this : π ^ 2 / 6 = π ^ 2 / 6 / 4 + s
        rw [show π ^ 2 / 8 = s by linarith]; /-> ⊢ HasSum (fun n => 1 / (2 * ↑n + 1) ^ 2) s -/ exact_mod_cast hs
      refine HasI.series (by fun_prop) (fun n t => (t / (2 - t)) ^ (2 * n) / (2 - t) ^ 2) (fun n e => e ^ (2 * n)) (by fun_prop) (by fun_prop) (fun t e o => ?_) (od.congr_fun fun n => ?_)
      --> t e : ℝ;  o : Om t e
      --> ⊢ (∀ (n : ℕ), 0 ≤ (t / (2 - t)) ^ (2 * n) / (2 - t) ^ 2 * e ^ (2 * n)) ∧ HasSum (fun n => (t / (2 - t)) ^ (2 * n) / (2 - t) ^ 2 * e ^ (2 * n)) (t ^ 0 * e ^ 0 / ((2 - t) ^ 2 - t ^ 2 * e ^ 2))
      · obtain ⟨u, v⟩ := o.uv
        --> u : 0 < 2 - t + t * e;  v : 0 < 2 - t - t * e
        have : 0 < 2 - t := by linarith
        have : 0 < (2 - t) ^ 2 - t ^ 2 * e ^ 2 := by nlinarith
        simp only [pow_mul]
        --> ⊢ (∀ (n : ℕ), 0 ≤ ((t / (2 - t)) ^ 2) ^ n / (2 - t) ^ 2 * (e ^ 2) ^ n) ∧ HasSum (fun n => ((t / (2 - t)) ^ 2) ^ n / (2 - t) ^ 2 * (e ^ 2) ^ n) …
        refine ⟨fun n => by positivity, ?_⟩
        --> ⊢ HasSum (fun n => ((t / (2 - t)) ^ 2) ^ n / (2 - t) ^ 2 * (e ^ 2) ^ n) (t ^ 0 * e ^ 0 / ((2 - t) ^ 2 - t ^ 2 * e ^ 2))
        have := (hasSum_geometric_of_lt_one (r := (t / (2 - t)) ^ 2 * e ^ 2) (by positivity) (by field_simp; linarith)).div_const ((2 - t) ^ 2)
        --> this : HasSum (fun i => ((t / (2 - t)) ^ 2 * e ^ 2) ^ i / (2 - t) ^ 2) ((1 - (t / (2 - t)) ^ 2 * e ^ 2)⁻¹ / (2 - t) ^ 2)
        rw [show t ^ 0 * e ^ 0 / ((2 - t) ^ 2 - t ^ 2 * e ^ 2) = (1 - (t / (2 - t)) ^ 2 * e ^ 2)⁻¹ / (2 - t) ^ 2 by field_simp]
        --> ⊢ HasSum … ((1 - (t / (2 - t)) ^ 2 * e ^ 2)⁻¹ / (2 - t) ^ 2)
        exact this.congr_fun fun n => by rw [mul_pow]; /-> n : ℕ  ⊢ ((t / (2 - t)) ^ 2) ^ n / (2 - t) ^ 2 * (e ^ 2) ^ n = ((t / (2 - t)) ^ 2) ^ n * (e ^ 2) ^ n / (2 - t) ^ 2 -/ ring
      --> n : ℕ
      --> ⊢ (∫ (t : ℝ) in 0..1, (t / (2 - t)) ^ (2 * n) / (2 - t) ^ 2) * ∫ (e : ℝ) in -1..1, e ^ (2 * n) = 1 / (2 * ↑n + 1) ^ 2
      · have p : ∀ t ∈ uIcc (0:ℝ) 1, 2 - t ≠ 0 := fun t h => by simp at h; /-> t : ℝ;  h : 0 ≤ t ∧ t ≤ 1  ⊢ 2 - t ≠ 0 -/ linarith
        rw [intervalIntegral.integral_eq_sub_of_hasDerivAt (f := fun t => (t / (2 - t)) ^ (2 * n + 1) / (2 * (2 * n + 1))) (a := 0) (fun t h => ?_)
          (ContinuousOn.intervalIntegrable fun t h => ContinuousAt.continuousWithinAt (by have := p t h; /-> t : ℝ;  h : t ∈ uIcc 0 1;  this : 2 - t ≠ 0  ⊢ ContinuousAt (fun t => (t / (2 - t)) ^ (2 * n) / (2 - t) ^ 2) t -/ fun_prop (disch := positivity)))]
        --> ⊢ ((1 / (2 - 1)) ^ (2 * n + 1) / (2 * (2 * ↑n + 1)) - (0 / (2 - 0)) ^ (2 * n + 1) / (2 * (2 * ↑n + 1))) * ∫ (e : ℝ) in -1..1, e ^ (2 * n) = 1 / (2 * ↑n + 1) ^ 2
        · norm_num [pow_succ (-1 : ℝ)]; /-> ⊢ (2 * ↑n + 1)⁻¹ * (1 / 2) * (2 / (2 * ↑n + 1)) = ((2 * ↑n + 1) ^ 2)⁻¹ -/ field_simp
        --> t : ℝ;  h : t ∈ uIcc 0 1
        --> ⊢ HasDerivAt (fun t => (t / (2 - t)) ^ (2 * n + 1) / (2 * (2 * ↑n + 1))) ((t / (2 - t)) ^ (2 * n) / (2 - t) ^ 2) t
        · refine ((((hasDerivAt_id' t).fun_div ((hasDerivAt_id' t).const_sub 2) (p t h)).fun_pow _).div_const _).congr_deriv ?_
          --> ⊢ ↑(2 * n + 1) * (t / (2 - t)) ^ (2 * n + 1 - 1) * ((1 * (2 - t) - t * -1) / (2 - t) ^ 2) / (2 * (2 * ↑n + 1)) = (t / (2 - t)) ^ (2 * n) / (2 - t) ^ 2
          simp; /-> ⊢ (2 * ↑n + 1) * (t / (2 - t)) ^ (2 * n) * (2 / (2 - t) ^ 2) / (2 * (2 * ↑n + 1)) = … -/ field_simp
  --> ⊢ HasI (fun t e => t ^ (k + 1) * e ^ (l + 1) / JJ t e ^ 2) (mu k (l + 1))
  · have nu : ∀ {s : ℝ}, s = 1 ∨ s = -1 → HasI (fun t e => t ^ k * (s * e) ^ l * (2 - t + t * (s * e)) / JJ t e ^ 2) (∑ j ∈ 𝐑 (l + 1), (2:ℝ) ^ j * (-1) ^ (l - j) * l.choose j * Bk k j) := fun {s} hs =>
      (HasI.sum (l + 1) fun j => (Bk_int hs k j).cmul _).congr (fun t e _ => by
        --> s : ℝ;  hs : s = 1 ∨ s = -1;  t e : ℝ;  x✝ : Om t e
        --> ⊢ ∑ i ∈ 𝐑 (l + 1), 2 ^ i * (-1) ^ (l - i) * ↑(l.choose i) * (t ^ k * ((1 + s * e) / 2) ^ i * (2 - t + t * (s * e)) / JJ t e ^ 2) = t ^ k * (s * e) ^ l * (2 - t + t * (s * e)) / JJ t e ^ 2
        rw [show (s * e) ^ l = (2 * ((1 + s * e) / 2) + -1) ^ l by congr 1; ring, add_pow]
        --> ⊢ … = (t ^ k * ∑ m ∈ 𝐑 (l + 1), (2 * ((1 + s * e) / 2)) ^ m * (-1) ^ (l - m) * ↑(l.choose m)) * (2 - t + t * (s * e)) / JJ t e ^ 2
        simp only [Finset.mul_sum, Finset.sum_mul, Finset.sum_div, mul_pow]; congr! 1; ring) rfl
    rw [mu]
    --> ⊢ HasI … (if l + 1 = 0 then (2 * if k = 0 then π ^ 2 / 8 else mu (k - 1) (l + 1)) - Bk k 0 else (1 - (-1) ^ (l + 1 - 1)) / 2 * ∑ j ∈ 𝐑 (l + 1), 2 ^ j * (-1) ^ (l + 1 - 1 - j) * ↑((l + 1 - 1).choose j) * Bk k j)
    refine (((nu (.inl rfl)).cmul (1 / 2)).add ((nu (.inr rfl)).cmul (-(-1) ^ l / 2))).congr (fun t e _ => ?_) (by simp; /-> ⊢ 2⁻¹ * ∑ j ∈ 𝐑 (l + 1), 2 ^ j * (-1) ^ (l - j) * ↑(l.choose j) * Bk k j + -(-1) ^ l / 2 * ∑ j ∈ 𝐑 (l + 1), 2 ^ j * (-1) ^ (l - j) * ↑(l.choose j) * Bk k j = (1 - (-1) ^ l) / 2 * ∑ x ∈ 𝐑 (l + 1), 2 ^ x * (-1) ^ (l - x) * ↑(l.choose x) * Bk k x -/ ring)
    --> t e : ℝ;  x✝ : Om t e
    --> ⊢ 1 / 2 * (t ^ k * (1 * e) ^ l * (2 - t + t * (1 * e)) / JJ t e ^ 2) + -(-1) ^ l / 2 * (t ^ k * (-1 * e) ^ l * (2 - t + t * (-1 * e)) / JJ t e ^ 2) = …
    simp only [mul_pow]; /-> ⊢ 1 / 2 * (t ^ k * (1 ^ l * e ^ l) * (2 - t + t * (1 * e)) / JJ t e ^ 2) + -(-1) ^ l / 2 * (t ^ k * ((-1) ^ l * e ^ l) * (2 - t + t * (-1 * e)) / JJ t e ^ 2) = … -/ rcases neg_one_pow_eq_or ℝ l with h | h <;> rw [h] <;> ring
end

variable [fa : FNa]
def Lp' (g a i : ℕ) (x : ℝ) : ℝ := ∑ k ∈ 𝐑 (NN g), Lc g a i k * x ^ k
def Lh (g a p i : ℕ) (x : ℝ) : ℝ := sqa a x ^ p * Lp' g a i x / (pw g a i (1 - a) * sqp g a i p)
lemma NN0 : NN 0 = D := by simp [NN]
lemma node_om {g i j : ℕ} (hg : g < 3) (hi : i < NN g) (hj : j < NN g) : Om (node g 0 i) (node g 1 j) := by
  have a := fa.f0 g hg 0 (by simp) i hi; have b := fa.f0 g hg 1 (by simp) j hj
  --> a : -↑0 < node g 0 i ∧ node g 0 i < 1 ∧ ∀ j < i, node g 0 j < node g 0 i
  --> b : -↑1 < node g 1 j ∧ node g 1 j < 1 ∧ ∀ j_1 < j, node g 1 j_1 < node g 1 j
  exact ⟨by simpa using a.1, a.2.1, by simpa using b.1, b.2.1⟩
open Polynomial in
lemma lag {g a : ℕ} (hg : g < 3) (ha : a < 2) (p : ℝ[X]) (hp : p.natDegree < NN g) (x : ℝ) : p.eval x = ∑ i ∈ 𝐑 (NN g), p.eval (node g a i) * Lp' g a i x := by
  have inj : InjOn (node g a) (𝐑 (NN g)) := StrictMonoOn.injOn fun i _ j hj h => (fa.f0 g hg a ha j (by simpa using hj)).2.2 i h
  have hom : ∀ n k, om g a n k = (Lagrange.nodal (𝐑 n) (node g a)).coeff k := fun n => by
    --> n : ℕ  ⊢ ∀ (k : ℕ), om g a n k = (Lagrange.nodal (𝐑 n) (node g a)).coeff k
    induction n with
    --> ⊢ ∀ (k : ℕ), om g a 0 k = (Lagrange.nodal (𝐑 0) (node g a)).coeff k
    | zero => intro k; rw [om]; /-> k : ℕ  ⊢ (if 0 = 0 then if k = 0 then 1 else 0 else (if k = 0 then 0 else om g a (0 - 1) (k - 1)) - node g a (0 - 1) * om g a (0 - 1) k) = … -/ simp [coeff_one]
    | succ n ih =>
      --> ih : ∀ (k : ℕ), om g a n k = (Lagrange.nodal (𝐑 n) (node g a)).coeff k
      --> ⊢ ∀ (k : ℕ), om g a (n + 1) k = (Lagrange.nodal (𝐑 (n + 1)) (node g a)).coeff k
      intro k; rw [om, Finset.range_add_one, Lagrange.nodal_insert_eq_nodal (by simp), sub_mul]
      --> k : ℕ
      --> ⊢ (if n + 1 = 0 then if k = 0 then 1 else 0 else (if k = 0 then 0 else om g a (n + 1 - 1) (k - 1)) - node g a (n + 1 - 1) * om g a (n + 1 - 1) k) = (X * Lagrange.nodal (𝐑 n) (node g a) - C (node g a n) * Lagrange.nodal (𝐑 n) (node g a)).coeff k
      rcases k with _ | k <;> simp [ih]
  conv_lhs => rw [Lagrange.eq_interpolate (f := p) inj (degree_le_natDegree.trans_lt (by simpa using hp))]
  --> ⊢ eval x ((Lagrange.interpolate (𝐑 (NN g)) (node g a)) fun i => eval (node g a i) p) = …
  simp only [Lagrange.interpolate_apply, eval_finset_sum, eval_mul, eval_C]
  --> ⊢ ∑ x_1 ∈ 𝐑 (NN g), eval (node g a x_1) p * eval x (Lagrange.basis (𝐑 (NN g)) (node g a) x_1) = …
  refine Finset.sum_congr rfl fun i hi => congrArg _ ?_
  --> i : ℕ;  hi : i ∈ 𝐑 (NN g)  ⊢ eval x (Lagrange.basis (𝐑 (NN g)) (node g a) i) = Lp' g a i x
  have e : Lagrange.nodal (𝐑 (NN g)) (node g a) /ₘ (X - C (node g a i)) = Lagrange.nodal (𝐑 (NN g)) (node g a) / (X - C (node g a i)) := divByMonic_eq_div _ (monic_X_sub_C _)
  have w : Lagrange.nodalWeight (𝐑 (NN g)) (node g a) i = (nw g a i)⁻¹ := by
    rw [nw, ← Finset.prod_erase _ (a := i) (by simp), Lagrange.nodalWeight, Finset.prod_inv_distrib]; congr 1
    --> ⊢ ∏ x ∈ (𝐑 (NN g)).erase i, (node g a i - node g a x) = ∏ x ∈ (𝐑 (NN g)).erase i, if x = i then 1 else node g a i - node g a x
    exact Finset.prod_congr rfl fun j hj => by simp [Finset.ne_of_mem_erase hj]
  rw [eval_eq_sum_range' (n := NN g) (by rw [Lagrange.natDegree_basis inj hi]; simp; omega), Lp', Lagrange.basis_eq_prod_sub_inv_mul_nodal_div hi, ← e, w]
  --> ⊢ ∑ i_1 ∈ 𝐑 (NN g), (C (nw g a i)⁻¹ * (Lagrange.nodal (𝐑 (NN g)) (node g a) /ₘ (X - C (node g a i)))).coeff i_1 * x ^ i_1 = ∑ k ∈ 𝐑 (NN g), Lc g a i k * x ^ k
  refine Finset.sum_congr rfl fun k _ => ?_
  --> k : ℕ;  x✝ : k ∈ 𝐑 (NN g)  ⊢ … k * x ^ k = Lc g a i k * x ^ k
  rw [coeff_C_mul, coeff_divByMonic_X_sub_C, Lagrange.natDegree_nodal, ← Finset.Ico_add_one_right_eq_Icc, Finset.sum_Ico_eq_sum_range, Lc, inv_mul_eq_div]
  --> ⊢ (∑ k_1 ∈ 𝐑 ((𝐑 (NN g)).card + 1 - (k + 1)), node g a i ^ (k + 1 + k_1 - (k + 1)) * (Lagrange.nodal (𝐑 (NN g)) (node g a)).coeff (k + 1 + k_1)) / nw g a i * x ^ k = (∑ j ∈ 𝐑 (NN g - k), pw g a i j * om g a (NN g) (k + 1 + j)) / nw g a i * x ^ k
  simp [pw, hom]
open Polynomial in
lemma interp1 {g a : ℕ} (hg : g < 3) (ha : a < 2) (b n : ℕ) (h : b + n / 2 * (a + 1) < NN g) (x : ℝ) (hx : -(a:ℝ) < x ∧ x < 1) :
    x ^ b * sqa a x ^ n = ∑ i ∈ 𝐑 (NN g), node g a i ^ (b + (1 - a)) * sqa a (node g a i) ^ n * Lh g a (n % 2) i x := by
  have k : ∀ x : ℝ, -(a:ℝ) < x ∧ x < 1 → x ^ (1 - a) ≠ 0 ∧ 0 < sqa a x ∧ sqa a x ^ n = (1 - x ^ (a + 1)) ^ (n / 2) * sqa a x ^ (n % 2) := fun x hx => by
    --> hx✝ : -↑a < x✝ ∧ x✝ < 1
    --> ⊢ x ^ (1 - a) ≠ 0 ∧ 0 < sqa a x ∧ sqa a x ^ n = (1 - x ^ (a + 1)) ^ (n / 2) * sqa a x ^ (n % 2)
    have : x ^ (1 - a) ≠ 0 ∧ 0 < 1 - x ^ (a + 1) := by interval_cases a <;> simp at hx ⊢; /-> ha : 0 < 2;  h : b + n / 2 * (0 + 1) < NN g;  hx✝ : -↑0 < x✝ ∧ x✝ < 1;  hx : 0 < x ∧ x < 1  ⊢ ¬x = 0 ∧ x < 1 -/ exacts [⟨hx.1.ne', hx.2⟩, abs_lt.2 hx]
    refine ⟨this.1, sqrt_pos.2 this.2, ?_⟩
    --> ⊢ sqa a x ^ n = (1 - x ^ (a + 1)) ^ (n / 2) * sqa a x ^ (n % 2)
    conv_lhs => rw [← Nat.div_add_mod n 2, pow_add, pow_mul]
    --> ⊢ (sqa a x ^ 2) ^ (n / 2) * sqa a x ^ (n % 2) = (1 - x ^ (a + 1)) ^ (n / 2) * sqa a x ^ (n % 2)
    rw [sqa, sq_sqrt this.2.le]
  have := lag hg ha (X ^ b * (1 - X ^ (a + 1)) ^ (n / 2)) (lt_of_le_of_lt (natDegree_mul_le_of_le (natDegree_X_pow_le _) (natDegree_pow_le_of_le _ ((natDegree_sub_le _ _).trans (by simp)))) h) x
  --> this : eval x (X ^ b * (1 - X ^ (a + 1)) ^ (n / 2)) = ∑ i ∈ 𝐑 (NN g), eval (node g a i) (X ^ b * (1 - X ^ (a + 1)) ^ (n / 2)) * Lp' g a i x
  simp only [eval_mul, eval_pow, eval_X, eval_sub, eval_one] at this
  --> this : x ^ b * (1 - x ^ (a + 1)) ^ (n / 2) = ∑ x_1 ∈ 𝐑 (NN g), node g a x_1 ^ b * (1 - node g a x_1 ^ (a + 1)) ^ (n / 2) * Lp' g a x_1 x
  rw [(k x hx).2.2, ← mul_assoc, this, Finset.sum_mul]
  --> ⊢ ∑ i ∈ 𝐑 (NN g), node g a i ^ b * (1 - node g a i ^ (a + 1)) ^ (n / 2) * Lp' g a i x * sqa a x ^ (n % 2) = …
  refine Finset.sum_congr rfl fun i hi => ?_
  --> i : ℕ;  hi : i ∈ 𝐑 (NN g)
  --> ⊢ node g a i ^ b * (1 - node g a i ^ (a + 1)) ^ (n / 2) * Lp' g a i x * sqa a x ^ (n % 2) = node g a i ^ (b + (1 - a)) * sqa a (node g a i) ^ n * Lh g a (n % 2) i x
  have q := fa.f0 g hg a ha i (by simpa using hi)
  --> q : -↑a < node g a i ∧ node g a i < 1 ∧ ∀ j < i, node g a j < node g a i
  obtain ⟨k1, k2, k3⟩ := k _ ⟨q.1, q.2.1⟩
  --> k1 : node g a i ^ (1 - a) ≠ 0;  k2 : 0 < sqa a (node g a i)
  --> k3 : sqa a (node g a i) ^ n = (1 - node g a i ^ (a + 1)) ^ (n / 2) * sqa a (node g a i) ^ (n % 2)
  rw [k3, Lh, pw, sqp, pow_add _ b]; /-> ⊢ … = node g a i ^ b * node g a i ^ (1 - a) * ((1 - node g a i ^ (a + 1)) ^ (n / 2) * sqa a (node g a i) ^ (n % 2)) * (sqa a x ^ (n % 2) * Lp' g a i x / (node g a i ^ (1 - a) * sqa a (node g a i) ^ (n % 2))) -/ field_simp
lemma rho_sq (t e : ℝ) : rho t e = 3 / 2 * sqa 0 t / t * sqa 1 e := by simp [rho, sqa]
lemma Cl.interp {g : ℕ} (hg : g < 3) {M : ℕ} {F : Pf} (h : Cl M 1 (2 * NN g) (NN g - 1) F) {t e : ℝ} (o : Om t e) :
    F t e = ∑ i ∈ 𝐑 (NN g), ∑ j ∈ 𝐑 (NN g), F (node g 0 i) (node g 1 j) * (t * Lh g 0 (M % 2) i t * Lh g 1 (M % 2) j e) := by
  induction h with
  | mon c k j n h =>
    --> c : ℝ;  k : ℤ;  j n : ℕ
    --> h : -↑n ≤ ↑M ∧ ↑M ≤ ↑n ∧ (↑n - ↑M) % 2 = 0 ∧ 1 + ↑j + 2 * ↑n ≤ k ∧ 2 * k - ↑n ≤ 2 * ↑(NN g) ∧ ↑j + ↑n ≤ ↑(NN g) - 1
    --> ⊢ (fun t e => c * (t ^ k * e ^ j * rho t e ^ n)) t e = ∑ i ∈ 𝐑 (NN g), ∑ j_1 ∈ 𝐑 (NN g), (fun t e => c * (t ^ k * e ^ j * rho t e ^ n)) (node g 0 i) (node g 1 j_1) * (t * Lh g 0 (M % 2) i t * Lh g 1 (M % 2) j_1 e)
    obtain ⟨b, rfl⟩ : ∃ b : ℕ, k = (b + 1 + n : ℕ) := ⟨(k - 1 - n).toNat, by omega⟩
    --> ⊢ (fun t e => c * (t ^ ↑(b + 1 + n) * e ^ j * rho t e ^ n)) t e = ∑ i ∈ 𝐑 (NN g), ∑ j_1 ∈ 𝐑 (NN g), (fun t e => c * (t ^ ↑(b + 1 + n) * e ^ j * rho t e ^ n)) (node g 0 i) (node g 1 j_1) * …
    have q : ∀ t e : ℝ, 0 < t → c * (t ^ ((b + 1 + n : ℕ) : ℤ) * e ^ j * rho t e ^ n) = c * (3 / 2) ^ n * t * (t ^ b * sqa 0 t ^ n * (e ^ j * sqa 1 e ^ n)) := fun t e _ => by
      --> o : Om t✝ e✝;  x✝ : 0 < t  ⊢ … = c * (3 / 2) ^ n * t * (t ^ b * sqa 0 t ^ n * (e ^ j * sqa 1 e ^ n))
      rw [zpow_natCast, rho_sq, mul_pow, div_pow, mul_pow]; field_simp; /-> ⊢ c * t ^ (b + 1 + n) * e ^ j * sqa 0 t ^ n * sqa 1 e ^ n = c * e ^ j * sqa 0 t ^ n * t ^ n * sqa 1 e ^ n * t * t ^ b -/ ring
    simp only []
    --> ⊢ … = ∑ x ∈ 𝐑 (NN g), ∑ x_1 ∈ 𝐑 (NN g), c * (node g 0 x ^ ↑(b + 1 + n) * node g 1 x_1 ^ j * rho (node g 0 x) (node g 1 x_1) ^ n) * (t * Lh g 0 (M % 2) x t * Lh g 1 (M % 2) x_1 e)
    rw [q t e o.t0, interp1 hg (a := 0) (by simp) b n (by omega) t (by simp [o.t0, o.t1]), interp1 hg (a := 1) (by simp) j n (by omega) e (by simp [o.e0, o.e1]), Finset.sum_mul_sum, show M % 2 = n % 2 by omega]
    --> ⊢ c * (3 / 2) ^ n * t * ∑ i ∈ 𝐑 (NN g), ∑ j_1 ∈ 𝐑 (NN g), node g 0 i ^ (b + (1 - 0)) * sqa 0 (node g 0 i) ^ n * Lh g 0 (n % 2) i t * (node g 1 j_1 ^ (j + (1 - 1)) * sqa 1 (node g 1 j_1) ^ n * Lh g 1 (n % 2) j_1 e) = ∑ x ∈ 𝐑 (NN g), ∑ x_1 ∈ 𝐑 (NN g), … * (t * Lh g 0 (n % 2) x t * Lh g 1 (n % 2) x_1 e)
    simp only [Finset.mul_sum]
    --> ⊢ ∑ x ∈ 𝐑 (NN g), ∑ i ∈ 𝐑 (NN g), c * (3 / 2) ^ n * t * (node g 0 x ^ (b + (1 - 0)) * sqa 0 (node g 0 x) ^ n * Lh g 0 (n % 2) x t * (node g 1 i ^ (j + (1 - 1)) * sqa 1 (node g 1 i) ^ n * Lh g 1 (n % 2) i e)) = …
    refine Finset.sum_congr rfl fun i hi => Finset.sum_congr rfl fun j hj => ?_
    --> h : -↑n ≤ ↑M ∧ ↑M ≤ ↑n ∧ (↑n - ↑M) % 2 = 0 ∧ 1 + ↑j✝ + 2 * ↑n ≤ ↑(b + 1 + n) ∧ 2 * ↑(b + 1 + n) - ↑n ≤ 2 * ↑(NN g) ∧ ↑j✝ + ↑n ≤ ↑(NN g) - 1
    --> q : ∀ (t e : ℝ), 0 < t → c * (t ^ ↑(b + 1 + n) * e ^ j✝ * rho t e ^ n) = c * (3 / 2) ^ n * t * (t ^ b * sqa 0 t ^ n * (e ^ j✝ * sqa 1 e ^ n))
    --> i : ℕ;  hi : i ∈ 𝐑 (NN g);  hj : j ∈ 𝐑 (NN g)
    --> ⊢ c * (3 / 2) ^ n * t * (node g 0 i ^ (b + (1 - 0)) * sqa 0 (node g 0 i) ^ n * Lh g 0 (n % 2) i t * (node g 1 j ^ (j✝ + (1 - 1)) * sqa 1 (node g 1 j) ^ n * Lh g 1 (n % 2) j e)) = c * (node g 0 i ^ ↑(b + 1 + n) * node g 1 j ^ j✝ * rho (node g 0 i) (node g 1 j) ^ n) * (t * Lh g 0 (n % 2) i t * Lh g 1 (n % 2) j e)
    rw [q _ _ (node_om hg (Finset.mem_range.1 hi) (Finset.mem_range.1 hj)).t0]; simp; /-> ⊢ c * (3 / 2) ^ n * t * (node g 0 i ^ (b + 1) * sqa 0 (node g 0 i) ^ n * Lh g 0 (n % 2) i t * (node g 1 j ^ j✝ * sqa 1 (node g 1 j) ^ n * Lh g 1 (n % 2) j e)) = c * (3 / 2) ^ n * node g 0 i * (node g 0 i ^ b * sqa 0 (node g 0 i) ^ n * (node g 1 j ^ j✝ * sqa 1 (node g 1 j) ^ n)) * … -/ ring
  --> ⊢ (fun x x_1 => 0) t e = ∑ i ∈ 𝐑 (NN g), ∑ j ∈ 𝐑 (NN g), (fun x x_1 => 0) (node g 0 i) (node g 1 j) * …
  | zero => simp
  --> a✝¹ : Cl (↑M) 1 (2 * ↑(NN g)) (↑(NN g) - 1) F✝;  a✝ : Cl (↑M) 1 (2 * ↑(NN g)) (↑(NN g) - 1) G✝
  --> a : F✝ t e = ∑ i ∈ 𝐑 (NN g), ∑ j ∈ 𝐑 (NN g), F✝ (node g 0 i) (node g 1 j) * (t * Lh g 0 (M % 2) i t * Lh g 1 (M % 2) j e)
  --> b : G✝ t e = ∑ i ∈ 𝐑 (NN g), ∑ j ∈ 𝐑 (NN g), G✝ (node g 0 i) (node g 1 j) * (t * Lh g 0 (M % 2) i t * Lh g 1 (M % 2) j e)
  --> ⊢ (fun t e => F✝ t e + G✝ t e) t e = ∑ i ∈ 𝐑 (NN g), ∑ j ∈ 𝐑 (NN g), (fun t e => F✝ t e + G✝ t e) (node g 0 i) (node g 1 j) * …
  | add _ _ a b => simp only [add_mul, Finset.sum_add_distrib, ← a, ← b]
  | congr _ q a =>
    --> a✝ : Cl (↑M) 1 (2 * ↑(NN g)) (↑(NN g) - 1) F✝;  q : ∀ (t e : ℝ), Om t e → F✝ t e = G✝ t e
    --> a : F✝ t e = ∑ i ∈ 𝐑 (NN g), ∑ j ∈ 𝐑 (NN g), F✝ (node g 0 i) (node g 1 j) * (t * Lh g 0 (M % 2) i t * Lh g 1 (M % 2) j e)
    --> ⊢ G✝ t e = ∑ i ∈ 𝐑 (NN g), ∑ j ∈ 𝐑 (NN g), G✝ (node g 0 i) (node g 1 j) * …
    rw [← q t e o, a]
    --> ⊢ ∑ i ∈ 𝐑 (NN g), ∑ j ∈ 𝐑 (NN g), F✝ (node g 0 i) (node g 1 j) * … = ∑ i ∈ 𝐑 (NN g), ∑ j ∈ 𝐑 (NN g), G✝ (node g 0 i) (node g 1 j) * (t * Lh g 0 (M % 2) i t * Lh g 1 (M % 2) j e)
    exact Finset.sum_congr rfl fun i hi => Finset.sum_congr rfl fun j hj => by rw [q _ _ (node_om hg (Finset.mem_range.1 hi) (Finset.mem_range.1 hj))]
def bs (a M n : ℕ) (c : ℕ → ℝ) (x : ℝ) : ℝ := sqa a x ^ M * ∑ j ∈ 𝐑 n, c j * x ^ (j + (1 - a) * M)
@[fun_prop] lemma bs_cont (a M n : ℕ) (c : ℕ → ℝ) : Continuous (bs a M n c) := by unfold bs sqa; /-> ⊢ Continuous fun x => √(1 - x ^ (a + 1)) ^ M * ∑ j ∈ 𝐑 n, c j * x ^ (j + (1 - a) * M) -/ fun_prop
@[fun_prop] lemma Lh_cont (g a p i : ℕ) : Continuous (Lh g a p i) := by unfold Lh Lp' sqa; /-> ⊢ Continuous fun x => (√(1 - x ^ (a + 1)) ^ p * ∑ k ∈ 𝐑 (NN g), Lc g a i k * x ^ k) / (pw g a i (1 - a) * sqp g a i p) -/ fun_prop
lemma isum (n : ℕ) {f : ℕ → ℝ → ℝ} (h : ∀ i, Continuous (f i)) (a b : ℝ) : ∫ x in a..b, ∑ i ∈ 𝐑 n, f i x = ∑ i ∈ 𝐑 n, ∫ x in a..b, f i x :=
  intervalIntegral.integral_finset_sum fun i _ => (h i).intervalIntegrable _ _
lemma Lam_int {a : ℕ} (ha : a < 2) (g M n i : ℕ) (c : ℕ → ℝ) : ∫ x in -(a:ℝ)..1, Lh g a (M % 2) i x * bs a M n c x = ∑ j ∈ 𝐑 n, c j * Lam0 g a M j i := by
  have mom : ∀ h k, Mom a h k = ∫ x in -(a:ℝ)..1, x ^ k * (1 - x ^ (a + 1)) ^ h := fun h k => by
    --> h k : ℕ  ⊢ Mom a h k = ∫ (x : ℝ) in -↑a..1, x ^ k * (1 - x ^ (a + 1)) ^ h
    have : ∀ x : ℝ, x ^ k * (1 - x ^ (a + 1)) ^ h = ∑ i ∈ 𝐑 (h + 1), h.choose i * (-1) ^ i * x ^ (k + (a + 1) * i) := fun x => by
      --> x : ℝ
      --> ⊢ x ^ k * (1 - x ^ (a + 1)) ^ h = ∑ i ∈ 𝐑 (h + 1), ↑(h.choose i) * (-1) ^ i * x ^ (k + (a + 1) * i)
      rw [sub_eq_neg_add, add_pow, Finset.mul_sum]; congr! 1; rw [neg_pow]; /-> a✝ : x✝ ∈ 𝐑 (h + 1)  ⊢ x ^ k * ((-1) ^ x✝ * (x ^ (a + 1)) ^ x✝ * 1 ^ (h - x✝) * ↑(h.choose x✝)) = ↑(h.choose x✝) * (-1) ^ x✝ * x ^ (k + (a + 1) * x✝) -/ ring
    simp only [this]; rw [isum _ (by fun_prop)]; /-> ⊢ Mom a h k = ∑ i ∈ 𝐑 (h + 1), ∫ (x : ℝ) in -↑a..1, ↑(h.choose i) * (-1) ^ i * x ^ (k + (a + 1) * i) -/ simp [Mom]
  rw [intervalIntegral.integral_congr (g := fun x => ∑ j ∈ 𝐑 n, c j * ((∑ k ∈ 𝐑 (NN g), Lc g a i k * (x ^ (k + j + (1 - a) * M) * (1 - x ^ (a + 1)) ^ ((M + 1) / 2))) / (pw g a i (1 - a) * sqp g a i (M % 2)))), isum _ (by fun_prop)]
  --> ⊢ ∑ i_1 ∈ 𝐑 n, ∫ (x : ℝ) in -↑a..1, c i_1 * ((∑ k ∈ 𝐑 (NN g), Lc g a i k * (x ^ (k + i_1 + (1 - a) * M) * (1 - x ^ (a + 1)) ^ ((M + 1) / 2))) / (pw g a i (1 - a) * sqp g a i (M % 2))) = ∑ j ∈ 𝐑 n, c j * Lam0 g a M j i
  · refine Finset.sum_congr rfl fun j _ => ?_
    --> j : ℕ;  x✝ : j ∈ 𝐑 n
    --> ⊢ ∫ (x : ℝ) in -↑a..1, c j * ((∑ k ∈ 𝐑 (NN g), Lc g a i k * (x ^ (k + j + (1 - a) * M) * (1 - x ^ (a + 1)) ^ ((M + 1) / 2))) / …) = c j * Lam0 g a M j i
    rw [intervalIntegral.integral_const_mul, intervalIntegral.integral_div, isum _ (by fun_prop)]
    --> ⊢ c j * ((∑ i_1 ∈ 𝐑 (NN g), ∫ (x : ℝ) in -↑a..1, Lc g a i i_1 * (x ^ (i_1 + j + (1 - a) * M) * (1 - x ^ (a + 1)) ^ ((M + 1) / 2))) / …) = c j * Lam0 g a M j i
    simp only [intervalIntegral.integral_const_mul, Lam0, mom]
  --> ⊢ EqOn (fun x => Lh g a (M % 2) i x * bs a M n c x) (fun x => ∑ j ∈ 𝐑 n, c j * ((∑ k ∈ 𝐑 (NN g), Lc g a i k * (x ^ (k + j + (1 - a) * M) * (1 - x ^ (a + 1)) ^ ((M + 1) / 2))) / (pw g a i (1 - a) * sqp g a i (M % 2)))) (uIcc (-↑a) 1)
  · intro x hx
    --> x : ℝ;  hx : x ∈ uIcc (-↑a) 1
    --> ⊢ (fun x => Lh g a (M % 2) i x * bs a M n c x) x = (fun x => ∑ j ∈ 𝐑 n, c j * ((∑ k ∈ 𝐑 (NN g), Lc g a i k * (x ^ (k + j + (1 - a) * M) * (1 - x ^ (a + 1)) ^ ((M + 1) / 2))) / (pw g a i (1 - a) * sqp g a i (M % 2)))) x
    have : 0 ≤ 1 - x ^ (a + 1) := by interval_cases a <;> simp at hx ⊢; /-> ha : 0 < 2;  mom : ∀ (h k : ℕ), Mom 0 h k = ∫ (x : ℝ) in -↑0..1, x ^ k * (1 - x ^ (0 + 1)) ^ h;  hx : 0 ≤ x ∧ x ≤ 1  ⊢ x ≤ 1 -/ exacts [hx.2, abs_le.2 hx]
    have : (1 - x ^ (a + 1)) ^ ((M + 1) / 2) = sqa a x ^ (M % 2) * sqa a x ^ M := by
      rw [← pow_add, show M % 2 + M = 2 * ((M + 1) / 2) by omega, pow_mul, sqa, sq_sqrt this]
    simp only [this, bs, Finset.mul_sum]; congr! 1
    --> a✝ : x✝ ∈ 𝐑 n
    --> ⊢ Lh g a (M % 2) i x * (sqa a x ^ M * (c x✝ * x ^ (x✝ + (1 - a) * M))) = c x✝ * ((∑ x_1 ∈ 𝐑 (NN g), Lc g a i x_1 * (x ^ (x_1 + x✝ + (1 - a) * M) * (sqa a x ^ (M % 2) * sqa a x ^ M))) / …)
    simp only [Lh, Lp', Finset.mul_sum, Finset.sum_div, Finset.sum_mul]; congr! 1; /-> a✝¹ : x✝¹ ∈ 𝐑 n;  a✝ : x✝ ∈ 𝐑 (NN g)  ⊢ sqa a x ^ (M % 2) * (Lc g a i x✝ * x ^ x✝) / … * (sqa a x ^ M * (c x✝¹ * x ^ (x✝¹ + (1 - a) * M))) = c x✝¹ * (Lc g a i x✝ * (x ^ (x✝ + x✝¹ + (1 - a) * M) * (sqa a x ^ (M % 2) * sqa a x ^ M)) / (pw g a i (1 - a) * sqp g a i (M % 2))) -/ ring
lemma Cl.quad {g : ℕ} (hg : g < 3) {M : ℕ} {F : Pf} (h : Cl M 1 (2 * NN g) (NN g - 1) F) (n n' : ℕ) (c c' : ℕ → ℝ) :
    HasI (fun t e => F t e / JJ t e * (t * bs 0 M n c t * bs 1 M n' c' e))
      (∑ i ∈ 𝐑 (NN g), ∑ j ∈ 𝐑 (NN g), F (node g 0 i) (node g 1 j) * ((∑ k ∈ 𝐑 n, c k * Lam0 g 0 M k i) * ∑ k ∈ 𝐑 n', c' k * Lam0 g 1 M k j)) := by
  refine (HasI.sum (NN g) fun i => HasI.sum (NN g) fun j => (HasI.sep (f := fun x => Lh g 0 (M % 2) i x * bs 0 M n c x) (g := fun x => Lh g 1 (M % 2) j x * bs 1 M n' c' x)
    (by fun_prop) (by fun_prop)).cmul (F (node g 0 i) (node g 1 j))).congr (fun t e o => ?_) (by simp [← Lam_int])
  --> t e : ℝ;  o : Om t e
  --> ⊢ ∑ i ∈ 𝐑 (NN g), ∑ i_1 ∈ 𝐑 (NN g), F (node g 0 i) (node g 1 i_1) * (Lh g 0 (M % 2) i t * bs 0 M n c t * (Lh g 1 (M % 2) i_1 e * bs 1 M n' c' e) * t ^ 2 / JJ t e) = …
  rw [h.interp hg o]; simp only [Finset.sum_div, Finset.sum_mul]; congr! 2; /-> a✝¹ : x✝¹ ∈ 𝐑 (NN g);  a✝ : x✝ ∈ 𝐑 (NN g)  ⊢ F (node g 0 x✝¹) (node g 1 x✝) * (Lh g 0 (M % 2) x✝¹ t * bs 0 M n c t * (Lh g 1 (M % 2) x✝ e * bs 1 M n' c' e) * t ^ 2 / JJ t e) = F (node g 0 x✝¹) (node g 1 x✝) * (t * Lh g 0 (M % 2) x✝¹ t * Lh g 1 (M % 2) x✝ e) / JJ t e * (t * bs 0 M n c t * bs 1 M n' c' e) -/ ring
lemma quad2 {F : Pf} (h : Cl 0 2 (2 * NN 2) (NN 2 - 1) fun t e => JJ t e * F t e) : HasI F (∑ i ∈ 𝐑 (NN 2), ∑ j ∈ 𝐑 (NN 2), Wk 2 i j * F (node 2 0 i) (node 2 1 j)) := by
  refine (Cl.quad (g := 2) (M := 0) (by simp) (h.mul (Cl.mon (m := 0) (g := -1) (τ := 0) (l := 0) 1 (-1) 0 0 (by simp))).mono 1 1 1 1).congr (fun t e o => ?_) ?_
  --> t e : ℝ;  o : Om t e
  --> ⊢ JJ t e * F t e * (1 * (t ^ (-1) * e ^ 0 * rho t e ^ 0)) / JJ t e * (t * bs 0 0 1 1 t * bs 1 0 1 1 e) = F t e
  · have := o.J; have := o.t0; simp [bs]; /-> this✝ : 0 < JJ t e;  this : 0 < t  ⊢ JJ t e * F t e * t⁻¹ / JJ t e * t = F t e -/ field_simp
  --> ⊢ ∑ i ∈ 𝐑 (NN 2), ∑ j ∈ 𝐑 (NN 2), JJ (node 2 0 i) (node 2 1 j) * F (node 2 0 i) (node 2 1 j) * (1 * (node 2 0 i ^ (-1) * node 2 1 j ^ 0 * rho (node 2 0 i) (node 2 1 j) ^ 0)) * ((∑ k ∈ 𝐑 1, 1 k * Lam0 2 0 0 k i) * ∑ k ∈ 𝐑 1, 1 k * Lam0 2 1 0 k j) = ∑ i ∈ 𝐑 (NN 2), …
  · refine Finset.sum_congr rfl fun i hi => Finset.sum_congr rfl fun j hj => ?_
    --> i : ℕ;  hi : i ∈ 𝐑 (NN 2);  j : ℕ;  hj : j ∈ 𝐑 (NN 2)
    --> ⊢ JJ (node 2 0 i) (node 2 1 j) * F (node 2 0 i) (node 2 1 j) * (1 * (node 2 0 i ^ (-1) * node 2 1 j ^ 0 * rho (node 2 0 i) (node 2 1 j) ^ 0)) * ((∑ k ∈ 𝐑 1, 1 k * Lam0 2 0 0 k i) * ∑ k ∈ 𝐑 1, 1 k * Lam0 2 1 0 k j) = Wk 2 i j * F (node 2 0 i) (node 2 1 j)
    simp [Wk, Finset.mem_range.1 hi, Finset.mem_range.1 hj, wq, Jf, JJ]; /-> ⊢ ((2 / node 2 0 i - 1) ^ 2 - node 2 1 j ^ 2) * F (node 2 0 i) (node 2 1 j) * (node 2 0 i)⁻¹ * (Lam0 2 0 0 0 i * Lam0 2 1 0 0 j) = Lam0 2 0 0 0 i * Lam0 2 1 0 0 j * (((2 / node 2 0 i - 1) ^ 2 - node 2 1 j ^ 2) / node 2 0 i) * F (node 2 0 i) (node 2 1 j) -/ ring
lemma quadS {kd : ℕ} (hk : kd = 1 ∨ kd = 3) {F : Pf} (h : Cl 0 1 (2 * NN (kd % 3)) (NN (kd % 3) - 1) fun t e => JJ t e ^ 2 * F t e) :
    HasI F (∑ i ∈ 𝐑 (NN (kd % 3)), ∑ j ∈ 𝐑 (NN (kd % 3)), Wk kd i j * F (node (kd % 3) 0 i) (node (kd % 3) 1 j)) := by
  set g := kd % 3 with hg
  --> ⊢ HasI F (∑ i ∈ 𝐑 (NN g), ∑ j ∈ 𝐑 (NN g), Wk kd i j * F (node g 0 i) (node g 1 j))
  refine (HasI.sum (NN g) fun i => HasI.sum (NN g) fun j => (HasI.sum (NN g) fun k => (HasI.sum (NN g) fun l => (mu_int k l).cmul (Lc g 1 j l)).cmul (Lc g 0 i k)).cmul
    (JJ (node g 0 i) (node g 1 j) ^ 2 * F (node g 0 i) (node g 1 j) / node g 0 i)).congr (fun t e o => ?_) ?_
  --> t e : ℝ;  o : Om t e
  --> ⊢ ∑ i ∈ 𝐑 (NN g), ∑ i_1 ∈ 𝐑 (NN g), JJ (node g 0 i) (node g 1 i_1) ^ 2 * F (node g 0 i) (node g 1 i_1) / node g 0 i * ∑ i_2 ∈ 𝐑 (NN g), Lc g 0 i i_2 * ∑ i ∈ 𝐑 (NN g), Lc g 1 i_1 i * (t ^ (i_2 + 1) * e ^ i / JJ t e ^ 2) = F t e
  · have J := o.J
    --> J : 0 < JJ t e
    rw [← mul_div_cancel_left₀ (F t e) (pow_pos J 2).ne', Cl.interp (M := 0) (by omega) h o]
    --> ⊢ … = (∑ i ∈ 𝐑 (NN g), ∑ j ∈ 𝐑 (NN g), JJ (node g 0 i) (node g 1 j) ^ 2 * F (node g 0 i) (node g 1 j) * (t * Lh g 0 (0 % 2) i t * Lh g 1 (0 % 2) j e)) / JJ t e ^ 2
    simp only [Finset.sum_div]; congr! 2 with i _ j _
    --> i : ℕ;  a✝¹ : i ∈ 𝐑 (NN g);  j : ℕ;  a✝ : j ∈ 𝐑 (NN g)
    --> ⊢ … / node g 0 i * ∑ i_1 ∈ 𝐑 (NN g), Lc g 0 i i_1 * ∑ i ∈ 𝐑 (NN g), Lc g 1 j i * (t ^ (i_1 + 1) * e ^ i / JJ t e ^ 2) = JJ (node g 0 i) (node g 1 j) ^ 2 * F (node g 0 i) (node g 1 j) * … / JJ t e ^ 2
    rw [show ∑ k ∈ 𝐑 (NN g), Lc g 0 i k * ∑ l ∈ 𝐑 (NN g), Lc g 1 j l * (t ^ (k + 1) * e ^ l / JJ t e ^ 2) = t / JJ t e ^ 2 * (Lp' g 0 i t * Lp' g 1 j e) by
      rw [Lp', Lp', Finset.sum_mul_sum]; simp only [Finset.mul_sum]; congr! 2; /-> a✝¹ : x✝¹ ∈ 𝐑 (NN g);  a✝ : x✝ ∈ 𝐑 (NN g)  ⊢ Lc g 0 i x✝¹ * (Lc g 1 j x✝ * (t ^ (x✝¹ + 1) * e ^ x✝ / JJ t e ^ 2)) = t / JJ t e ^ 2 * (Lc g 0 i x✝¹ * t ^ x✝¹ * (Lc g 1 j x✝ * e ^ x✝)) -/ ring]
    --> ⊢ … * (t / JJ t e ^ 2 * (Lp' g 0 i t * Lp' g 1 j e)) = …
    simp [Lh, pw, sqp]; /-> ⊢ … = … * (t * (Lp' g 0 i t / node g 0 i) * Lp' g 1 j e) / JJ t e ^ 2 -/ ring
  --> ⊢ ∑ i ∈ 𝐑 (NN g), ∑ i_1 ∈ 𝐑 (NN g), JJ (node g 0 i) (node g 1 i_1) ^ 2 * F (node g 0 i) (node g 1 i_1) / node g 0 i * ∑ i_2 ∈ 𝐑 (NN g), Lc g 0 i i_2 * ∑ i ∈ 𝐑 (NN g), Lc g 1 i_1 i * mu i_2 i = ∑ i ∈ 𝐑 (NN g), …
  · refine Finset.sum_congr rfl fun i hi => Finset.sum_congr rfl fun j hj => ?_
    --> i : ℕ;  hi : i ∈ 𝐑 (NN g);  j : ℕ;  hj : j ∈ 𝐑 (NN g)
    --> ⊢ JJ (node g 0 i) (node g 1 j) ^ 2 * F (node g 0 i) (node g 1 j) / node g 0 i * ∑ i_1 ∈ 𝐑 (NN g), Lc g 0 i i_1 * ∑ i ∈ 𝐑 (NN g), Lc g 1 j i * mu i_1 i = …
    simp [Wk, ← hg, Finset.mem_range.1 hi, Finset.mem_range.1 hj, ws1, Jf, JJ, show kd ≠ 0 by omega, show kd ≠ 2 by omega]; /-> ⊢ ((2 / node g 0 i - 1) ^ 2 - node g 1 j ^ 2) ^ 2 * F (node g 0 i) (node g 1 j) / node g 0 i * … = (∑ i_1 ∈ 𝐑 (NN g), Lc g 0 i i_1 * ∑ i ∈ 𝐑 (NN g), Lc g 1 j i * mu i_1 i) / node g 0 i * ((2 / node g 0 i - 1) ^ 2 - node g 1 j ^ 2) ^ 2 * F (node g 0 i) (node g 1 j) -/ ring

def Ut (M l K : ℕ) (t : ℝ) : ℝ := t * bs 0 M (K + 1) (rc M l K) t
def Ue (M l : ℕ) (e : ℝ) : ℝ := bs 1 M (l + 1) (ec M l) e
def UP (M l K : ℕ) (t e : ℝ) : ℝ := (∑ j ∈ 𝐑 (K + 1), rc M l K j * t ^ (j + (2 * M + 1))) * ∑ j ∈ 𝐑 (l + 1), ec M l j * e ^ j
lemma U_eq {t : ℝ} (h : 0 < t) (M l K : ℕ) (e : ℝ) : Ut M l K t * Ue M l e = rho t e ^ M * ((2 / 3) ^ M * UP M l K t e) := by
  have : ∑ j ∈ 𝐑 (K + 1), rc M l K j * t ^ (j + (2 * M + 1)) = t ^ M * t * ∑ j ∈ 𝐑 (K + 1), rc M l K j * t ^ (j + M) := by rw [Finset.mul_sum]; congr! 1; /-> a✝ : x✝ ∈ 𝐑 (K + 1)  ⊢ rc M l K x✝ * t ^ (x✝ + (2 * M + 1)) = t ^ M * t * (rc M l K x✝ * t ^ (x✝ + M)) -/ ring
  simp only [Ut, Ue, UP, bs, this, rho_sq, mul_pow, div_pow, Nat.sub_self, Nat.sub_zero, one_mul, zero_mul, add_zero]; /-> ⊢ t * (sqa 0 t ^ M * ∑ x ∈ 𝐑 (K + 1), rc M l K x * t ^ (x + M)) * (sqa 1 e ^ M * ∑ x ∈ 𝐑 (l + 1), ec M l x * e ^ x) = 3 ^ M / 2 ^ M * sqa 0 t ^ M / t ^ M * sqa 1 e ^ M * (2 ^ M / 3 ^ M * ((t ^ M * t * ∑ x ∈ 𝐑 (K + 1), rc M l K x * t ^ (x + M)) * ∑ x ∈ 𝐑 (l + 1), ec M l x * e ^ x)) -/ field_simp
lemma rc_lo {M l K j : ℕ} (h : rc M l K j ≠ 0) : l ≤ j := by
  by_contra! k; apply h; rw [rc]; /-> k : j < l  ⊢ (if K < j then 0 else if j ≤ l then if j = l then 1 else 0 else rc M l K (j - 1) * (BB M (j - 1) - BB M K) / ↑((j - l) * (j + l + 2 * M + 1))) = 0 -/ simp [k.le, k.ne]
lemma rc_top {M l K : ℕ} (j : ℕ) (h : l ≤ j) : j ≤ K → rc M l K j ≠ 0 := by
  induction j, h using Nat.le_induction with
  --> ⊢ l ≤ K → rc M l K l ≠ 0
  | base => intro h; rw [rc]; /-> h : l ≤ K  ⊢ (if K < l then 0 else if l ≤ l then if l = l then 1 else 0 else rc M l K (l - 1) * (BB M (l - 1) - BB M K) / ↑((l - l) * (l + l + 2 * M + 1))) ≠ 0 -/ simp [h]
  | succ j h ih =>
    --> ih : j ≤ K → rc M l K j ≠ 0  ⊢ j + 1 ≤ K → rc M l K (j + 1) ≠ 0
    intro k; rw [rc, if_neg (by omega), if_neg (by omega)]
    --> k : j + 1 ≤ K
    --> ⊢ rc M l K (j + 1 - 1) * (BB M (j + 1 - 1) - BB M K) / ↑((j + 1 - l) * (j + 1 + l + 2 * M + 1)) ≠ 0
    refine div_ne_zero (mul_ne_zero (ih (by omega)) (sub_neg.2 ?_).ne) (Nat.cast_ne_zero.2 (Nat.mul_ne_zero (by omega) (by omega)))
    --> ⊢ BB M (j + 1 - 1) < BB M K
    unfold BB; /-> ⊢ ↑((j + 1 - 1 + 2 * M + 1) * (j + 1 - 1 + M + 1)) < ↑((K + 2 * M + 1) * (K + M + 1)) -/ exact Nat.cast_lt.2 (Nat.mul_lt_mul'' (by omega) (by omega))
lemma ec_ne (M l j : ℕ) : ec M l j ≠ 0 ↔ j ≤ l ∧ j % 2 = l % 2 := by
  induction j using Nat.strong_induction_on with
  | _ j ih =>
    --> ih : ∀ m < j, ec M l m ≠ 0 ↔ m ≤ l ∧ m % 2 = l % 2
    rw [ec]; split_ifs with a b c
    --> a : l < j  ⊢ 0 ≠ 0 ↔ j ≤ l ∧ j % 2 = l % 2
    · simp; /-> ⊢ j ≤ l → ¬j % 2 = l % 2 -/ omega
    --> a : ¬l < j;  b : j < 2;  c : j = l % 2  ⊢ 1 ≠ 0 ↔ j ≤ l ∧ j % 2 = l % 2
    · simp; /-> ⊢ j ≤ l ∧ j % 2 = l % 2 -/ omega
    --> a : ¬l < j;  b : j < 2;  c : ¬j = l % 2  ⊢ 0 ≠ 0 ↔ j ≤ l ∧ j % 2 = l % 2
    · simp; omega
    --> a : ¬l < j;  b : ¬j < 2
    --> ⊢ ec M l (j - 2) * (↑((j - 2) * (j - 2 + 2 * M + 1)) - ↑(l * (l + 2 * M + 1))) / ↑(j * (j - 1)) ≠ 0 ↔ j ≤ l ∧ j % 2 = l % 2
    · rw [div_ne_zero_iff, mul_ne_zero_iff, ih _ (by omega), and_iff_left (Nat.cast_ne_zero.2 (Nat.mul_ne_zero (by omega) (by omega))),
        and_iff_left (sub_neg.2 (Nat.cast_lt.2 (Nat.mul_lt_mul'' (by omega) (by omega)))).ne]; /-> ⊢ j - 2 ≤ l ∧ (j - 2) % 2 = l % 2 ↔ j ≤ l ∧ j % 2 = l % 2 -/ omega
lemma rc_eq {M l K : ℕ} (h : l ≤ K) (t : ℝ) : ∑ j ∈ 𝐑 (K + 1), rc M l K j * tf 2 M (j + (2 * M + 1)) t =
    (l * (l + 2 * M + 1) - BB M K * t) * ∑ j ∈ 𝐑 (K + 1), rc M l K j * t ^ (j + (2 * M + 1)) := by
  let T := fun j : ℕ => rc M l K j * (((j:ℝ) - l) * (j + l + 2 * M + 1)) * t ^ (j + (2 * M + 1))
  have z : ∀ j ≤ l, rc M l K j * (((j:ℝ) - l) * (j + l + 2 * M + 1)) = 0 := fun j hj => by
    --> j : ℕ;  hj : j ≤ l  ⊢ rc M l K j * ((↑j - ↑l) * (↑j + ↑l + 2 * ↑M + 1)) = 0
    by_cases k : rc M l K j = 0; simp [k]; /-> k : ¬rc M l K j = 0 -/ simp [le_antisymm hj (rc_lo k)]
  have top : rc M l K (K + 1) = 0 := by rw [rc]; /-> ⊢ (if K < K + 1 then 0 else if K + 1 ≤ l then if K + 1 = l then 1 else 0 else rc M l K (K + 1 - 1) * (BB M (K + 1 - 1) - BB M K) / ↑((K + 1 - l) * (K + 1 + l + 2 * M + 1))) = 0 -/ simp
  have := Finset.sum_range_sub' T (K + 1)
  --> this : ∑ i ∈ 𝐑 (K + 1), (T i - T (i + 1)) = T 0 - T (K + 1)
  rw [show T 0 - T (K + 1) = 0 by simp only [T, z 0 (by simp), top]; simp] at this
  --> this : ∑ i ∈ 𝐑 (K + 1), (T i - T (i + 1)) = 0
  rw [← sub_eq_zero, ← this, Finset.mul_sum, ← Finset.sum_sub_distrib]
  --> ⊢ ∑ x ∈ 𝐑 (K + 1), (rc M l K x * tf 2 M (x + (2 * M + 1)) t - … * (rc M l K x * t ^ (x + (2 * M + 1)))) = ∑ i ∈ 𝐑 (K + 1), (T i - T (i + 1))
  refine Finset.sum_congr rfl fun j hj => ?_
  --> j : ℕ;  hj : j ∈ 𝐑 (K + 1)
  --> ⊢ rc M l K j * tf 2 M (j + (2 * M + 1)) t - … * (rc M l K j * t ^ (j + (2 * M + 1))) = T j - T (j + 1)
  have : rc M l K (j + 1) * ((((j + 1 : ℕ):ℝ) - l) * ((j + 1 : ℕ) + l + 2 * M + 1)) = rc M l K j * (BB M j - BB M K) := by
    by_cases a : j = K; /-> a : j = K -/ simp [a, top]
    --> a : ¬j = K
    by_cases b : j < l; rw [z _ b, not_not.1 (mt rc_lo (not_le.2 b))]; /-> b : j < l  ⊢ 0 = 0 * (BB M j - BB M K) -/ simp
    --> b : ¬j < l
    simp at hj
    --> hj : j ≤ K
    rw [rc, if_neg (by omega), if_neg (by omega), Nat.cast_mul, Nat.cast_sub (by omega)]
    --> ⊢ rc M l K (j + 1 - 1) * (BB M (j + 1 - 1) - BB M K) / ((↑(j + 1) - ↑l) * ↑(j + 1 + l + 2 * M + 1)) * … = rc M l K j * (BB M j - BB M K)
    have : (l:ℝ) ≤ j := by exact_mod_cast not_lt.1 b
    have : 0 < (j:ℝ) + 1 - l := by linarith
    simp; /-> ⊢ rc M l K j * (BB M j - BB M K) / ((↑j + 1 - ↑l) * (↑j + 1 + ↑l + 2 * ↑M + 1)) * ((↑j + 1 - ↑l) * (↑j + 1 + ↑l + 2 * ↑M + 1)) = rc M l K j * (BB M j - BB M K) -/ field_simp
  simp only [T, this]; simp [tf, BB]; /-> ⊢ rc M l K j * ((↑j + (2 * ↑M + 1)) * (↑j + (2 * ↑M + 1) - 2 * ↑M - 1 - (↑j + (2 * ↑M + 1) - ↑M) * t) * t ^ (j + (2 * M + 1))) - (↑l * (↑l + 2 * ↑M + 1) - (↑K + 2 * ↑M + 1) * (↑K + ↑M + 1) * t) * … = rc M l K j * ((↑j - ↑l) * (↑j + ↑l + 2 * ↑M + 1)) * t ^ (j + (2 * M + 1)) - rc M l K j * ((↑j + 2 * ↑M + 1) * (↑j + ↑M + 1) - (↑K + 2 * ↑M + 1) * (↑K + ↑M + 1)) * t ^ (j + 1 + (2 * M + 1)) -/ ring
lemma ec_eq (M l : ℕ) (e : ℝ) : ∑ j ∈ 𝐑 (l + 1), ec M l j * ef 2 M j e = -(l * (l + 2 * M + 1)) * ∑ j ∈ 𝐑 (l + 1), ec M l j * e ^ j := by
  let T := fun j : ℕ => ec M l j * ((j:ℝ) * (j - 1)) * e ^ (j - 2)
  have z : ∀ j, ¬(j ≤ l ∧ j % 2 = l % 2) → ec M l j = 0 := fun j h => not_not.1 (mt (ec_ne M l j).1 h)
  have := Finset.sum_range_sub' (fun j => T j + T (j + 1)) (l + 1)
  --> this : ∑ i ∈ 𝐑 (l + 1), (T i + T (i + 1) - (T (i + 1) + T (i + 1 + 1))) = T 0 + T (0 + 1) - (T (l + 1) + T (l + 1 + 1))
  rw [show T 0 + T (0 + 1) - (T (l + 1) + T (l + 1 + 1)) = 0 by simp [T, z (l + 1) (by omega), z (l + 1 + 1) (by omega)]] at this
  --> this : ∑ i ∈ 𝐑 (l + 1), (T i + T (i + 1) - (T (i + 1) + T (i + 1 + 1))) = 0
  rw [← sub_eq_zero, ← this, Finset.mul_sum, ← Finset.sum_sub_distrib]
  --> ⊢ ∑ x ∈ 𝐑 (l + 1), (ec M l x * ef 2 M x e - -(↑l * (↑l + 2 * ↑M + 1)) * (ec M l x * e ^ x)) = ∑ i ∈ 𝐑 (l + 1), (T i + T (i + 1) - (T (i + 1) + T (i + 1 + 1)))
  refine Finset.sum_congr rfl fun j hj => ?_
  --> j : ℕ;  hj : j ∈ 𝐑 (l + 1)
  --> ⊢ ec M l j * ef 2 M j e - -(↑l * (↑l + 2 * ↑M + 1)) * (ec M l j * e ^ j) = T j + T (j + 1) - (T (j + 1) + T (j + 1 + 1))
  have : ec M l (j + 1 + 1) * (((j + 1 + 1 : ℕ):ℝ) * ((j + 1 + 1 : ℕ) - 1)) = ec M l j * (j * (j + 2 * M + 1) - l * (l + 2 * M + 1)) := by
    by_cases a : j = l; /-> a : j = l -/ simp [a, z (l + 1 + 1) (by omega)]
    --> a : ¬j = l
    by_cases b : l < j + 2; /-> b : l < j + 2 -/ simp [z (j + 1 + 1) (by omega), z j (by omega)]
    --> b : ¬l < j + 2
    rw [ec, if_neg (by omega), if_neg (by omega)]; simp; /-> ⊢ … / ((↑j + 1 + 1) * (↑j + 1)) * ((↑j + 1 + 1) * (↑j + 1)) = ec M l j * (↑j * (↑j + 2 * ↑M + 1) - ↑l * (↑l + 2 * ↑M + 1)) -/ field_simp
  simp only [T, this]; simp [ef]; /-> ⊢ ec M l j * (↑j * ((↑j - 1) * e ^ (j - 2) - (↑j + 2 * ↑M + 1) * e ^ j)) + ↑l * (↑l + 2 * ↑M + 1) * (ec M l j * e ^ j) = ec M l j * (↑j * (↑j - 1)) * e ^ (j - 2) + ec M l (j + 1) * ((↑j + 1) * ↑j) * e ^ (j - 1) - (ec M l (j + 1) * ((↑j + 1) * ↑j) * e ^ (j - 1) + ec M l j * (↑j * (↑j + 2 * ↑M + 1) - ↑l * (↑l + 2 * ↑M + 1)) * e ^ j) -/ ring
lemma U_jet {M l K : ℕ} (h : l ≤ K) (y : Space) : ∃ G, Jet y wt wt (ax M fun t e => Ut M l K t * Ue M l e) G
    fun x => (-16 / 9 * BB M K : ℝ) * ax M (fun t e => t * (Ut M l K t * Ue M l e) / JJ t e) x := by
  have := Jet.cmul (SJ.sum (𝐑 (K + 1)) (rc M l K) fun j _ hj => SJ.sum (𝐑 (l + 1)) (ec M l) fun i hi _ =>
    SJ.mon (y := y) M (j + (2 * M + 1)) i 1 (by have := rc_lo hj; simp at hi; omega)) ((2 / 3) ^ M)
  refine ⟨_, (this.weq fun _ _ => pow_one _).congr fun x hx => ⟨?_, fun _ => rfl, ?_⟩⟩
  --> x : Space;  hx : good y x
  --> ⊢ ax (↑M) (fun t e => Ut M l K t * Ue M l e) x = (2 / 3) ^ M * (ze x ^ M * ↑((fun t e => ∑ k ∈ 𝐑 (K + 1), rc M l K k * ∑ k_1 ∈ 𝐑 (l + 1), ec M l k_1 * (tf 0 M (k + (2 * M + 1)) t * ef 0 M k_1 e)) (tt x) (et x)))
  all_goals
    have s : ∀ a b : ℕ → ℝ, ∑ j ∈ 𝐑 (K + 1), rc M l K j * ∑ i ∈ 𝐑 (l + 1), ec M l i * (a j * b i) = (∑ j ∈ 𝐑 (K + 1), rc M l K j * a j) * ∑ i ∈ 𝐑 (l + 1), ec M l i * b i := fun a b => by
      rw [Finset.sum_mul_sum]; simp only [Finset.mul_sum]; congr! 2; ring
  --> s : ∀ (a b : ℕ → ℝ), ∑ j ∈ 𝐑 (K + 1), rc M l K j * ∑ i ∈ 𝐑 (l + 1), ec M l i * (a j * b i) = (∑ j ∈ 𝐑 (K + 1), rc M l K j * a j) * ∑ i ∈ 𝐑 (l + 1), ec M l i * b i
  · rw [ax_congr fun t e o => U_eq o.t0 M l K e, ax_nat hx.1]; simp only [s]; simp [UP, tf, ef]; /-> ⊢ ze x ^ M * ((2 / 3) ^ M * ((∑ x_1 ∈ 𝐑 (K + 1), ↑(rc M l K x_1) * ↑(tt x) ^ (x_1 + (2 * M + 1))) * ∑ x_1 ∈ 𝐑 (l + 1), ↑(ec M l x_1) * ↑(et x) ^ x_1)) = (2 / 3) ^ M * (ze x ^ M * ((∑ x_1 ∈ 𝐑 (K + 1), ↑(rc M l K x_1) * ↑(tt x) ^ (x_1 + (2 * M + 1))) * ∑ x_1 ∈ 𝐑 (l + 1), ↑(ec M l x_1) * ↑(et x) ^ x_1)) -/ ring
  --> s : ∀ (a b : ℕ → ℝ), ∑ j ∈ 𝐑 (K + 1), rc M l K j * ∑ i ∈ 𝐑 (l + 1), ec M l i * (a j * b i) = (∑ j ∈ 𝐑 (K + 1), rc M l K j * a j) * ∑ i ∈ 𝐑 (l + 1), ec M l i * b i
  --> ⊢ ↑(-16 / 9 * BB M K) * ax (↑M) (fun t e => t * (Ut M l K t * Ue M l e) / JJ t e) x = (2 / 3) ^ M * (ze x ^ M * ↑(16 / 9 * (fun t e => ∑ k ∈ 𝐑 (K + 1), rc M l K k * ∑ k_1 ∈ 𝐑 (l + 1), ec M l k_1 * (tf 2 M (k + (2 * M + 1)) t * ef 0 M k_1 e + tf 0 M (k + (2 * M + 1)) t * ef 2 M k_1 e)) (tt x) (et x) / JJ (tt x) (et x)))
  · rw [ax_congr (G := fun t e => rho t e ^ M * ((2 / 3) ^ M * UP M l K t e * t / JJ t e)) fun t e o => by rw [U_eq o.t0]; ring, ax_nat hx.1]
    --> ⊢ ↑(-16 / 9 * BB M K) * (ze x ^ M * ↑((2 / 3) ^ M * UP M l K (tt x) (et x) * tt x / JJ (tt x) (et x))) = …
    simp only [mul_add (ec _ _ _), mul_add (rc _ _ _ _), Finset.sum_add_distrib, s, rc_eq h, ec_eq]; simp [UP, tf, ef]; ring
lemma U_cl (M l K : ℕ) : Cl M 1 (2 * K + 3 * M + 2) (l + M) fun t e => Ut M l K t * Ue M l e :=
  ((Cl.sum (K + 1) fun j hj => Cl.sum (l + 1) fun i hi => Cl.mon' (rc M l K j * ec M l i) (j + (2 * M + 1)) i M fun h => by
    --> ⊢ -↑M ≤ ↑M ∧ ↑M ≤ ↑M ∧ (↑M - ↑M) % 2 = 0 ∧ 1 + ↑i + 2 * ↑M ≤ ↑(j + (2 * M + 1)) ∧ 2 * ↑(j + (2 * M + 1)) - ↑M ≤ 2 * ↑K + 3 * ↑M + 2 ∧ ↑i + ↑M ≤ ↑l + ↑M
    have := rc_lo (left_ne_zero_of_mul h); omega).cmul ((2 / 3) ^ M)).congr fun t e o => by
    --> ⊢ (2 / 3) ^ M * ∑ i ∈ 𝐑 (K + 1), ∑ i_1 ∈ 𝐑 (l + 1), rc M l K i * ec M l i_1 * (t ^ (i + (2 * M + 1)) * e ^ i_1 * rho t e ^ M) = Ut M l K t * Ue M l e
    rw [U_eq o.t0, UP, Finset.sum_mul_sum]; simp only [Finset.mul_sum]; congr! 2; /-> a✝¹ : x✝¹ ∈ 𝐑 (K + 1);  a✝ : x✝ ∈ 𝐑 (l + 1)  ⊢ (2 / 3) ^ M * (rc M l K x✝¹ * ec M l x✝ * (t ^ (x✝¹ + (2 * M + 1)) * e ^ x✝ * rho t e ^ M)) = rho t e ^ M * ((2 / 3) ^ M * (rc M l K x✝¹ * t ^ (x✝¹ + (2 * M + 1)) * (ec M l x✝ * e ^ x✝))) -/ ring
omit fa in
lemma Jet.cj {y : Space} {u g : Space → ℝ} {f L : Space → ℂ} {G : Fin 3 → Space → ℂ} (h : Jet y u g f G L) :
    Jet y u g (fun x => conj (f x)) (fun i x => conj (G i x)) fun x => conj (L x) := by
  obtain ⟨f0, a, b, j, q⟩ := h
  --> f0 : Space → ℂ;  a b : Fin 3 → Space → ℂ;  j : ∀ (i : Fin 3), J1 y i u g f0 (a i) (b i)
  --> q : ∀ (x : Space), good y x → f x = f0 x ∧ (∀ (i : Fin 3), G i x = a i x) ∧ L x = ∑ i, b i x
  refine ⟨fun x => conj (f0 x), fun i x => conj (a i x), fun i x => conj (b i x), fun i => ?_, fun x hx => by simp [q x hx]⟩
  --> i : Fin 3
  --> ⊢ J1 y i u g (fun x => (starRingEnd ℂ) (f0 x)) ((fun i x => (starRingEnd ℂ) (a i x)) i) ((fun i x => (starRingEnd ℂ) (b i x)) i)
  obtain ⟨m0, m1, m2, d1, d2, o0, o1, o2, ou⟩ := j i
  --> m0 : Measurable f0;  m1 : Measurable (a i);  m2 : Measurable (b i);  d1 : LD y i f0 (a i)
  --> d2 : LD y i (a i) (b i);  o0 : f0 =O[gd y] g;  o1 : a i =O[gd y] fun x => g x * u x
  --> o2 : b i =O[gd y] fun x => g x * u x * sg y x;  ou : u =O[gd y] sg y
  have O : ∀ f : Space → ℂ, (fun x => conj (f x)) =O[gd y] f := fun f => isBigO_of_le _ (by simp)
  exact ⟨by fun_prop, by fun_prop, by fun_prop, fun x s h => (d1 x s h).star, fun x s h => (d2 x s h).star, (O _).trans o0, (O _).trans o1, (O _).trans o2, ou⟩
def QQ (M l K : ℕ) (S : Pf) : ℝ := ∑ i ∈ 𝐑 D, (∑ j ∈ 𝐑 D, S (node 0 0 i) (node 0 1 j) * rs M l j) * rt M l K i
lemma Cl.QQ {M l K : ℕ} {S : Pf} (h : Cl M 1 (2 * D) (D - 1) S) (a : l ≤ K) (b : K < nK M 0) : HasI (fun t e => S t e / JJ t e * (Ut M l K t * Ue M l e)) (QQ M l K S) := by
  refine (Cl.quad (g := 0) (by simp) (NN0 ▸ h) _ _ _ _).congr (fun _ _ _ => rfl) ?_
  --> ⊢ ∑ i ∈ 𝐑 (NN 0), ∑ j ∈ 𝐑 (NN 0), S (node 0 0 i) (node 0 1 j) * ((∑ k ∈ 𝐑 (K + 1), rc M l K k * Lam0 0 0 M k i) * ∑ k ∈ 𝐑 (l + 1), ec M l k * Lam0 0 1 M k j) = LG.QQ M l K S
  rw [LG.QQ, NN0]; congr! 1; rw [Finset.sum_mul]; congr! 1
  --> a✝¹ : x✝¹ ∈ 𝐑 D;  a✝ : x✝ ∈ 𝐑 D
  --> ⊢ S (node 0 0 x✝¹) (node 0 1 x✝) * ((∑ k ∈ 𝐑 (K + 1), rc M l K k * Lam0 0 0 M k x✝¹) * ∑ k ∈ 𝐑 (l + 1), ec M l k * Lam0 0 1 M k x✝) = S (node 0 0 x✝¹) (node 0 1 x✝) * rs M l x✝ * rt M l K x✝¹
  rw [rt, if_pos ⟨a, by unfold nK at b; omega⟩, rs]; simp only [Lam]; /-> ⊢ … = (S (node 0 0 x✝¹) (node 0 1 x✝) * ∑ k ∈ 𝐑 (l + 1), ec M l k * Lam0 0 1 M k x✝) * ∑ k ∈ 𝐑 (K + 1), rc M l K k * Lam0 0 0 M k x✝¹ -/ ring
lemma tU_cl {M l K : ℕ} (a : l ≤ K) (b : K < nK M 0) : Cl M 1 (2 * D) (D - 1) fun t e => t * (Ut M l K t * Ue M l e) := by
  unfold nK at b
  --> b : K < (2 * D - 2 - 3 * M) / 2 - 0
  exact Cl.congr ((Cl.mon (m := 0) (g := 1) (τ := 2) (l := 0) 1 1 0 0 (by simp)).mul (U_cl M l K)).mono (by simp)
lemma vt_eq (g M l K i : ℕ) : vt g M l K i = Ut M l K (node g 0 i) := by
  simp only [vt, Ut, bs, sqp, pw, Finset.mul_sum]; congr! 1; simp; /-> a✝ : x✝ ∈ 𝐑 (K + 1)  ⊢ sqa 0 (node g 0 i) ^ M * (rc M l K x✝ * node g 0 i ^ (x✝ + M + 1)) = node g 0 i * (sqa 0 (node g 0 i) ^ M * (rc M l K x✝ * node g 0 i ^ (x✝ + M))) -/ ring
lemma ve_eq (g M l i : ℕ) : ve g M l i = Ue M l (node g 1 i) := by simp [ve, Ue, bs, sqp, pw]
lemma U_orth {M l K l' K' : ℕ} (a : l ≤ K) (b : K < nK M 0) (a' : l' ≤ K') (b' : K' < nK M 0) (ne : l' ≠ l ∨ K' ≠ K) :
    QQ M l' K' (fun t e => t * (Ut M l K t * Ue M l e)) = 0 := by
  have sp : ∀ l K l' K', HasI (fun t e => t * (Ut M l K t * Ue M l e) / JJ t e * (Ut M l' K' t * Ue M l' e))
      ((∫ t in (0:ℝ)..1, t * bs 0 M (K + 1) (rc M l K) t * bs 0 M (K' + 1) (rc M l' K') t) * ∫ e in (-1:ℝ)..1, Ue M l e * Ue M l' e) := fun l K l' K' =>
    (HasI.sep (by fun_prop) (by unfold Ue; fun_prop)).congr (fun t e _ => by unfold Ut; ring) rfl
  have gr : ∀ {K K'}, l ≤ K → l' ≤ K' → K' ≠ K → I0 (fun t e => t * (Ut M l K t * Ue M l e) / JJ t e * (Ut M l' K' t * Ue M l' e)) = 0 := fun {K K'} a a' ne => by
    --> a✝ : l ≤ K✝;  b : K✝ < nK M 0;  a'✝ : l' ≤ K'✝;  b' : K'✝ < nK M 0;  ne✝ : l' ≠ l ∨ K'✝ ≠ K✝
    --> ne : K' ≠ K  ⊢ (I0 fun t e => t * (Ut M l K t * Ue M l e) / JJ t e * (Ut M l' K' t * Ue M l' e)) = 0
    obtain ⟨G, j⟩ := U_jet (M := M) a 0; obtain ⟨G', k⟩ := U_jet (M := M) a' 0
    --> G : Fin 3 → Space → ℂ
    --> j : Jet 0 wt wt (ax ↑M fun t e => Ut M l K t * Ue M l e) G fun x => ↑(-16 / 9 * BB M K) * ax (↑M) (fun t e => t * (Ut M l K t * Ue M l e) / JJ t e) x
    --> G' : Fin 3 → Space → ℂ
    --> k : Jet 0 wt wt (ax ↑M fun t e => Ut M l' K' t * Ue M l' e) G' fun x => ↑(-16 / 9 * BB M K') * ax (↑M) (fun t e => t * (Ut M l' K' t * Ue M l' e) / JJ t e) x
    have o := (Or' (y := 0) fun x => wt x ^ 2).mul O_wt
    --> o : (fun x => wt x ^ 2 * wt x) =O[gd 0] fun x => wt x ^ 2 * sg 0 x
    have := j.green2 k.cj ((o.mul O_wt).congr_left fun _ => by ring) ((j.bd.norm_left.mul (Or' _)).trans (o.congr_left fun _ => by ring)) ((k.cj.bd.norm_left.mul (Or' _)).trans (o.congr_left fun _ => by ring))
    --> this : ∫ (x : Space), (starRingEnd ℂ) (ax (↑M) (fun t e => Ut M l' K' t * Ue M l' e) x) * (↑(-16 / 9 * BB M K) * ax (↑M) (fun t e => t * (Ut M l K t * Ue M l e) / JJ t e) x) - ax (↑M) (fun t e => Ut M l K t * Ue M l e) x * (starRingEnd ℂ) (↑(-16 / 9 * BB M K') * ax (↑M) (fun t e => t * (Ut M l' K' t * Ue M l' e) / JJ t e) x) = 0
    have B : BB M K' - BB M K ≠ 0 := sub_ne_zero.2 ((StrictMono.injective (f := BB M) fun a b h => Nat.cast_lt.2 (Nat.mul_lt_mul'' (by omega) (by omega))).ne ne)
    rw [integral_congr_ae (g := fun x => (16 / 9 * (BB M K' - BB M K) : ℝ) * ax 0 (fun t e => t * (Ut M l K t * Ue M l e) / JJ t e * (Ut M l' K' t * Ue M l' e)) x)
      (ae_off.mono fun x hx => by have := hx.ph0; simp only [map_mul, Complex.conj_ofReal, ax_conj]; simp [ax, hx]; field_simp; ring), integral_const_mul, ax_int0, ← Complex.ofReal_mul, Complex.ofReal_eq_zero] at this
    --> this : (16 / 9 * (BB M K' - BB M K) * I0 fun t e => … * (Ut M l' K' t * Ue M l' e)) = 0
    simpa [B] using this
  apply mul_left_cancel₀ cI_pos.ne'; rw [← ((tU_cl a b).QQ a' b').2, mul_zero]
  --> ⊢ (I0 fun t e => t * (Ut M l K t * Ue M l e) / JJ t e * (Ut M l' K' t * Ue M l' e)) = 0
  rcases ne with ne | ne; swap; /-> ne : K' ≠ K -/ exact gr a a' ne
  --> ne : l' ≠ l
  have := gr le_rfl le_rfl ne
  --> this : (I0 fun t e => t * (Ut M l l t * Ue M l e) / JJ t e * (Ut M l' l' t * Ue M l' e)) = 0
  rw [(sp _ _ _ _).2] at this ⊢
  --> this : cI * ((∫ (t : ℝ) in 0..1, t * bs 0 M (l + 1) (rc M l l) t * bs 0 M (l' + 1) (rc M l' l') t) * ∫ (e : ℝ) in -1..1, Ue M l e * Ue M l' e) = 0
  --> ⊢ cI * ((∫ (t : ℝ) in 0..1, t * bs 0 M (K + 1) (rc M l K) t * bs 0 M (K' + 1) (rc M l' K') t) * ∫ (e : ℝ) in -1..1, Ue M l e * Ue M l' e) = 0
  have e : ∀ l t, bs 0 M (l + 1) (rc M l l) t = sqa 0 t ^ M * t ^ (l + M) := fun l t => by
    --> a : l✝ ≤ K
    --> gr : ∀ {K K' : ℕ}, l✝ ≤ K → l' ≤ K' → K' ≠ K → (I0 fun t e => t * (Ut M l✝ K t * Ue M l✝ e) / JJ t e * (Ut M l' K' t * Ue M l' e)) = 0
    --> ne : l' ≠ l✝
    --> this : cI * ((∫ (t : ℝ) in 0..1, t * bs 0 M (l✝ + 1) (rc M l✝ l✝) t * bs 0 M (l' + 1) (rc M l' l') t) * ∫ (e : ℝ) in -1..1, Ue M l✝ e * Ue M l' e) = 0
    --> t : ℝ  ⊢ bs 0 M (l + 1) (rc M l l) t = sqa 0 t ^ M * t ^ (l + M)
    rw [bs, Finset.sum_range_succ, Finset.sum_eq_zero fun j hj => by rw [not_not.1 (mt rc_lo (by simpa using hj))]; simp, rc]; /-> ⊢ sqa 0 t ^ M * (0 + (if l < l then 0 else if l ≤ l then if l = l then 1 else 0 else rc M l l (l - 1) * (BB M (l - 1) - BB M l) / ↑((l - l) * (l + l + 2 * M + 1))) * t ^ (l + (1 - 0) * M)) = sqa 0 t ^ M * t ^ (l + M) -/ simp
  have p : 0 < ∫ t in (0:ℝ)..1, t * bs 0 M (l + 1) (rc M l l) t * bs 0 M (l' + 1) (rc M l' l') t :=
    intervalIntegral.intervalIntegral_pos_of_pos_on (Continuous.intervalIntegrable (by fun_prop) _ _) (fun t h => by
      --> t : ℝ;  h : t ∈ Ioo 0 1  ⊢ 0 < t * bs 0 M (l + 1) (rc M l l) t * bs 0 M (l' + 1) (rc M l' l') t
      have := h.1; have := sub_pos.2 h.2; simp only [e, sqa, zero_add, pow_one]; positivity) one_pos
  simp only [mul_eq_zero, cI_pos.ne', p.ne', false_or] at this; /-> this : ∫ (e : ℝ) in -1..1, Ue M l e * Ue M l' e = 0 -/ simp [this]
def syn (a : ℕ → ℕ → ℕ → ℝ) (b : ℕ → ℕ → ℝ) (M : ℕ) (S : Pf) : ℝ :=
  ∑ l ∈ 𝐑 (nK M 0), (∑ k ∈ 𝐑 (nK M 0 - l), cf M l (l + k) * QQ M l (l + k) S * a M l (l + k)) * b M l
def potV (M : ℕ) (S : Pf) : Pf := fun t e => syn (fun M l K => Ut M l K t) (fun M l => Ue M l e) M S
def PV (m : ℤ) (y : Space) (S : Pf) : Prop :=
  Integrable (fun x => ri y x * ax m (fun t e => S t e / JJ t e) x) ∧ ∫ x, ri y x * ax m (fun t e => S t e / JJ t e) x = ax m (potV m.natAbs S) y
lemma PV_basis {M l K : ℕ} {y : Space} (hy : off y) (hM : M < MX) (a : l ≤ K) (b : K < nK M 0) : PV M y fun t e => t * (Ut M l K t * Ue M l e) := by
  obtain ⟨G, j⟩ := U_jet (M := M) a y
  --> G : Fin 3 → Space → ℂ
  --> j : Jet y wt wt (ax ↑M fun t e => Ut M l K t * Ue M l e) G fun x => ↑(-16 / 9 * BB M K) * ax (↑M) (fun t e => t * (Ut M l K t * Ue M l e) / JJ t e) x
  have B : 0 < BB M K := by unfold BB; /-> ⊢ 0 < ↑((K + 2 * M + 1) * (K + M + 1)) -/ positivity
  have hK : K < D := by unfold nK at b; /-> b : K < (2 * D - 2 - 3 * M) / 2 - 0 -/ omega
  have n := fa.f1 M hM l (by omega) K hK
  --> n : 0 < nrt M l K
  obtain ⟨i, q⟩ := j.fund (ax M (fun t e => Ut M l K t * Ue M l e) y) (by
    --> ⊢ (fun x => ax (↑M) (fun t e => Ut M l K t * Ue M l e) x - ax (↑M) (fun t e => Ut M l K t * Ue M l e) y) =O[gd y] fun x => ‖x - y‖
    obtain ⟨C, hC⟩ := ((j.bd.trans O_wt1).sub (Obd (f := fun _ => ax M (fun t e => Ut M l K t * Ue M l e) y) _ fun _ _ => (mul_one _).ge)).bound
    --> C : ℝ
    --> hC : ∀ᶠ (x : Space) in gd y, ‖ax (↑M) (fun t e => Ut M l K t * Ue M l e) x - ax (↑M) (fun t e => Ut M l K t * Ue M l e) y‖ ≤ C * ‖1‖
    have dA : DifferentiableAt ℝ (fun x => ‖x - nA‖) y := DifferentiableAt.norm ℝ (by fun_prop) (sub_ne_zero.2 hy.nA)
    have dB : DifferentiableAt ℝ (fun x => ‖x - nB‖) y := DifferentiableAt.norm ℝ (by fun_prop) (sub_ne_zero.2 hy.nB)
    have dt : DifferentiableAt ℝ tt y := (((dA.fun_add dB).const_add _).fun_inv (by positivity)).const_mul _
    have de : DifferentiableAt ℝ et y := (dA.fun_sub dB).const_mul _
    have : DifferentiableAt ℝ (fun x => ze x ^ M * (((2 / 3) ^ M * UP M l K (tt x) (et x) : ℝ) : ℂ)) y := by unfold ze UP; /-> ⊢ DifferentiableAt ℝ (fun x => (↑(x.ofLp 0) + Complex.I * ↑(x.ofLp 1)) ^ M * ↑((2 / 3) ^ M * ((∑ j ∈ 𝐑 (K + 1), rc M l K j * tt x ^ (j + (2 * M + 1))) * ∑ j ∈ 𝐑 (l + 1), ec M l j * et x ^ j))) y -/ fun_prop
    obtain ⟨C', hC'⟩ := this.isBigO_sub.bound
    --> C' : ℝ
    --> hC' : ∀ᶠ (x : Space) in 𝓝 y, ‖ze x ^ M * ↑((2 / 3) ^ M * UP M l K (tt x) (et x)) - ze y ^ M * ↑((2 / 3) ^ M * UP M l K (tt y) (et y))‖ ≤ C' * ‖x - y‖
    obtain ⟨r, r0, hr⟩ := Metric.eventually_nhds_iff.1 hC'
    --> r : ℝ;  r0 : r > 0
    --> hr : ∀ ⦃y_1 : Space⦄, dist y_1 y < r → ‖ze y_1 ^ M * ↑((2 / 3) ^ M * UP M l K (tt y_1) (et y_1)) - ze y ^ M * ↑((2 / 3) ^ M * UP M l K (tt y) (et y))‖ ≤ C' * ‖y_1 - y‖
    refine Obd (max C' (|C| / r)) fun x hx => ?_
    --> x : Space;  hx : good y x  ⊢ ‖…‖ ≤ max C' (|C| / r) * ‖x - y‖
    by_cases h : dist x y < r
    --> h : dist x y < r
    · rw [ax_congr fun t e o => U_eq o.t0 M l K e, ax_nat hx.1, ax_nat hy]; refine (hr h).trans ?_; gcongr; /-> ⊢ C' ≤ max C' (|C| / r) -/ simp
    --> h : ¬dist x y < r
    · have := hC hx; simp only [mem_setOf_eq, norm_one, mul_one] at this
      --> this : ‖ax (↑M) (fun t e => Ut M l K t * Ue M l e) x - ax (↑M) (fun t e => Ut M l K t * Ue M l e) y‖ ≤ C
      calc _ ≤ |C| / r * r := by rw [div_mul_cancel₀ _ r0.ne']; /-> ⊢ ‖ax (↑M) (fun t e => Ut M l K t * Ue M l e) x - ax (↑M) (fun t e => Ut M l K t * Ue M l e) y‖ ≤ |C| -/ exact this.trans (le_abs_self _)
        _ ≤ _ := by gcongr; simp; /-> ⊢ r ≤ ‖x - y‖ -/ simpa [dist_eq_norm] using h)
  --> i : Integrable (fun x => ↑(ri y x) * (↑(-16 / 9 * BB M K) * ax (↑M) (fun t e => t * (Ut M l K t * Ue M l e) / JJ t e) x)) volume
  --> q : ∫ (x : Space), ↑(ri y x) * (↑(-16 / 9 * BB M K) * ax (↑M) (fun t e => t * (Ut M l K t * Ue M l e) / JJ t e) x) = -4 * ↑π * ax (↑M) (fun t e => Ut M l K t * Ue M l e) y
  have c0 : ((-16 / 9 * BB M K : ℝ) : ℂ) ≠ 0 := by simp [B.ne']
  simp only [mul_left_comm (ri y _ : ℂ), integral_const_mul] at i q
  --> i : Integrable (fun x => ↑(-16 / 9 * BB M K) * (↑(ri y x) * …)) volume
  --> q : ↑(-16 / 9 * BB M K) * ∫ (a : Space), ↑(ri y a) * ax (↑M) … a = …
  refine ⟨(integrable_const_mul_iff c0.isUnit _).1 i, mul_left_cancel₀ c0 (q.trans ?_)⟩
  --> ⊢ -4 * ↑π * ax (↑M) (fun t e => Ut M l K t * Ue M l e) y = ↑(-16 / 9 * BB M K) * ax (↑M) (potV (↑M).natAbs …) y
  have : ∀ t e, potV M (fun t e => t * (Ut M l K t * Ue M l e)) t e = 9 / 4 * π / BB M K * (Ut M l K t * Ue M l e) := fun t e => by
    --> t e : ℝ
    --> ⊢ potV M (fun t e => t * (Ut M l K t * Ue M l e)) t e = 9 / 4 * π / BB M K * (Ut M l K t * Ue M l e)
    rw [potV, syn, Finset.sum_eq_single_of_mem l (by simp; omega), Finset.sum_eq_single_of_mem (K - l) (by simp; omega), Nat.add_sub_cancel' a]
    --> ⊢ (cf M l K * QQ M l K fun t e => t * (Ut M l K t * Ue M l e)) * Ut M l K t * Ue M l e = …
    · rw [show QQ M l K (fun t e => t * (Ut M l K t * Ue M l e)) = nrt M l K by
        rw [nrt, if_pos ⟨a, by unfold nK at b; omega⟩, nre, Finset.sum_mul_sum]; simp only [QQ, Finset.sum_mul, vt_eq, ve_eq]; congr! 2; /-> a✝¹ : x✝¹ ∈ 𝐑 D;  a✝ : x✝ ∈ 𝐑 D  ⊢ node 0 0 x✝¹ * (Ut M l K (node 0 0 x✝¹) * Ue M l (node 0 1 x✝)) * rs M l x✝ * rt M l K x✝¹ = node 0 0 x✝¹ * Ut M l K (node 0 0 x✝¹) * rt M l K x✝¹ * (Ue M l (node 0 1 x✝) * rs M l x✝) -/ ring]
      --> ⊢ cf M l K * nrt M l K * Ut M l K t * Ue M l e = 9 / 4 * π / BB M K * (Ut M l K t * Ue M l e)
      unfold cf; /-> ⊢ 9 / 4 * π / BB M K / nrt M l K * nrt M l K * Ut M l K t * Ue M l e = … -/ field_simp
    --> ⊢ ∀ b ∈ 𝐑 (nK M 0 - l), b ≠ K - l → (cf M l (l + b) * QQ M l (l + b) fun t e => t * (Ut M l K t * Ue M l e)) * Ut M l (l + b) t = 0
    · intro k hk ne; simp at hk; rw [U_orth a b (by omega) (by omega) (by omega)]; /-> k : ℕ;  ne : k ≠ K - l;  hk : k < nK M 0 - l  ⊢ cf M l (l + k) * 0 * Ut M l (l + k) t = 0 -/ simp
    --> ⊢ ∀ b ∈ 𝐑 (nK M 0), b ≠ l → (∑ k ∈ 𝐑 (nK M 0 - b), (cf M b (b + k) * QQ M b (b + k) fun t e => t * (Ut M l K t * Ue M l e)) * Ut M b (b + k) t) * Ue M b e = 0
    · intro l' hl ne; rw [Finset.sum_eq_zero, zero_mul]; intro k hk; simp at hk; rw [U_orth a b (by omega) (by omega) (by omega)]; /-> l' : ℕ;  hl : l' ∈ 𝐑 (nK M 0);  ne : l' ≠ l;  k : ℕ;  hk : k < nK M 0 - l'  ⊢ cf M l' (l' + k) * 0 * Ut M l' (l' + k) t = 0 -/ simp
  simp only [Int.natAbs_natCast, ax, if_pos hy, this]; have : (BB M K : ℂ) ≠ 0 := by simp [B.ne']
  --> ⊢ -4 * ↑π * (↑(Ut M l K (tt y) * Ue M l (et y)) * ph y ^ ↑M) = ↑(-16 / 9 * BB M K) * (↑(9 / 4 * π / BB M K * (Ut M l K (tt y) * Ue M l (et y))) * ph y ^ ↑M)
  push_cast; field_simp; /-> ⊢ -(4 ^ 2 * ↑(Ut M l K (tt y)) * ↑(Ue M l (et y)) * ph y ^ ↑M) = -(↑(Ut M l K (tt y)) * ↑(Ue M l (et y)) * ph y ^ ↑M * 16) -/ ring
lemma Cl.PV {m τ l : ℤ} {S : Pf} (h : Cl m 2 τ l S) (hτ : τ ≤ 2 * D) {y : Space} (hy : off y) (hM : m.natAbs < MX) : PV m y S := by
  suffices ∀ M < MX, Cl M 2 τ l S → LG.PV M y S by
    --> this : ∀ M < MX, Cl (↑M) 2 τ l S → LG.PV (↑M) y S
    have := this _ hM h.mono
    --> this : LG.PV (↑m.natAbs) y S
    rcases Int.natAbs_eq m with e | e; /-> e : m = ↑m.natAbs -/ rwa [e]
    --> e : m = -↑m.natAbs
    rw [e]; unfold LG.PV at this ⊢
    --> this : Integrable (fun x => ↑(ri y x) * ax (↑m.natAbs) (fun t e => S t e / JJ t e) x) volume ∧ ∫ (x : Space), ↑(ri y x) * ax (↑m.natAbs) (fun t e => S t e / JJ t e) x = ax (↑m.natAbs) (potV (↑m.natAbs).natAbs S) y
    --> ⊢ Integrable (fun x => ↑(ri y x) * ax (-↑m.natAbs) (fun t e => S t e / JJ t e) x) volume ∧ ∫ (x : Space), ↑(ri y x) * ax (-↑m.natAbs) (fun t e => S t e / JJ t e) x = ax (-↑m.natAbs) (potV (-↑m.natAbs).natAbs S) y
    simp only [← ax_conj, Int.natAbs_neg, ← this.2, ← integral_conj, map_mul, Complex.conj_ofReal, and_true]
    --> ⊢ Integrable (fun x => ↑(ri y x) * (starRingEnd ℂ) (ax (↑m.natAbs) (fun t e => S t e / JJ t e) x)) volume
    simpa using Complex.conjCLE.toContinuousLinearMap.integrable_comp this.1
  clear h hM; intro M hM h
  --> M : ℕ;  hM : M < MX;  h : Cl (↑M) 2 τ l S
  let P : Submodule ℝ Pf :=
    { carrier := {S | LG.PV M y S}
      zero_mem' := by simp [LG.PV, ax, potV, syn, LG.QQ]
      add_mem' := fun {S T} a b => by
        --> h : Cl (↑M) 2 τ l S✝;  T : Pf;  a : S ∈ {S | LG.PV (↑M) y S};  b : T ∈ {S | LG.PV (↑M) y S}
        --> ⊢ S + T ∈ {S | LG.PV (↑M) y S}
        have : potV M (S + T) = fun t e => potV M S t e + potV M T t e := by ext; /-> x✝¹ x✝ : ℝ  ⊢ potV M (S + T) x✝¹ x✝ = potV M S x✝¹ x✝ + potV M T x✝¹ x✝ -/ simp [potV, syn, LG.QQ, add_mul, mul_add, Finset.sum_add_distrib]
        simp only [mem_setOf_eq, LG.PV, Int.natAbs_natCast, this, Pi.add_apply, add_div, ax_add, mul_add] at a b ⊢
        --> a : Integrable (fun x => ↑(ri y x) * ax (↑M) (fun t e => S t e / JJ t e) x) volume ∧ ∫ (x : Space), ↑(ri y x) * ax (↑M) (fun t e => S t e / JJ t e) x = ax (↑M) (potV M S) y
        --> b : Integrable (fun x => ↑(ri y x) * ax (↑M) (fun t e => T t e / JJ t e) x) volume ∧ ∫ (x : Space), ↑(ri y x) * ax (↑M) (fun t e => T t e / JJ t e) x = ax (↑M) (potV M T) y
        --> ⊢ Integrable (fun x => ↑(ri y x) * ax (↑M) (fun t e => S t e / JJ t e) x + ↑(ri y x) * ax (↑M) (fun t e => T t e / JJ t e) x) volume ∧ ∫ (x : Space), ↑(ri y x) * ax (↑M) (fun t e => S t e / JJ t e) x + ↑(ri y x) * ax (↑M) (fun t e => T t e / JJ t e) x = ax (↑M) (potV M S) y + ax (↑M) (potV M T) y
        exact ⟨a.1.add b.1, by rw [integral_add a.1 b.1, a.2, b.2]⟩
      smul_mem' := fun c S a => by
        --> h : Cl (↑M) 2 τ l S✝;  c : ℝ;  a : S ∈ {S | LG.PV (↑M) y S}  ⊢ c • S ∈ {S | LG.PV (↑M) y S}
        have : potV M (c • S) = fun t e => c * potV M S t e := by
          ext; simp only [potV, syn, LG.QQ, Pi.smul_apply, smul_eq_mul, Finset.mul_sum, Finset.sum_mul]; congr! 4; /-> a✝³ : x✝³ ∈ 𝐑 (nK M 0);  a✝² : x✝² ∈ 𝐑 (nK M 0 - x✝³);  a✝¹ : x✝¹ ∈ 𝐑 D;  a✝ : x✝ ∈ 𝐑 D  ⊢ cf M x✝³ (x✝³ + x✝²) * (c * S (node 0 0 x✝¹) (node 0 1 x✝) * rs M x✝³ x✝ * rt M x✝³ (x✝³ + x✝²) x✝¹) * Ut M x✝³ (x✝³ + x✝²) x✝⁵ * Ue M x✝³ x✝⁴ = c * (cf M x✝³ (x✝³ + x✝²) * (S (node 0 0 x✝¹) (node 0 1 x✝) * rs M x✝³ x✝ * rt M x✝³ (x✝³ + x✝²) x✝¹) * Ut M x✝³ (x✝³ + x✝²) x✝⁵ * Ue M x✝³ x✝⁴) -/ ring
        simp only [mem_setOf_eq, LG.PV, Int.natAbs_natCast, this, Pi.smul_apply, smul_eq_mul, mul_div_assoc, ax_cmul, mul_left_comm _ (c : ℂ)] at a ⊢
        --> a : Integrable (fun x => ↑(ri y x) * ax (↑M) (fun t e => S t e / JJ t e) x) volume ∧ ∫ (x : Space), ↑(ri y x) * ax (↑M) (fun t e => S t e / JJ t e) x = ax (↑M) (potV M S) y
        --> ⊢ Integrable (fun x => ↑c * (↑(ri y x) * ax (↑M) (fun t e => S t e / JJ t e) x)) volume ∧ ∫ (x : Space), ↑c * (↑(ri y x) * ax (↑M) (fun t e => S t e / JJ t e) x) = ↑c * ax (↑M) (potV M S) y
        exact ⟨a.1.const_mul _, by rw [integral_const_mul, a.2]⟩ }
  have cg : ∀ {S T : Pf}, S ∈ P → (∀ t e, Om t e → S t e = T t e) → T ∈ P := fun {S T} a q => by
    --> h : Cl (↑M) 2 τ l S✝;  T : Pf;  a : S ∈ P;  q : ∀ (t e : ℝ), Om t e → S t e = T t e  ⊢ T ∈ P
    have : ∀ l K, LG.QQ M l K S = LG.QQ M l K T := fun l K => by
      --> h : Cl (↑M) 2 τ l✝ S✝;  l K : ℕ  ⊢ LG.QQ M l K S = LG.QQ M l K T
      unfold LG.QQ; congr! 4 with i hi j hj; /-> i : ℕ;  hi : i ∈ 𝐑 D;  j : ℕ;  hj : j ∈ 𝐑 D  ⊢ S (node 0 0 i) (node 0 1 j) = T (node 0 0 i) (node 0 1 j) -/ exact q _ _ (node_om (by simp) (by simpa [NN0] using hi) (by simpa [NN0] using hj))
    change LG.PV _ _ _ at a ⊢; unfold LG.PV potV at a ⊢
    --> a : Integrable (fun x => ↑(ri y x) * ax (↑M) (fun t e => S t e / JJ t e) x) volume ∧ ∫ (x : Space), ↑(ri y x) * ax (↑M) (fun t e => S t e / JJ t e) x = ax (↑M) (fun t e => syn (fun M l K => Ut M l K t) (fun M l => Ue M l e) (↑M).natAbs S) y
    --> ⊢ Integrable (fun x => ↑(ri y x) * ax (↑M) (fun t e => T t e / JJ t e) x) volume ∧ ∫ (x : Space), ↑(ri y x) * ax (↑M) (fun t e => T t e / JJ t e) x = ax (↑M) (fun t e => syn (fun M l K => Ut M l K t) (fun M l => Ue M l e) (↑M).natAbs T) y
    simpa only [Int.natAbs_natCast, syn, this, ax_congr (m := M) (F := fun t e => S t e / JJ t e) (G := fun t e => T t e / JJ t e) fun t e o => by rw [q t e o]] using a
  have tr : ∀ (K : ℕ) (c : ℕ → ℝ) (v : ℕ → Pf), ∑ j ∈ 𝐑 (K + 1), c j • v j ∈ P → c K ≠ 0 → (∀ j < K, c j ≠ 0 → v j ∈ P) → v K ∈ P := fun K c v a b d => by
    --> K : ℕ;  c : ℕ → ℝ;  v : ℕ → Pf;  a : ∑ j ∈ 𝐑 (K + 1), c j • v j ∈ P;  b : c K ≠ 0
    --> d : ∀ j < K, c j ≠ 0 → v j ∈ P  ⊢ v K ∈ P
    rw [Finset.sum_range_succ, P.add_mem_iff_right (P.sum_mem fun j hj => by
      --> a : ∑ x ∈ 𝐑 K, c x • v x + c K • v K ∈ P;  j : ℕ;  hj : j ∈ 𝐑 K  ⊢ c j • v j ∈ P
      by_cases z : c j = 0; simp [z]; exact P.smul_mem _ (d j (by simpa using hj) z))] at a
    --> a : c K • v K ∈ P
    exact (P.smul_mem_iff b).1 a
  have s1 : ∀ l K, l ≤ K → K < nK M 0 → (fun t e => rho t e ^ M * t ^ (K + (2 * M + 2)) * ∑ j ∈ 𝐑 (l + 1), ec M l j * e ^ j) ∈ P := fun l K => by
    --> h : Cl (↑M) 2 τ l✝ S;  l K : ℕ
    --> ⊢ l ≤ K → K < nK M 0 → (fun t e => rho t e ^ M * t ^ (K + (2 * M + 2)) * ∑ j ∈ 𝐑 (l + 1), ec M l j * e ^ j) ∈ P
    induction K using Nat.strong_induction_on with
    | _ K ih =>
      --> ih : ∀ m < K, l ≤ m → m < nK M 0 → (fun t e => rho t e ^ M * t ^ (m + (2 * M + 2)) * ∑ j ∈ 𝐑 (l + 1), ec M l j * e ^ j) ∈ P
      intro a b
      --> a : l ≤ K;  b : K < nK M 0
      refine tr K (rc M l K) (fun K t e => rho t e ^ M * t ^ (K + (2 * M + 2)) * ∑ j ∈ 𝐑 (l + 1), ec M l j * e ^ j) (cg (P.smul_mem ((3 / 2) ^ M) (PV_basis hy hM a b)) fun t e o => ?_)
        (rc_top K a le_rfl) fun j hj z => ih j hj (rc_lo z) (by omega)
      --> t e : ℝ;  o : Om t e
      --> ⊢ ((3 / 2) ^ M • fun t e => t * (Ut M l K t * Ue M l e)) t e = (∑ j ∈ 𝐑 (K + 1), rc M l K j • fun t e => rho t e ^ M * t ^ (j + (2 * M + 2)) * ∑ j ∈ 𝐑 (l + 1), ec M l j * e ^ j) t e
      simp only [Pi.smul_apply, Finset.sum_apply, smul_eq_mul, U_eq o.t0, UP]
      --> ⊢ (3 / 2) ^ M * (t * (rho t e ^ M * ((2 / 3) ^ M * ((∑ j ∈ 𝐑 (K + 1), rc M l K j * t ^ (j + (2 * M + 1))) * ∑ j ∈ 𝐑 (l + 1), ec M l j * e ^ j)))) = ∑ x ∈ 𝐑 (K + 1), rc M l K x * (rho t e ^ M * t ^ (x + (2 * M + 2)) * ∑ j ∈ 𝐑 (l + 1), ec M l j * e ^ j)
      generalize ∑ j ∈ 𝐑 (l + 1), ec M l j * e ^ j = E
      --> E : ℝ
      --> ⊢ (3 / 2) ^ M * (t * (rho t e ^ M * ((2 / 3) ^ M * (… * E)))) = ∑ x ∈ 𝐑 (K + 1), rc M l K x * (rho t e ^ M * t ^ (x + (2 * M + 2)) * E)
      simp only [Finset.mul_sum, Finset.sum_mul, div_pow]; congr! 1; field_simp; /-> a✝ : x✝ ∈ 𝐑 (K + 1)  ⊢ t * rho t e ^ M * rc M l K x✝ * t ^ (x✝ + (2 * M + 1)) * E = rho t e ^ M * rc M l K x✝ * E * t ^ (x✝ + (2 * M + 2)) -/ ring
  have s2 : ∀ K l, l ≤ K → K < nK M 0 → (fun t e => rho t e ^ M * t ^ (K + (2 * M + 2)) * e ^ l) ∈ P := fun K l => by
    --> h : Cl (↑M) 2 τ l✝ S;  K l : ℕ
    --> ⊢ l ≤ K → K < nK M 0 → (fun t e => rho t e ^ M * t ^ (K + (2 * M + 2)) * e ^ l) ∈ P
    induction l using Nat.strong_induction_on with
    | _ l ih =>
      --> ih : ∀ m < l, m ≤ K → K < nK M 0 → (fun t e => rho t e ^ M * t ^ (K + (2 * M + 2)) * e ^ m) ∈ P
      intro a b
      --> a : l ≤ K;  b : K < nK M 0
      refine tr l (ec M l) (fun l t e => rho t e ^ M * t ^ (K + (2 * M + 2)) * e ^ l) (cg (s1 l K a b) fun t e o => ?_) ((ec_ne _ _ _).2 (by simp)) fun j hj _ => ih j hj (by omega) b
      --> t e : ℝ;  o : Om t e
      --> ⊢ rho t e ^ M * t ^ (K + (2 * M + 2)) * ∑ j ∈ 𝐑 (l + 1), ec M l j * e ^ j = (∑ j ∈ 𝐑 (l + 1), ec M l j • fun t e => rho t e ^ M * t ^ (K + (2 * M + 2)) * e ^ j) t e
      simp only [Pi.smul_apply, Finset.sum_apply, smul_eq_mul, Finset.mul_sum]; congr! 1; /-> a✝ : x✝ ∈ 𝐑 (l + 1)  ⊢ rho t e ^ M * t ^ (K + (2 * M + 2)) * (ec M l x✝ * e ^ x✝) = ec M l x✝ * (rho t e ^ M * t ^ (K + (2 * M + 2)) * e ^ x✝) -/ ring
  change S ∈ P
  induction h with
  | mon c k j n h =>
    --> c : ℝ;  k : ℤ;  j n : ℕ
    --> h : -↑n ≤ ↑M ∧ ↑M ≤ ↑n ∧ (↑n - ↑M) % 2 = 0 ∧ 2 + ↑j + 2 * ↑n ≤ k ∧ 2 * k - ↑n ≤ τ ∧ ↑j + ↑n ≤ l
    --> ⊢ (fun t e => c * (t ^ k * e ^ j * rho t e ^ n)) ∈ P
    refine P.smul_mem c (x := fun t e => t ^ k * e ^ j * rho t e ^ n) ?_
    --> ⊢ (fun t e => t ^ k * e ^ j * rho t e ^ n) ∈ P
    obtain ⟨r, rfl⟩ : ∃ r, n = M + 2 * r := ⟨(n - M) / 2, by omega⟩
    --> ⊢ (fun t e => t ^ k * e ^ j * rho t e ^ (M + 2 * r)) ∈ P
    have h : 2 + j + 2 * (M + 2 * r) ≤ k ∧ 2 * k - (M + 2 * r) ≤ 2 * D := by omega
    clear * - h s2 cg
    induction r generalizing k j with
    | zero =>
      --> h : 2 + ↑j + 2 * (↑M + 2 * ↑0) ≤ k ∧ 2 * k - (↑M + 2 * ↑0) ≤ 2 * ↑D
      --> ⊢ (fun t e => t ^ k * e ^ j * rho t e ^ (M + 2 * 0)) ∈ P
      obtain ⟨K, rfl⟩ : ∃ K : ℕ, k = (K + (2 * M + 2) : ℕ) := ⟨(k - (2 * M + 2)).toNat, by omega⟩
      --> ⊢ (fun t e => t ^ ↑(K + (2 * M + 2)) * e ^ j * rho t e ^ (M + 2 * 0)) ∈ P
      exact cg (s2 K j (by omega) (by unfold nK; omega)) fun t e _ => by rw [zpow_natCast]; /-> t e : ℝ;  x✝ : Om t e  ⊢ rho t e ^ M * t ^ (K + (2 * M + 2)) * e ^ j = t ^ (K + (2 * M + 2)) * e ^ j * rho t e ^ (M + 2 * 0) -/ ring
    | succ r ih =>
      --> ih : ∀ (k : ℤ) (j : ℕ), 2 + ↑j + 2 * (↑M + 2 * ↑r) ≤ k ∧ 2 * k - (↑M + 2 * ↑r) ≤ 2 * ↑D → (fun t e => t ^ k * e ^ j * rho t e ^ (M + 2 * r)) ∈ P
      --> h : 2 + ↑j + 2 * (↑M + 2 * ↑(r + 1)) ≤ k ∧ 2 * k - (↑M + 2 * ↑(r + 1)) ≤ 2 * ↑D
      --> ⊢ (fun t e => t ^ k * e ^ j * rho t e ^ (M + 2 * (r + 1))) ∈ P
      refine cg (P.smul_mem (9 / 4) (P.sub_mem (P.sub_mem (ih (k - 2) j (by omega)) (ih (k - 1) j (by omega))) (P.sub_mem (ih (k - 2) (j + 2) (by omega)) (ih (k - 1) (j + 2) (by omega))))) fun t e o => ?_
      --> t e : ℝ;  o : Om t e
      --> ⊢ ((9 / 4) • (((fun t e => t ^ (k - 2) * e ^ j * rho t e ^ (M + 2 * r)) - fun t e => t ^ (k - 1) * e ^ j * rho t e ^ (M + 2 * r)) - ((fun t e => t ^ (k - 2) * e ^ (j + 2) * rho t e ^ (M + 2 * r)) - fun t e => t ^ (k - 1) * e ^ (j + 2) * rho t e ^ (M + 2 * r)))) t e = …
      have := o.t0
      --> this : 0 < t
      rw [show M + 2 * (r + 1) = M + 2 * r + 2 by ring, pow_add _ _ 2, o.r2]
      --> ⊢ … = t ^ k * e ^ j * (rho t e ^ (M + 2 * r) * (9 / 4 * (1 - t) / t ^ 2 * (1 - e ^ 2)))
      simp only [Pi.smul_apply, Pi.sub_apply, smul_eq_mul, zpow_sub₀ this.ne']; field_simp; /-> ⊢ rho t e ^ (M + 2 * r) * (1 - t) * (e ^ j - e ^ (j + 2)) = e ^ j * rho t e ^ (M + 2 * r) * (1 - t) * (1 - e ^ 2) -/ ring
  --> ⊢ (fun x x_1 => 0) ∈ P
  | zero => exact P.zero_mem
  --> a✝¹ : Cl (↑M) 2 τ l F✝;  a✝ : Cl (↑M) 2 τ l G✝;  a : F✝ ∈ P;  b : G✝ ∈ P
  --> ⊢ (fun t e => F✝ t e + G✝ t e) ∈ P
  | add _ _ a b => exact P.add_mem a b
  --> a✝ : Cl (↑M) 2 τ l F✝;  q : ∀ (t e : ℝ), Om t e → F✝ t e = G✝ t e;  a : F✝ ∈ P  ⊢ G✝ ∈ P
  | congr _ q a => exact cg a q

def Kn (n : ℕ) (x y : Space) : ℝ := if n = 0 then ri y x else ‖x - y‖ ^ (n - 1)
def Pot (n : ℕ) (f : Space → ℂ) (y : Space) : ℂ := ∫ x, Kn n x y * f x
def synC (a : ℕ → ℕ → ℕ → ℝ) (b : ℕ → ℕ → ℝ) (t e : ℝ) (c M : ℕ) (S : Pf) : ℝ :=
  asc c M * ∑ i ∈ 𝐑 (an c), syn a b (aM c M i) (fun t e => mf (asu c i) t e * S t e) * (atc c i * mf (atu c i) t e)
def potC (c M : ℕ) (S : Pf) : Pf := fun t e => synC (fun M l K => Ut M l K t) (fun M l => Ue M l e) t e c M S
lemma off.zeq {x : Space} (h : off x) : LG.ze x = rho (tt x) (et x) * LG.ph x ∧ conj (LG.ze x) = rho (tt x) (et x) * (LG.ph x)⁻¹ := by
  have : (rho (tt x) (et x) : ℂ) ≠ 0 := by simp [h.om.rp.ne']
  have : LG.ze x = rho (tt x) (et x) * LG.ph x := by rw [LG.ph, h.nz]; /-> ⊢ LG.ze x = ↑(rho (tt x) (et x)) * (LG.ze x / ↑(rho (tt x) (et x))) -/ field_simp
  exact ⟨this, by rw [this, Complex.inv_eq_conj h.ph]; /-> ⊢ (starRingEnd ℂ) (↑(rho (tt x) (et x)) * LG.ph x) = ↑(rho (tt x) (et x)) * (starRingEnd ℂ) (LG.ph x) -/ simp⟩
lemma mf2_eq (x : Space) : mf 2 (tt x) (et x) = x 2 - 41 / 200 := by rw [z_eq x]; /-> ⊢ mf 2 (tt x) (et x) = 41 / 200 + 3 / 4 * (2 / tt x - 1) * et x - 41 / 200 -/ simp [mf]
lemma off.mf1 {x : Space} (h : off x) : mf 1 (tt x) (et x) = rho (tt x) (et x) ^ 2 + mf 2 (tt x) (et x) ^ 2 := by
  have := h.om.t0; rw [h.om.r2]; simp [mf]; field_simp; /-> this : 0 < tt x  ⊢ 9 * ((2 - tt x) ^ 2 + tt x ^ 2 * et x ^ 2 - tt x ^ 2) * 4 ^ 2 = 16 * (9 * 4 * (1 - tt x) * (1 - et x ^ 2) + (2 - tt x) ^ 2 * et x ^ 2 * 3 ^ 2) -/ ring
lemma dist_sq {x y : Space} (hx : off x) (hy : off y) : (‖x - y‖ : ℂ) ^ 2 = rho (tt x) (et x) ^ 2 + rho (tt y) (et y) ^ 2 + (mf 2 (tt x) (et x) - mf 2 (tt y) (et y)) ^ 2 - ze x * conj (ze y) - conj (ze x) * ze y := by
  simp only [← Complex.ofReal_pow, ← hx.r2, ← hy.r2, nsq, mf2_eq]; simp [ze]; /-> ⊢ (↑(x.ofLp 0) - ↑(y.ofLp 0)) ^ 2 + (↑(x.ofLp 1) - ↑(y.ofLp 1)) ^ 2 + (↑(x.ofLp 2) - ↑(y.ofLp 2)) ^ 2 = ↑(x.ofLp 0) ^ 2 + ↑(x.ofLp 1) ^ 2 + (↑(y.ofLp 0) ^ 2 + ↑(y.ofLp 1) ^ 2) + (↑(x.ofLp 2) - ↑(y.ofLp 2)) ^ 2 - (↑(x.ofLp 0) + Complex.I * ↑(x.ofLp 1)) * (↑(y.ofLp 0) + -(Complex.I * ↑(y.ofLp 1))) - (↑(x.ofLp 0) + -(Complex.I * ↑(x.ofLp 1))) * (↑(y.ofLp 0) + Complex.I * ↑(y.ofLp 1)) -/ linear_combination (-2 * x 1 * y 1) * Complex.I_sq
lemma Cl.pot {m τ l : ℤ} {S : Pf} (h : Cl m 4 τ l S) (hτ : τ ≤ 2 * D) {y : Space} (hy : off y) (hM : m.natAbs + 1 < MX) {n : ℕ} (hn : n = 0 ∨ n = 2) :
    Pot n (ax m fun t e => S t e / JJ t e) y = ax m (potC (acl n m.natAbs) m.natAbs S) y := by
  have pe : ∀ c M t e, potC c M S t e = asc c M * ∑ i ∈ 𝐑 (an c), potV (aM c M i) (fun t e => mf (asu c i) t e * S t e) t e * (atc c i * mf (atu c i) t e) := fun _ _ _ _ => rfl
  have mf0 : ∀ t e, mf 0 t e = 1 := by simp [mf]
  have p0 := Cl.PV (m := m) (l := l) h.mono hτ hy (by omega)
  --> p0 : LG.PV m y S
  rcases hn with rfl | rfl
  --> ⊢ Pot 0 (ax m fun t e => S t e / JJ t e) y = ax m (potC (acl 0 m.natAbs) m.natAbs S) y
  · refine p0.2.trans ?_; /-> ⊢ ax m (potV m.natAbs S) y = ax m (potC (acl 0 m.natAbs) m.natAbs S) y -/ simp [ax, pe, acl, asc, an, aM, asu, atc, atu, mf0]
  --> ⊢ Pot 2 (ax m fun t e => S t e / JJ t e) y = ax m (potC (acl 2 m.natAbs) m.natAbs S) y
  have p1 := Cl.PV (m := m) (l := l + 2) (Cl.s.mul h).mono hτ hy (by omega)
  --> p1 : LG.PV m y fun t e => mf 1 t e * S t e
  have p2 := Cl.PV (m := m) (l := l + 2) (Cl.z.mul h).mono hτ hy (by omega)
  --> p2 : LG.PV m y fun t e => mf 2 t e * S t e
  have p3 := Cl.PV (m := m + 1) (l := l + 2) (Cl.r.mul h).mono hτ hy (by omega)
  --> p3 : LG.PV (m + 1) y fun t e => rho t e * S t e
  have p4 := Cl.PV (m := m - 1) (l := l + 2) ((Cl.r.mono : Cl (-1) (-2) (-1) 1 rho).mul h).mono hτ hy (by omega)
  --> p4 : LG.PV (m - 1) y fun t e => rho t e * S t e
  let H : (Space → ℂ) → ℂ → Prop := fun f v => Integrable f ∧ ∫ x, f x = v
  have lin : ∀ {f g v w} (c d : ℂ), H f v → H g w → H (fun x => c * f x + d * g x) (c * v + d * w) := fun c d a b =>
    ⟨(a.1.const_mul c).add (b.1.const_mul d), by rw [integral_add (a.1.const_mul c) (b.1.const_mul d), integral_const_mul, integral_const_mul, a.2, b.2]⟩
  have cg : ∀ {f v} (g), H f v → (∀ x, good y x → f x = g x) → H g v := fun g a q =>
    ⟨a.1.congr ((ae_good y).mono q), (integral_congr_ae ((ae_good y).mono q)).symm.trans a.2⟩
  have R := cg (fun x => Kn 2 x y * ax m (fun t e => S t e / JJ t e) x) (lin 1 (-1) (lin 1 (-2 * mf 2 (tt y) (et y)) (lin (mf 1 (tt y) (et y)) 1 p0 p1) p2) (lin (conj (ze y)) (ze y) p3 p4)) fun x hx => by
    --> x : Space;  hx : good y x  ⊢ (long)
    have : (Kn 2 x y : ℂ) = ri y x * (‖x - y‖ : ℂ) ^ 2 := by have := hx.pos (a := y) (by simp); norm_cast; simp [Kn, ri]; /-> this : 0 < ‖x - y‖  ⊢ ‖x - y‖ = ‖x - y‖⁻¹ * ‖x - y‖ ^ 2 -/ field_simp
    rw [this, dist_sq hx.1 hy, hx.1.zeq.2, hx.1.zeq.1]
    simp only [ax, if_pos hx.1, zpow_add_one₀ hx.1.ph0, zpow_sub_one₀ hx.1.ph0, hx.1.mf1, hy.mf1]; push_cast; ring
  have y0 := hy.ph0
  --> y0 : ph y ≠ 0
  by_cases m0 : m = 0
  --> m0 : m = 0
  · subst m0; refine R.2.trans ?_
    --> h : Cl 0 4 τ l S;  hM : Int.natAbs 0 + 1 < MX;  p0 : LG.PV 0 y S
    --> p1 : LG.PV 0 y fun t e => mf 1 t e * S t e;  p2 : LG.PV 0 y fun t e => mf 2 t e * S t e
    --> p3 : LG.PV (0 + 1) y fun t e => rho t e * S t e;  p4 : LG.PV (0 - 1) y fun t e => rho t e * S t e
    --> ⊢ (long)
    rw [hy.zeq.2, hy.zeq.1]; simp [ax, hy, pe, acl, asc, an, aM, asu, atc, atu, mf0, Finset.sum_range_succ, mf3]; field_simp; ring
  --> m0 : ¬m = 0
  have := (cg (fun x => (2 * m * ‖x - y‖ - (ze x * conj (ze y) - conj (ze x) * ze y) * ri y x) * ax m (fun t e => S t e / JJ t e) x)
    (lin (2 * m) (-1) ⟨R.1, rfl⟩ (lin (conj (ze y)) (-ze y) p3 p4)) fun x hx => by
    --> x : Space;  hx : good y x
    --> ⊢ 2 * ↑m * (↑(Kn 2 x y) * ax m (fun t e => S t e / JJ t e) x) + -1 * ((starRingEnd ℂ) (ze y) * (↑(ri y x) * ax (m + 1) (fun t e => (fun t e => rho t e * S t e) t e / JJ t e) x) + -ze y * (↑(ri y x) * ax (m - 1) (fun t e => (fun t e => rho t e * S t e) t e / JJ t e) x)) = (2 * ↑m * ↑‖x - y‖ - (ze x * (starRingEnd ℂ) (ze y) - (starRingEnd ℂ) (ze x) * ze y) * ↑(ri y x)) * ax m (fun t e => S t e / JJ t e) x
    rw [hx.1.zeq.2, hx.1.zeq.1]; simp [Kn, ax, hx.1, zpow_add_one₀ hx.1.ph0, zpow_sub_one₀ hx.1.ph0]; ring).2
  --> this : ∫ (x : Space), (fun x => (2 * ↑m * ↑‖x - y‖ - (ze x * (starRingEnd ℂ) (ze y) - (starRingEnd ℂ) (ze x) * ze y) * ↑(ri y x)) * ax m (fun t e => S t e / JJ t e) x) x = (2 * ↑m * ∫ (x : Space), ↑(Kn 2 x y) * ax m (fun t e => S t e / JJ t e) x) + -1 * ((starRingEnd ℂ) (ze y) * ax (m + 1) (potV (m + 1).natAbs fun t e => rho t e * S t e) y + -ze y * ax (m - 1) (potV (m - 1).natAbs fun t e => rho t e * S t e) y)
  rw [ax_rot, eq_comm, ← eq_neg_iff_add_eq_zero] at this
  --> this : 2 * ↑m * … = -(-1 * …)
  refine mul_left_cancel₀ (a := 2 * (m : ℂ)) (by simpa) (this.trans ?_)
  --> ⊢ -(-1 * ((starRingEnd ℂ) (ze y) * ax (m + 1) (potV (m + 1).natAbs fun t e => rho t e * S t e) y + -ze y * ax (m - 1) (potV (m - 1).natAbs fun t e => rho t e * S t e) y)) = 2 * ↑m * …
  rw [hy.zeq.2, hy.zeq.1]
  --> ⊢ -(-1 * (↑(rho (tt y) (et y)) * (ph y)⁻¹ * … + -(↑(rho (tt y) (et y)) * ph y) * …)) = …
  simp only [ax, if_pos hy, zpow_add_one₀ y0, zpow_sub_one₀ y0, pe]
  obtain ⟨M, hM⟩ : ∃ M, m.natAbs = M + 1 := ⟨m.natAbs - 1, by omega⟩
  have : (M + 1 : ℂ) ≠ 0 := by norm_cast
  generalize ph y ^ m = z
  --> z : ℂ  ⊢ (long)
  rcases Int.natAbs_eq m with e | e
  --> e : m = ↑m.natAbs  ⊢ (long)
  · rw [show (m + 1).natAbs = M + 1 + 1 by omega, show (m - 1).natAbs = M by omega, hM, e, hM]
    simp [acl, asc, an, aM, asu, atc, atu, Finset.sum_range_succ, mf3]; field_simp
  --> e : m = -↑m.natAbs  ⊢ (long)
  · rw [show (m + 1).natAbs = M by omega, show (m - 1).natAbs = M + 1 + 1 by omega, hM, e, hM]
    simp [acl, asc, an, aM, asu, atc, atu, Finset.sum_range_succ, mf3]; field_simp; /-> ⊢ ↑(rho (tt y) (et y)) * z * (↑(potV M (fun t e => rho t e * S t e) (tt y) (et y)) + -↑(potV (M + 1 + 1) (fun t e => rho t e * S t e) (tt y) (et y))) * (↑M + 1) = ↑(rho (tt y) (et y)) * z * (-1 + -↑M) * (↑(potV (M + 1 + 1) (fun t e => rho t e * S t e) (tt y) (et y)) + -↑(potV M (fun t e => rho t e * S t e) (tt y) (et y))) -/ ring
lemma alpha_cl {n M i : ℕ} (hi : i < an (acl n M)) : ∃ d : ℤ, Cl d (-2) 0 2 (mf (atu (acl n M) i)) ∧ (aM (acl n M) M i : ℤ) = M + d := by
  have c0 : Cl 0 (-2) 0 2 (mf 0) := (Cl.const 1).mono.congr (by simp [mf])
  have c2 : Cl 0 (-2) 0 2 (mf 2) := Cl.z.mono
  have c3 : Cl 1 (-2) 0 2 (mf 3) := mf3 ▸ Cl.r.mono
  have c4 : Cl (-1) (-2) 0 2 (mf 3) := c3.mono
  unfold acl at *; split_ifs at * with a b <;> simp only [an, ↓reduceIte, one_ne_zero, OfNat.ofNat_ne_zero, OfNat.ofNat_ne_one] at hi <;> interval_cases i
  --> a : n = 0;  hi : 0 < 1  ⊢ ∃ d, Cl d (-2) 0 2 (mf (atu 0 0)) ∧ ↑(aM 0 M 0) = ↑M + d
  exacts [⟨0, c0, rfl⟩, ⟨0, Cl.s, rfl⟩, ⟨0, c0, rfl⟩, ⟨0, c2, rfl⟩, ⟨1, c3, by simp [aM, b]⟩, ⟨1, c3, rfl⟩, ⟨-1, c4, by simp [aM]; /-> a : ¬n = 0;  b : ¬M = 0;  hi : 1 < 2  ⊢ ↑(M - 1) = ↑M + -1 -/ omega⟩]
lemma potC_eq (a : ℕ → ℕ → ℕ → ℝ) (b : ℕ → ℕ → ℝ) (t e : ℝ) (c M : ℕ) (S : Pf) : synC a b t e c M S =
    ∑ i ∈ 𝐑 (an c), ∑ l ∈ 𝐑 (nK (aM c M i) 0), ∑ k ∈ 𝐑 (nK (aM c M i) 0 - l), asc c M * atc c i * cf (aM c M i) l (l + k) * QQ (aM c M i) l (l + k) (fun t e => mf (asu c i) t e * S t e) *
      (mf (atu c i) t e * (a (aM c M i) l (l + k) * b (aM c M i) l)) := by
  simp only [synC, syn, Finset.mul_sum, Finset.sum_mul]; congr! 3; ring
lemma potC_cl (n M : ℕ) (S : Pf) : Cl M (-1) (2 * D - 2) (D + 1) (potC (acl n M) M S) := by
  unfold potC; simp only [potC_eq]
  --> ⊢ Cl (↑M) (-1) (2 * ↑D - 2) (↑D + 1) fun t e => ∑ i ∈ 𝐑 (an (acl n M)), ∑ l ∈ 𝐑 (nK (aM (acl n M) M i) 0), ∑ k ∈ 𝐑 (nK (aM (acl n M) M i) 0 - l), (asc (acl n M) M * atc (acl n M) i * cf (aM (acl n M) M i) l (l + k) * QQ (aM (acl n M) M i) l (l + k) fun t e => mf (asu (acl n M) i) t e * S t e) * (mf (atu (acl n M) i) t e * (Ut (aM (acl n M) M i) l (l + k) t * Ue (aM (acl n M) M i) l e))
  refine Cl.sum _ fun i hi => Cl.sum _ fun l hl => Cl.sum _ fun k hk => Cl.cmul ?_ _
  --> i : ℕ;  hi : i < an (acl n M);  l : ℕ;  hl : l < nK (aM (acl n M) M i) 0;  k : ℕ
  --> hk : k < nK (aM (acl n M) M i) 0 - l
  --> ⊢ Cl (↑M) (-1) (2 * ↑D - 2) (↑D + 1) fun t e => mf (atu (acl n M) i) t e * …
  obtain ⟨d, c, e⟩ := alpha_cl hi
  --> d : ℤ;  c : Cl d (-2) 0 2 (mf (atu (acl n M) i));  e : ↑(aM (acl n M) M i) = ↑M + d
  unfold nK at hk
  --> hk : k < (2 * D - 2 - 3 * aM (acl n M) M i) / 2 - 0 - l
  exact ((c.mono : Cl (-d) (-2) 0 2 _).mul (U_cl _ _ _)).mono
lemma quad0 (n M : ℕ) (S : Pf) {F : Pf} (h : Cl M 4 (2 * D) (D - 3) fun t e => JJ t e * F t e) : HasI (fun t e => F t e * potC (acl n M) M S t e)
    (∑ i ∈ 𝐑 D, ∑ j ∈ 𝐑 D, Wk 0 i j * (F (node 0 0 i) (node 0 1 j) * synC (fun M l K => rt M l K i) (fun M l => rs M l j) (node 0 0 i) (node 0 1 j) (acl n M) M S)) := by
  let P : Pf → (ℕ → ℕ → ℝ) → Prop := fun U V => HasI (fun t e => F t e * U t e) (∑ i ∈ 𝐑 D, ∑ j ∈ 𝐑 D, Wk 0 i j * (F (node 0 0 i) (node 0 1 j) * V i j))
  have sm : ∀ (n : ℕ) (U : ℕ → Pf) (V : ℕ → ℕ → ℕ → ℝ), (∀ k < n, P (U k) (V k)) → P (fun t e => ∑ k ∈ 𝐑 n, U k t e) fun i j => ∑ k ∈ 𝐑 n, V k i j := fun n U V h => by
    --> U : ℕ → Pf;  V : ℕ → ℕ → ℕ → ℝ;  h : ∀ k < n, P (U k) (V k)
    --> ⊢ P (fun t e => ∑ k ∈ 𝐑 n, U k t e) fun i j => ∑ k ∈ 𝐑 n, V k i j
    induction n with
    --> h : ∀ k < 0, P (U k) (V k)  ⊢ P (fun t e => ∑ k ∈ 𝐑 0, U k t e) fun i j => ∑ k ∈ 𝐑 0, V k i j
    | zero => simp [P, HasI, Ig, I0]
    --> ih : (∀ k < n, P (U k) (V k)) → P (fun t e => ∑ k ∈ 𝐑 n, U k t e) fun i j => ∑ k ∈ 𝐑 n, V k i j
    --> h : ∀ k < n + 1, P (U k) (V k)
    --> ⊢ P (fun t e => ∑ k ∈ 𝐑 (n + 1), U k t e) fun i j => ∑ k ∈ 𝐑 (n + 1), V k i j
    | succ n ih => simpa only [P, Finset.sum_range_succ, mul_add, Finset.sum_add_distrib] using HasI.add (ih fun k hk => h k (by omega)) (h n (by omega))
  unfold potC; simp only [potC_eq]
  refine sm _ _ _ fun i hi => sm _ _ _ fun l hl => sm _ _ _ fun k hk => ?_
  --> i : ℕ;  hi : i < an (acl n M);  l : ℕ;  hl : l < nK (aM (acl n M) M i) 0;  k : ℕ
  --> hk : k < nK (aM (acl n M) M i) 0 - l  ⊢ (long)
  obtain ⟨d, c, e⟩ := alpha_cl hi
  --> d : ℤ;  c : Cl d (-2) 0 2 (mf (atu (acl n M) i));  e : ↑(aM (acl n M) M i) = ↑M + d  ⊢ (long)
  generalize asc _ _ * _ * _ * _ = z
  --> z : ℝ
  --> ⊢ P (fun t e => z * (mf (atu (acl n M) i) t e * (Ut (aM (acl n M) M i) l (l + k) t * Ue (aM (acl n M) M i) l e))) fun i_1 j => z * (mf (atu (acl n M) i) (node 0 0 i_1) (node 0 1 j) * (rt (aM (acl n M) M i) l (l + k) i_1 * rs (aM (acl n M) M i) l j))
  refine ((Cl.QQ (M := aM (acl n M) M i) (l := l) (K := l + k) (c.mul h).mono (by omega) (by omega)).cmul z).congr (fun t e o => by have := o.J; field_simp) ?_
  --> ⊢ (z * QQ (aM (acl n M) M i) l (l + k) fun t e => mf (atu (acl n M) i) t e * (JJ t e * F t e)) = ∑ i_1 ∈ 𝐑 D, ∑ j ∈ 𝐑 D, Wk 0 i_1 j * (F (node 0 0 i_1) (node 0 1 j) * (fun i_2 j => z * (mf (atu (acl n M) i) (node 0 0 i_2) (node 0 1 j) * (rt (aM (acl n M) M i) l (l + k) i_2 * rs (aM (acl n M) M i) l j))) i_1 j)
  simp only [QQ, Finset.mul_sum, Finset.sum_mul]; congr! 2 with i hi j hj
  --> hi✝ : i✝ < an (acl n M);  hl : l < nK (aM (acl n M) M i✝) 0;  hk : k < nK (aM (acl n M) M i✝) 0 - l
  --> c : Cl d (-2) 0 2 (mf (atu (acl n M) i✝));  e : ↑(aM (acl n M) M i✝) = ↑M + d;  hi : i ∈ 𝐑 D;  j : ℕ
  --> hj : j ∈ 𝐑 D
  --> ⊢ z * (mf (atu (acl n M) i✝) (node 0 0 i) (node 0 1 j) * (JJ (node 0 0 i) (node 0 1 j) * F (node 0 0 i) (node 0 1 j)) * rs (aM (acl n M) M i✝) l j * rt (aM (acl n M) M i✝) l (l + k) i) = Wk 0 i j * (F (node 0 0 i) (node 0 1 j) * (z * (mf (atu (acl n M) i✝) (node 0 0 i) (node 0 1 j) * (rt (aM (acl n M) M i✝) l (l + k) i * rs (aM (acl n M) M i✝) l j))))
  simp [Wk, NN0, Finset.mem_range.1 hi, Finset.mem_range.1 hj, Jf, JJ]; /-> ⊢ z * (… * (((2 / node 0 0 i - 1) ^ 2 - node 0 1 j ^ 2) * F (node 0 0 i) (node 0 1 j)) * rs (aM (acl n M) M i✝) l j * rt (aM (acl n M) M i✝) l (l + k) i) = ((2 / node 0 0 i - 1) ^ 2 - node 0 1 j ^ 2) * … -/ ring
end LG
end

open MeasureTheory Filter Topology Set ComplexConjugate
noncomputable section
namespace LG
open Asymptotics Real Numerics

def rot (θ : ℝ) : Space ≃ₗᵢ[ℝ] Space := LinearIsometry.toLinearIsometryEquiv
  { toFun := rotateAboutZ θ
    map_add' := fun x y => by ext i; /-> i : Fin 3  ⊢ (rotateAboutZ θ (x + y)).ofLp i = (rotateAboutZ θ x + rotateAboutZ θ y).ofLp i -/ fin_cases i <;> simp [rotateAboutZ] <;> ring
    map_smul' := fun c x => by ext i; /-> i : Fin 3  ⊢ (rotateAboutZ θ (c • x)).ofLp i = ((RingHom.id ℝ) c • rotateAboutZ θ x).ofLp i -/ fin_cases i <;> simp [rotateAboutZ] <;> ring
    norm_map' := fun x => by
      --> ⊢ ‖{ toFun := rotateAboutZ θ, map_add' := ⋯, map_smul' := ⋯ } x‖ = ‖x‖
      rw [← sq_eq_sq₀ (norm_nonneg _) (norm_nonneg _), nsq, nsq]; simp [rotateAboutZ]
      --> ⊢ (cos θ * x.ofLp 0 - sin θ * x.ofLp 1) ^ 2 + (sin θ * x.ofLp 0 + cos θ * x.ofLp 1) ^ 2 = x.ofLp 0 ^ 2 + x.ofLp 1 ^ 2
      linear_combination (x 0 ^ 2 + x 1 ^ 2) * sin_sq_add_cos_sq θ } rfl
lemma rot_apply (θ : ℝ) (x : Space) : rot θ x = rotateAboutZ θ x := rfl
def mir : Space ≃ₗᵢ[ℝ] Space := LinearIsometry.toLinearIsometryEquiv
  { toFun := fun r : Space => !₂[r 0, -r 1, r 2]
    map_add' := fun x y => by ext i; fin_cases i <;> simp; /-> ⊢ -y.ofLp 1 + -x.ofLp 1 = -x.ofLp 1 + -y.ofLp 1 -/ ring
    map_smul' := fun c x => by ext i; /-> i : Fin 3  ⊢ !₂[(c • x).ofLp 0, -(c • x).ofLp 1, (c • x).ofLp 2].ofLp i = ((RingHom.id ℝ) c • !₂[x.ofLp 0, -x.ofLp 1, x.ofLp 2]).ofLp i -/ fin_cases i <;> simp
    norm_map' := fun x => by rw [← sq_eq_sq₀ (norm_nonneg _) (norm_nonneg _), nsq, nsq]; simp } rfl
lemma mir_apply (r : Space) : mir r = !₂[r 0, -r 1, r 2] := rfl
lemma iso_coord (R : Space ≃ₗᵢ[ℝ] Space) (a : R nA = nA) (b : R nB = nB) (x : Space) : tt (R x) = tt x ∧ et (R x) = et x := by
  have h1 := R.norm_map (x - nA); have h2 := R.norm_map (x - nB)
  --> h1 : ‖R (x - nA)‖ = ‖x - nA‖;  h2 : ‖R (x - nB)‖ = ‖x - nB‖
  rw [map_sub] at h1 h2; rw [a] at h1; rw [b] at h2; /-> h1 : ‖R x - nA‖ = ‖x - nA‖;  h2 : ‖R x - nB‖ = ‖x - nB‖ -/ simp [tt, et, h1, h2]
def Cov (m : ℤ) (f : Space → ℂ) : Prop := ∀ (θ : ℝ) x, f (rot θ x) = Complex.exp (θ * Complex.I) ^ m * f x
lemma ax_cov (m : ℤ) (F : Pf) : Cov m (ax m F) := fun θ x => by
  --> ⊢ ax m F ((rot θ) x) = Complex.exp (↑θ * Complex.I) ^ m * ax m F x
  have z : ze (rot θ x) = Complex.exp (θ * Complex.I) * ze x := by
    simp [ze, rot_apply, rotateAboutZ, Complex.exp_mul_I]; /-> ⊢ Complex.cos ↑θ * ↑(x.ofLp 0) - Complex.sin ↑θ * ↑(x.ofLp 1) + Complex.I * (Complex.sin ↑θ * ↑(x.ofLp 0) + Complex.cos ↑θ * ↑(x.ofLp 1)) = (Complex.cos ↑θ + Complex.sin ↑θ * Complex.I) * (↑(x.ofLp 0) + Complex.I * ↑(x.ofLp 1)) -/ linear_combination (-Complex.sin θ * x 1) * Complex.I_sq
  have c := iso_coord (rot θ) (by simp [rot_apply, rotateAboutZ, nA]) (by simp [rot_apply, rotateAboutZ, nB]) x
  --> c : tt ((rot θ) x) = tt x ∧ et ((rot θ) x) = et x
  by_cases h : ze x = 0 <;> simp [ax, off_iff, z, c, h, ph, mul_div_assoc, mul_zpow]; /-> h : ¬ze x = 0  ⊢ ↑(F (tt x) (et x)) * (Complex.exp (↑θ * Complex.I) ^ m * (ze x / ↑‖ze x‖) ^ m) = Complex.exp (↑θ * Complex.I) ^ m * (↑(F (tt x) (et x)) * (ze x / ↑‖ze x‖) ^ m) -/ ring
lemma ax_mir (m : ℤ) (F : Pf) (x : Space) : ax m F (mir x) = conj (ax m F x) := by
  have z : ze (mir x) = conj (ze x) := by simp [ze, mir_apply]
  have c := iso_coord mir (by simp [mir_apply, nA]) (by simp [mir_apply, nB]) x
  --> c : tt (mir x) = tt x ∧ et (mir x) = et x
  by_cases h : ze x = 0 <;> simp [ax, off_iff, z, c, h, ph]
lemma Cov.mul {m n : ℤ} {f g : Space → ℂ} (h : Cov m f) (k : Cov n g) : Cov (m + n) fun x => f x * g x := fun θ x => by
  --> ⊢ (fun x => f x * g x) ((rot θ) x) = Complex.exp (↑θ * Complex.I) ^ (m + n) * (fun x => f x * g x) x
  simp only [h θ x, k θ x, zpow_add₀ (Complex.exp_ne_zero _)]; /-> ⊢ Complex.exp (↑θ * Complex.I) ^ m * f x * (Complex.exp (↑θ * Complex.I) ^ n * g x) = Complex.exp (↑θ * Complex.I) ^ m * Complex.exp (↑θ * Complex.I) ^ n * (f x * g x) -/ ring
lemma int_iso (R : Space ≃ₗᵢ[ℝ] Space) (f : Space → ℂ) : ∫ x, f (R x) = ∫ x, f x := R.measurePreserving.integral_comp R.toHomeomorph.measurableEmbedding f
lemma Kn_iso (R : Space ≃ₗᵢ[ℝ] Space) (n : ℕ) (x y : Space) : Kn n (R x) (R y) = Kn n x y := by simp only [Kn, ri, ← map_sub, R.norm_map]
lemma Kn_comm (n : ℕ) (x y : Space) : Kn n x y = Kn n y x := by simp only [Kn, ri, norm_sub_rev x y]
lemma Kn_one (x y : Space) : Kn 1 x y = 1 := by simp [Kn]
lemma Cov.pot {m : ℤ} {f : Space → ℂ} (h : Cov m f) (n : ℕ) : Cov m (Pot n f) := fun θ y => by
  --> ⊢ Pot n f ((rot θ) y) = Complex.exp (↑θ * Complex.I) ^ m * Pot n f y
  rw [Pot, ← int_iso (rot θ), Pot, ← integral_const_mul]; /-> ⊢ ∫ (x : Space), ↑(Kn n ((rot θ) x) ((rot θ) y)) * f ((rot θ) x) = ∫ (a : Space), Complex.exp (↑θ * Complex.I) ^ m * (↑(Kn n a y) * f a) -/ simp only [Kn_iso, h θ, mul_left_comm]
lemma exists_neg {m : ℤ} (h : m ≠ 0) : ∃ θ : ℝ, Complex.exp (θ * Complex.I) ^ m = -1 := ⟨π / m, by
  --> ⊢ Complex.exp (↑(π / ↑m) * Complex.I) ^ m = -1
  have : (m : ℂ) ≠ 0 := by simpa
  rw [← Complex.exp_int_mul, ← Complex.exp_pi_mul_I]; congr 1; push_cast; /-> ⊢ ↑m * (↑π / ↑m * Complex.I) = ↑π * Complex.I -/ field_simp⟩
lemma Cov.zero {m : ℤ} {f : Space → ℂ} (h : Cov m f) (n : m ≠ 0) : ∫ x, f x = 0 := by
  obtain ⟨θ, e⟩ := exists_neg n
  --> θ : ℝ;  e : Complex.exp (↑θ * Complex.I) ^ m = -1
  have := int_iso (rot θ) f
  --> this : ∫ (x : Space), f ((rot θ) x) = ∫ (x : Space), f x
  simp only [h θ, e, integral_const_mul] at this; /-> this : -1 * ∫ (a : Space), f a = ∫ (a : Space), f a -/ linear_combination -this / 2

def Vn (x : Space) : ℝ := -14 * ri nA x - 8 * ri nB x
def omg (x : Space) : ℝ := wt x * (ri nA x + ri nB x)
lemma omg_nn (x : Space) : 0 ≤ omg x := by unfold omg wt ri; /-> ⊢ 0 ≤ (1 + ‖x‖)⁻¹ * (‖x - nA‖⁻¹ + ‖x - nB‖⁻¹) -/ positivity
lemma omg_lp : MemLp omg 2 := by unfold omg; simp only [mul_add]; exact (lp_ri nA).add (lp_ri nB)
lemma WL.cj {f g : Space → ℂ} (h : WL ee f g) : WL ee (fun x => conj (f x)) fun x => conj (g x) :=
  ⟨h.hf.cj, h.hg.cj, fun φ t => by simpa [ic, ← integral_conj, lap, dd_cj] using congrArg conj (h.eq _ t.cj)⟩
def cjn (n : ℕ) : ℂ →+* ℂ := if n % 2 = 0 then RingHom.id ℂ else starRingEnd ℂ
@[simp] lemma cjn_real (n : ℕ) (r : ℝ) : cjn n r = r := by unfold cjn; /-> ⊢ (if n % 2 = 0 then RingHom.id ℂ else starRingEnd ℂ) ↑r = ↑r -/ split_ifs <;> simp
lemma WL.cjn {f g : Space → ℂ} (h : WL ee f g) (n : ℕ) : WL ee (fun x => cjn n (f x)) fun x => cjn n (g x) := by
  unfold LG.cjn; split_ifs; /-> h✝ : n % 2 = 0  ⊢ WL ee (fun x => (RingHom.id ℂ) (f x)) fun x => (RingHom.id ℂ) (g x) -/ exacts [h, h.cj]

variable [hA : FNa] [hB : FNb]
def Tri (m : ℕ) (c : ℕ → ℕ → ℝ) : Prop := ∀ k l, c k l ≠ 0 → l ≤ k ∧ 2 * k + 3 * m ≤ 2 * dg
lemma raw_tri (b : ℕ) : Tri (mb b) (raw b) := fun k l h => by by_contra n; /-> n : ¬(l ≤ k ∧ 2 * k + 3 * mb b ≤ 2 * dg)  ⊢ False -/ exact h (if_neg n)
lemma gs_tri {f : ℕ} (hf : f < nF) (p : ℕ) : Tri (mb (fs f)) (gs f p) := fun k l => by
  --> ⊢ gs f p k l ≠ 0 → l ≤ k ∧ 2 * k + 3 * mb (fs f) ≤ 2 * dg
  contrapose; intro n
  --> n : ¬(l ≤ k ∧ 2 * k + 3 * mb (fs f) ≤ 2 * dg)  ⊢ gs f p k l = 0
  induction p using Nat.strong_induction_on with
  | _ p ih =>
    --> ih : ∀ m < p, gs f m k l = 0
    rw [gs]; split_ifs with h; swap; /-> h : ¬p < fn f  ⊢ 0 = 0 -/ rfl
    --> h : p < fn f  ⊢ (raw (fs f + p) k l - ∑ j ∈ 𝐑 p, Ch f p j * gs f j k l) / Ch f p p = 0
    rw [Finset.sum_eq_zero fun j hj => by rw [ih j (by simpa using hj), mul_zero], not_not.1 (mt (raw_tri _ k l) (by rwa [(hB.f0 f hf p h).2]))]; /-> ⊢ (0 - 0) / Ch f p p = 0 -/ simp
lemma fam_ne {b : ℕ} (h : fam b ≠ 0) : fam b = bf b + 1 ∧ bf b < nF ∧ fs (bf b) ≤ b ∧ b - fs (bf b) < fn (bf b) ∧ mb b = mb (fs (bf b)) := by
  unfold fam at *; split_ifs at * with k; swap; /-> k : ¬(bf b < nF ∧ fs (bf b) ≤ b ∧ b < fs (bf b + 1));  h : 0 ≠ 0  ⊢ False ∧ bf b < nF ∧ fs (bf b) ≤ b ∧ b - fs (bf b) < fn (bf b) ∧ mb b = mb (fs (bf b)) -/ simp at h
  --> k : bf b < nF ∧ fs (bf b) ≤ b ∧ b < fs (bf b + 1);  h : bf b + 1 ≠ 0
  --> ⊢ bf b + 1 = bf b + 1 ∧ bf b < nF ∧ fs (bf b) ≤ b ∧ b - fs (bf b) < fn (bf b) ∧ mb b = mb (fs (bf b))
  have l : b - fs (bf b) < fn (bf b) := by unfold fn; /-> ⊢ b - fs (bf b) < fs (bf b + 1) - fs (bf b) -/ omega
  exact ⟨rfl, k.1, k.2.1, l, by rw [← (hB.f0 _ k.1 _ l).2, Nat.add_sub_cancel' k.2.1]⟩
lemma co_tri (b : ℕ) : Tri (mb b) (co b) := by
  unfold co; split_ifs with h; /-> h : fam b = 0  ⊢ Tri (mb b) fun k l => raw b k l -/ exact raw_tri b
  --> h : ¬fam b = 0  ⊢ Tri (mb b) fun k l => gs (bf b) (b - fs (bf b)) k l
  obtain ⟨_, a, _, _, e⟩ := fam_ne h; rw [e]; /-> left✝² : fam b = bf b + 1;  a : bf b < nF;  left✝¹ : fs (bf b) ≤ b;  left✝ : b - fs (bf b) < fn (bf b);  e : mb b = mb (fs (bf b))  ⊢ Tri (mb (fs (bf b))) fun k l => gs (bf b) (b - fs (bf b)) k l -/ exact gs_tri a _
def pf (b : ℕ) : ℕ → ℕ → Pf := evp (dg + 1) (2 * mb b + 5) (mb b) (co b)
def opv (b op : ℕ) : Pf := fun t e => opf op b t e (mf 2 t e) (rho t e) (1 / JJ t e) (pf b 0 0 t e) (pf b 1 0 t e) (pf b 0 1 t e) (pf b 2 0 t e + pf b 0 2 t e)
def prof (o : ℕ) : Pf := fun t e => rho t e ^ mb (o / 16) * opv (o / 16) (o % 16) t e
def mi (c : ℕ) : ℤ := (ms c : ℤ) - 32
def orb (c : ℕ) : Space → ℂ := ax (mi c) (prof (c / 2))
def dl (op : ℕ) : ℤ := if op = 3 ∨ op = 9 then 1 else if op = 4 ∨ op = 8 then -1 else 0
lemma mi_eq (c : ℕ) : mi c = if c % 2 = 0 then mb (c / 32) + dl (c / 2 % 16) else -(mb (c / 32) + dl (c / 2 % 16)) := by
  have : mb (c / 32) ≤ 15 := min_le_right _ _
  simp only [mi, ms, dl]; split_ifs <;> omega
lemma pv_eq {g i j : ℕ} (hi : i < NN g) (hj : j < NN g) (o : ℕ) : pv g o i j = prof o (node g 0 i) (node g 1 j) := by
  have e3 : ∀ b a c, ev3 g b a c i j = pf b a c (node g 0 i) (node g 1 j) := fun b a c => by
    --> b a c : ℕ  ⊢ ev3 g b a c i j = pf b a c (node g 0 i) (node g 1 j)
    simp only [ev3]; split_ifs with h
    --> h : jg (jsl g b a) = g ∧ jb (jsl g b a) = b ∧ jt (jsl g b a) = a
    --> ⊢ ∑ l ∈ 𝐑 (dg + 1), ev2 (jsl g b a) i l * eft g c (mb b) j l = pf b a c (node g 0 i) (node g 1 j)
    · simp only [ev2, h, hi, if_true]; /-> ⊢ ∑ x ∈ 𝐑 (dg + 1), ev1 g b a i x * eft g c (mb b) j x = pf b a c (node g 0 i) (node g 1 j) -/ rfl
    --> h : ¬(jg (jsl g b a) = g ∧ jb (jsl g b a) = b ∧ jt (jsl g b a) = a)
    --> ⊢ ∑ l ∈ 𝐑 (dg + 1), ev1 g b a i l * eft g c (mb b) j l = pf b a c (node g 0 i) (node g 1 j)
    · rfl
  have e6 : ∀ b a, ev6 g b a i j = ev4 g b a i j := fun b a => by
    --> b a : ℕ  ⊢ ev6 g b a i j = ev4 g b a i j
    simp only [ev6]; split_ifs with h; simp [ev5, h, hi, hj]; /-> h : ¬(kg (ksl g b) = g ∧ kb (ksl g b) = b)  ⊢ ev4 g b a i j = ev4 g b a i j -/ rfl
  have m4 : ∀ t e, mf 4 t e = 1 / JJ t e := fun _ _ => rfl
  simp only [pv, e6, ev4, e3, prof, rp, mv, mf3, m4, opv]; congr 1
  by_cases a : o % 16 = 0; /-> a : o % 16 = 0  ⊢ (long) -/ simp [a, opf]
  --> a : ¬o % 16 = 0  ⊢ (long)
  by_cases b : o % 16 = 7; /-> b : o % 16 = 7  ⊢ (long) -/ simp [b, opf]
  --> b : ¬o % 16 = 7  ⊢ (long)
  by_cases c : o % 16 = 10; /-> c : o % 16 = 10  ⊢ (long) -/ simp [c, opf]
  --> c : ¬o % 16 = 10  ⊢ (long)
  simp [a, b, c]
lemma D_eq : D = 2 * dg + 12 := rfl
lemma opv_cl (b op : ℕ) (h : op < 16) : Cl (mb b + dl op) 1 D (dg + 4) (fun t e => JJ t e * (rho t e ^ mb b * opv b op t e)) ∧
    (¬(5 ≤ op ∧ op ≤ 10) → Cl (mb b + dl op) 3 (D - 2) (dg + 2) fun t e => rho t e ^ mb b * opv b op t e) := by
  have hD := D_eq
  --> hD : D = 2 * dg + 12
  set m := mb b with hm
  --> ⊢ (Cl (↑m + dl op) 1 (↑D) (↑dg + 4) fun t e => JJ t e * (rho t e ^ m * opv b op t e)) ∧ (¬(5 ≤ op ∧ op ≤ 10) → Cl (↑m + dl op) 3 (↑D - 2) (↑dg + 2) fun t e => rho t e ^ m * opv b op t e)
  have ev : ∀ (g τ : ℤ) a c, (∀ k l : ℕ, l + 2 * m + 5 ≤ k → 2 * k ≤ 2 * dg + 10 + m → Cl m g τ dg fun t e => tf a m k t * ef c m l e * rho t e ^ m) →
      Cl m g τ dg fun t e => rho t e ^ m * pf b a c t e := fun g τ a c h =>
    (Cl.sum (dg + 1) fun l _ => Cl.sum (F := fun k t e => co b k l * (tf a m (k + (2 * m + 5)) t * ef c m l e * rho t e ^ m)) (dg + 1) fun k _ => by
      --> g τ : ℤ;  a c : ℕ
      --> h : ∀ (k l : ℕ), l + 2 * m + 5 ≤ k → 2 * k ≤ 2 * dg + 10 + m → Cl (↑m) g τ ↑dg fun t e => tf a m k t * ef c m l e * rho t e ^ m
      --> l : ℕ;  x✝¹ : l < dg + 1;  k : ℕ;  x✝ : k < dg + 1
      --> ⊢ Cl (↑m) g τ ↑dg fun t e => co b k l * (tf a m (k + (2 * m + 5)) t * ef c m l e * rho t e ^ m)
      by_cases z : co b k l = 0; /-> z : co b k l = 0 -/ exact Cl.zero.congr (by simp [z])
      --> z : ¬co b k l = 0
      have := co_tri b k l z; exact (h _ l (by omega) (by omega)).cmul _).congr fun t e _ => by
      --> g τ : ℤ;  a c : ℕ
      --> h : ∀ (k l : ℕ), l + 2 * m + 5 ≤ k → 2 * k ≤ 2 * dg + 10 + m → Cl (↑m) g τ ↑dg fun t e => tf a m k t * ef c m l e * rho t e ^ m
      --> t e : ℝ;  x✝ : Om t e
      --> ⊢ ∑ i ∈ 𝐑 (dg + 1), ∑ i_1 ∈ 𝐑 (dg + 1), co b i_1 i * (tf a m (i_1 + (2 * m + 5)) t * ef c m i e * rho t e ^ m) = rho t e ^ m * pf b a c t e
      simp only [pf, evp, Finset.mul_sum, Finset.sum_mul, ← hm]; congr! 2; /-> a✝¹ : x✝¹ ∈ 𝐑 (dg + 1);  a✝ : x✝ ∈ 𝐑 (dg + 1)  ⊢ co b x✝ x✝¹ * (tf a m (x✝ + (2 * m + 5)) t * ef c m x✝¹ e * rho t e ^ m) = rho t e ^ m * (co b x✝ x✝¹ * tf a m (x✝ + (2 * m + 5)) t * ef c m x✝¹ e) -/ ring
  have P := ev 5 (D - 2) 0 0 fun k l _ _ => (Cl.mon' 1 k l m (by omega)).congr (by simp [tf, ef])
  --> P : Cl (↑m) 5 (↑D - 2) ↑dg fun t e => rho t e ^ m * pf b 0 0 t e
  have A := ev 4 (D - 4) 1 0 fun k l _ _ => (Cl.mon k (k - 1) l m (by omega)).congr fun t e o => by simp [tf, ef, zpow_sub_one₀ o.t0.ne']; /-> k l : ℕ;  x✝¹ : l + 2 * m + 5 ≤ k;  x✝ : 2 * k ≤ 2 * dg + 10 + m;  t e : ℝ;  o : Om t e  ⊢ ↑k * (t ^ k * t⁻¹ * e ^ l * rho t e ^ m) = ↑k * t ^ k / t * e ^ l * rho t e ^ m -/ ring
  --> A : Cl (↑m) 4 (↑D - 4) ↑dg fun t e => rho t e ^ m * pf b 1 0 t e
  have B := ev 6 (D - 2) 0 1 fun k l _ _ => (Cl.mon' l k (l - 1) m fun h => by simp at h; omega).congr fun t e o => by simp [tf, ef]; /-> k l : ℕ;  x✝¹ : l + 2 * m + 5 ≤ k;  x✝ : 2 * k ≤ 2 * dg + 10 + m;  t e : ℝ;  o : Om t e  ⊢ ↑l * (t ^ k * e ^ (l - 1) * rho t e ^ m) = t ^ k * (↑l * e ^ (l - 1)) * rho t e ^ m -/ ring
  --> B : Cl (↑m) 6 (↑D - 2) ↑dg fun t e => rho t e ^ m * pf b 0 1 t e
  have L1 := ev 5 D 2 0 fun k l _ _ => ((Cl.mon' (k * (k - 2 * m - 1)) k l m (by omega)).add (Cl.mon' (-k * (k - m)) (k + 1) l m (by omega))).congr fun t e o => by simp [tf, ef]; /-> k l : ℕ;  x✝¹ : l + 2 * m + 5 ≤ k;  x✝ : 2 * k ≤ 2 * dg + 10 + m;  t e : ℝ;  o : Om t e  ⊢ ↑k * (↑k - 2 * ↑m - 1) * (t ^ k * e ^ l * rho t e ^ m) + -(↑k * (↑k - ↑m) * (t ^ (k + 1) * e ^ l * rho t e ^ m)) = ↑k * (↑k - 2 * ↑m - 1 - (↑k - ↑m) * t) * t ^ k * e ^ l * rho t e ^ m -/ ring
  --> L1 : Cl (↑m) 5 ↑D ↑dg fun t e => rho t e ^ m * pf b 2 0 t e
  have L2 := ev 5 D 0 2 fun k l _ _ => ((Cl.mon' (l * (l - 1)) k (l - 2) m (by omega)).add (Cl.mon' (-l * (l + 2 * m + 1)) k l m (by omega))).congr fun t e o => by simp [tf, ef]; /-> k l : ℕ;  x✝¹ : l + 2 * m + 5 ≤ k;  x✝ : 2 * k ≤ 2 * dg + 10 + m;  t e : ℝ;  o : Om t e  ⊢ ↑l * (↑l - 1) * (t ^ k * e ^ (l - 2) * rho t e ^ m) + -(↑l * (↑l + 2 * ↑m + 1) * (t ^ k * e ^ l * rho t e ^ m)) = t ^ k * (↑l * ((↑l - 1) * e ^ (l - 2) - (↑l + 2 * ↑m + 1) * e ^ l)) * rho t e ^ m -/ ring
  --> L2 : Cl (↑m) 5 ↑D ↑dg fun t e => rho t e ^ m * pf b 0 2 t e
  have Q : Cl (m - 1) 5 D dg fun t e => m * (rho t e ^ m * pf b 0 0 t e) / rho t e :=
    (Cl.sum (dg + 1) fun l _ => Cl.sum (dg + 1) fun k _ => Cl.mon' (m * co b k l) (k + (2 * m + 5)) l (m - 1) fun h => by
      --> l : ℕ;  x✝¹ : l < dg + 1;  k : ℕ;  x✝ : k < dg + 1;  h : ↑m * co b k l ≠ 0
      --> ⊢ -↑(m - 1) ≤ ↑m - 1 ∧ ↑m - 1 ≤ ↑(m - 1) ∧ (↑(m - 1) - (↑m - 1)) % 2 = 0 ∧ 5 + ↑l + 2 * ↑(m - 1) ≤ ↑(k + (2 * m + 5)) ∧ 2 * ↑(k + (2 * m + 5)) - ↑(m - 1) ≤ ↑D ∧ ↑l + ↑(m - 1) ≤ ↑dg
      simp at h; have := co_tri b k l h.2; omega).congr fun t e o => by
      --> t e : ℝ;  o : Om t e
      --> ⊢ ∑ i ∈ 𝐑 (dg + 1), ∑ i_1 ∈ 𝐑 (dg + 1), ↑m * co b i_1 i * (t ^ (i_1 + (2 * m + 5)) * e ^ i * rho t e ^ (m - 1)) = ↑m * (rho t e ^ m * pf b 0 0 t e) / rho t e
      simp only [pf, evp, Finset.mul_sum, Finset.sum_mul, Finset.sum_div, ← hm]; congr! 2
      --> a✝¹ : x✝¹ ∈ 𝐑 (dg + 1);  a✝ : x✝ ∈ 𝐑 (dg + 1)
      --> ⊢ ↑m * co b x✝ x✝¹ * (t ^ (x✝ + (2 * m + 5)) * e ^ x✝¹ * rho t e ^ (m - 1)) = ↑m * (rho t e ^ m * (co b x✝ x✝¹ * tf 0 m (x✝ + (2 * m + 5)) t * ef 0 m x✝¹ e)) / rho t e
      have := o.rp
      --> this : 0 < rho t e
      clear_value m; rcases m with _ | m <;> simp [tf, ef]; field_simp; ring
  have mo : ∀ (g τ l : ℤ) (c : ℝ) (k : ℤ) (j : ℕ), g + j ≤ k ∧ 2 * k ≤ τ ∧ j ≤ l → Cl 0 g τ l fun t e => c * t ^ k * e ^ j := fun g τ l c k j h =>
    (Cl.mon c k j 0 (by omega)).congr fun _ _ _ => by ring
  have T : Cl m 3 D (dg + 2) _ := ((L1.add L2).cmul (-8 / 9)).mono
  --> T : Cl (↑m) 3 (↑D) (↑dg + 2) fun t e => -8 / 9 * (rho t e ^ m * pf b 2 0 t e + rho t e ^ m * pf b 0 2 t e)
  have H := T.add (((((mo (-2) 0 2 (-176 / 3) (-1) 0 (by simp)).add (mo _ _ _ (88 / 3) 0 0 (by simp))).add (mo _ _ _ 8 0 1 (by simp))).add (Cl.J.cmul (-eps b))).mul P).mono
  --> H : Cl (↑m) 3 (↑D) (↑dg + 2) fun t e => -8 / 9 * (rho t e ^ m * pf b 2 0 t e + rho t e ^ m * pf b 0 2 t e) + (-176 / 3 * t ^ (-1) * e ^ 0 + 88 / 3 * t ^ 0 * e ^ 0 + 8 * t ^ 0 * e ^ 1 + -eps b * JJ t e) * (rho t e ^ m * pf b 0 0 t e)
  have Pr : Cl m 5 D (dg + 2) _ := Cl.add (((mo 1 4 0 (-16 / 9) 1 0 (by simp)).add (mo _ _ _ (8 / 9) 2 0 (by simp))).mul A).mono ((mo (-1) 0 1 (-16 / 9) 0 1 (by simp)).mul B).mono
  --> Pr : Cl (↑m) 5 (↑D) (↑dg + 2) fun t e => (-16 / 9 * t ^ 1 * e ^ 0 + 8 / 9 * t ^ 2 * e ^ 0) * (rho t e ^ m * pf b 1 0 t e) + -16 / 9 * t ^ 0 * e ^ 1 * (rho t e ^ m * pf b 0 1 t e)
  have Pz : Cl m 3 D (dg + 2) _ := Cl.add (((mo (-1) 2 1 (-8 / 3) 0 1 (by simp)).add (mo _ _ _ (8 / 3) 1 1 (by simp))).mul A).mono
    ((((mo (-1) 0 0 (8 / 3) (-1) 0 (by simp)).add (mo _ _ _ (-4 / 3) 0 0 (by simp))).mul ((mo (-2) 0 2 1 0 0 (by simp)).add (mo _ _ _ (-1) 0 2 (by simp)))).mul B).mono
  --> Pz : Cl (↑m) 3 (↑D) (↑dg + 2) fun t e => (-8 / 3 * t ^ 0 * e ^ 1 + 8 / 3 * t ^ 1 * e ^ 1) * (rho t e ^ m * pf b 1 0 t e) + (8 / 3 * t ^ (-1) * e ^ 0 + -4 / 3 * t ^ 0 * e ^ 0) * (1 * t ^ 0 * e ^ 0 + -1 * t ^ 0 * e ^ 2) * (rho t e ^ m * pf b 0 1 t e)
  have W : ∀ o, Cl 0 (-2) 0 2 fun t e => mf 2 t e + zo o := fun o => Cl.add Cl.z.mono (Cl.const _).mono
  have S : ∀ o, Cl 0 (-2) 0 2 fun t e => rho t e ^ 2 + (mf 2 t e + zo o) ^ 2 := fun o =>
    ((Cl.s.add ((W o).cmul (2 * zo o))).add (Cl.const (-zo o ^ 2)).mono).congr fun t e h => by have := h.t0; rw [h.r2]; simp [mf]; field_simp; /-> o : ℕ;  t e : ℝ;  h : Om t e;  this : 0 < t  ⊢ 4 * (9 * ((2 - t) ^ 2 + t ^ 2 * e ^ 2 - t ^ 2) * 4 + 16 * 2 * t * zo o * ((2 - t) * e * 3 + t * zo o * 4) + -(16 * t ^ 2 * zo o ^ 2 * 4)) = 16 * (9 * 4 * (1 - t) * (1 - e ^ 2) + ((2 - t) * e * 3 + t * zo o * 4) ^ 2) -/ ring
  have R : Cl (-1) (-2) (-1) 1 rho := Cl.r.mono
  by_cases s : 5 ≤ op ∧ op ≤ 10
  --> s : 5 ≤ op ∧ op ≤ 10
  · refine ⟨?_, fun n => (n s).elim⟩
    --> ⊢ Cl (↑m + dl op) 1 (↑D) (↑dg + 4) fun t e => JJ t e * (rho t e ^ m * opv b op t e)
    obtain ⟨s1, s2⟩ := s
    --> s1 : 5 ≤ op;  s2 : op ≤ 10
    interval_cases op <;> simp only [dl, Nat.reduceEqDiff, or_self, or_true, ↓reduceIte]
    --> h : 5 < 16;  s1 : 5 ≤ 5;  s2 : 5 ≤ 10
    --> ⊢ Cl (↑m + 0) 1 (↑D) (↑dg + 4) fun t e => JJ t e * (rho t e ^ m * opv b 5 t e)
    on_goal 1 => refine Cl.congr (.add (.add ((S (org b)).mul H).mono ((Cl.J.mul P).cmul (-(m + 1))).mono) (.add (((Cl.mon' (m := 0) (g := -4) (τ := 0) (l := 2) (-1) 0 0 2 (by simp)).mul Pr).mono) (((W (org b)).mul Pz).cmul (-1)).mono)) ?_
    on_goal 2 => refine Cl.congr (.add Pz.mono (((W (org b)).mul H).cmul (-2)).mono) ?_
    on_goal 3 => refine Cl.congr H.mono ?_
    on_goal 4 => refine Cl.congr (.add (R.mul (Cl.add (Pr.cmul (1 / 2)).mono (H.cmul (-1)))).mono (Cl.J.mul Q).mono) ?_
    on_goal 5 => refine Cl.congr (Cl.r.mul (Cl.add (Pr.cmul (1 / 2)).mono (H.cmul (-1)))).mono ?_
    on_goal 6 => refine Cl.congr T.mono ?_
    all_goals intro t e o; have := o.J; have := o.t0; simp [opv, opf, ← hm]; field_simp; try ring
  --> s : ¬(5 ≤ op ∧ op ≤ 10)
  · suffices k : Cl (m + dl op) 3 (D - 2) (dg + 2) fun t e => rho t e ^ m * opv b op t e from ⟨(Cl.J.mul k).mono, fun _ => k⟩
    --> ⊢ Cl (↑m + dl op) 3 (↑D - 2) (↑dg + 2) fun t e => rho t e ^ m * opv b op t e
    interval_cases op <;> simp at s <;> simp only [dl, Nat.reduceEqDiff, or_self, true_or, ↓reduceIte]
    --> h : 0 < 16;  s : True  ⊢ Cl (↑m + 0) 3 (↑D - 2) (↑dg + 2) fun t e => rho t e ^ m * opv b 0 t e
    on_goal 1 => refine Cl.congr P.mono ?_
    on_goal 2 => refine Cl.congr ((W 0).mul P).mono ?_
    on_goal 3 => refine Cl.congr ((S 0).mul P).mono ?_
    on_goal 4 => refine Cl.congr (Cl.r.mul P).mono ?_
    on_goal 5 => refine Cl.congr (R.mul P).mono ?_
    on_goal 6 => refine Cl.congr ((W 1).mul P).mono ?_
    on_goal 7 => refine Cl.congr ((S 1).mul P).mono ?_
    on_goal 8 => refine Cl.congr P.mono ?_
    on_goal 9 => refine Cl.congr P.mono ?_
    on_goal 10 => refine Cl.congr P.mono ?_
    --> ⊢ ∀ (t e : ℝ), Om t e → rho t e ^ m * pf b 0 0 t e = rho t e ^ m * opv b 0 t e
    all_goals intro t e o; simp [opv, opf]; try ring
lemma prof_cl (c : ℕ) : Cl (mi c) 1 D (dg + 4) (fun t e => JJ t e * prof (c / 2) t e) ∧ (sing (c / 2) = 0 → Cl (mi c) 3 (D - 2) (dg + 2) (prof (c / 2))) := by
  obtain ⟨a, b⟩ := opv_cl (c / 2 / 16) (c / 2 % 16) (by omega)
  --> a : Cl (↑(mb (c / 2 / 16)) + dl (c / 2 % 16)) 1 (↑D) (↑dg + 4) fun t e => JJ t e * (rho t e ^ mb (c / 2 / 16) * opv (c / 2 / 16) (c / 2 % 16) t e)
  --> b : ¬(5 ≤ c / 2 % 16 ∧ c / 2 % 16 ≤ 10) → Cl (↑(mb (c / 2 / 16)) + dl (c / 2 % 16)) 3 (↑D - 2) (↑dg + 2) fun t e => rho t e ^ mb (c / 2 / 16) * opv (c / 2 / 16) (c / 2 % 16) t e
  have := mi_eq c; rw [show c / 32 = c / 2 / 16 by omega] at this
  --> this : mi c = if c % 2 = 0 then ↑(mb (c / 2 / 16)) + dl (c / 2 % 16) else -(↑(mb (c / 2 / 16)) + dl (c / 2 % 16))
  exact ⟨a.mono, fun h => (b fun k => by simp [sing, k] at h).mono⟩
lemma orb_meas (c : ℕ) : Measurable (orb c) := by
  have := ((prof_cl c).1.meas (mi c)).mul (ax_meas (m := 0) (F := fun t e => (JJ t e)⁻¹) (by unfold JJ; /-> ⊢ Measurable fun x => ((2 / tt x - 1) ^ 2 - et x ^ 2)⁻¹ -/ fun_prop))
  --> this : Measurable ((ax (mi c) fun t e => JJ t e * prof (c / 2) t e) * ax 0 fun t e => (JJ t e)⁻¹)
  convert this using 1; ext x
  --> x : Space
  --> ⊢ orb c x = ((ax (mi c) fun t e => JJ t e * prof (c / 2) t e) * ax 0 fun t e => (JJ t e)⁻¹) x
  simp only [Pi.mul_apply]
  --> ⊢ orb c x = ax (mi c) (fun t e => JJ t e * prof (c / 2) t e) x * ax 0 (fun t e => (JJ t e)⁻¹) x
  rw [ax_mul, add_zero, orb]; /-> ⊢ ax (mi c) (prof (c / 2)) x = ax (mi c) (fun t e => JJ t e * prof (c / 2) t e * (JJ t e)⁻¹) x -/ exact congrFun (ax_congr fun t e o => by have := o.J; field_simp) x
omit hA hB in
lemma ax_bd {m : ℤ} {F : Pf} {g : Space → ℝ} (h : (fun x => F (tt x) (et x)) =O[gd 0] g) (g0 : ∀ x, 0 ≤ g x) : ∃ C, 0 ≤ C ∧ ∀ x, ‖ax m F x‖ ≤ C * g x := by
  obtain ⟨C, C0, hC⟩ := h.exists_nonneg
  --> C : ℝ;  C0 : C ≥ 0;  hC : IsBigOWith C (gd 0) (fun x => F (tt x) (et x)) g
  refine ⟨C, C0, fun x => ?_⟩
  --> x : Space
  by_cases o : off x
  --> o : off x
  · rw [ax_norm o, ← abs_of_nonneg (g0 x)]; /-> ⊢ |F (tt x) (et x)| ≤ C * |g x| -/ exact hC.bound (show good 0 x from ⟨o, by rintro rfl; /-> o : off 0  ⊢ False -/ simp [off] at o⟩)
  --> o : ¬off x
  · simpa [ax, o] using mul_nonneg C0 (g0 x)
omit hA hB in
lemma Cl.O {m τ l : ℤ} {F : Pf} (g : ℕ) (h : Cl m g τ l F) : (fun x => F (tt x) (et x)) =O[gd 0] fun x => wt x ^ g := by
  obtain ⟨C, hC⟩ := h.bd
  --> C : ℝ;  hC : ∀ (t e : ℝ), Om t e → |F t e| ≤ C * t ^ ↑g
  exact (Obd C fun x hx => by simpa using hC _ _ hx.1.om).trans (O_tt.pow g)
lemma orb_bd (c : ℕ) : ∃ C, 0 ≤ C ∧ ∀ x, ‖orb c x‖ ≤ C * (wt x * omg x) :=
  ax_bd (Ocg (((prof_cl c).1.O 1).mul O_iJ) (fun x hx => by have := hx.1.om.J; field_simp) (by simp [omg])) fun x => mul_nonneg (wt_pos x).le (omg_nn x)
lemma orb_reg (c : ℕ) (h : sing (c / 2) = 0) (n : ℕ) (hn : n ≤ 3) : ∃ C, 0 ≤ C ∧ ∀ x, ‖orb c x‖ ≤ C * wt x ^ n :=
  ax_bd (Cl.O (m := mi c) (τ := D) (l := dg + 2) n ((prof_cl c).2 h).mono) fun x => (pow_pos (wt_pos x) _).le
lemma orb_flip (c : ℕ) (x : Space) : orb (Numerics.flip c) x = conj (orb c x) := by
  have a : Numerics.flip c / 2 = c / 2 := by unfold Numerics.flip; /-> ⊢ (c / 2 * 2 + (1 - c % 2)) / 2 = c / 2 -/ omega
  have b : Numerics.flip c / 32 = c / 32 := by omega
  rw [orb, orb, ax_conj, a, mi_eq, mi_eq, a, b]; congr 1; unfold Numerics.flip; /-> ⊢ (if (c / 2 * 2 + (1 - c % 2)) % 2 = 0 then ↑(mb (c / 32)) + dl (c / 2 % 16) else -(↑(mb (c / 32)) + dl (c / 2 % 16))) = -if c % 2 = 0 then ↑(mb (c / 32)) + dl (c / 2 % 16) else -(↑(mb (c / 32)) + dl (c / 2 % 16)) -/ split_ifs <;> omega
lemma wop_facts (c : ℕ) {op : ℕ} (h : op < 16) : wop c op / 32 = c / 32 ∧ wop c op / 2 / 16 = c / 32 ∧ wop c op / 2 % 16 = op ∧ wop c op % 2 = c % 2 := by unfold wop; /-> ⊢ (c / 32 * 32 + 2 * op + c % 2) / 32 = c / 32 ∧ (c / 32 * 32 + 2 * op + c % 2) / 2 / 16 = c / 32 ∧ (c / 32 * 32 + 2 * op + c % 2) / 2 % 16 = op ∧ (c / 32 * 32 + 2 * op + c % 2) % 2 = c % 2 -/ omega
lemma orb_wop (c : ℕ) {op : ℕ} (h : op < 16) {x : Space} (o : off x) : orb (wop c op) x = cjn c (ze x ^ mb (c / 32) * (opv (c / 32) op (tt x) (et x) * ph x ^ dl op)) := by
  have w := wop_facts c h
  --> w : wop c op / 32 = c / 32 ∧ wop c op / 2 / 16 = c / 32 ∧ wop c op / 2 % 16 = op ∧ wop c op % 2 = c % 2
  have : ax (mb (c / 32) + dl op) (prof (wop c op / 2)) x = ze x ^ mb (c / 32) * (opv (c / 32) op (tt x) (et x) * ph x ^ dl op) := by
    simp only [ax, if_pos o, prof, w, zpow_add₀ o.ph0, o.zeq.1, zpow_natCast]; push_cast; /-> ⊢ ↑(rho (tt x) (et x)) ^ mb (c / 32) * ↑(opv (c / 32) op (tt x) (et x)) * (ph x ^ mb (c / 32) * ph x ^ dl op) = (↑(rho (tt x) (et x)) * ph x) ^ mb (c / 32) * … -/ ring
  simp only [orb, mi_eq, w, cjn]; split_ifs
  --> h✝ : c % 2 = 0  ⊢ ax (↑(mb (c / 32)) + dl op) (prof (wop c op / 2)) x = (RingHom.id ℂ) …
  · exact this
  --> h✝ : ¬c % 2 = 0  ⊢ ax (-(↑(mb (c / 32)) + dl op)) (prof (wop c op / 2)) x = (starRingEnd ℂ) …
  · rw [← ax_conj, this]
lemma orb_on (c : ℕ) {x : Space} (o : ¬ off x) : orb c x = 0 := if_neg o
lemma off.Vn {x : Space} (o : off x) : Vn x = -(4 / 3 * (22 * (2 / tt x - 1) - 6 * et x) * (1 / JJ (tt x) (et x))) := by rw [LG.Vn, ri, ri, o.iA, o.iB]; /-> ⊢ -14 * (4 / 3 * (2 / tt x - 1 - et x) / JJ (tt x) (et x)) - 8 * (4 / 3 * (2 / tt x - 1 + et x) / JJ (tt x) (et x)) = … -/ ring
lemma orb_h (c : ℕ) (x : Space) : orb (wop c 7) x = orb (wop c 10) x + (Vn x - eps (c / 32) : ℝ) * orb (wop c 0) x := by
  by_cases o : off x; swap; /-> o : ¬off x -/ simp [orb_on _ o]
  --> o : off x
  rw [orb_wop c (by simp) o, orb_wop c (by simp) o, orb_wop c (by simp) o, ← cjn_real c (Vn x - _), ← map_mul, ← map_add, o.Vn]; congr 1
  --> ⊢ ze x ^ mb (c / 32) * (↑(opv (c / 32) 7 (tt x) (et x)) * ph x ^ dl 7) = ze x ^ mb (c / 32) * (↑(opv (c / 32) 10 (tt x) (et x)) * ph x ^ dl 10) + ↑(-(4 / 3 * (22 * (2 / tt x - 1) - 6 * et x) * (1 / JJ (tt x) (et x))) - eps (c / 32)) * (ze x ^ mb (c / 32) * (↑(opv (c / 32) 0 (tt x) (et x)) * ph x ^ dl 0))
  simp [opv, opf, dl]; ring
lemma base_jet (b : ℕ) (y : Space) (n : ℕ) (h : n ≤ 5) : SJ y (mb b) (fun x => wt x ^ n) (pf b 0 0) (pf b 1 0) (pf b 0 1) fun t e => pf b 2 0 t e + pf b 0 2 t e :=
  SJ.evp _ _ _ n _ (fun k l h => (co_tri b k l h).1) (by omega)
lemma orb_wl (c : ℕ) : WL ee (orb (wop c 0)) fun x => -2 * orb (wop c 10) x := by
  refine ((Jet.wl (base_jet (c / 32) 0 2 (by simp))).cjn c).congr (ae_off.mono fun x o => ?_) (ae_off.mono fun x o => ?_)
  --> x : Space;  o : off x
  --> ⊢ (fun x => (cjn c) (ze x ^ mb (c / 32) * ↑(pf (c / 32) 0 0 (tt x) (et x)))) x = orb (wop c 0) x
  · rw [orb_wop c (by simp) o]; /-> ⊢ … = (cjn c) (ze x ^ mb (c / 32) * (↑(opv (c / 32) 0 (tt x) (et x)) * ph x ^ dl 0)) -/ simp [opv, opf, dl]
  --> x : Space;  o : off x
  --> ⊢ (fun x => (cjn c) (ze x ^ mb (c / 32) * ↑(16 / 9 * (fun t e => pf (c / 32) 2 0 t e + pf (c / 32) 0 2 t e) (tt x) (et x) / JJ (tt x) (et x)))) x = (fun x => -2 * orb (wop c 10) x) x
  · simp only []; rw [orb_wop c (by simp) o, show (-2 : ℂ) = cjn c (-2 : ℝ) by rw [cjn_real]; simp, ← map_mul]; congr 1; simp [opv, opf, dl]; /-> ⊢ ze x ^ mb (c / 32) * (16 / 9 * (↑(pf (c / 32) 2 0 (tt x) (et x)) + ↑(pf (c / 32) 0 2 (tt x) (et x))) / ↑(JJ (tt x) (et x))) = 2 * (ze x ^ mb (c / 32) * (8 / 9 * (↑(pf (c / 32) 2 0 (tt x) (et x)) + ↑(pf (c / 32) 0 2 (tt x) (et x))) * (↑(JJ (tt x) (et x)))⁻¹)) -/ ring
def Xs (c d : ℕ) (x y : Space) : ℂ := ∑ a ∈ 𝐑 5, ri y x * (orb (vc (10 + a) 0 c d) x * orb (vc (10 + a) 1 d c) y)
lemma orb_mult (d : ℕ) {y : Space} (o : off y) : (∀ k, orb (wop d (if k = 0 then 1 else 11)) y = (mf 2 (tt y) (et y) + zo k : ℝ) * orb (wop d 0) y) ∧
    (∀ k, orb (wop d (if k = 0 then 2 else 12)) y = (rho (tt y) (et y) ^ 2 + (mf 2 (tt y) (et y) + zo k) ^ 2 : ℝ) * orb (wop d 0) y) ∧
    (∀ c, orb (wop d (if (d + c) % 2 = 0 then 3 else 4)) y = cjn c (ze y) * orb (wop d 0) y) ∧
    (∀ c, orb (wop d (if (d + c) % 2 = 0 then 4 else 3)) y = cjn c (conj (ze y)) * orb (wop d 0) y) := by
  have k : ∀ op < 16, ∀ z : ℂ, opv (d / 32) op (tt y) (et y) * ph y ^ dl op = z * pf (d / 32) 0 0 (tt y) (et y) → orb (wop d op) y = cjn d z * orb (wop d 0) y := fun op h z e => by
    --> op : ℕ;  h : op < 16;  z : ℂ
    --> e : ↑(opv (d / 32) op (tt y) (et y)) * ph y ^ dl op = z * ↑(pf (d / 32) 0 0 (tt y) (et y))
    --> ⊢ orb (wop d op) y = (cjn d) z * orb (wop d 0) y
    rw [orb_wop d h o, orb_wop d (by simp) o, e, ← map_mul]; congr 1; simp [opv, opf, dl]; /-> ⊢ ze y ^ mb (d / 32) * (z * ↑(pf (d / 32) 0 0 (tt y) (et y))) = z * (ze y ^ mb (d / 32) * ↑(pf (d / 32) 0 0 (tt y) (et y))) -/ ring
  have k3 := k 3 (by simp) (ze y) (by rw [o.zeq.1]; simp [opv, opf, dl]; /-> ⊢ ↑(rho (tt y) (et y)) * ↑(pf (d / 32) 0 0 (tt y) (et y)) * ph y = ↑(rho (tt y) (et y)) * ph y * ↑(pf (d / 32) 0 0 (tt y) (et y)) -/ ring)
  --> k3 : orb (wop d 3) y = (cjn d) (ze y) * orb (wop d 0) y
  have k4 := k 4 (by simp) (conj (ze y)) (by rw [o.zeq.2]; simp [opv, opf, dl]; /-> ⊢ ↑(rho (tt y) (et y)) * ↑(pf (d / 32) 0 0 (tt y) (et y)) * (ph y)⁻¹ = ↑(rho (tt y) (et y)) * (ph y)⁻¹ * ↑(pf (d / 32) 0 0 (tt y) (et y)) -/ ring)
  --> k4 : orb (wop d 4) y = (cjn d) ((starRingEnd ℂ) (ze y)) * orb (wop d 0) y
  refine ⟨fun n => ?_, fun n => ?_, fun c => ?_, fun c => ?_⟩
  --> n : ℕ  ⊢ orb (wop d (if n = 0 then 1 else 11)) y = ↑(mf 2 (tt y) (et y) + zo n) * orb (wop d 0) y
  iterate 2 rw [← cjn_real d]; split_ifs with h <;> refine k _ (by simp) _ ?_ <;> simp [opv, opf, dl, zo, h]
  --> c : ℕ  ⊢ orb (wop d (if (d + c) % 2 = 0 then 3 else 4)) y = (cjn c) (ze y) * orb (wop d 0) y
  all_goals rw [Nat.add_mod]; rcases Nat.mod_two_eq_zero_or_one c with a | a <;> rcases Nat.mod_two_eq_zero_or_one d with b | b <;> simp [a, b, k3, k4, cjn]
lemma orb_X (c d : ℕ) (y : Space) : WL ee (fun x => ‖x - y‖ * (orb (wop c 0) x * orb (wop d 0) y))
    fun x => 2 * ((Vn x - eps (c / 32) : ℝ) * (‖x - y‖ * (orb (wop c 0) x * orb (wop d 0) y)) - Xs c d x y) := by
  by_cases oy : off y; swap; simp only [Xs, orb_on _ oy, mul_zero, Finset.sum_const_zero, sub_zero]; /-> oy : ¬off y  ⊢ WL ee (fun x => 0) fun x => 0 -/ exact WL.zero
  --> oy : off y
  have j := ((Jet.dist' (a := y) (by simp)).mul (base_jet (c / 32) y 3 (by simp))).weq (g' := fun x => wt x ^ 2) fun x _ => by have := wt_pos x; /-> x : Space;  x✝ : good y x;  this : 0 < wt x  ⊢ (wt x)⁻¹ * wt x ^ 3 = wt x ^ 2 -/ field_simp
  refine ((j.wl.cjn c).smul (orb (wop d 0) y)).congr (ae_off.mono fun x o => ?_) ((ae_good y).mono fun x hx => ?_)
  --> x : Space;  o : off x
  --> ⊢ (orb (wop d 0) y • fun x => (cjn c) (↑‖x - y‖ * (ze x ^ mb (c / 32) * ↑(pf (c / 32) 0 0 (tt x) (et x))))) x = … x
  · simp only []; rw [orb_wop c (by simp) o]; simp [opv, opf, dl]; /-> ⊢ orb (wop d 0) y * (↑‖x - y‖ * ((cjn c) (ze x) ^ mb (c / 32) * ↑(pf (c / 32) 0 0 (tt x) (et x)))) = ↑‖x - y‖ * ((cjn c) (ze x) ^ mb (c / 32) * ↑(pf (c / 32) 0 0 (tt x) (et x)) * orb (wop d 0) y) -/ ring
  --> x : Space;  hx : good y x  ⊢ (long)
  have o := hx.1
  --> o : off x  ⊢ (long)
  obtain ⟨m1, m2, m3, m4⟩ := orb_mult d oy
  --> m1 : ∀ (k : ℕ), orb (wop d (if k = 0 then 1 else 11)) y = ↑(mf 2 (tt y) (et y) + zo k) * orb (wop d 0) y
  --> m2 : ∀ (k : ℕ), orb (wop d (if k = 0 then 2 else 12)) y = ↑(rho (tt y) (et y) ^ 2 + (mf 2 (tt y) (et y) + zo k) ^ 2) * orb (wop d 0) y
  --> m3 : ∀ (c : ℕ), orb (wop d (if (d + c) % 2 = 0 then 3 else 4)) y = (cjn c) (ze y) * orb (wop d 0) y
  --> m4 : ∀ (c : ℕ), orb (wop d (if (d + c) % 2 = 0 then 4 else 3)) y = (cjn c) ((starRingEnd ℂ) (ze y)) * orb (wop d 0) y
  --> ⊢ (long)
  have X : Xs c d x y = orb (wop d 0) y * cjn c (ri y x * ze x ^ mb (c / 32) * (opv (c / 32) 5 (tt x) (et x) + opv (c / 32) 6 (tt x) (et x) * (mf 2 (tt y) (et y) + zo (org (c / 32)) : ℝ)
      + opv (c / 32) 7 (tt x) (et x) * (rho (tt y) (et y) ^ 2 + (mf 2 (tt y) (et y) + zo (org (c / 32))) ^ 2 : ℝ) + opv (c / 32) 8 (tt x) (et x) * (ph x)⁻¹ * ze y + opv (c / 32) 9 (tt x) (et x) * ph x * conj (ze y))) := by
    simp [-Complex.ofReal_add, Xs, Finset.sum_range_succ, vc, m1, m2, m3, m4, orb_wop c _ o, dl]; ring
  have G : ∀ p r z : ℝ, ∑ i, (((x i - y i) / ‖x - y‖ : ℝ) : ℂ) * grad (mb (c / 32)) x p r z i = ri y x * ze x ^ mb (c / 32) *
      (mb (c / 32) * p / ze x * (ze x - ze y) + (ze x * conj (ze x) - (ze x * conj (ze y) + conj (ze x) * ze y) / 2) * r + (mf 2 (tt x) (et x) - mf 2 (tt y) (et y)) * z) := fun p r z => by
    --> p r z : ℝ
    --> ⊢ ∑ i, ↑((x.ofLp i - y.ofLp i) / ‖x - y‖) * grad (mb (c / 32)) x p r z i = ↑(ri y x) * ze x ^ mb (c / 32) * (↑(mb (c / 32)) * ↑p / ze x * (ze x - ze y) + (ze x * (starRingEnd ℂ) (ze x) - (ze x * (starRingEnd ℂ) (ze y) + (starRingEnd ℂ) (ze x) * ze y) / 2) * ↑r + (↑(mf 2 (tt x) (et x)) - ↑(mf 2 (tt y) (et y))) * ↑z)
    simp only [grad]; generalize ze x ^ mb (c / 32) = Z; generalize (mb (c / 32) * p / ze x : ℂ) = Y
    --> Z Y : ℂ
    --> ⊢ ∑ x_1, ↑((x.ofLp x_1 - y.ofLp x_1) / ‖x - y‖) * (Z * if x_1 = 0 then Y + ↑(x.ofLp 0) * ↑r else if x_1 = 1 then Y * Complex.I + ↑(x.ofLp 1) * ↑r else ↑z) = ↑(ri y x) * Z * (Y * (ze x - ze y) + … + …)
    simp [Fin.sum_univ_three, ze, mf2_eq, ri]; linear_combination (‖x - y‖ : ℂ)⁻¹ * Z * r * x 1 * (x 1 - y 1) * Complex.I_sq
  have r2 : (‖x - y‖ : ℂ) = ri y x * (‖x - y‖ : ℂ) ^ 2 := by have := hx.pos (a := y) (by simp); norm_cast; simp [ri]; field_simp
  rw [dist_sq o oy] at r2
  --> r2 : ↑‖x - y‖ = ↑(ri y x) * (↑(rho (tt x) (et x)) ^ 2 + ↑(rho (tt y) (et y)) ^ 2 + (↑(mf 2 (tt x) (et x)) - ↑(mf 2 (tt y) (et y))) ^ 2 - ze x * (starRingEnd ℂ) (ze y) - (starRingEnd ℂ) (ze x) * ze y)
  --> ⊢ (long)
  have e : ∀ (a b w : ℂ) (u v : ℝ), 2 * (u * (v * (cjn c a * w)) - w * cjn c b) = w * cjn c (2 * (u * v * a - b)) := fun _ _ _ _ _ => by simp [map_ofNat]; /-> x✝⁴ x✝³ x✝² : ℂ;  x✝¹ x✝ : ℝ  ⊢ 2 * (↑x✝¹ * (↑x✝ * ((cjn c) x✝⁴ * x✝²)) - x✝² * (cjn c) x✝³) = x✝² * (2 * (↑x✝¹ * ↑x✝ * (cjn c) x✝⁴ - (cjn c) x✝³)) -/ ring
  simp only [Pi.smul_apply, smul_eq_mul]
  rw [X, orb_wop c (by simp) o, e, G, show 2 / ‖x - y‖ = 2 * ri y x from rfl, r2, o.Vn]; congr 2
  generalize ze x ^ mb (c / 32) = Z
  --> Z : ℂ  ⊢ (long)
  rw [o.zeq.2, o.zeq.1]
  have := o.ph0; have : (rho (tt x) (et x) : ℂ) ≠ 0 := by simp [o.om.rp.ne']
  simp [opv, opf, dl, gr, gz]; field_simp; ring
lemma orb_r2 (a b : ℕ) (x y : Space) : (‖x - y‖ : ℂ) ^ 2 * (orb (wop a 0) x * orb (wop b 0) y) = orb (wop a 2) x * orb (wop b 0) y + orb (wop a 0) x * orb (wop b 2) y
    - 2 * (orb (wop a 1) x * orb (wop b 1) y) - orb (wop a 3) x * orb (wop b (4 - (a + b) % 2)) y - orb (wop a 4) x * orb (wop b (3 + (a + b) % 2)) y := by
  by_cases oy : off y; swap; /-> oy : ¬off y -/ simp [orb_on _ oy]
  --> oy : off y
  by_cases o : off x; swap; simp [orb_on _ o]
  --> o : off x
  obtain ⟨m1, m2, m3, m4⟩ := orb_mult b oy; obtain ⟨k1, k2, k3, k4⟩ := orb_mult a o
  --> m1 : ∀ (k : ℕ), orb (wop b (if k = 0 then 1 else 11)) y = ↑(mf 2 (tt y) (et y) + zo k) * orb (wop b 0) y
  --> m2 : ∀ (k : ℕ), orb (wop b (if k = 0 then 2 else 12)) y = ↑(rho (tt y) (et y) ^ 2 + (mf 2 (tt y) (et y) + zo k) ^ 2) * orb (wop b 0) y
  --> m3 : ∀ (c : ℕ), orb (wop b (if (b + c) % 2 = 0 then 3 else 4)) y = (cjn c) (ze y) * orb (wop b 0) y
  --> m4 : ∀ (c : ℕ), orb (wop b (if (b + c) % 2 = 0 then 4 else 3)) y = (cjn c) ((starRingEnd ℂ) (ze y)) * orb (wop b 0) y
  --> k1 : ∀ (k : ℕ), orb (wop a (if k = 0 then 1 else 11)) x = ↑(mf 2 (tt x) (et x) + zo k) * orb (wop a 0) x
  --> k2 : ∀ (k : ℕ), orb (wop a (if k = 0 then 2 else 12)) x = ↑(rho (tt x) (et x) ^ 2 + (mf 2 (tt x) (et x) + zo k) ^ 2) * orb (wop a 0) x
  --> k3 : ∀ (c : ℕ), orb (wop a (if (a + c) % 2 = 0 then 3 else 4)) x = (cjn c) (ze x) * orb (wop a 0) x
  --> k4 : ∀ (c : ℕ), orb (wop a (if (a + c) % 2 = 0 then 4 else 3)) x = (cjn c) ((starRingEnd ℂ) (ze x)) * orb (wop a 0) x
  specialize m1 0; specialize m2 0; specialize k1 0; specialize k2 0; specialize k3 a; specialize k4 a
  --> m1 : orb (wop b (if 0 = 0 then 1 else 11)) y = ↑(mf 2 (tt y) (et y) + zo 0) * orb (wop b 0) y
  --> m2 : orb (wop b (if 0 = 0 then 2 else 12)) y = ↑(rho (tt y) (et y) ^ 2 + (mf 2 (tt y) (et y) + zo 0) ^ 2) * orb (wop b 0) y
  --> k1 : orb (wop a (if 0 = 0 then 1 else 11)) x = ↑(mf 2 (tt x) (et x) + zo 0) * orb (wop a 0) x
  --> k2 : orb (wop a (if 0 = 0 then 2 else 12)) x = ↑(rho (tt x) (et x) ^ 2 + (mf 2 (tt x) (et x) + zo 0) ^ 2) * orb (wop a 0) x
  --> k3 : orb (wop a (if (a + a) % 2 = 0 then 3 else 4)) x = (cjn a) (ze x) * orb (wop a 0) x
  --> k4 : orb (wop a (if (a + a) % 2 = 0 then 4 else 3)) x = (cjn a) ((starRingEnd ℂ) (ze x)) * orb (wop a 0) x
  simp only [↓reduceIte, show (a + a) % 2 = 0 by omega] at m1 m2 k1 k2 k3 k4
  --> m1 : orb (wop b 1) y = ↑(mf 2 (tt y) (et y) + zo 0) * orb (wop b 0) y
  --> m2 : orb (wop b 2) y = ↑(rho (tt y) (et y) ^ 2 + (mf 2 (tt y) (et y) + zo 0) ^ 2) * orb (wop b 0) y
  --> k1 : orb (wop a 1) x = ↑(mf 2 (tt x) (et x) + zo 0) * orb (wop a 0) x
  --> k2 : orb (wop a 2) x = ↑(rho (tt x) (et x) ^ 2 + (mf 2 (tt x) (et x) + zo 0) ^ 2) * orb (wop a 0) x
  --> k3 : orb (wop a 3) x = (cjn a) (ze x) * orb (wop a 0) x
  --> k4 : orb (wop a 4) x = (cjn a) ((starRingEnd ℂ) (ze x)) * orb (wop a 0) x
  rw [show 4 - (a + b) % 2 = if (b + a) % 2 = 0 then 4 else 3 by split_ifs <;> omega, show 3 + (a + b) % 2 = if (b + a) % 2 = 0 then 3 else 4 by split_ifs <;> omega, m1, m2, m3, m4, k1, k2, k3, k4, dist_sq o oy]
  unfold cjn; split_ifs <;> simp <;> ring

def den (p q : ℕ) (x : Space) : ℂ := orb p x * orb q x
def src (p q : ℕ) : Pf := fun t e => JJ t e * (prof p t e * prof q t e)
lemma den_eq (p q : ℕ) : den p q = ax (mi p + mi q) fun t e => prof (p / 2) t e * prof (q / 2) t e := funext fun x => ax_mul _ _ _ _ x
lemma den_cov (p q : ℕ) : Cov (mi p + mi q) (den p q) := den_eq p q ▸ ax_cov _ _
lemma src_cl {p q : ℕ} (h : sing (p / 2) + sing (q / 2) < 2) : Cl (mi p + mi q) 4 (2 * D - 2) (D - 6) (src (p / 2) (q / 2)) := by
  have := D_eq
  --> this : D = 2 * dg + 12
  by_cases k : sing (p / 2) = 0
  --> k : sing (p / 2) = 0
  · exact Cl.congr (((prof_cl p).2 k).mul (prof_cl q).1).mono fun _ _ _ => by unfold src; /-> x✝² x✝¹ : ℝ;  x✝ : Om x✝² x✝¹  ⊢ prof (p / 2) x✝² x✝¹ * (JJ x✝² x✝¹ * prof (q / 2) x✝² x✝¹) = JJ x✝² x✝¹ * (prof (p / 2) x✝² x✝¹ * prof (q / 2) x✝² x✝¹) -/ ring
  --> k : ¬sing (p / 2) = 0
  · exact Cl.congr (((prof_cl q).2 (by omega)).mul (prof_cl p).1).mono fun _ _ _ => by unfold src; /-> x✝² x✝¹ : ℝ;  x✝ : Om x✝² x✝¹  ⊢ prof (q / 2) x✝² x✝¹ * (JJ x✝² x✝¹ * prof (p / 2) x✝² x✝¹) = JJ x✝² x✝¹ * (prof (p / 2) x✝² x✝¹ * prof (q / 2) x✝² x✝¹) -/ ring
lemma dM_eq (p q : ℕ) : dM p q = (mi p + mi q).natAbs := by simp only [dM, mi]; /-> ⊢ ms p + ms q - 64 + (64 - (ms p + ms q)) = (↑(ms p) - 32 + (↑(ms q) - 32)).natAbs -/ omega
def Rp (n p q : ℕ) : Pf := potC (acl n (dM p q)) (dM p q) (src (p / 2) (q / 2))
def Adm (n p q : ℕ) : Prop := (n = 0 ∨ n = 2) ∧ sing (p / 2) + sing (q / 2) < 2 ∧ dM p q + 1 < MX
lemma Adm.pot {n p q : ℕ} (h : Adm n p q) {y : Space} (o : off y) : Pot n (den p q) y = ax (mi p + mi q) (Rp n p q) y := by
  rw [Rp, dM_eq, ← (src_cl h.2.1).pot (by omega) o (dM_eq p q ▸ h.2.2) h.1, den_eq]; congr 1
  --> ⊢ (ax (mi p + mi q) fun t e => prof (p / 2) t e * prof (q / 2) t e) = ax (mi p + mi q) fun t e => src (p / 2) (q / 2) t e / JJ t e
  exact ax_congr fun t e o => by have := o.J; unfold src; /-> t e : ℝ;  o : Om t e;  this : 0 < JJ t e  ⊢ prof (p / 2) t e * prof (q / 2) t e = JJ t e * (prof (p / 2) t e * prof (q / 2) t e) / JJ t e -/ field_simp
lemma Rp_cl (n p q : ℕ) : Cl (mi p + mi q) (-1) (2 * D - 2) (D + 1) (Rp n p q) := by have := dM_eq p q; /-> this : dM p q = (mi p + mi q).natAbs -/ exact (potC_cl _ _ _).mono
def Rg (g n M p q i j : ℕ) : ℝ := synC (fun M l K => ut g M l K i) (fun M l => ue g M l j) (node g 0 i) (node g 1 j) (acl n M) M (src p q)
def Iq (kd u v : ℕ) (R R' : ℕ → ℕ → ℝ) : ℝ := cI * ∑ i ∈ 𝐑 (NN (kd % 3)), ∑ j ∈ 𝐑 (NN (kd % 3)), Wk kd i j *
  (prof u (node (kd % 3) 0 i) (node (kd % 3) 1 j) * prof v (node (kd % 3) 0 i) (node (kd % 3) 1 j) * if kd = 3 then 1 else if kd = 2 then R i j * R' i j else R i j)
def GI (kd u v n p q k r s : ℕ) : ℂ := ∫ x, den u v x * if kd = 3 then 1 else if kd = 2 then Pot n (den p q) x * Pot k (den r s) x else Pot n (den p q) x
lemma GI_eq {kd u v n p q k r s : ℕ} (hk : kd < 4) (a : kd ≠ 3 → Adm n p q) (b : kd = 2 → Adm k r s) (c : kd % 2 = 0 → sing (u / 2) + sing (v / 2) < 2)
    (z : mi u + mi v + (if kd = 3 then 0 else if kd = 2 then mi p + mi q + (mi r + mi s) else mi p + mi q) = 0) :
    GI kd u v n p q k r s = Iq kd (u / 2) (v / 2) (Rg kd n (dM p q) (p / 2) (q / 2)) (Rg kd k (dM r s) (r / 2) (s / 2)) := by
  have hD := D_eq
  --> hD : D = 2 * dg + 12
  have fin : ∀ {f : Space → ℂ} {m F w}, m = 0 → HasI F w → (∀ x, off x → f x = ax m F x) → ∫ x, f x = (cI * w : ℝ) := fun z h e => by
    --> f✝ : Space → ℂ;  m✝ : ℤ;  F✝ : Pf;  w✝ : ℝ;  z : m✝ = 0;  h : HasI F✝ w✝
    --> e : ∀ (x : Space), off x → f✝ x = ax m✝ F✝ x  ⊢ ∫ (x : Space), f✝ x = ↑(cI * w✝)
    rw [integral_congr_ae (ae_off.mono e), z, ax_int0, h.2]
  have re : ∀ g ≠ 0, ∀ n p q i j, Rg g n (dM p q) (p / 2) (q / 2) i j = Rp n p q (node g 0 i) (node g 1 j) := fun g h n p q i j => by simp only [Rg, ut, ue, if_neg h, vt_eq, ve_eq]; /-> a : kd ≠ 3 → Adm n✝ p✝ q✝;  z : (mi u + mi v + if kd = 3 then 0 else if kd = 2 then mi p✝ + mi q✝ + (mi r + mi s) else mi p✝ + mi q✝) = 0;  g : ℕ;  h : g ≠ 0;  i j : ℕ  ⊢ synC (fun M l K => Ut M l K (node g 0 i)) (fun M l => Ue M l (node g 1 j)) (node g 0 i) (node g 1 j) (acl n (dM p q)) (dM p q) (src (p / 2) (q / 2)) = Rp n p q (node g 0 i) (node g 1 j) -/ rfl
  have N0 := NN0; have N1 : NN 1 = 2 * D := rfl; have N2 : NN 2 = 3 * D := rfl
  --> N0 : NN 0 = D
  interval_cases kd <;> simp only [GI, Iq, Nat.reduceEqDiff, ↓reduceIte, Nat.reduceMod] at z ⊢
  --> hk : 0 < 4;  a : 0 ≠ 3 → Adm n p q;  b : 0 = 2 → Adm k r s
  --> c : 0 % 2 = 0 → sing (u / 2) + sing (v / 2) < 2;  z : mi u + mi v + (mi p + mi q) = 0
  --> ⊢ ∫ (x : Space), den u v x * Pot n (den p q) x = ↑(cI * ∑ x ∈ 𝐑 (NN 0), ∑ x_1 ∈ 𝐑 (NN 0), Wk 0 x x_1 * (prof (u / 2) (node 0 0 x) (node 0 1 x_1) * prof (v / 2) (node 0 0 x) (node 0 1 x_1) * Rg 0 n (dM p q) (p / 2) (q / 2) x x_1))
  · have := dM_eq p q
    --> this : dM p q = (mi p + mi q).natAbs
    rw [NN0]; /-> ⊢ … = ↑(cI * ∑ x ∈ 𝐑 D, ∑ x_1 ∈ 𝐑 D, …) -/ exact fin z (quad0 n (dM p q) (src (p / 2) (q / 2)) (src_cl (c rfl)).mono) fun x o => by rw [(a (by simp)).pot o, den_eq, ax_mul]; /-> x : Space;  o : off x  ⊢ ax (mi u + mi v + (mi p + mi q)) (fun t e => prof (u / 2) t e * prof (v / 2) t e * Rp n p q t e) x = ax (mi u + mi v + (mi p + mi q)) (fun t e => prof (u / 2) t e * prof (v / 2) t e * potC (acl n (dM p q)) (dM p q) (src (p / 2) (q / 2)) t e) x -/ rfl
  --> hk : 1 < 4;  a : 1 ≠ 3 → Adm n p q;  b : 1 = 2 → Adm k r s
  --> c : 1 % 2 = 0 → sing (u / 2) + sing (v / 2) < 2;  z : mi u + mi v + (mi p + mi q) = 0
  --> ⊢ ∫ (x : Space), den u v x * Pot n (den p q) x = ↑(cI * ∑ x ∈ 𝐑 (NN 1), ∑ x_1 ∈ 𝐑 (NN 1), Wk 1 x x_1 * (prof (u / 2) (node 1 0 x) (node 1 1 x_1) * prof (v / 2) (node 1 0 x) (node 1 1 x_1) * Rg 1 n (dM p q) (p / 2) (q / 2) x x_1))
  · simp only [re 1 (by simp)]
    --> ⊢ … = ↑(cI * ∑ x ∈ 𝐑 (NN 1), ∑ x_1 ∈ 𝐑 (NN 1), Wk 1 x x_1 * (… * Rp n p q (node 1 0 x) (node 1 1 x_1)))
    refine fin (F := fun t e => prof (u / 2) t e * prof (v / 2) t e * Rp n p q t e) z (quadS (kd := 1) (by simp) ?_) fun x o => by rw [(a (by simp)).pot o, den_eq, ax_mul]
    --> ⊢ Cl 0 1 (2 * ↑(NN (1 % 3))) (↑(NN (1 % 3)) - 1) fun t e => JJ t e ^ 2 * (prof (u / 2) t e * prof (v / 2) t e * Rp n p q t e)
    simp only [Nat.reduceMod]; /-> ⊢ Cl 0 1 (2 * ↑(NN 1)) (↑(NN 1) - 1) … -/ exact Cl.congr (((prof_cl u).1.mul (prof_cl v).1).mul (Rp_cl n p q)).mono fun _ _ _ => by ring
  --> hk : 2 < 4;  a : 2 ≠ 3 → Adm n p q;  b : 2 = 2 → Adm k r s
  --> c : 2 % 2 = 0 → sing (u / 2) + sing (v / 2) < 2;  z : mi u + mi v + (mi p + mi q + (mi r + mi s)) = 0
  --> ⊢ ∫ (x : Space), den u v x * (Pot n (den p q) x * Pot k (den r s) x) = ↑(cI * ∑ x ∈ 𝐑 (NN 2), ∑ x_1 ∈ 𝐑 (NN 2), Wk 2 x x_1 * (prof (u / 2) (node 2 0 x) (node 2 1 x_1) * prof (v / 2) (node 2 0 x) (node 2 1 x_1) * (Rg 2 n (dM p q) (p / 2) (q / 2) x x_1 * Rg 2 k (dM r s) (r / 2) (s / 2) x x_1)))
  · simp only [re 2 (by simp)]
    --> ⊢ … = ↑(cI * ∑ x ∈ 𝐑 (NN 2), ∑ x_1 ∈ 𝐑 (NN 2), Wk 2 x x_1 * (… * (Rp n p q (node 2 0 x) (node 2 1 x_1) * Rp k r s (node 2 0 x) (node 2 1 x_1))))
    refine fin (F := fun t e => prof (u / 2) t e * prof (v / 2) t e * (Rp n p q t e * Rp k r s t e)) z (quad2 ?_) fun x o => by rw [(a (by simp)).pot o, (b rfl).pot o, den_eq, ax_mul, ax_mul]
    --> ⊢ Cl 0 2 (2 * ↑(NN 2)) (↑(NN 2) - 1) fun t e => JJ t e * (prof (u / 2) t e * prof (v / 2) t e * (Rp n p q t e * Rp k r s t e))
    exact Cl.congr ((src_cl (c rfl)).mul ((Rp_cl n p q).mul (Rp_cl k r s))).mono fun _ _ _ => by unfold src; /-> x✝² x✝¹ : ℝ;  x✝ : Om x✝² x✝¹  ⊢ JJ x✝² x✝¹ * (prof (u / 2) x✝² x✝¹ * prof (v / 2) x✝² x✝¹) * (Rp n p q x✝² x✝¹ * Rp k r s x✝² x✝¹) = JJ x✝² x✝¹ * (prof (u / 2) x✝² x✝¹ * prof (v / 2) x✝² x✝¹ * (Rp n p q x✝² x✝¹ * Rp k r s x✝² x✝¹)) -/ ring
  --> hk : 3 < 4;  a : 3 ≠ 3 → Adm n p q;  b : 3 = 2 → Adm k r s
  --> c : 3 % 2 = 0 → sing (u / 2) + sing (v / 2) < 2;  z : mi u + mi v + 0 = 0
  --> ⊢ ∫ (x : Space), den u v x * 1 = ↑(cI * ∑ x ∈ 𝐑 (NN 0), ∑ x_1 ∈ 𝐑 (NN 0), Wk 3 x x_1 * (prof (u / 2) (node 0 0 x) (node 0 1 x_1) * prof (v / 2) (node 0 0 x) (node 0 1 x_1) * 1))
  · refine fin (m := mi u + mi v) (F := fun t e => prof (u / 2) t e * prof (v / 2) t e * 1) (by omega) (quadS (kd := 3) (by simp) ?_) fun x o => by simp [den_eq]
    --> ⊢ Cl 0 1 (2 * ↑(NN (3 % 3))) (↑(NN (3 % 3)) - 1) fun t e => JJ t e ^ 2 * (prof (u / 2) t e * prof (v / 2) t e * 1)
    simp only [Nat.reduceMod]; /-> ⊢ Cl 0 1 (2 * ↑(NN 0)) (↑(NN 0) - 1) fun t e => JJ t e ^ 2 * (prof (u / 2) t e * prof (v / 2) t e * 1) -/ exact Cl.congr ((prof_cl u).1.mul (prof_cl v).1).mono fun _ _ _ => by ring
def SS (p q : ℕ) : ℂ := ∫ x, den p q x
lemma SS_fam {p q : ℕ} (z : mi p + mi q = 0) (h : fa p ≠ 0) (e : fa p = fa q) : SS p q = if p / 2 = q / 2 then 1 else 0 := by
  have := GI_eq (kd := 3) (u := p) (v := q) (n := 0) (p := 0) (q := 0) (k := 0) (r := 0) (s := 0) (by simp) (by simp) (by simp) (by simp) (by simpa)
  --> this : GI 3 p q 0 0 0 0 0 0 = ↑(Iq 3 (p / 2) (q / 2) (Rg 3 0 (dM 0 0) (0 / 2) (0 / 2)) (Rg 3 0 (dM 0 0) (0 / 2) (0 / 2)))
  simp only [GI, Iq, ↓reduceIte, mul_one, Nat.reduceMod, NN0] at this
  --> this : ∫ (x : Space), den p q x = ↑(cI * ∑ x ∈ 𝐑 D, ∑ x_1 ∈ 𝐑 D, Wk 3 x x_1 * (prof (p / 2) (node 0 0 x) (node 0 1 x_1) * prof (q / 2) (node 0 0 x) (node 0 1 x_1)))
  rw [SS, this]; clear this
  --> ⊢ ↑(cI * ∑ x ∈ 𝐑 D, ∑ x_1 ∈ 𝐑 D, Wk 3 x x_1 * (prof (p / 2) (node 0 0 x) (node 0 1 x_1) * prof (q / 2) (node 0 0 x) (node 0 1 x_1))) = if p / 2 = q / 2 then 1 else 0
  have h' := e ▸ h
  --> h' : fa q ≠ 0
  have p0 : p / 2 % 16 = 0 := by by_contra n; /-> n : ¬p / 2 % 16 = 0  ⊢ False -/ exact h (if_neg n)
  have q0 : q / 2 % 16 = 0 := by by_contra n; /-> n : ¬q / 2 % 16 = 0  ⊢ False -/ exact h' (if_neg n)
  simp only [fa, p0, q0, if_true] at h h' e
  --> h : fam (p / 32) ≠ 0;  h' : fam (q / 32) ≠ 0;  e : fam (p / 32) = fam (q / 32)
  obtain ⟨a1, a2, a3, a4, a5⟩ := fam_ne h; obtain ⟨b1, -, b3, b4, b5⟩ := fam_ne h'
  --> a1 : fam (p / 32) = bf (p / 32) + 1;  a2 : bf (p / 32) < nF;  a3 : fs (bf (p / 32)) ≤ p / 32
  --> a4 : p / 32 - fs (bf (p / 32)) < fn (bf (p / 32));  a5 : mb (p / 32) = mb (fs (bf (p / 32)))
  --> b1 : fam (q / 32) = bf (q / 32) + 1;  b3 : fs (bf (q / 32)) ≤ q / 32
  --> b4 : q / 32 - fs (bf (q / 32)) < fn (bf (q / 32));  b5 : mb (q / 32) = mb (fs (bf (q / 32)))
  have ef : bf (q / 32) = bf (p / 32) := by omega
  rw [ef] at b3 b4 b5
  --> b3 : fs (bf (p / 32)) ≤ q / 32;  b4 : q / 32 - fs (bf (p / 32)) < fn (bf (p / 32))
  --> b5 : mb (q / 32) = mb (fs (bf (p / 32)))
  set f := bf (p / 32) with hf
  let E : (ℕ → ℕ → ℝ) → ℕ → ℕ → ℝ := fun c i j => rho (node 0 0 i) (node 0 1 j) ^ mb (fs f) * evp (dg + 1) (2 * mb (fs f) + 5) (mb (fs f)) c 0 0 (node 0 0 i) (node 0 1 j)
  let β : (ℕ → ℕ → ℝ) → (ℕ → ℕ → ℝ) →ₗ[ℝ] ℝ := fun c =>
    { toFun := fun d => cI * ∑ i ∈ 𝐑 D, ∑ j ∈ 𝐑 D, Wk 3 i j * (E c i j * E d i j)
      map_add' := fun _ _ => by simp only [E, evp, Pi.add_apply, add_mul, mul_add, Finset.sum_add_distrib]
      map_smul' := fun r d => by
        --> c : ℕ → ℕ → ℝ;  r : ℝ;  d : ℕ → ℕ → ℝ
        --> ⊢ cI * ∑ i ∈ 𝐑 D, ∑ j ∈ 𝐑 D, Wk 3 i j * (E c i j * E (r • d) i j) = (RingHom.id ℝ) r • (cI * ∑ i ∈ 𝐑 D, ∑ j ∈ 𝐑 D, Wk 3 i j * (E c i j * E d i j))
        have : ∀ i j, E (r • d) i j = r * E d i j := fun i j => by simp only [E, evp, Pi.smul_apply, smul_eq_mul, mul_assoc, ← Finset.mul_sum]; /-> i j : ℕ  ⊢ rho (node 0 0 i) (node 0 1 j) ^ mb (fs f) * (r * ∑ i_1 ∈ 𝐑 (dg + 1), (∑ i_2 ∈ 𝐑 (dg + 1), d i_2 i_1 * tf 0 (mb (fs f)) (i_2 + (2 * mb (fs f) + 5)) (node 0 0 i)) * LG.ef 0 (mb (fs f)) i_1 (node 0 1 j)) = r * (rho (node 0 0 i) (node 0 1 j) ^ mb (fs f) * ∑ l ∈ 𝐑 (dg + 1), (∑ k ∈ 𝐑 (dg + 1), d k l * tf 0 (mb (fs f)) (k + (2 * mb (fs f) + 5)) (node 0 0 i)) * LG.ef 0 (mb (fs f)) l (node 0 1 j)) -/ ring
        simp only [this, Finset.mul_sum, smul_eq_mul, RingHom.id_apply]; congr! 2; ring }
  have sy : ∀ c d, β c d = β d c := fun c d => by simp only [β, LinearMap.coe_mk, AddHom.coe_mk, mul_comm (E c _ _)]; /-> c d : ℕ → ℕ → ℝ  ⊢ cI * ∑ x ∈ 𝐑 D, ∑ x_1 ∈ 𝐑 D, Wk 3 x x_1 * (E d x x_1 * E c x x_1) = { toFun := fun d_1 => cI * ∑ i ∈ 𝐑 D, ∑ j ∈ 𝐑 D, Wk 3 i j * (E d i j * E d_1 i j), map_add' := ⋯ } c -/ rfl
  have g0 : ∀ p < fn f, ∀ q ≤ p, G0 f p q = β (raw (fs f + p)) (raw (fs f + q)) := fun p hp q hq => by
    --> z : mi p✝ + mi q✝ = 0;  p0 : p✝ / 2 % 16 = 0;  q0 : q✝ / 2 % 16 = 0;  h : fam (p✝ / 32) ≠ 0
    --> h' : fam (q✝ / 32) ≠ 0;  e : fam (p✝ / 32) = fam (q✝ / 32);  b1 : fam (q✝ / 32) = bf (q✝ / 32) + 1
    --> a1 : fam (p✝ / 32) = f + 1;  a3 : fs f ≤ p✝ / 32;  a4 : p✝ / 32 - fs f < fn f
    --> a5 : mb (p✝ / 32) = mb (fs f);  b3 : fs f ≤ q✝ / 32;  b4 : q✝ / 32 - fs f < fn f
    --> b5 : mb (q✝ / 32) = mb (fs f);  ef : bf (q✝ / 32) = f;  hf : f = bf (p✝ / 32);  hp : p < fn f
    --> hq : q ≤ p  ⊢ G0 f p q = (β (raw (fs f + p))) (raw (fs f + q))
    rw [G0, if_pos ⟨hp, hq⟩]; simp only [rv, rv1, (hB.f0 f a2 p hp).2, (hB.f0 f a2 q (by omega)).2, rp, mv, mf3]; /-> ⊢ cc * ∑ x ∈ 𝐑 D, ∑ x_1 ∈ 𝐑 D, Wk 3 x x_1 * ((rho (node 0 0 x) (node 0 1 x_1) ^ mb (fs f) * ∑ x_2 ∈ 𝐑 (dg + 1), (∑ x_3 ∈ 𝐑 (dg + 1), raw (fs f + p) x_3 x_2 * tft 0 0 (mb (fs f)) x x_3) * eft 0 0 (mb (fs f)) x_1 x_2) * (rho (node 0 0 x) (node 0 1 x_1) ^ mb (fs f) * ∑ x_2 ∈ 𝐑 (dg + 1), (∑ x_3 ∈ 𝐑 (dg + 1), raw (fs f + q) x_3 x_2 * tft 0 0 (mb (fs f)) x x_3) * eft 0 0 (mb (fs f)) x_1 x_2)) = … -/ rfl
  have li : ∀ p < fn f, ∀ u, β u (gs f p) = (β u (raw (fs f + p)) - ∑ j ∈ 𝐑 p, Ch f p j * β u (gs f j)) / Ch f p p := fun p hp u => by
    --> z : mi p✝ + mi q = 0;  p0 : p✝ / 2 % 16 = 0;  h : fam (p✝ / 32) ≠ 0;  e : fam (p✝ / 32) = fam (q / 32)
    --> a1 : fam (p✝ / 32) = f + 1;  a3 : fs f ≤ p✝ / 32;  a4 : p✝ / 32 - fs f < fn f
    --> a5 : mb (p✝ / 32) = mb (fs f);  hf : f = bf (p✝ / 32);  hp : p < fn f;  u : ℕ → ℕ → ℝ
    --> ⊢ (β u) (gs f p) = ((β u) (raw (fs f + p)) - ∑ j ∈ 𝐑 p, Ch f p j * (β u) (gs f j)) / Ch f p p
    have : gs f p = (Ch f p p)⁻¹ • (raw (fs f + p) - ∑ j ∈ 𝐑 p, Ch f p j • gs f j) := by ext k l; rw [gs]; /-> k l : ℕ  ⊢ (if p < fn f then (raw (fs f + p) k l - ∑ j ∈ 𝐑 p, Ch f p j * gs f j k l) / Ch f p p else 0) = ((Ch f p p)⁻¹ • …) k l -/ simp [hp, div_eq_inv_mul]
    conv_lhs => rw [this]
    --> ⊢ (β u) ((Ch f p p)⁻¹ • (raw (fs f + p) - ∑ j ∈ 𝐑 p, Ch f p j • gs f j)) = …
    simp [div_eq_inv_mul]
  have goal : cI * ∑ i ∈ 𝐑 D, ∑ j ∈ 𝐑 D, Wk 3 i j * (prof (p / 2) (node 0 0 i) (node 0 1 j) * prof (q / 2) (node 0 0 i) (node 0 1 j)) = β (gs f (p / 32 - fs f)) (gs f (q / 32 - fs f)) := by
    have c1 : co (p / 32) = gs f (p / 32 - fs f) := by ext; /-> ⊢ co (p / 32) x✝¹ x✝ = gs f (p / 32 - fs f) x✝¹ x✝ -/ exact if_neg h
    have c2 : co (q / 32) = gs f (q / 32 - fs f) := by ext; rw [← ef]; /-> ⊢ co (q / 32) x✝¹ x✝ = gs (bf (q / 32)) (q / 32 - fs (bf (q / 32))) x✝¹ x✝ -/ exact if_neg h'
    simp [β, E, prof, p0, q0, opv, opf, pf, Nat.div_div_eq_div_mul, c1, c2, a5, b5]
  clear_value β
  have c : ∀ p < fn f, ∀ q ≤ p, β (raw (fs f + p)) (gs f q) = Ch f p q := fun p hp q => by
    --> z : mi p✝ + mi q✝ = 0;  p0 : p✝ / 2 % 16 = 0;  q0 : q✝ / 2 % 16 = 0;  h : fam (p✝ / 32) ≠ 0
    --> h' : fam (q✝ / 32) ≠ 0;  e : fam (p✝ / 32) = fam (q✝ / 32);  b1 : fam (q✝ / 32) = bf (q✝ / 32) + 1
    --> a1 : fam (p✝ / 32) = f + 1;  a3 : fs f ≤ p✝ / 32;  a4 : p✝ / 32 - fs f < fn f
    --> a5 : mb (p✝ / 32) = mb (fs f);  b3 : fs f ≤ q✝ / 32;  b4 : q✝ / 32 - fs f < fn f
    --> b5 : mb (q✝ / 32) = mb (fs f);  ef : bf (q✝ / 32) = f;  hf : f = bf (p✝ / 32)
    --> goal : cI * ∑ i ∈ 𝐑 D, ∑ j ∈ 𝐑 D, Wk 3 i j * (prof (p✝ / 2) (node 0 0 i) (node 0 1 j) * prof (q✝ / 2) (node 0 0 i) (node 0 1 j)) = (β (gs f (p✝ / 32 - fs f))) (gs f (q✝ / 32 - fs f))
    --> hp : p < fn f  ⊢ q ≤ p → (β (raw (fs f + p))) (gs f q) = Ch f p q
    induction q using Nat.strong_induction_on with
    | _ q ih =>
      --> ih : ∀ m < q, m ≤ p → (β (raw (fs f + p))) (gs f m) = Ch f p m
      intro hq
      --> hq : q ≤ p
      rw [li q (by omega), ← g0 p hp q hq, Finset.sum_congr rfl fun j hj => by rw [ih j (by simpa using hj) (by simp at hj; omega), mul_comm]]
      --> ⊢ (G0 f p q - ∑ j ∈ 𝐑 q, Ch f p j * Ch f q j) / Ch f q q = Ch f p q
      rcases hq.eq_or_lt with rfl | l
      --> z : mi p + mi q✝ = 0;  p0 : p / 2 % 16 = 0;  h : fam (p / 32) ≠ 0;  e : fam (p / 32) = fam (q✝ / 32)
      --> a1 : fam (p / 32) = f + 1;  a3 : fs f ≤ p / 32;  a4 : p / 32 - fs f < fn f
      --> a5 : mb (p / 32) = mb (fs f);  hf : f = bf (p / 32)
      --> goal : cI * ∑ i ∈ 𝐑 D, ∑ j ∈ 𝐑 D, Wk 3 i j * (prof (p / 2) (node 0 0 i) (node 0 1 j) * …) = (β (gs f (p / 32 - fs f))) (gs f (q✝ / 32 - fs f))
      --> hp : q < fn f;  ih : ∀ m < q, m ≤ q → (β (raw (fs f + q))) (gs f m) = Ch f q m;  hq : q ≤ q
      --> ⊢ (G0 f q q - ∑ j ∈ 𝐑 q, Ch f q j * Ch f q j) / Ch f q q = Ch f q q
      · have pos := (hB.f0 f a2 q hp).1
        --> pos : 0 < Ch f q q
        have e : Ch f q q = √(G0 f q q - ∑ j ∈ 𝐑 q, Ch f q j * Ch f q j) := by rw [Ch]; /-> ⊢ (if q < fn f ∧ q ≤ q then if q ≤ q then … else (G0 f q q - ∑ j ∈ 𝐑 q, Ch f q j * Ch f q j) / Ch f q q else 0) = √(G0 f q q - ∑ j ∈ 𝐑 q, Ch f q j * Ch f q j) -/ simp [hp]
        rw [e, div_sqrt]
      --> l : q < p
      · rw [Ch.eq_1 f p q]; /-> ⊢ … = if p < fn f ∧ q ≤ p then if p ≤ q then √(G0 f p q - ∑ j ∈ 𝐑 q, Ch f p j * Ch f p j) else (G0 f p q - ∑ j ∈ 𝐑 q, Ch f p j * Ch f q j) / Ch f q q else 0 -/ simp [hp, hq, l.not_ge]
  have o : ∀ p < fn f, ∀ q ≤ p, β (gs f q) (gs f p) = if q = p then 1 else 0 := fun p => by
    --> z : mi p✝ + mi q = 0;  p0 : p✝ / 2 % 16 = 0;  h : fam (p✝ / 32) ≠ 0;  e : fam (p✝ / 32) = fam (q / 32)
    --> a1 : fam (p✝ / 32) = f + 1;  a3 : fs f ≤ p✝ / 32;  a4 : p✝ / 32 - fs f < fn f
    --> a5 : mb (p✝ / 32) = mb (fs f);  hf : f = bf (p✝ / 32)
    --> goal : cI * ∑ i ∈ 𝐑 D, ∑ j ∈ 𝐑 D, Wk 3 i j * (prof (p✝ / 2) (node 0 0 i) (node 0 1 j) * …) = (β (gs f (p✝ / 32 - fs f))) (gs f (q / 32 - fs f))
    --> ⊢ p < fn f → ∀ q ≤ p, (β (gs f q)) (gs f p) = if q = p then 1 else 0
    induction p using Nat.strong_induction_on with
    | _ p ih =>
      --> ih : ∀ m < p, m < fn f → ∀ q ≤ m, (β (gs f q)) (gs f m) = if q = m then 1 else 0
      intro hp
      --> hp : p < fn f
      have l : ∀ q < p, β (gs f q) (gs f p) = 0 := fun q hq => by
        --> z : mi p✝ + mi q✝ = 0;  q0 : q✝ / 2 % 16 = 0;  h' : fam (q✝ / 32) ≠ 0
        --> e : fam (p✝ / 32) = fam (q✝ / 32);  b1 : fam (q✝ / 32) = bf (q✝ / 32) + 1;  b3 : fs f ≤ q✝ / 32
        --> b4 : q✝ / 32 - fs f < fn f;  b5 : mb (q✝ / 32) = mb (fs f);  ef : bf (q✝ / 32) = f
        --> goal : cI * ∑ i ∈ 𝐑 D, ∑ j ∈ 𝐑 D, Wk 3 i j * (… * prof (q✝ / 2) (node 0 0 i) (node 0 1 j)) = (β (gs f (p✝ / 32 - fs f))) (gs f (q✝ / 32 - fs f))
        --> hq : q < p  ⊢ (β (gs f q)) (gs f p) = 0
        rw [li p hp, sy, c p hp q hq.le, Finset.sum_eq_single_of_mem q (by simpa), ih q hq (by omega) q le_rfl]; /-> ⊢ (Ch f p q - Ch f p q * if q = q then 1 else 0) / Ch f p p = 0 -/ simp
        --> ⊢ ∀ b ∈ 𝐑 p, b ≠ q → Ch f p b * (β (gs f q)) (gs f b) = 0
        intro j hj ne; simp at hj
        --> j : ℕ;  ne : j ≠ q;  hj : j < p  ⊢ Ch f p j * (β (gs f q)) (gs f j) = 0
        rcases le_total q j with k | k
        --> k : q ≤ j
        · simp [ih j hj (by omega) q k, ne.symm]
        --> k : j ≤ q
        · simp [sy (gs f q), ih q hq (by omega) j k, ne]
      intro q hq
      --> z : mi p✝ + mi q✝ = 0;  q0 : q✝ / 2 % 16 = 0;  h' : fam (q✝ / 32) ≠ 0
      --> e : fam (p✝ / 32) = fam (q✝ / 32);  b1 : fam (q✝ / 32) = bf (q✝ / 32) + 1;  b3 : fs f ≤ q✝ / 32
      --> b4 : q✝ / 32 - fs f < fn f;  b5 : mb (q✝ / 32) = mb (fs f);  ef : bf (q✝ / 32) = f
      --> goal : cI * ∑ i ∈ 𝐑 D, ∑ j ∈ 𝐑 D, Wk 3 i j * (… * prof (q✝ / 2) (node 0 0 i) (node 0 1 j)) = (β (gs f (p✝ / 32 - fs f))) (gs f (q✝ / 32 - fs f))
      --> hq : q ≤ p
      rcases hq.eq_or_lt with rfl | k; swap; /-> k : q < p -/ simp [l q k, k.ne]
      --> z : mi p + mi q✝ = 0;  p0 : p / 2 % 16 = 0;  h : fam (p / 32) ≠ 0;  e : fam (p / 32) = fam (q✝ / 32)
      --> a1 : fam (p / 32) = f + 1;  a3 : fs f ≤ p / 32;  a4 : p / 32 - fs f < fn f
      --> a5 : mb (p / 32) = mb (fs f);  hf : f = bf (p / 32)
      --> goal : cI * ∑ i ∈ 𝐑 D, ∑ j ∈ 𝐑 D, Wk 3 i j * (prof (p / 2) (node 0 0 i) (node 0 1 j) * …) = (β (gs f (p / 32 - fs f))) (gs f (q✝ / 32 - fs f))
      --> ih : ∀ m < q, m < fn f → ∀ q ≤ m, (β (gs f q)) (gs f m) = if q = m then 1 else 0;  hp : q < fn f
      --> l : ∀ q_1 < q, (β (gs f q_1)) (gs f q) = 0;  hq : q ≤ q
      --> ⊢ (β (gs f q)) (gs f q) = if q = q then 1 else 0
      rw [li q hp, sy, c q hp q le_rfl, Finset.sum_eq_zero fun j hj => by rw [sy, l j (by simpa using hj), mul_zero]]; /-> ⊢ (Ch f q q - 0) / Ch f q q = if q = q then 1 else 0 -/ simp [(hB.f0 f a2 q hp).1.ne']
  rw [goal]
  --> ⊢ ↑((β (gs f (p / 32 - fs f))) (gs f (q / 32 - fs f))) = if p / 2 = q / 2 then 1 else 0
  rcases le_total (p / 32 - fs f) (q / 32 - fs f) with k | k
  --> k : p / 32 - fs f ≤ q / 32 - fs f
  · rw [o _ b4 _ k]; /-> ⊢ ↑(if p / 32 - fs f = q / 32 - fs f then 1 else 0) = if p / 2 = q / 2 then 1 else 0 -/ split_ifs <;> first | omega | simp
  --> k : q / 32 - fs f ≤ p / 32 - fs f
  · rw [sy, o _ a4 _ k]; /-> ⊢ ↑(if q / 32 - fs f = p / 32 - fs f then 1 else 0) = if p / 2 = q / 2 then 1 else 0 -/ split_ifs <;> first | omega | simp
end LG
end

open MeasureTheory Filter Topology Set ComplexConjugate
noncomputable section
set_option maxRecDepth 10000
set_option maxHeartbeats 300000
set_option maxSynthPendingDepth 3
namespace LG
open Real Numerics

def dec (n : ℕ) : ℝ := n / 2305843009213693952 - 1
def Ap (n : ℕ) (x e : ℝ) : Prop := n ≤ 4611686018427387904 ∧ |dec n - x| ≤ e / 2305843009213693952
def Ab (n : ℕ) (x b e : ℝ) : Prop := Ap n x e ∧ |x| ≤ b
lemma dec_le {n : ℕ} (h : n ≤ 4611686018427387904) : |dec n| ≤ 1 := by
  have : (n:ℝ) ≤ 4611686018427387904 := by exact_mod_cast h
  have : (0:ℝ) ≤ n := by positivity
  unfold dec; rw [abs_le]; /-> ⊢ -1 ≤ ↑n / 2305843009213693952 - 1 ∧ ↑n / 2305843009213693952 - 1 ≤ 1 -/ constructor <;> linarith
lemma Ap.mono {n : ℕ} {x e y f : ℝ} (h : Ap n x e) (a : x = y) (b : e ≤ f) : Ap n y f := ⟨h.1, a ▸ h.2.trans (by gcongr)⟩
lemma Ap.near {n : ℕ} {x e y f : ℝ} (h : Ap n x e) (a : |x - y| ≤ f / 2305843009213693952) : Ap n y (f + e) :=
  ⟨h.1, (abs_sub_le _ x _).trans (by linarith [h.2])⟩
lemma fmul_ap {a b : ℕ} (ha : a ≤ 4611686018427387904) (hb : b ≤ 4611686018427387904) : Ap (fmul a b) (dec a * dec b) 3 := by
  refine ⟨min_le_right _ _, ?_⟩
  --> ⊢ |dec (fmul a b) - dec a * dec b| ≤ 3 / 2305843009213693952
  have e : a * b = 4611686018427387904 * (a / 2147483648 * (b / 2147483648)) + 2147483648 * (a / 2147483648 * (b % 2147483648) + a % 2147483648 * (b / 2147483648)) + a % 2147483648 * (b % 2147483648) := by
    conv_lhs => rw [← Nat.div_add_mod a 2147483648, ← Nat.div_add_mod b 2147483648]
    --> ⊢ (2147483648 * (a / 2147483648) + a % 2147483648) * (2147483648 * (b / 2147483648) + b % 2147483648) = …
    ring
  have l : a % 2147483648 * (b % 2147483648) < 2147483648 * 2147483648 := Nat.mul_lt_mul'' (by omega) (by omega)
  have r := abs_le.1 (show |dec a * dec b| ≤ 1 by rw [abs_mul]; /-> ⊢ |dec a| * |dec b| ≤ 1 -/ exact mul_le_one₀ (dec_le ha) (abs_nonneg _) (dec_le hb))
  --> r : -1 ≤ dec a * dec b ∧ dec a * dec b ≤ 1
  unfold dec at r
  --> r : -1 ≤ (↑a / 2305843009213693952 - 1) * (↑b / 2305843009213693952 - 1) ∧ (↑a / 2305843009213693952 - 1) * (↑b / 2305843009213693952 - 1) ≤ 1
  have r1 : 2305843009213693952 * (a + b) ≤ a * b + 2 * 2305843009213693952 * 2305843009213693952 := by rify; /-> ⊢ 2305843009213693952 * (↑a + ↑b) ≤ ↑a * ↑b + 2 * 2305843009213693952 * 2305843009213693952 -/ linarith [r.1]
  have r2 : a * b ≤ 2305843009213693952 * (a + b) := by rify; /-> ⊢ ↑a * ↑b ≤ 2305843009213693952 * (↑a + ↑b) -/ linarith [r.2]
  have k : 2305843009213693952 * (fmul a b + a + b) ≤ a * b + 2 * 2305843009213693952 * 2305843009213693952 ∧
      a * b + 2 * 2305843009213693952 * 2305843009213693952 ≤ 2305843009213693952 * (fmul a b + a + b + 3) := by
    unfold fmul
    generalize a / 2147483648 * (b / 2147483648) = x at *
    --> x : ℕ;  e : a * b = 4611686018427387904 * x + … + a % 2147483648 * (b % 2147483648)
    --> ⊢ 2305843009213693952 * (min (2 * x + (a / 2147483648 * (b % 2147483648) + a % 2147483648 * (b / 2147483648)) / 1073741824 + 4611686018427387904 - a - b) 4611686018427387904 + a + b) ≤ … ∧ … ≤ 2305843009213693952 * (min (2 * x + (a / 2147483648 * (b % 2147483648) + a % 2147483648 * (b / 2147483648)) / 1073741824 + 4611686018427387904 - a - b) 4611686018427387904 + a + b + 3)
    generalize a / 2147483648 * (b % 2147483648) + a % 2147483648 * (b / 2147483648) = y at *
    --> y : ℕ;  e : a * b = 4611686018427387904 * x + 2147483648 * y + a % 2147483648 * (b % 2147483648)
    --> ⊢ 2305843009213693952 * (min (2 * x + y / 1073741824 + 4611686018427387904 - a - b) 4611686018427387904 + a + b) ≤ … ∧ … ≤ 2305843009213693952 * (min (2 * x + y / 1073741824 + 4611686018427387904 - a - b) 4611686018427387904 + a + b + 3)
    generalize a % 2147483648 * (b % 2147483648) = z at *
    --> z : ℕ;  l : z < 2147483648 * 2147483648;  e : a * b = 4611686018427387904 * x + 2147483648 * y + z
    generalize a * b = w at *
    --> w : ℕ;  r1 : 2305843009213693952 * (a + b) ≤ w + 2 * 2305843009213693952 * 2305843009213693952
    --> r2 : w ≤ 2305843009213693952 * (a + b);  e : w = 4611686018427387904 * x + 2147483648 * y + z
    --> ⊢ … ≤ w + … ∧ w + … ≤ …
    omega
  rify at k; unfold dec; rw [abs_le]; /-> k : 2305843009213693952 * (↑(fmul a b) + ↑a + ↑b) ≤ ↑a * ↑b + … ∧ ↑a * ↑b + … ≤ 2305843009213693952 * (↑(fmul a b) + ↑a + ↑b + 3)  ⊢ -(3 / 2305843009213693952) ≤ ↑(fmul a b) / 2305843009213693952 - 1 - (↑a / 2305843009213693952 - 1) * (↑b / 2305843009213693952 - 1) ∧ ↑(fmul a b) / 2305843009213693952 - 1 - (↑a / 2305843009213693952 - 1) * (↑b / 2305843009213693952 - 1) ≤ 3 / 2305843009213693952 -/ constructor <;> linarith [k.1, k.2]
lemma Ap.mul {a b : ℕ} {x y e f B : ℝ} (h : Ap a x e) (k : Ap b y f) (hx : |x| ≤ B) : Ap (fmul a b) (x * y) (e + B * f + 3) :=
  (fmul_ap h.1 k.1).near <| calc
    _ = |(dec a - x) * dec b + x * (dec b - y)| := by congr 1; /-> ⊢ dec a * dec b - x * y = (dec a - x) * dec b + x * (dec b - y) -/ ring
    _ ≤ _ := (abs_add_le _ _).trans (by
      --> ⊢ |(dec a - x) * dec b| + |x * (dec b - y)| ≤ (e + B * f) / 2305843009213693952
      rw [abs_mul, abs_mul]
      --> ⊢ |dec a - x| * |dec b| + |x| * |dec b - y| ≤ (e + B * f) / 2305843009213693952
      linarith [mul_le_mul h.2 (dec_le k.1) (abs_nonneg _) ((abs_nonneg _).trans h.2), mul_le_mul hx k.2 (abs_nonneg _) ((abs_nonneg _).trans hx)])
lemma fmul_comm (a b : ℕ) : fmul a b = fmul b a := by unfold fmul; rw [Nat.sub_right_comm]; /-> ⊢ min (2 * (a / 2147483648 * (b / 2147483648)) + (a / 2147483648 * (b % 2147483648) + a % 2147483648 * (b / 2147483648)) / 1073741824 + 4611686018427387904 - b - a) 4611686018427387904 = min (2 * (b / 2147483648 * (a / 2147483648)) + (b / 2147483648 * (a % 2147483648) + b % 2147483648 * (a / 2147483648)) / 1073741824 + 4611686018427387904 - b - a) 4611686018427387904 -/ congr 5 <;> ring_nf
lemma Ap.sum (n : ℕ) {m : ℕ → ℕ} {z e : ℕ → ℝ} (h : ∀ k < n, Ap (m k) (z k) (e k))
    (r : |∑ k ∈ 𝐑 n, z k| ≤ 1 ∨ (0 < fin n (∑ k ∈ 𝐑 n, (m k + 8) / 16) ∧ fin n (∑ k ∈ 𝐑 n, (m k + 8) / 16) < 4611686018427387904)) :
    Ap (fin n (∑ k ∈ 𝐑 n, (m k + 8) / 16)) (∑ k ∈ 𝐑 n, z k) (∑ k ∈ 𝐑 n, e k + 8 * n) := by
  have s : |((∑ k ∈ 𝐑 n, (m k + 8) / 16 : ℕ) : ℝ) / 144115188075855872 - n - ∑ k ∈ 𝐑 n, z k| ≤ (∑ k ∈ 𝐑 n, e k + 8 * n) / 2305843009213693952 := by
    clear r
    induction n with
    --> h : ∀ k < 0, Ap (m k) (z k) (e k)
    --> ⊢ |↑(∑ k ∈ 𝐑 0, (m k + 8) / 16) / 144115188075855872 - ↑0 - ∑ k ∈ 𝐑 0, z k| ≤ (∑ k ∈ 𝐑 0, e k + 8 * ↑0) / 2305843009213693952
    | zero => simp
    | succ n ih =>
      --> ih : (∀ k < n, Ap (m k) (z k) (e k)) → |↑(∑ k ∈ 𝐑 n, (m k + 8) / 16) / 144115188075855872 - ↑n - ∑ k ∈ 𝐑 n, z k| ≤ (∑ k ∈ 𝐑 n, e k + 8 * ↑n) / 2305843009213693952
      --> h : ∀ k < n + 1, Ap (m k) (z k) (e k)
      --> ⊢ |↑(∑ k ∈ 𝐑 (n + 1), (m k + 8) / 16) / 144115188075855872 - ↑(n + 1) - ∑ k ∈ 𝐑 (n + 1), z k| ≤ (∑ k ∈ 𝐑 (n + 1), e k + 8 * ↑(n + 1)) / 2305843009213693952
      have a := abs_le.1 (ih fun k hk => h k (by omega)); have b := abs_le.1 (h n (by omega)).2
      --> a : -((∑ k ∈ 𝐑 n, e k + 8 * ↑n) / 2305843009213693952) ≤ ↑(∑ k ∈ 𝐑 n, (m k + 8) / 16) / 144115188075855872 - ↑n - ∑ k ∈ 𝐑 n, z k ∧ ↑(∑ k ∈ 𝐑 n, (m k + 8) / 16) / 144115188075855872 - ↑n - ∑ k ∈ 𝐑 n, z k ≤ (∑ k ∈ 𝐑 n, e k + 8 * ↑n) / 2305843009213693952
      --> b : -(e n / 2305843009213693952) ≤ dec (m n) - z n ∧ dec (m n) - z n ≤ e n / 2305843009213693952
      simp only [Finset.sum_range_succ, Nat.cast_add, Nat.cast_one, dec] at b ⊢
      --> b : -(e n / 2305843009213693952) ≤ ↑(m n) / 2305843009213693952 - 1 - z n ∧ ↑(m n) / 2305843009213693952 - 1 - z n ≤ e n / 2305843009213693952
      --> ⊢ |(↑(∑ k ∈ 𝐑 n, (m k + 8) / 16) + ↑((m n + 8) / 16)) / 144115188075855872 - (↑n + 1) - (∑ k ∈ 𝐑 n, z k + z n)| ≤ (∑ k ∈ 𝐑 n, e k + e n + 8 * (↑n + 1)) / 2305843009213693952
      have c : 16 * ((m n + 8) / 16) ≤ m n + 8 ∧ m n ≤ 16 * ((m n + 8) / 16) + 8 := by omega
      generalize (m n + 8) / 16 = q at *; rify at c
      --> q : ℕ;  c : 16 * ↑q ≤ ↑(m n) + 8 ∧ ↑(m n) ≤ 16 * ↑q + 8
      --> ⊢ |(↑(∑ k ∈ 𝐑 n, (m k + 8) / 16) + ↑q) / 144115188075855872 - (↑n + 1) - (∑ k ∈ 𝐑 n, z k + z n)| ≤ …
      rw [abs_le]; /-> ⊢ -(… / 2305843009213693952) ≤ (↑(∑ k ∈ 𝐑 n, (m k + 8) / 16) + ↑q) / 144115188075855872 - (↑n + 1) - (∑ k ∈ 𝐑 n, z k + z n) ∧ (↑(∑ k ∈ 𝐑 n, (m k + 8) / 16) + ↑q) / 144115188075855872 - (↑n + 1) - (∑ k ∈ 𝐑 n, z k + z n) ≤ (∑ k ∈ 𝐑 n, e k + e n + 8 * (↑n + 1)) / 2305843009213693952 -/ constructor <;> linarith [a.1, a.2, b.1, b.2, c.1, c.2]
  generalize ∑ k ∈ 𝐑 n, (m k + 8) / 16 = S at *
  --> S : ℕ;  r : |∑ k ∈ 𝐑 n, z k| ≤ 1 ∨ 0 < fin n S ∧ fin n S < 4611686018427387904
  --> s : |↑S / 144115188075855872 - ↑n - ∑ k ∈ 𝐑 n, z k| ≤ (∑ k ∈ 𝐑 n, e k + 8 * ↑n) / 2305843009213693952
  --> ⊢ Ap (fin n S) (∑ k ∈ 𝐑 n, z k) (∑ k ∈ 𝐑 n, e k + 8 * ↑n)
  refine ⟨min_le_right _ _, ?_⟩
  --> ⊢ |dec (fin n S) - ∑ k ∈ 𝐑 n, z k| ≤ (∑ k ∈ 𝐑 n, e k + 8 * ↑n) / 2305843009213693952
  have c : fin n S + n * 2305843009213693952 = 16 * S + 2305843009213693952 ∨ (fin n S = 0 ∧ 16 * S + 2305843009213693952 ≤ n * 2305843009213693952) ∨
    (fin n S = 4611686018427387904 ∧ n * 2305843009213693952 + 2305843009213693952 ≤ 16 * S) := by unfold fin; /-> ⊢ min ((S + 144115188075855872 - n * 144115188075855872) * 16) 4611686018427387904 + n * 2305843009213693952 = 16 * S + 2305843009213693952 ∨ min ((S + 144115188075855872 - n * 144115188075855872) * 16) 4611686018427387904 = 0 ∧ … ∨ min ((S + 144115188075855872 - n * 144115188075855872) * 16) 4611686018427387904 = 4611686018427387904 ∧ … -/ omega
  generalize fin n S = F at *
  --> F : ℕ;  r : |∑ k ∈ 𝐑 n, z k| ≤ 1 ∨ 0 < F ∧ F < 4611686018427387904
  --> c : F + n * 2305843009213693952 = 16 * S + 2305843009213693952 ∨ F = 0 ∧ … ∨ F = 4611686018427387904 ∧ …
  --> ⊢ |dec F - ∑ k ∈ 𝐑 n, z k| ≤ (∑ k ∈ 𝐑 n, e k + 8 * ↑n) / 2305843009213693952
  rw [abs_le] at s r ⊢; unfold dec; obtain ⟨s1, s2⟩ := s
  --> r : -1 ≤ ∑ k ∈ 𝐑 n, z k ∧ ∑ k ∈ 𝐑 n, z k ≤ 1 ∨ 0 < F ∧ F < 4611686018427387904
  --> s1 : -((∑ k ∈ 𝐑 n, e k + 8 * ↑n) / 2305843009213693952) ≤ ↑S / 144115188075855872 - ↑n - ∑ k ∈ 𝐑 n, z k
  --> s2 : ↑S / 144115188075855872 - ↑n - ∑ k ∈ 𝐑 n, z k ≤ (∑ k ∈ 𝐑 n, e k + 8 * ↑n) / 2305843009213693952
  --> ⊢ -((∑ k ∈ 𝐑 n, e k + 8 * ↑n) / 2305843009213693952) ≤ ↑F / 2305843009213693952 - 1 - ∑ k ∈ 𝐑 n, z k ∧ ↑F / 2305843009213693952 - 1 - ∑ k ∈ 𝐑 n, z k ≤ …
  rcases r with ⟨r1, r2⟩ | ⟨r1, r2⟩ <;> rcases c with c | ⟨c, d⟩ | ⟨c, d⟩ <;> first | omega | (rify at *; constructor <;> linarith)
lemma Ab.mul {a m : ℕ} {x y b e : ℝ} (h : Ab a x b e) (k : Ab m y 1 1) (hb : b ≤ 1) : Ab (fmul a m) (x * y) b (e + 4) :=
  ⟨(h.1.mul k.1 (h.2.trans hb)).mono rfl (by linarith), by rw [abs_mul]; /-> ⊢ |x| * |y| ≤ b -/ exact (mul_le_of_le_one_right (abs_nonneg _) k.2).trans h.2⟩
def dot (n : ℕ) (a m : ℕ → ℕ) : ℕ := fin n (∑ k ∈ 𝐑 n, (fmul (a k) (m k) + 8) / 16)
lemma le_one_of_sum {n : ℕ} {b : ℕ → ℝ} (h0 : ∀ k < n, 0 ≤ b k) (h : ∑ k ∈ 𝐑 n, b k ≤ 1) {k : ℕ} (hk : k < n) : b k ≤ 1 :=
  (Finset.single_le_sum (fun k hk => h0 k (by simpa using hk)) (by simpa)).trans h
lemma Ab.dot (n : ℕ) {a m : ℕ → ℕ} {x y b e : ℕ → ℝ} (h : ∀ k < n, Ab (a k) (x k) (b k) (e k)) (k : ∀ k < n, Ab (m k) (y k) 1 1) (hb : ∑ k ∈ 𝐑 n, b k ≤ 1) :
    Ab (dot n a m) (∑ k ∈ 𝐑 n, x k * y k) (∑ k ∈ 𝐑 n, b k) (∑ k ∈ 𝐑 n, e k + 12 * n) := by
  have p := fun i hi => (h i hi).mul (k i hi) (le_one_of_sum (fun k hk => (abs_nonneg _).trans (h k hk).2) hb hi)
  --> p : ∀ i < n, Ab (fmul (a i) (m i)) (x i * y i) (b i) (e i + 4)
  have q := (Finset.abs_sum_le_sum_abs _ (𝐑 n)).trans (Finset.sum_le_sum fun i hi => (p i (by simpa using hi)).2)
  --> q : |∑ i ∈ 𝐑 n, x i * y i| ≤ ∑ i ∈ 𝐑 n, b i
  exact ⟨(Ap.sum n (fun i hi => (p i hi).1) (.inl (q.trans hb))).mono rfl (by simp [Finset.sum_add_distrib]; linarith), q⟩
lemma bad_iff {n : ℕ} : bad n = 0 ↔ 1 < n ∧ n < 4611686018427387903 := by simp [bad]
lemma cv_ab {x : ℝ} (h : bad (cv x) = 0) : Ab (cv x) x 1 1 := by
  have b : ∀ (y : ℝ) (k lo : ℕ), (bis y k (2 ^ k) lo = lo ∨ bis y k (2 ^ k) lo ≤ y) ∧ (bis y k (2 ^ k) lo + 1 = lo + 2 ^ k ∨ y < (bis y k (2 ^ k) lo + 1 : ℕ)) := fun y k => by
    --> y : ℝ;  k : ℕ
    --> ⊢ ∀ (lo : ℕ), (bis y k (2 ^ k) lo = lo ∨ ↑(bis y k (2 ^ k) lo) ≤ y) ∧ (bis y k (2 ^ k) lo + 1 = lo + 2 ^ k ∨ y < ↑(bis y k (2 ^ k) lo + 1))
    induction k with
    --> ⊢ ∀ (lo : ℕ), (bis y 0 (2 ^ 0) lo = lo ∨ ↑(bis y 0 (2 ^ 0) lo) ≤ y) ∧ (bis y 0 (2 ^ 0) lo + 1 = lo + 2 ^ 0 ∨ y < ↑(bis y 0 (2 ^ 0) lo + 1))
    | zero => intro lo; rw [bis]; /-> lo : ℕ  ⊢ (long) -/ simp
    | succ k ih =>
      --> ih : ∀ (lo : ℕ), (bis y k (2 ^ k) lo = lo ∨ ↑(bis y k (2 ^ k) lo) ≤ y) ∧ (bis y k (2 ^ k) lo + 1 = lo + 2 ^ k ∨ y < ↑(bis y k (2 ^ k) lo + 1))
      --> ⊢ ∀ (lo : ℕ), (bis y (k + 1) (2 ^ (k + 1)) lo = lo ∨ ↑(bis y (k + 1) (2 ^ (k + 1)) lo) ≤ y) ∧ (bis y (k + 1) (2 ^ (k + 1)) lo + 1 = lo + 2 ^ (k + 1) ∨ y < ↑(bis y (k + 1) (2 ^ (k + 1)) lo + 1))
      intro lo; rw [bis, if_neg (by simp), Nat.add_sub_cancel, show 2 ^ (k + 1) / 2 = 2 ^ k by omega]
      --> lo : ℕ
      --> ⊢ (bis y k (2 ^ k) (if y < ↑(lo + 2 ^ k) then lo else lo + 2 ^ k) = lo ∨ ↑(bis y k (2 ^ k) (if y < ↑(lo + 2 ^ k) then lo else lo + 2 ^ k)) ≤ y) ∧ (bis y k (2 ^ k) (if y < ↑(lo + 2 ^ k) then lo else lo + 2 ^ k) + 1 = lo + 2 ^ (k + 1) ∨ y < ↑(bis y k (2 ^ k) (if y < ↑(lo + 2 ^ k) then lo else lo + 2 ^ k) + 1))
      split_ifs with c
      --> c : y < ↑(lo + 2 ^ k)
      --> ⊢ (bis y k (2 ^ k) lo = lo ∨ ↑(bis y k (2 ^ k) lo) ≤ y) ∧ (bis y k (2 ^ k) lo + 1 = lo + 2 ^ (k + 1) ∨ y < ↑(bis y k (2 ^ k) lo + 1))
      · exact ⟨(ih lo).1, .inr ((ih lo).2.elim (fun e => e ▸ c) id)⟩
      --> c : ¬y < ↑(lo + 2 ^ k)
      --> ⊢ (bis y k (2 ^ k) (lo + 2 ^ k) = lo ∨ ↑(bis y k (2 ^ k) (lo + 2 ^ k)) ≤ y) ∧ (bis y k (2 ^ k) (lo + 2 ^ k) + 1 = lo + 2 ^ (k + 1) ∨ y < ↑(bis y k (2 ^ k) (lo + 2 ^ k) + 1))
      · exact ⟨.inr ((ih _).1.elim (fun e => by rw [e]; exact not_lt.1 c) id), (ih _).2.imp (by omega) id⟩
  have := b ((x + 1) * 2305843009213693952 + 0.3) 62 0
  --> this : (bis ((x + 1) * 2305843009213693952 + 0.3) 62 (2 ^ 62) 0 = 0 ∨ ↑(bis ((x + 1) * 2305843009213693952 + 0.3) 62 (2 ^ 62) 0) ≤ (x + 1) * 2305843009213693952 + 0.3) ∧ (bis ((x + 1) * 2305843009213693952 + 0.3) 62 (2 ^ 62) 0 + 1 = 0 + 2 ^ 62 ∨ (x + 1) * 2305843009213693952 + 0.3 < ↑(bis ((x + 1) * 2305843009213693952 + 0.3) 62 (2 ^ 62) 0 + 1))
  rw [show bis ((x + 1) * 2305843009213693952 + 0.3) 62 (2 ^ 62) 0 = cv x from rfl] at this
  --> this : (cv x = 0 ∨ ↑(cv x) ≤ (x + 1) * 2305843009213693952 + 0.3) ∧ (cv x + 1 = 0 + 2 ^ 62 ∨ (x + 1) * 2305843009213693952 + 0.3 < ↑(cv x + 1))
  rw [bad_iff] at h
  --> h : 1 < cv x ∧ cv x < 4611686018427387903
  have a := this.1.resolve_left (by omega); have b := this.2.resolve_left (by omega)
  --> a : ↑(cv x) ≤ (x + 1) * 2305843009213693952 + 0.3
  --> b : (x + 1) * 2305843009213693952 + 0.3 < ↑(cv x + 1)
  have c : 2 ≤ cv x ∧ cv x + 2 ≤ 4611686018427387904 := by omega
  refine ⟨⟨by omega, ?_⟩, ?_⟩ <;> rify at c <;> push_cast at b <;> norm_num at a b <;> simp only [dec, abs_le] <;> constructor <;> linarith [c.1, c.2]


variable [hA : FNa] [hB : FNb] [hC : FNc]
def Oo (g o i j : ℕ) : ℝ := prof o (node g 0 i) (node g 1 j) * so g i j / onr o
lemma oko_spec {g o : ℕ} (hg : g < 3) (h : oko g o = 0) : 0 < onr o ∧ (∀ i < NN g, ∀ j < NN g, Ab (ob (osl g o) i j) (Oo g o i j) 1 1) ∧ ∑ i ∈ 𝐑 (NN g), ∑ j ∈ 𝐑 (NN g), Oo g o i j ^ 2 ≤ 1 := by
  obtain ⟨a, b, c⟩ : osl g o < sz 7 ∧ og (osl g o) = g ∧ oi (osl g o) = o := by simpa [oko] using h
  obtain ⟨f1, f2, f3⟩ := hC.f1 _ a
  --> f1 : 0 < onr (oi (osl g o))
  --> f2 : ∀ i < NN (og (osl g o)), ∀ j < NN (og (osl g o)), bad (ob (osl g o) i j) = 0
  --> f3 : ∑ i ∈ 𝐑 (NN (og (osl g o))), ∑ j ∈ 𝐑 (NN (og (osl g o))), (↑(ob (osl g o) i j) / 2305843009213693952 - 1) ^ 2 ≤ 0.999
  rw [c] at f1; rw [b] at f2 f3
  --> f1 : 0 < onr o;  f2 : ∀ i < NN g, ∀ j < NN g, bad (ob (osl g o) i j) = 0
  --> f3 : ∑ i ∈ 𝐑 (NN g), ∑ j ∈ 𝐑 (NN g), (↑(ob (osl g o) i j) / 2305843009213693952 - 1) ^ 2 ≤ 0.999
  have k : ∀ i < NN g, ∀ j < NN g, Ab (ob (osl g o) i j) (Oo g o i j) 1 1 := fun i hi j hj => by
    --> i : ℕ;  hi : i < NN g;  j : ℕ;  hj : j < NN g  ⊢ Ab (ob (osl g o) i j) (Oo g o i j) 1 1
    have := f2 i hi j hj
    --> this : bad (ob (osl g o) i j) = 0
    simp only [ob, b, c, hi, hj, and_self, if_true, pv_eq hi hj] at this ⊢; /-> this : bad (cv (prof o (node g 0 i) (node g 1 j) * so g i j / onr o)) = 0  ⊢ Ab (cv (prof o (node g 0 i) (node g 1 j) * so g i j / onr o)) (Oo g o i j) 1 1 -/ exact cv_ab this
  refine ⟨f1, k, ?_⟩
  --> ⊢ ∑ i ∈ 𝐑 (NN g), ∑ j ∈ 𝐑 (NN g), Oo g o i j ^ 2 ≤ 1
  have N : (NN g : ℝ) ≤ 360 := by have := hC.f0.2.2.2.2.2; unfold NN; norm_cast; /-> this : D ≤ 120  ⊢ (g + 1) * D ≤ 360 -/ nlinarith
  calc _ ≤ ∑ i ∈ 𝐑 (NN g), ∑ j ∈ 𝐑 (NN g), (dec (ob (osl g o) i j) ^ 2 + 1 / 10 ^ 12) := by
        gcongr with i hi j hj
        --> i : ℕ;  hi : i ∈ 𝐑 (NN g);  j : ℕ;  hj : j ∈ 𝐑 (NN g)
        --> ⊢ Oo g o i j ^ 2 ≤ dec (ob (osl g o) i j) ^ 2 + 1 / 10 ^ 12
        obtain ⟨⟨a, b⟩, c⟩ := k i (by simpa using hi) j (by simpa using hj)
        --> c : |Oo g o i j| ≤ 1;  a : ob (osl g o) i j ≤ 4611686018427387904
        --> b : |dec (ob (osl g o) i j) - Oo g o i j| ≤ 1 / 2305843009213693952
        have := (abs_le.1 ((abs_mul _ _).le.trans (mul_le_mul b c (abs_nonneg _) (by norm_num)))).1
        --> this : -(1 / 2305843009213693952 * 1) ≤ (dec (ob (osl g o) i j) - Oo g o i j) * Oo g o i j
        nlinarith [sq_nonneg (dec (ob (osl g o) i j) - Oo g o i j)]
    _ ≤ _ := by
      simp only [Finset.sum_add_distrib, Finset.sum_const, Finset.card_range, nsmul_eq_mul, dec]
      --> ⊢ ∑ x ∈ 𝐑 (NN g), ∑ x_1 ∈ 𝐑 (NN g), (↑(ob (osl g o) x x_1) / 2305843009213693952 - 1) ^ 2 + ↑(NN g) * (↑(NN g) * (1 / 10 ^ 12)) ≤ 1
      have : (0:ℝ) ≤ NN g := by positivity
      norm_num at f3; /-> f3 : ∑ i ∈ 𝐑 (NN g), ∑ j ∈ 𝐑 (NN g), (↑(ob (osl g o) i j) / 2305843009213693952 - 1) ^ 2 ≤ 999 / 1000 -/ nlinarith
lemma pair_spec {g p q : ℕ} (hg : g < 3) (h : oko g p = 0) (k : oko g q = 0) :
    (∀ i < NN g, ∀ j < NN g, Ab (fmul (ob (osl g p) i j) (ob (osl g q) i j)) (Oo g p i j * Oo g q i j) |Oo g p i j * Oo g q i j| 5) ∧
    ∑ i ∈ 𝐑 (NN g), ∑ j ∈ 𝐑 (NN g), |Oo g p i j * Oo g q i j| ≤ 1 := by
  obtain ⟨-, a, b⟩ := oko_spec hg h; obtain ⟨-, c, d⟩ := oko_spec hg k
  --> a : ∀ i < NN g, ∀ j < NN g, Ab (ob (osl g p) i j) (Oo g p i j) 1 1
  --> b : ∑ i ∈ 𝐑 (NN g), ∑ j ∈ 𝐑 (NN g), Oo g p i j ^ 2 ≤ 1
  --> c : ∀ i < NN g, ∀ j < NN g, Ab (ob (osl g q) i j) (Oo g q i j) 1 1
  --> d : ∑ i ∈ 𝐑 (NN g), ∑ j ∈ 𝐑 (NN g), Oo g q i j ^ 2 ≤ 1
  refine ⟨fun i hi j hj => ⟨((a i hi j hj).mul (c i hi j hj) le_rfl).1.mono rfl (by norm_num), le_rfl⟩, ?_⟩
  --> ⊢ ∑ i ∈ 𝐑 (NN g), ∑ j ∈ 𝐑 (NN g), |Oo g p i j * Oo g q i j| ≤ 1
  calc _ ≤ ∑ i ∈ 𝐑 (NN g), ∑ j ∈ 𝐑 (NN g), (Oo g p i j ^ 2 + Oo g q i j ^ 2) / 2 := by
        gcongr with i _ j _; rw [abs_le]; /-> i : ℕ;  a✝¹ : i ∈ 𝐑 (NN g);  j : ℕ;  a✝ : j ∈ 𝐑 (NN g)  ⊢ -((Oo g p i j ^ 2 + Oo g q i j ^ 2) / 2) ≤ Oo g p i j * Oo g q i j ∧ Oo g p i j * Oo g q i j ≤ … -/ constructor <;> nlinarith [sq_nonneg (Oo g p i j - Oo g q i j), sq_nonneg (Oo g p i j + Oo g q i j)]
    _ ≤ _ := by simp only [← Finset.sum_div, Finset.sum_add_distrib]; /-> ⊢ (∑ x ∈ 𝐑 (NN g), ∑ x_1 ∈ 𝐑 (NN g), Oo g p x x_1 ^ 2 + ∑ x ∈ 𝐑 (NN g), ∑ x_1 ∈ 𝐑 (NN g), Oo g q x x_1 ^ 2) / 2 ≤ 1 -/ linarith
def S5 (g M L u p q i j : ℕ) : ℕ := dot L (fun l => dot (L - l) (fun k => if l + k < L then fmul (wb M l k)
  (dot D (fun i => if l < L then dot D (fun j => fmul (fmul (ob (osl 0 p) i j) (ob (osl 0 q) i j)) (msr u i j)) (fun j => eb 0 M j l) else 0) fun i => tb 0 M l i k) else 0)
  fun k => tb g M l i k) fun l => eb g M j l
lemma so_sq {g i j : ℕ} (hg : g < 3) (hi : i < NN g) (hj : j < NN g) : so g i j ≠ 0 ∧ so g i j ^ 2 = JJ (node g 0 i) (node g 1 j) * sgm g 0 i * sgm g 1 j / node g 0 i ^ 2 := by
  have o := node_om hg hi hj; have := o.J; have := o.t0
  --> o : Om (node g 0 i) (node g 1 j);  this✝ : 0 < JJ (node g 0 i) (node g 1 j);  this : 0 < node g 0 i
  have := (hC.f0.1 g hg 0 (by simp) i hi).1; have := (hC.f0.1 g hg 1 (by simp) j hj).1
  --> this✝ : 0 < sgm g 0 i;  this : 0 < sgm g 1 j
  rw [so, show Jf = JJ from rfl, div_pow, sq_sqrt (by positivity)]; /-> ⊢ √(… * sgm g 1 j) / node g 0 i ≠ 0 ∧ JJ (node g 0 i) (node g 1 j) * sgm g 0 i * sgm g 1 j / node g 0 i ^ 2 = JJ (node g 0 i) (node g 1 j) * sgm g 0 i * sgm g 1 j / node g 0 i ^ 2 -/ exact ⟨by positivity, rfl⟩
lemma S5_spec {g M u p q i j : ℕ} (hg : g < 3) (h1 : M < MX) (h2 : M < MG g) (hu : u < 4) (hp : oko 0 p = 0) (hq : oko 0 q = 0) (hi : i < NN g) (hj : j < NN g) :
    Ab (S5 g M (nK M 0) u p q i j) (syn (fun M l K => ut g M l K i) (fun M l => ue g M l j) M (fun t e => mf u t e * src p q t e) / (nu 4 * onr p * onr q * nu u * tu g 0 i * tu g 1 j)) 1 (37 * D ^ 2 + 24 * D) := by
  obtain ⟨s0, B⟩ := pair_spec (by simp) hp hq
  --> s0 : ∀ i < NN 0, ∀ j < NN 0, Ab (fmul (ob (osl 0 p) i j) (ob (osl 0 q) i j)) (Oo 0 p i j * Oo 0 q i j) |Oo 0 p i j * Oo 0 q i j| 5
  --> B : ∑ i ∈ 𝐑 (NN 0), ∑ j ∈ 𝐑 (NN 0), |Oo 0 p i j * Oo 0 q i j| ≤ 1
  rw [NN0] at s0 B
  --> s0 : ∀ i < D, ∀ j < D, …;  B : ∑ i ∈ 𝐑 D, ∑ j ∈ 𝐑 D, |Oo 0 p i j * Oo 0 q i j| ≤ 1
  have LD : nK M 0 ≤ D := by unfold nK; /-> ⊢ (2 * D - 2 - 3 * M) / 2 - 0 ≤ D -/ omega
  have nk : ∀ l, nK M l = nK M 0 - l := fun l => rfl
  have Eb : ∀ g < 3, M < MG g → ∀ j < NN g, ∀ l < nK M 0, Ab (eb g M j l) (ue g M l j / (tu g 1 j * An M l)) 1 1 := fun g hg h2 j hj l hl => by
    --> hg✝ : g✝ < 3;  h2✝ : M < MG g✝;  hi : i < NN g✝;  hj✝ : j✝ < NN g✝;  l : ℕ;  hl : l < nK M 0
    --> ⊢ Ab (eb g M j l) (ue g M l j / (tu g 1 j * An M l)) 1 1
    have := (hC.f3 M h1 g hg l (by omega) j hj).1; rw [eb, if_pos ⟨h2, hj⟩] at this ⊢; /-> this : bad (cv (ue g M l j / (tu g 1 j * An M l))) = 0  ⊢ Ab (cv (ue g M l j / (tu g 1 j * An M l))) (ue g M l j / (tu g 1 j * An M l)) 1 1 -/ exact cv_ab this
  have Tb : ∀ g < 3, M < MG g → ∀ i < NN g, ∀ l, ∀ k < nK M 0 - l, Ab (tb g M l i k) (ut g M l (l + k) i / (tu g 0 i * Tn M l (l + k))) 1 1 := fun g hg h2 i hi l k hk => by
    --> hg✝ : g✝ < 3;  h2✝ : M < MG g✝;  hi✝ : i✝ < NN g✝;  hj : j < NN g✝;  l k : ℕ;  hk : k < nK M 0 - l
    --> ⊢ Ab (tb g M l i k) (ut g M l (l + k) i / (tu g 0 i * Tn M l (l + k))) 1 1
    have := (hC.f3 M h1 g hg l (by omega) i hi).2 k (by omega); rw [tb, if_pos ⟨h2, hi, hk⟩] at this ⊢; /-> this : bad (cv (ut g M l (l + k) i / (tu g 0 i * Tn M l (l + k)))) = 0  ⊢ Ab (cv …) (ut g M l (l + k) i / (tu g 0 i * Tn M l (l + k))) 1 1 -/ exact cv_ab this
  have B1 := fun i (hi : i < D) => le_one_of_sum (fun _ _ => by positivity) B hi
  --> B1 : ∀ i < D, ∑ j ∈ 𝐑 D, |Oo 0 p i j * Oo 0 q i j| ≤ 1
  have s1 := fun i hi j hj => (s0 i hi j hj).mul (cv_ab (hC.f2 u hu i hi j hj).1) (le_one_of_sum (fun _ _ => by positivity) (B1 i hi) hj)
  --> s1 : ∀ i < D, ∀ j < D, Ab (fmul (fmul (ob (osl 0 p) i j) (ob (osl 0 q) i j)) (cv (node 0 0 i ^ 2 * mv 0 u i j / nu u))) (Oo 0 p i j * Oo 0 q i j * (node 0 0 i ^ 2 * mv 0 u i j / nu u)) |Oo 0 p i j * Oo 0 q i j| (5 + 4)
  have s2 := fun l hl i hi => Ab.dot D (s1 i hi) (fun j hj => Eb 0 (by simp) h1 j (NN0 ▸ hj) l hl) (B1 i hi)
  --> s2 : ∀ l < nK M 0, ∀ i < D, Ab (dot D (fun k => fmul (fmul (ob (osl 0 p) i k) (ob (osl 0 q) i k)) (cv (node 0 0 i ^ 2 * mv 0 u i k / nu u))) fun j => eb 0 M j l) (∑ k ∈ 𝐑 D, Oo 0 p i k * Oo 0 q i k * (node 0 0 i ^ 2 * mv 0 u i k / nu u) * (ue 0 M l k / (tu 0 1 k * An M l))) (∑ k ∈ 𝐑 D, |Oo 0 p i k * Oo 0 q i k|) (∑ k ∈ 𝐑 D, (5 + 4) + 12 * ↑D)
  have s3 := fun l k (hk : k < nK M 0 - l) => Ab.dot D (s2 l (by omega)) (fun i hi => Tb 0 (by simp) h1 i (NN0 ▸ hi) l k hk) B
  have W := (hC.f4 M h1).1
  --> W : ∑ l ∈ 𝐑 (nK M 0), ∑ k ∈ 𝐑 (nK M l), |wr M l (l + k)| ≤ 1
  have s3' : ∀ l, ∀ k < nK M 0 - l, Ab (if l + k < nK M 0 then fmul (wb M l k)
      (LG.dot D (fun i => if l < nK M 0 then LG.dot D (fun j => fmul (fmul (ob (osl 0 p) i j) (ob (osl 0 q) i j)) (msr u i j)) (fun j => eb 0 M j l) else 0) fun i => tb 0 M l i k) else 0)
      (wr M l (l + k) * (QQ M l (l + k) (fun t e => mf u t e * src p q t e) / (onr p * onr q * nu u * Tn M l (l + k) * An M l))) |wr M l (l + k)| (4 + |wr M l (l + k)| * (21 * D ^ 2 + 12 * D)) := fun l k hk => by
    --> l k : ℕ;  hk : k < nK M 0 - l
    --> ⊢ Ab (if l + k < nK M 0 then fmul (wb M l k) (dot D (fun i => if l < nK M 0 then dot D (fun j => fmul (fmul (ob (osl 0 p) i j) (ob (osl 0 q) i j)) (msr u i j)) fun j => eb 0 M j l else 0) fun i => tb 0 M l i k) else 0) (wr M l (l + k) * ((QQ M l (l + k) fun t e => mf u t e * src p q t e) / (onr p * onr q * nu u * Tn M l (l + k) * An M l))) |wr M l (l + k)| (4 + |wr M l (l + k)| * (21 * ↑D ^ 2 + 12 * ↑D))
    have w := (hC.f4 M h1).2 l (by omega) k (by omega)
    --> w : bad (wb M l k) = 0
    simp only [wb, nk l, hk, show l + k < nK M 0 by omega, show l < nK M 0 by omega, if_true] at w ⊢
    --> w : bad (cv (wr M l (l + k))) = 0
    --> ⊢ Ab (fmul (cv (wr M l (l + k))) (dot D (fun i => …) fun i => tb 0 M l i k)) … |wr M l (l + k)| …
    have s := s3 l k hk
    have e : ∀ a x b e, Ab a x b e → x = QQ M l (l + k) (fun t e => mf u t e * src p q t e) / (onr p * onr q * nu u * Tn M l (l + k) * An M l) → b ≤ 1 → e = 21 * D ^ 2 + 12 * D →
        Ab (fmul (cv (wr M l (l + k))) a) (wr M l (l + k) * (QQ M l (l + k) (fun t e => mf u t e * src p q t e) / (onr p * onr q * nu u * Tn M l (l + k) * An M l))) |wr M l (l + k)| (4 + |wr M l (l + k)| * (21 * D ^ 2 + 12 * D)) := by
      rintro a x b e s rfl hb rfl
      --> a : ℕ;  b : ℝ;  hb : b ≤ 1
      --> s : Ab a ((QQ M l (l + k) fun t e => mf u t e * src p q t e) / (onr p * onr q * nu u * Tn M l (l + k) * An M l)) b (21 * ↑D ^ 2 + 12 * ↑D)
      exact ⟨((cv_ab w).1.mul s.1 le_rfl).mono rfl (by linarith), by rw [abs_mul]; /-> ⊢ |wr M l (l + k)| * |… / …| ≤ |wr M l (l + k)| -/ exact mul_le_of_le_one_right (abs_nonneg _) (s.2.trans hb)⟩
    refine e _ _ _ _ s ?_ B (by simp; /-> ⊢ ↑D * (↑D * 5) + ↑D * (↑D * 4) + ↑D * (12 * ↑D) = 21 * ↑D ^ 2 -/ ring)
    --> ⊢ ∑ k_1 ∈ 𝐑 D, (∑ k ∈ 𝐑 D, Oo 0 p k_1 k * Oo 0 q k_1 k * (node 0 0 k_1 ^ 2 * mv 0 u k_1 k / nu u) * (ue 0 M l k / (tu 0 1 k * An M l))) * (ut 0 M l (l + k) k_1 / (tu 0 0 k_1 * Tn M l (l + k))) = … / …
    simp only [QQ, Finset.sum_mul, Finset.sum_div]
    --> ⊢ ∑ x ∈ 𝐑 D, ∑ i ∈ 𝐑 D, Oo 0 p x i * Oo 0 q x i * (node 0 0 x ^ 2 * mv 0 u x i / nu u) * (ue 0 M l i / (tu 0 1 i * An M l)) * (ut 0 M l (l + k) x / (tu 0 0 x * Tn M l (l + k))) = ∑ x ∈ 𝐑 D, ∑ i ∈ 𝐑 D, mf u (node 0 0 x) (node 0 1 i) * src p q (node 0 0 x) (node 0 1 i) * rs M l i * rt M l (l + k) x / …
    refine Finset.sum_congr rfl fun i hi => Finset.sum_congr rfl fun j hj => ?_
    --> hi✝ : i✝ < NN g;  hj✝ : j✝ < NN g;  hi : i ∈ 𝐑 D;  hj : j ∈ 𝐑 D
    --> ⊢ Oo 0 p i j * Oo 0 q i j * (node 0 0 i ^ 2 * mv 0 u i j / nu u) * (ue 0 M l j / (tu 0 1 j * An M l)) * (ut 0 M l (l + k) i / (tu 0 0 i * Tn M l (l + k))) = mf u (node 0 0 i) (node 0 1 j) * src p q (node 0 0 i) (node 0 1 j) * rs M l j * rt M l (l + k) i / …
    rw [Finset.mem_range, ← NN0] at hi hj
    --> hi : i < NN 0;  hj : j < NN 0
    have o := node_om (by simp) hi hj; have := o.t0
    --> o : Om (node 0 0 i) (node 0 1 j);  this : 0 < node 0 0 i
    have := (hC.f0.1 0 (by simp) 0 (by simp) i hi).1; have := (hC.f0.1 0 (by simp) 1 (by simp) j hj).1
    --> this✝ : 0 < sgm 0 0 i;  this : 0 < sgm 0 1 j
    have : JJ (node 0 0 i) (node 0 1 j) = so 0 i j ^ 2 * node 0 0 i ^ 2 / (sgm 0 0 i * sgm 0 1 j) := by rw [(so_sq (by simp) hi hj).2]; /-> ⊢ JJ (node 0 0 i) (node 0 1 j) = JJ (node 0 0 i) (node 0 1 j) * sgm 0 0 i * sgm 0 1 j / node 0 0 i ^ 2 * node 0 0 i ^ 2 / (sgm 0 0 i * sgm 0 1 j) -/ field_simp
    simp only [src, this, Oo, ue, ut, tu, mv, if_true]; ring
  have s4 := fun l (hl : l < nK M 0) => Ab.dot _ (s3' l) (Tb g hg h2 i hi l) (le_one_of_sum (fun _ _ => by positivity) W hl)
  have s5 := Ab.dot _ s4 (Eb g hg h2 j hj) W
  have e : ∀ {a x b e y f}, Ab a x b e → x = y → b ≤ 1 → e ≤ f → Ab a y 1 f := fun s a b c => ⟨s.1.mono a c, a ▸ s.2.trans b⟩
  refine e s5 ?_ W ?_
  --> ⊢ ∑ k ∈ 𝐑 (nK M 0), (∑ k_1 ∈ 𝐑 (nK M 0 - k), wr M k (k + k_1) * ((QQ M k (k + k_1) fun t e => mf u t e * src p q t e) / (onr p * onr q * nu u * Tn M k (k + k_1) * An M k)) * (ut g M k (k + k_1) i / (tu g 0 i * Tn M k (k + k_1)))) * (ue g M k j / (tu g 1 j * An M k)) = … / …
  · simp only [syn, Finset.sum_mul, Finset.sum_div]
    --> ⊢ ∑ x ∈ 𝐑 (nK M 0), ∑ i_1 ∈ 𝐑 (nK M 0 - x), wr M x (x + i_1) * ((QQ M x (x + i_1) fun t e => mf u t e * src p q t e) / (onr p * onr q * nu u * Tn M x (x + i_1) * An M x)) * (ut g M x (x + i_1) i / (tu g 0 i * Tn M x (x + i_1))) * (ue g M x j / (tu g 1 j * An M x)) = ∑ x ∈ 𝐑 (nK M 0), ∑ i_1 ∈ 𝐑 (nK M 0 - x), (cf M x (x + i_1) * QQ M x (x + i_1) fun t e => mf u t e * src p q t e) * ut g M x (x + i_1) i * ue g M x j / …
    refine Finset.sum_congr rfl fun l hl => Finset.sum_congr rfl fun k hk => ?_
    --> l : ℕ;  hl : l ∈ 𝐑 (nK M 0);  k : ℕ;  hk : k ∈ 𝐑 (nK M 0 - l)
    --> ⊢ wr M l (l + k) * ((QQ M l (l + k) fun t e => mf u t e * src p q t e) / (onr p * onr q * nu u * Tn M l (l + k) * An M l)) * (ut g M l (l + k) i / (tu g 0 i * Tn M l (l + k))) * (ue g M l j / (tu g 1 j * An M l)) = (cf M l (l + k) * QQ M l (l + k) fun t e => mf u t e * src p q t e) * ut g M l (l + k) i * ue g M l j / …
    simp only [Finset.mem_range] at hk
    --> hk : k < nK M 0 - l
    obtain ⟨a, b⟩ := hC.f0.2.1 M h1 l (by omega) (l + k) (by omega)
    --> a : 0 < Tn M l (l + k);  b : 0 < An M l
    clear * - a b; unfold wr; generalize QQ _ _ _ _ = Q, cf _ _ _ = c, ut _ _ _ _ _ = x, ue _ _ _ _ = y, tu g 0 i = z, tu g 1 j = w; /-> Q c x y z w : ℝ  ⊢ c * (Tn M l (l + k) * An M l) ^ 2 / nu 4 * (Q / …) * (x / (z * Tn M l (l + k))) * (y / (w * An M l)) = c * Q * x * y / (nu 4 * onr p * onr q * nu u * z * w) -/ field_simp
  --> ⊢ ∑ k ∈ 𝐑 (nK M 0), (∑ k_1 ∈ 𝐑 (nK M 0 - k), (4 + |wr M k (k + k_1)| * (21 * ↑D ^ 2 + 12 * ↑D)) + 12 * ↑(nK M 0 - k)) + 12 * ↑(nK M 0) ≤ 37 * ↑D ^ 2 + 24 * ↑D
  · have a : (nK M 0 : ℝ) ≤ D := by exact_mod_cast LD
    have b : ∑ l ∈ 𝐑 (nK M 0), ((nK M 0 - l : ℕ) : ℝ) ≤ D ^ 2 := (Finset.sum_le_card_nsmul _ _ (D : ℝ) fun l _ => Nat.cast_le.2 (by omega)).trans (by simp [sq]; /-> ⊢ ↑(nK M 0) * ↑D ≤ ↑D * ↑D -/ gcongr)
    have c : (∑ l ∈ 𝐑 (nK M 0), ∑ k ∈ 𝐑 (nK M 0 - l), |wr M l (l + k)|) * (21 * (D:ℝ) ^ 2 + 12 * D) ≤ _ := mul_le_of_le_one_left (by positivity) W
    --> c : (∑ l ∈ 𝐑 (nK M 0), ∑ k ∈ 𝐑 (nK M 0 - l), |wr M l (l + k)|) * (21 * ↑D ^ 2 + 12 * ↑D) ≤ 21 * ↑D ^ 2 + 12 * ↑D
    simp only [Finset.sum_add_distrib, Finset.sum_const, Finset.card_range, nsmul_eq_mul, ← Finset.sum_mul, ← Finset.mul_sum]; /-> ⊢ (∑ i ∈ 𝐑 (nK M 0), ↑(nK M 0 - i)) * 4 + (∑ i ∈ 𝐑 (nK M 0), ∑ i_1 ∈ 𝐑 (nK M 0 - i), |wr M i (i + i_1)|) * (21 * ↑D ^ 2 + 12 * ↑D) + 12 * ∑ i ∈ 𝐑 (nK M 0), ↑(nK M 0 - i) + 12 * ↑(nK M 0) ≤ 37 * ↑D ^ 2 + 24 * ↑D -/ linarith
def S6 (g p i j : ℕ) : ℕ := amp (gain g (pcl p)) (dot (an (pcl p))
  (fun a => S5 g (aM (pcl p) (pM p) a) (if a < an (pcl p) then nK (aM (pcl p) (pM p) a) 0 else 0) (asu (pcl p) a) (pp p) (pq p) i j) fun a => Numerics.mt g (pcl p) a i j)
lemma okp_iff {g p : ℕ} : okp g p = 0 ↔ oko 0 (pp p) = 0 ∧ oko 0 (pq p) = 0 ∧ sing (pp p) + sing (pq p) < 2 ∧ pM p + 1 < MG g ∧ pM p + 1 < MX := by
  unfold okp; split_ifs with h; simp only [h, and_self]; /-> h : ¬(oko 0 (pp p) = 0 ∧ oko 0 (pq p) = 0 ∧ sing (pp p) + sing (pq p) < 2 ∧ pM p + 1 < MG g ∧ pM p + 1 < MX)  ⊢ False ↔ oko 0 (pp p) = 0 ∧ oko 0 (pq p) = 0 ∧ sing (pp p) + sing (pq p) < 2 ∧ pM p + 1 < MG g ∧ pM p + 1 < MX -/ simp only [h, one_ne_zero]
def Rq (g p : ℕ) : ℕ → ℕ → ℝ := Rg g (pn p) (pM p) (pp p) (pq p)
lemma S6_spec {g p i j : ℕ} (hg : g < 3) (h : okp g p = 0) (hi : i < NN g) (hj : j < NN g) (hb : bad (S6 g p i j) = 0) :
    ∃ x, Ap (S6 g p i j) x (per g p) ∧ psc g p * x = fW g i j * Rq g p i j := by
  obtain ⟨o1, o2, -, m1, m2⟩ := okp_iff.1 h
  --> o1 : oko 0 (pp p) = 0;  o2 : oko 0 (pq p) = 0;  m1 : pM p + 1 < MG g;  m2 : pM p + 1 < MX
  have c3 : pcl p < 3 := by unfold pcl acl; /-> ⊢ (if pn p = 0 then 0 else if pM p = 0 then 1 else 2) < 3 -/ split_ifs <;> simp
  have a4 : an (pcl p) ≤ 4 := by unfold an; /-> ⊢ (if pcl p = 0 then 1 else if pcl p = 1 then 4 else 2) ≤ 4 -/ split_ifs <;> simp
  have u4 : ∀ a, asu (pcl p) a < 4 := fun a => by unfold asu; /-> a : ℕ  ⊢ (if pcl p = 2 then 3 else a % 4) < 4 -/ split_ifs <;> omega
  have am : ∀ a, aM (pcl p) (pM p) a ≤ pM p + 1 := fun a => by unfold aM; /-> a : ℕ  ⊢ (if pcl p = 2 then if a = 0 then pM p + 1 else pM p - 1 else if a = 3 then 1 else pM p) ≤ pM p + 1 -/ split_ifs <;> omega
  obtain ⟨t0, g0, -⟩ := hC.f0.2.2.2.1 g hg _ c3
  --> t0 : 0 < tn g (pcl p);  g0 : 0 < gain g (pcl p)
  have A : ∀ {w n : ℕ} {x e}, 0 < w → bad (amp w n) = 0 → (0 < n ∧ n < 4611686018427387904 → Ap n x e) → Ap (amp w n) (w * x) (w * e) := fun {w n x e} w0 b k => by
    --> w n : ℕ;  x e : ℝ;  w0 : 0 < w;  b : bad (amp w n) = 0
    --> k : 0 < n ∧ n < 4611686018427387904 → Ap n x e  ⊢ Ap (amp w n) (↑w * x) (↑w * e)
    rw [bad_iff] at b
    --> b : 1 < amp w n ∧ amp w n < 4611686018427387903
    have l1 := Nat.le_mul_of_pos_left (n - 2305843009213693952) w0; have l2 := Nat.le_mul_of_pos_left (2305843009213693952 - n) w0
    --> l1 : n - 2305843009213693952 ≤ w * (n - 2305843009213693952)
    --> l2 : 2305843009213693952 - n ≤ w * (2305843009213693952 - n)
    have q : (0 < n ∧ n < 4611686018427387904) ∧ amp w n + w * 2305843009213693952 = 2305843009213693952 + w * n := by
      simp only [amp, Nat.mul_sub] at b l1 l2 ⊢; omega
    refine ⟨by omega, ?_⟩
    --> ⊢ |dec (amp w n) - ↑w * x| ≤ ↑w * e / 2305843009213693952
    have := q.2; rify at this
    --> this : ↑(amp w n) + ↑w * 2305843009213693952 = 2305843009213693952 + ↑w * ↑n
    rw [show dec (amp w n) - w * x = w * (dec n - x) by unfold dec; linarith, abs_mul, Nat.abs_cast, mul_div_assoc]; gcongr; /-> ⊢ |dec n - x| ≤ e / 2305843009213693952 -/ exact (k q.1).2
  have := A g0 hb fun r => Ap.sum _ (fun a ha => by
    --> r : (0 < dot (an (pcl p)) (fun a => S5 g (aM (pcl p) (pM p) a) (if a < an (pcl p) then nK (aM (pcl p) (pM p) a) 0 else 0) (asu (pcl p) a) (pp p) (pq p) i j) fun a => Numerics.mt g (pcl p) a i j) ∧ (dot (an (pcl p)) (fun a => S5 g (aM (pcl p) (pM p) a) (if a < an (pcl p) then nK (aM (pcl p) (pM p) a) 0 else 0) (asu (pcl p) a) (pp p) (pq p) i j) fun a => Numerics.mt g (pcl p) a i j) < 4611686018427387904
    --> a : ℕ;  ha : a < an (pcl p)
    --> ⊢ Ap (fmul ((fun a => S5 g (aM (pcl p) (pM p) a) (if a < an (pcl p) then nK (aM (pcl p) (pM p) a) 0 else 0) (asu (pcl p) a) (pp p) (pq p) i j) a) ((fun a => Numerics.mt g (pcl p) a i j) a)) (?m.494 a) (?m.495 a)
    have m := hC.f5 g hg _ c3 a (by omega) i hi j hj
    --> m : bad (Numerics.mt g (pcl p) a i j) = 0
    simp only [Numerics.mt, ha, hi, hj, and_self, if_true] at m ⊢
    --> m : bad (cv (fW g i j * tu g 0 i * tu g 1 j * atc (pcl p) a * mv g (atu (pcl p) a) i j * nu (asu (pcl p) a) / tn g (pcl p))) = 0
    --> ⊢ Ap (fmul (S5 g (aM (pcl p) (pM p) a) (nK (aM (pcl p) (pM p) a) 0) (asu (pcl p) a) (pp p) (pq p) i j) (cv (fW g i j * tu g 0 i * tu g 1 j * atc (pcl p) a * mv g (atu (pcl p) a) i j * nu (asu (pcl p) a) / tn g (pcl p)))) (?m.494 a) (?m.495 a)
    exact ((S5_spec hg (M := aM (pcl p) (pM p) a) ((am a).trans_lt m2) ((am a).trans_lt m1) (u4 a) o1 o2 hi hj).mul (cv_ab m) le_rfl).1) (.inr r)
  refine ⟨_, this.mono rfl ?_, ?_⟩ <;> clear this A hb
  --> ⊢ ↑(gain g (pcl p)) * (∑ k ∈ 𝐑 (an (pcl p)), (37 * ↑D ^ 2 + 24 * ↑D + 4) + 8 * ↑(an (pcl p))) ≤ ↑(per g p)
  · have : (12:ℝ) ≤ D := by rw [D_eq]; /-> ⊢ 12 ≤ ↑(2 * dg + 12) -/ simp
    simp only [per, Finset.sum_const, Finset.card_range, nsmul_eq_mul]; push_cast
    --> ⊢ ↑(gain g (pcl p)) * (↑(an (pcl p)) * (37 * ↑D ^ 2 + 24 * ↑D + 4) + 8 * ↑(an (pcl p))) ≤ ↑(gain g (pcl p)) * (↑(an (pcl p)) * (45 * ↑D ^ 2))
    gcongr _ * ?_; rw [mul_comm 8, ← mul_add]; gcongr _ * ?_; /-> ⊢ 37 * ↑D ^ 2 + 24 * ↑D + 4 + 8 ≤ 45 * ↑D ^ 2 -/ nlinarith
  --> ⊢ psc g p * (↑(gain g (pcl p)) * ∑ k ∈ 𝐑 (an (pcl p)), (syn (fun M l K => ut g M l K i) (fun M l => ue g M l j) (aM (pcl p) (pM p) k) fun t e => mf (asu (pcl p) k) t e * src (pp p) (pq p) t e) / (nu 4 * onr (pp p) * onr (pq p) * nu (asu (pcl p) k) * tu g 0 i * tu g 1 j) * (fW g i j * tu g 0 i * tu g 1 j * atc (pcl p) k * mv g (atu (pcl p) k) i j * nu (asu (pcl p) k) / tn g (pcl p))) = fW g i j * Rq g p i j
  · simp only [Rq, Rg, synC, Finset.mul_sum, show acl (pn p) (pM p) = pcl p from rfl]
    refine Finset.sum_congr rfl fun a _ => ?_
    --> a : ℕ;  x✝ : a ∈ 𝐑 (an (pcl p))  ⊢ (long)
    have := (oko_spec (by simp) o1).1; have := (oko_spec (by simp) o2).1; have := hC.f0.2.2.1 4 (by simp); have := hC.f0.2.2.1 (asu (pcl p) a) (by have := u4 a; /-> this✝² : 0 < onr (pp p);  this✝¹ : 0 < onr (pq p);  this✝ : 0 < nu 4;  this : asu (pcl p) a < 4  ⊢ asu (pcl p) a < 6 -/ omega)
    --> this✝² : 0 < onr (pp p);  this✝¹ : 0 < onr (pq p);  this✝ : 0 < nu 4;  this : 0 < nu (asu (pcl p) a)
    --> ⊢ (long)
    have tp : ∀ a < 2, ∀ i < NN g, 0 < tu g a i := fun a ha i hi => by
      --> hi✝ : i✝ < NN g;  x✝ : a✝ ∈ 𝐑 (an (pcl p));  this : 0 < nu (asu (pcl p) a✝);  ha : a < 2
      --> ⊢ 0 < tu g a i
      have := hC.f0.1 g hg a ha i hi; unfold tu; split_ifs with h; /-> this : 0 < sgm g a i ∧ 0 < tau g a i;  h : g = 0  ⊢ 0 < sgm 0 a i -/ exacts [h ▸ this.1, this.2]
    have := tp 0 (by simp) i hi; have := tp 1 (by simp) j hj
    --> this✝ : 0 < tu g 0 i;  this : 0 < tu g 1 j  ⊢ (long)
    unfold psc mv; generalize syn _ _ _ _ = Q, fW _ _ _ = c, asc _ _ = x, atc _ _ = y, tu g 0 i = z, tu g 1 j = w, mf _ _ _ = m at *; /-> Q c x y z w m : ℝ;  this✝ : 0 < z;  this : 0 < w  ⊢ nu 4 * tn g (pcl p) * x * onr (pp p) * onr (pq p) / ↑(gain g (pcl p)) * (↑(gain g (pcl p)) * (Q / (nu 4 * onr (pp p) * onr (pq p) * nu (asu (pcl p) a) * z * w) * (c * z * w * y * m * nu (asu (pcl p) a) / tn g (pcl p)))) = c * (x * (Q * (y * m))) -/ field_simp
def Ent (kd x a b : ℕ) : ℝ := ∑ i ∈ 𝐑 (NN (kd % 3)), (((∑ j ∈ 𝐑 (NN (kd % 3)), fmul (if kd = 3 then gw i j else if kd = 2 then fmul (S6 (kd % 3) a i j) (S6 (kd % 3) b i j) else S6 (kd % 3) a i j)
  (fmul (ob (osl (kd % 3) (iu x)) i j) (ob (osl (kd % 3) (iv x)) i j)) / 64 : ℕ) : ℝ) / 36028797018963968 - NN (kd % 3))
lemma fl_div {j n : ℕ} (r : ℕ) (h : j < n) : (r * n + j) / n = r := by rw [add_comm, Nat.add_mul_div_right _ _ (by omega), Nat.div_eq_of_lt h, zero_add]
lemma fl_mod {j n : ℕ} (r : ℕ) (h : j < n) : (r * n + j) % n = j := by rw [add_comm, Nat.add_mul_mod_self_right, Nat.mod_eq_of_lt h]
lemma dot_congr {n : ℕ} {a b c d : ℕ → ℕ} (h : ∀ k < n, a k = c k) (k : ∀ k < n, b k = d k) : dot n a b = dot n c d :=
  congrArg (fin n) (Finset.sum_congr rfl fun i hi => by rw [h i (Finset.mem_range.1 hi), k i (Finset.mem_range.1 hi)])
def fM (o np q : ℕ) : ℕ := aM (pcl (o + q % np)) (pM (o + q % np)) (q / np)
def fL (o np q : ℕ) : ℕ := if q / np < an (pcl (o + q % np)) then nK (fM o np q) 0 else 0
def fS1 (o np z : ℕ) : ℕ := fmul (fmul (ob (osl 0 (pp (o + z / D / D % np))) (z / D % D) (z % D)) (ob (osl 0 (pq (o + z / D / D % np))) (z / D % D) (z % D)))
  (msr (asu (pcl (o + z / D / D % np)) (z / D / D / np)) (z / D % D) (z % D))
def fS2 (o np z : ℕ) : ℕ := if z / D % D < fL o np (z / D / D) then
  dot D (fun h => fS1 o np ((z / D / D * D + z % D) * D + h)) fun h => ebA ((fM o np (z / D / D) * D + z / D % D) * D + h) else 0
def fS3 (o np z : ℕ) : ℕ := if z / D % D + z % D < fL o np (z / D / D) then fmul (wb (fM o np (z / D / D)) (z / D % D) (z % D))
  (dot D (fun h => fS2 o np ((z / D / D * D + z / D % D) * D + h)) fun h => tbA (((fM o np (z / D / D) * D + z / D % D) * D + z % D) * D + h)) else 0
def fS4 (g o np z : ℕ) : ℕ := dot (fL o np (z / D / NN g) - z % D) (fun h => fS3 o np ((z / D / NN g * D + z % D) * D + h))
  fun h => tbB ((((fM o np (z / D / NN g) * 3 + g) * D + z % D) * (3 * D) + z / D % NN g) * D + h)
def fS6 (g o np p i j : ℕ) : ℕ := amp (gain g (pcl (o + p))) (dot (an (pcl (o + p))) (fun a => dot (fL o np (a * np + p)) (fun h => fS4 g o np (((a * np + p) * NN g + i) * D + h))
  fun h => ebB (((fM o np (a * np + p) * 3 + g) * (3 * D) + j) * D + h)) fun a => Numerics.mt g (pcl (o + p)) a i j)
lemma fS6_eq {g np p i j : ℕ} (o : ℕ) (hg : g < 3) (hp : p < np) (hi : i < NN g) (hj : j < NN g) : fS6 g o np p i j = S6 g (o + p) i j := by
  have N3 : NN g ≤ 3 * D := Nat.mul_le_mul_right _ hg
  have i3 := hi.trans_le N3; have j3 := hj.trans_le N3
  --> i3 : i < 3 * D;  j3 : j < 3 * D
  unfold fS6 S6 S5; refine congrArg _ (dot_congr (fun a ha => ?_) fun _ _ => rfl)
  --> a : ℕ;  ha : a < an (pcl (o + p))  ⊢ (long)
  have eM : fM o np (a * np + p) = aM (pcl (o + p)) (pM (o + p)) a := by simp only [fM, fl_div, fl_mod, hp]
  have eL : fL o np (a * np + p) = nK (aM (pcl (o + p)) (pM (o + p)) a) 0 := by simp only [fL, eM, fl_div, fl_mod, hp, ha, if_true]
  rw [if_pos ha]; generalize aM (pcl (o + p)) (pM (o + p)) a = M at *
  --> M : ℕ;  eM : fM o np (a * np + p) = M;  eL : fL o np (a * np + p) = nK M 0  ⊢ (long)
  have LD : nK M 0 ≤ D := by unfold nK; omega
  rw [eL]; refine dot_congr (fun l hl => ?_) fun l hl => by simp only [ebB, eM, fl_div, fl_mod, hl.trans_le LD, j3, hg]
  --> l : ℕ;  hl : l < nK M 0
  --> ⊢ fS4 g o np (((a * np + p) * NN g + i) * D + l) = dot (nK M 0 - l) (fun k => if l + k < nK M 0 then fmul (wb M l k) (dot D (fun i => if l < nK M 0 then dot D (fun j => fmul (fmul (ob (osl 0 (pp (o + p))) i j) (ob (osl 0 (pq (o + p))) i j)) (msr (asu (pcl (o + p)) a) i j)) fun j => eb 0 M j l else 0) fun i => tb 0 M l i k) else 0) fun k => tb g M l i k
  have lD := hl.trans_le LD
  --> lD : l < D
  simp only [fS4, fl_div, fl_mod, lD, hi, eL, eM]
  --> ⊢ (dot (nK M 0 - l) (fun h => fS3 o np (((a * np + p) * D + l) * D + h)) fun h => tbB ((((M * 3 + g) * D + l) * (3 * D) + i) * D + h)) = …
  refine dot_congr (fun k hk => ?_) fun k hk => by simp only [tbB, fl_div, fl_mod, show k < D by omega, i3, lD, hg]
  --> k : ℕ;  hk : k < nK M 0 - l  ⊢ fS3 o np (((a * np + p) * D + l) * D + k) = …
  have kD : k < D := by omega
  simp only [fS3, fl_div, fl_mod, lD, kD, eL, eM]
  --> ⊢ (if l + k < nK M 0 then fmul (wb M l k) (dot D (fun h => fS2 o np (((a * np + p) * D + l) * D + h)) fun h => tbA (((M * D + l) * D + k) * D + h)) else 0) = …
  refine if_congr .rfl (congrArg _ (dot_congr (fun i hi => ?_) fun i hi => by simp only [tbA, fl_div, fl_mod, hi, kD, lD])) rfl
  --> hi✝ : i✝ < NN g;  i3 : i✝ < 3 * D;  hi : i < D  ⊢ fS2 o np (((a * np + p) * D + l) * D + i) = …
  simp only [fS2, fl_div, fl_mod, lD, hi, eL, eM]
  --> ⊢ (if l < nK M 0 then dot D (fun h => fS1 o np (((a * np + p) * D + i) * D + h)) fun h => ebA ((M * D + l) * D + h) else 0) = …
  exact if_congr .rfl (dot_congr (fun j hj => by simp only [fS1, fl_div, fl_mod, hi, hj, hp]) fun j hj => by simp only [ebA, fl_div, fl_mod, hj, lD]) rfl
def EntG (s : ℕ → ℕ → ℕ → ℕ) (kd x a b : ℕ) : ℝ := ∑ i ∈ 𝐑 (NN (kd % 3)), (((∑ j ∈ 𝐑 (NN (kd % 3)), fmul (if kd = 3 then gw i j else if kd = 2 then fmul (s a i j) (s b i j) else s a i j)
  (fmul (ob (osl (kd % 3) (iu x)) i j) (ob (osl (kd % 3) (iv x)) i j)) / 64 : ℕ) : ℝ) / 36028797018963968 - NN (kd % 3))
def JobG (s : ℕ → ℕ → ℕ → ℕ) (kd n : ℕ) : ℕ := ∑ p ∈ 𝐑 (jp (n + 1) - jp n), (okp (kd % 3) (jp n + p) + ∑ i ∈ 𝐑 (NN (kd % 3)), ∑ j ∈ 𝐑 (NN (kd % 3)), bad (s p i j)) +
    ∑ y ∈ 𝐑 (ji (n + 1) - ji n), (fun x => if oko (kd % 3) (iu x) = 0 ∧ oko (kd % 3) (iv x) = 0 ∧ (kd = 3 ∨ jp n ≤ ia x ∧ ia x - jp n < jp (n + 1) - jp n) ∧ (kd ≠ 2 ∨ jp n ≤ ib x ∧ ib x - jp n < jp (n + 1) - jp n) ∧
      |isc kd x * EntG s kd x (ia x - jp n) (ib x - jp n) - Numerics.val x| ≤ vtol x then 0 else 1) (ji n + y)
lemma job_flat (kd n : ℕ) : job kd n = JobG (fS6 (kd % 3) (jp n) (jp (n + 1) - jp n)) kd n := rfl
lemma job_eq (kd n : ℕ) : job kd n = ∑ p ∈ 𝐑 (jp (n + 1) - jp n), (okp (kd % 3) (jp n + p) + ∑ i ∈ 𝐑 (NN (kd % 3)), ∑ j ∈ 𝐑 (NN (kd % 3)), bad (S6 (kd % 3) (jp n + p) i j)) +
    ∑ y ∈ 𝐑 (ji (n + 1) - ji n), (fun x => if oko (kd % 3) (iu x) = 0 ∧ oko (kd % 3) (iv x) = 0 ∧ (kd = 3 ∨ jp n ≤ ia x ∧ ia x - jp n < jp (n + 1) - jp n) ∧ (kd ≠ 2 ∨ jp n ≤ ib x ∧ ib x - jp n < jp (n + 1) - jp n) ∧
      |isc kd x * Ent kd x (jp n + (ia x - jp n)) (jp n + (ib x - jp n)) - Numerics.val x| ≤ vtol x then 0 else 1) (ji n + y) := by
  have g3 : kd % 3 < 3 := by omega
  rw [job_flat, JobG]
  refine congrArg₂ _ (Finset.sum_congr rfl fun p hp => congrArg _ (Finset.sum_congr rfl fun i hi => Finset.sum_congr rfl fun j hj => ?_)) (Finset.sum_congr rfl fun y _ => ?_)
  --> p : ℕ;  hp : p ∈ 𝐑 (jp (n + 1) - jp n);  i : ℕ;  hi : i ∈ 𝐑 (NN (kd % 3));  j : ℕ
  --> hj : j ∈ 𝐑 (NN (kd % 3))
  --> ⊢ bad (fS6 (kd % 3) (jp n) (jp (n + 1) - jp n) p i j) = bad (S6 (kd % 3) (jp n + p) i j)
  · rw [Finset.mem_range] at hp hi hj; /-> hp : p < jp (n + 1) - jp n;  hi : i < NN (kd % 3);  hj : j < NN (kd % 3) -/ rw [fS6_eq _ g3 hp hi hj]
  --> y : ℕ;  x✝ : y ∈ 𝐑 (ji (n + 1) - ji n)  ⊢ (long)
  generalize ji n + y = x
  --> x : ℕ
  --> ⊢ (fun x => if oko (kd % 3) (iu x) = 0 ∧ oko (kd % 3) (iv x) = 0 ∧ … ∧ … ∧ |isc kd x * EntG (fS6 (kd % 3) (jp n) (jp (n + 1) - jp n)) kd x (ia x - jp n) (ib x - jp n) - val x| ≤ vtol x then 0 else 1) x = (fun x => if oko (kd % 3) (iu x) = 0 ∧ oko (kd % 3) (iv x) = 0 ∧ (kd = 3 ∨ jp n ≤ ia x ∧ ia x - jp n < jp (n + 1) - jp n) ∧ (kd ≠ 2 ∨ jp n ≤ ib x ∧ ib x - jp n < jp (n + 1) - jp n) ∧ … then 0 else 1) x
  refine if_congr (and_congr_right fun _ => and_congr_right fun _ => and_congr_right fun a => and_congr_right fun b => ?_) rfl rfl
  --> x✝¹ : oko (kd % 3) (iu x) = 0;  x✝ : oko (kd % 3) (iv x) = 0
  --> a : kd = 3 ∨ jp n ≤ ia x ∧ ia x - jp n < jp (n + 1) - jp n
  --> b : kd ≠ 2 ∨ jp n ≤ ib x ∧ ib x - jp n < jp (n + 1) - jp n
  --> ⊢ |isc kd x * EntG (fS6 (kd % 3) (jp n) (jp (n + 1) - jp n)) kd x (ia x - jp n) (ib x - jp n) - val x| ≤ vtol x ↔ |isc kd x * Ent kd x (jp n + (ia x - jp n)) (jp n + (ib x - jp n)) - val x| ≤ vtol x
  suffices h : EntG (fS6 (kd % 3) (jp n) (jp (n + 1) - jp n)) kd x (ia x - jp n) (ib x - jp n) = Ent kd x (jp n + (ia x - jp n)) (jp n + (ib x - jp n)) by rw [h]
  unfold EntG Ent
  refine Finset.sum_congr rfl fun i hi => congrArg (fun z : ℕ => (z : ℝ) / 36028797018963968 - NN (kd % 3)) (Finset.sum_congr rfl fun j hj => ?_)
  --> i : ℕ;  hi : i ∈ 𝐑 (NN (kd % 3));  j : ℕ;  hj : j ∈ 𝐑 (NN (kd % 3))  ⊢ (long)
  rw [Finset.mem_range] at hi hj
  --> hi : i < NN (kd % 3);  hj : j < NN (kd % 3)  ⊢ (long)
  by_cases k3 : kd = 3; /-> k3 : kd = 3  ⊢ (long) -/ simp only [if_pos k3]
  --> k3 : ¬kd = 3  ⊢ (long)
  rw [fS6_eq _ g3 (a.resolve_left k3).2 hi hj]
  by_cases k2 : kd = 2; rw [fS6_eq _ g3 (b.resolve_left (not_not.2 k2)).2 hi hj]; /-> k2 : ¬kd = 2  ⊢ (long) -/ simp only [if_neg k2]
attribute [irreducible] S6
lemma ivt (f : ℕ → ℕ) (a n x : ℕ) (h : f a ≤ x) (k : x < f (a + n)) : ∃ i < n, f (a + i) ≤ x ∧ x < f (a + i + 1) := by
  induction n with
  --> k : x < f (a + 0)  ⊢ ∃ i < 0, f (a + i) ≤ x ∧ x < f (a + i + 1)
  | zero => simp at k; /-> k : x < f a -/ omega
  | succ n ih =>
    --> ih : x < f (a + n) → ∃ i < n, f (a + i) ≤ x ∧ x < f (a + i + 1);  k : x < f (a + (n + 1))
    --> ⊢ ∃ i < n + 1, f (a + i) ≤ x ∧ x < f (a + i + 1)
    by_cases c : x < f (a + n)
    --> c : x < f (a + n)
    · obtain ⟨i, a, b⟩ := ih c; /-> h : f a✝ ≤ x;  ih : x < f (a✝ + n) → ∃ i < n, f (a✝ + i) ≤ x ∧ x < f (a✝ + i + 1);  k : x < f (a✝ + (n + 1));  c : x < f (a✝ + n);  i : ℕ;  a : i < n;  b : f (a✝ + i) ≤ x ∧ x < f (a✝ + i + 1)  ⊢ ∃ i < n + 1, f (a✝ + i) ≤ x ∧ x < f (a✝ + i + 1) -/ exact ⟨i, by omega, b⟩
    --> c : ¬x < f (a + n)
    · exact ⟨n, by omega, by omega, k⟩
lemma val_spec {kd x : ℕ} (hk : kd < 4) (h1 : ji (jk kd) ≤ x) (h2 : x < ji (jk (kd + 1))) :
    (kd ≠ 3 → okp kd (ia x) = 0) ∧ (kd = 2 → okp kd (ib x) = 0) ∧ |Iq kd (iu x) (iv x) (Rq kd (ia x)) (Rq kd (ib x)) - Numerics.val x| ≤ ier kd x + vtol x := by
  obtain ⟨n, hn, a, b⟩ := ivt ji (jk kd) (jk (kd + 1) - jk kd) x h1 (by rwa [Nat.add_sub_cancel' (hC.f6.2 kd hk)])
  --> n : ℕ;  hn : n < jk (kd + 1) - jk kd;  a : ji (jk kd + n) ≤ x;  b : x < ji (jk kd + n + 1)
  have J := hC.f6.1 kd hk n hn
  --> J : job kd (jk kd + n) = 0
  generalize jk kd + n = n at *
  --> hn : n✝ < jk (kd + 1) - jk kd;  a : ji n ≤ x;  b : x < ji (n + 1);  J : job kd n = 0
  simp only [job_eq, Nat.add_eq_zero_iff, Finset.sum_eq_zero_iff, Finset.mem_range] at J
  have K := J.2 (x - ji n) (by omega)
  rw [Nat.add_sub_cancel' a, ite_eq_left_iff] at K
  --> K : ¬(oko (kd % 3) (iu x) = 0 ∧ oko (kd % 3) (iv x) = 0 ∧ (kd = 3 ∨ jp n ≤ ia x ∧ ia x - jp n < jp (n + 1) - jp n) ∧ (kd ≠ 2 ∨ jp n ≤ ib x ∧ ib x - jp n < jp (n + 1) - jp n) ∧ |isc kd x * Ent kd x (jp n + (ia x - jp n)) (jp n + (ib x - jp n)) - val x| ≤ vtol x) → 1 = 0
  obtain ⟨ou, ov, ra, rb, v⟩ := not_not.1 fun h => one_ne_zero (K h)
  --> ou : oko (kd % 3) (iu x) = 0;  ov : oko (kd % 3) (iv x) = 0
  --> ra : kd = 3 ∨ jp n ≤ ia x ∧ ia x - jp n < jp (n + 1) - jp n
  --> rb : kd ≠ 2 ∨ jp n ≤ ib x ∧ ib x - jp n < jp (n + 1) - jp n
  --> v : |isc kd x * Ent kd x (jp n + (ia x - jp n)) (jp n + (ib x - jp n)) - val x| ≤ vtol x
  have g3 : kd % 3 < 3 := by omega
  have P : ∀ p, jp n ≤ p ∧ p - jp n < jp (n + 1) - jp n → okp (kd % 3) p = 0 ∧ ∀ i < NN (kd % 3), ∀ j < NN (kd % 3),
      ∃ x, Ap (S6 (kd % 3) (jp n + (p - jp n)) i j) x (per (kd % 3) p) ∧ psc (kd % 3) p * x = fW (kd % 3) i j * Rq (kd % 3) p i j := fun p h => by
    --> p : ℕ;  h : jp n ≤ p ∧ p - jp n < jp (n + 1) - jp n
    --> ⊢ okp (kd % 3) p = 0 ∧ ∀ i < NN (kd % 3), ∀ j < NN (kd % 3), ∃ x, Ap (S6 (kd % 3) (jp n + (p - jp n)) i j) x ↑(per (kd % 3) p) ∧ psc (kd % 3) p * x = fW (kd % 3) i j * Rq (kd % 3) p i j
    have := J.1 _ h.2; rw [Nat.add_sub_cancel' h.1] at this ⊢
    --> this : okp (kd % 3) p = 0 ∧ ∀ i < NN (kd % 3), ∀ i_1 < NN (kd % 3), bad (S6 (kd % 3) p i i_1) = 0
    --> ⊢ okp (kd % 3) p = 0 ∧ ∀ i < NN (kd % 3), ∀ j < NN (kd % 3), ∃ x, Ap (S6 (kd % 3) p i j) x ↑(per (kd % 3) p) ∧ …
    exact ⟨this.1, fun i hi j hj => S6_spec g3 this.1 hi hj (this.2 i hi j hj)⟩
  clear J K
  refine ⟨fun h => ?_, fun h => ?_, ?_⟩
  --> h : kd ≠ 3  ⊢ okp kd (ia x) = 0
  · have := (P _ (ra.resolve_left h)).1; /-> this : okp (kd % 3) (ia x) = 0 -/ rwa [Nat.mod_eq_of_lt (by omega)] at this
  --> h : kd = 2  ⊢ okp kd (ib x) = 0
  · have := (P _ (rb.resolve_left (by omega))).1; /-> this : okp (kd % 3) (ib x) = 0 -/ rwa [Nat.mod_eq_of_lt (by omega)] at this
  --> ⊢ |Iq kd (iu x) (iv x) (Rq kd (ia x)) (Rq kd (ib x)) - val x| ≤ ier kd x + vtol x
  generalize he : (if kd = 3 then 1 else if kd = 2 then per kd (ia x) + 2 * per kd (ib x) + 3 else per kd (ia x)) = e
  --> e : ℕ
  --> he : (if kd = 3 then 1 else if kd = 2 then per kd (ia x) + 2 * per kd (ib x) + 3 else per kd (ia x)) = e
  generalize hs : (if kd = 3 then nu 5 else if kd = 2 then psc kd (ia x) * psc kd (ib x) else psc kd (ia x)) = s
  --> s : ℝ
  --> hs : (if kd = 3 then nu 5 else if kd = 2 then psc kd (ia x) * psc kd (ib x) else psc kd (ia x)) = s
  let Y := fun i j => if kd = 3 then gw i j else if kd = 2 then fmul (S6 (kd % 3) (jp n + (ia x - jp n)) i j) (S6 (kd % 3) (jp n + (ib x - jp n)) i j) else S6 (kd % 3) (jp n + (ia x - jp n)) i j
  have hY : ∀ i < NN (kd % 3), ∀ j < NN (kd % 3), ∃ y, Ap (Y i j) y e ∧
      s * y = Wk kd i j / so (kd % 3) i j ^ 2 * if kd = 3 then 1 else if kd = 2 then Rq kd (ia x) i j * Rq kd (ib x) i j else Rq kd (ia x) i j := fun i hi j hj => by
    --> i : ℕ;  hi : i < NN (kd % 3);  j : ℕ;  hj : j < NN (kd % 3)
    --> ⊢ ∃ y, Ap (Y i j) y ↑e ∧ s * y = Wk kd i j / so (kd % 3) i j ^ 2 * if kd = 3 then 1 else if kd = 2 then Rq kd (ia x) i j * Rq kd (ib x) i j else Rq kd (ia x) i j
    subst he hs
    --> ⊢ ∃ y, Ap (Y i j) y ↑(if kd = 3 then 1 else if kd = 2 then per kd (ia x) + 2 * per kd (ib x) + 3 else per kd (ia x)) ∧ (if kd = 3 then nu 5 else if kd = 2 then psc kd (ia x) * psc kd (ib x) else psc kd (ia x)) * y = …
    by_cases k3 : kd = 3
    --> k3 : kd = 3
    · subst k3; have := hC.f0.2.2.1 5 (by simp)
      --> hk : 3 < 4;  h1 : ji (jk 3) ≤ x;  h2 : x < ji (jk (3 + 1));  hn : n✝ < jk (3 + 1) - jk 3
      --> ou : oko (3 % 3) (iu x) = 0;  ov : oko (3 % 3) (iv x) = 0
      --> ra : 3 = 3 ∨ jp n ≤ ia x ∧ ia x - jp n < jp (n + 1) - jp n
      --> rb : 3 ≠ 2 ∨ jp n ≤ ib x ∧ ib x - jp n < jp (n + 1) - jp n
      --> v : |isc 3 x * Ent 3 x (jp n + (ia x - jp n)) (jp n + (ib x - jp n)) - val x| ≤ vtol x
      --> g3 : 3 % 3 < 3
      --> P : ∀ (p : ℕ), … → okp (3 % 3) p = 0 ∧ ∀ i < NN (3 % 3), ∀ j < NN (3 % 3), ∃ x, Ap (S6 (3 % 3) (jp n + (p - jp n)) i j) x ↑(per (3 % 3) p) ∧ psc (3 % 3) p * x = fW (3 % 3) i j * Rq (3 % 3) p i j
      --> hi : i < NN (3 % 3);  hj : j < NN (3 % 3);  this : 0 < nu 5
      --> ⊢ ∃ y, Ap (Y i j) y ↑(if 3 = 3 then 1 else if 3 = 2 then per 3 (ia x) + 2 * per 3 (ib x) + 3 else per 3 (ia x)) ∧ (if 3 = 3 then nu 5 else if 3 = 2 then psc 3 (ia x) * psc 3 (ib x) else psc 3 (ia x)) * y = Wk 3 i j / so (3 % 3) i j ^ 2 * if 3 = 3 then 1 else if 3 = 2 then Rq 3 (ia x) i j * Rq 3 (ib x) i j else Rq 3 (ia x) i j
      exact ⟨_, (cv_ab (hC.f2 0 (by simp) i (NN0 ▸ hi) j (NN0 ▸ hj)).2).1.mono rfl (by simp), by simp; /-> ⊢ nu 5 * (Wk 3 i j / so 0 i j ^ 2 / nu 5) = Wk 3 i j / so 0 i j ^ 2 -/ field_simp⟩
    --> k3 : ¬kd = 3
    obtain ⟨y, y1, y2⟩ := (P _ (ra.resolve_left k3)).2 i hi j hj
    --> y : ℝ;  y1 : Ap (S6 (kd % 3) (jp n + (ia x - jp n)) i j) y ↑(per (kd % 3) (ia x))
    --> y2 : psc (kd % 3) (ia x) * y = fW (kd % 3) i j * Rq (kd % 3) (ia x) i j
    have e3 : kd % 3 = kd := by omega
    by_cases k2 : kd = 2
    --> k2 : kd = 2
    · obtain ⟨z, z1, z2⟩ := (P _ (rb.resolve_left (by omega))).2 i hi j hj
      --> z : ℝ;  z1 : Ap (S6 (kd % 3) (jp n + (ib x - jp n)) i j) z ↑(per (kd % 3) (ib x))
      --> z2 : psc (kd % 3) (ib x) * z = fW (kd % 3) i j * Rq (kd % 3) (ib x) i j
      subst k2
      --> hk : 2 < 4;  h1 : ji (jk 2) ≤ x;  h2 : x < ji (jk (2 + 1));  hn : n✝ < jk (2 + 1) - jk 2
      --> ou : oko (2 % 3) (iu x) = 0;  ov : oko (2 % 3) (iv x) = 0
      --> ra : 2 = 3 ∨ jp n ≤ ia x ∧ ia x - jp n < jp (n + 1) - jp n
      --> rb : 2 ≠ 2 ∨ jp n ≤ ib x ∧ ib x - jp n < jp (n + 1) - jp n
      --> v : |isc 2 x * Ent 2 x (jp n + (ia x - jp n)) (jp n + (ib x - jp n)) - val x| ≤ vtol x
      --> g3 : 2 % 3 < 3
      --> P : ∀ (p : ℕ), … → okp (2 % 3) p = 0 ∧ ∀ i < NN (2 % 3), ∀ j < NN (2 % 3), ∃ x, Ap (S6 (2 % 3) (jp n + (p - jp n)) i j) x ↑(per (2 % 3) p) ∧ psc (2 % 3) p * x = fW (2 % 3) i j * Rq (2 % 3) p i j
      --> hi : i < NN (2 % 3);  hj : j < NN (2 % 3);  k3 : ¬2 = 3
      --> y1 : Ap (S6 (2 % 3) (jp n + (ia x - jp n)) i j) y ↑(per (2 % 3) (ia x))
      --> y2 : psc (2 % 3) (ia x) * y = fW (2 % 3) i j * Rq (2 % 3) (ia x) i j;  e3 : 2 % 3 = 2
      --> z1 : Ap (S6 (2 % 3) (jp n + (ib x - jp n)) i j) z ↑(per (2 % 3) (ib x))
      --> z2 : psc (2 % 3) (ib x) * z = fW (2 % 3) i j * Rq (2 % 3) (ib x) i j
      --> ⊢ ∃ y, Ap (Y i j) y ↑(if 2 = 3 then 1 else if 2 = 2 then per 2 (ia x) + 2 * per 2 (ib x) + 3 else per 2 (ia x)) ∧ (if 2 = 3 then nu 5 else if 2 = 2 then psc 2 (ia x) * psc 2 (ib x) else psc 2 (ia x)) * y = Wk 2 i j / so (2 % 3) i j ^ 2 * if 2 = 3 then 1 else if 2 = 2 then Rq 2 (ia x) i j * Rq 2 (ib x) i j else Rq 2 (ia x) i j
      have pl : per 2 (ia x) ≤ 10000 * (4 * (45 * 120 ^ 2)) := by
        unfold per; gcongr
        --> ⊢ gain 2 (pcl (ia x)) ≤ 10000
        exacts [(hC.f0.2.2.2.1 2 (by simp) _ (by unfold pcl acl; split_ifs <;> simp)).2.2, by unfold an; split_ifs <;> simp, hC.f0.2.2.2.2.2]
      simp only [Y, Nat.reduceMod, Nat.reduceEqDiff, ↓reduceIte] at y1 y2 z1 z2 ⊢
      --> y1 : Ap (S6 2 (jp n + (ia x - jp n)) i j) y ↑(per 2 (ia x))
      --> y2 : psc 2 (ia x) * y = fW 2 i j * Rq 2 (ia x) i j
      --> z1 : Ap (S6 2 (jp n + (ib x - jp n)) i j) z ↑(per 2 (ib x))
      --> z2 : psc 2 (ib x) * z = fW 2 i j * Rq 2 (ib x) i j
      --> ⊢ ∃ y, Ap (fmul (S6 2 (jp n + (ia x - jp n)) i j) (S6 2 (jp n + (ib x - jp n)) i j)) y ↑(per 2 (ia x) + 2 * per 2 (ib x) + 3) ∧ psc 2 (ia x) * psc 2 (ib x) * y = Wk 2 i j / so 2 i j ^ 2 * (Rq 2 (ia x) i j * Rq 2 (ib x) i j)
      refine ⟨y * z, (y1.mul z1 (B := 2) ?_).mono rfl (by simp), ?_⟩
      --> ⊢ |y| ≤ 2
      · generalize S6 2 _ i j = m, per 2 (ia x) = e at y1 pl
        --> m : ℕ;  y1 : Ap m y ↑e;  pl : e ≤ 10000 * (4 * (45 * 120 ^ 2))
        clear * - y1 pl; rify at pl; /-> pl : ↑e ≤ 10000 * (4 * (45 * 120 ^ 2)) -/ linarith [y1.2, dec_le y1.1, abs_sub_abs_le_abs_sub y (dec m), abs_sub_comm y (dec m)]
      --> ⊢ psc 2 (ia x) * psc 2 (ib x) * (y * z) = Wk 2 i j / so 2 i j ^ 2 * (Rq 2 (ia x) i j * Rq 2 (ib x) i j)
      · rw [mul_mul_mul_comm, y2, z2, ← sq_sqrt (hC.f0.2.2.2.2.1 i hi j hj).le]; simp only [fW, if_true]; /-> ⊢ √(Wk 2 i j) / so 2 i j * Rq 2 (ia x) i j * (√(Wk 2 i j) / so 2 i j * Rq 2 (ib x) i j) = √(Wk 2 i j) ^ 2 / so 2 i j ^ 2 * (Rq 2 (ia x) i j * Rq 2 (ib x) i j) -/ ring
    --> k2 : ¬kd = 2
    · simp only [Y, if_neg k2, if_neg k3, e3, fW] at y1 y2 ⊢; /-> y1 : Ap (S6 kd (jp n + (ia x - jp n)) i j) y ↑(per kd (ia x));  y2 : psc kd (ia x) * y = Wk kd i j / so kd i j ^ 2 * Rq kd (ia x) i j  ⊢ ∃ y, Ap (S6 kd (jp n + (ia x - jp n)) i j) y ↑(per kd (ia x)) ∧ psc kd (ia x) * y = Wk kd i j / so kd i j ^ 2 * Rq kd (ia x) i j -/ exact ⟨y, y1, y2⟩
  choose! y y1 y2 using hY
  --> y : ℕ → ℕ → ℝ;  y1 : ∀ i < NN (kd % 3), ∀ j < NN (kd % 3), Ap (Y i j) (y i j) ↑e
  --> y2 : ∀ i < NN (kd % 3), ∀ j < NN (kd % 3), s * y i j = Wk kd i j / so (kd % 3) i j ^ 2 * if kd = 3 then 1 else if kd = 2 then Rq kd (ia x) i j * Rq kd (ib x) i j else Rq kd (ia x) i j
  obtain ⟨p1, p2⟩ := pair_spec g3 ou ov
  --> p1 : ∀ i < NN (kd % 3), ∀ j < NN (kd % 3), Ab (fmul (ob (osl (kd % 3) (iu x)) i j) (ob (osl (kd % 3) (iv x)) i j)) (Oo (kd % 3) (iu x) i j * Oo (kd % 3) (iv x) i j) |Oo (kd % 3) (iu x) i j * Oo (kd % 3) (iv x) i j| 5
  --> p2 : ∑ i ∈ 𝐑 (NN (kd % 3)), ∑ j ∈ 𝐑 (NN (kd % 3)), |Oo (kd % 3) (iu x) i j * Oo (kd % 3) (iv x) i j| ≤ 1
  have E1 : Iq kd (iu x) (iv x) (Rq kd (ia x)) (Rq kd (ib x)) = isc kd x * ∑ i ∈ 𝐑 (NN (kd % 3)), ∑ j ∈ 𝐑 (NN (kd % 3)), Oo (kd % 3) (iu x) i j * Oo (kd % 3) (iv x) i j * y i j := by
    simp only [Iq, isc, hs, Finset.mul_sum]
    refine Finset.sum_congr rfl fun i hi => Finset.sum_congr rfl fun j hj => ?_
    --> i : ℕ;  hi : i ∈ 𝐑 (NN (kd % 3));  j : ℕ;  hj : j ∈ 𝐑 (NN (kd % 3))
    --> ⊢ cI * (Wk kd i j * (prof (iu x) (node (kd % 3) 0 i) (node (kd % 3) 1 j) * prof (iv x) (node (kd % 3) 0 i) (node (kd % 3) 1 j) * if kd = 3 then 1 else if kd = 2 then Rq kd (ia x) i j * Rq kd (ib x) i j else Rq kd (ia x) i j)) = cc * onr (iu x) * onr (iv x) * s * (… * y i j)
    rw [Finset.mem_range] at hi hj
    --> hi : i < NN (kd % 3);  hj : j < NN (kd % 3)
    have q := y2 i hi j hj
    --> q : s * y i j = Wk kd i j / so (kd % 3) i j ^ 2 * if kd = 3 then 1 else if kd = 2 then Rq kd (ia x) i j * Rq kd (ib x) i j else Rq kd (ia x) i j
    have := (oko_spec g3 ou).1; have := (oko_spec g3 ov).1; have := (so_sq g3 hi hj).1
    --> this✝¹ : 0 < onr (iu x);  this✝ : 0 < onr (iv x);  this : so (kd % 3) i j ≠ 0
    generalize (if kd = 3 then (1:ℝ) else _) = w at q ⊢
    --> w : ℝ;  q : s * y i j = Wk kd i j / so (kd % 3) i j ^ 2 * w  ⊢ cI * (Wk kd i j * (… * w)) = …
    rw [show cc = cI from rfl]; unfold Oo; field_simp at q ⊢; /-> q : s * y i j * so (kd % 3) i j ^ 2 = Wk kd i j * w  ⊢ Wk kd i j * w * cI * … * … = s * y i j * so (kd % 3) i j ^ 2 * cI * prof (iu x) (node (kd % 3) 0 i) (node (kd % 3) 1 j) * prof (iv x) (node (kd % 3) 0 i) (node (kd % 3) 1 j) -/ grind
  have E2 : |∑ i ∈ 𝐑 (NN (kd % 3)), ∑ j ∈ 𝐑 (NN (kd % 3)), Oo (kd % 3) (iu x) i j * Oo (kd % 3) (iv x) i j * y i j - Ent kd x (jp n + (ia x - jp n)) (jp n + (ib x - jp n))| ≤
      ∑ i ∈ 𝐑 (NN (kd % 3)), ∑ j ∈ 𝐑 (NN (kd % 3)), (72 + |Oo (kd % 3) (iu x) i j * Oo (kd % 3) (iv x) i j| * e) / 2305843009213693952 := by
    rw [Ent, ← Finset.sum_sub_distrib]; refine (Finset.abs_sum_le_sum_abs _ _).trans (Finset.sum_le_sum fun i hi => ?_)
    --> i : ℕ;  hi : i ∈ 𝐑 (NN (kd % 3))
    --> ⊢ |… - (↑(∑ j ∈ 𝐑 (NN (kd % 3)), fmul (if kd = 3 then gw i j else if kd = 2 then fmul (S6 (kd % 3) (jp n + (ia x - jp n)) i j) (S6 (kd % 3) (jp n + (ib x - jp n)) i j) else S6 (kd % 3) (jp n + (ia x - jp n)) i j) (fmul (ob (osl (kd % 3) (iu x)) i j) (ob (osl (kd % 3) (iv x)) i j)) / 64) / 36028797018963968 - ↑(NN (kd % 3)))| ≤ …
    rw [show (NN (kd % 3) : ℝ) = ∑ j ∈ 𝐑 (NN (kd % 3)), 1 by simp, Nat.cast_sum, Finset.sum_div, ← Finset.sum_sub_distrib, ← Finset.sum_sub_distrib]
    --> ⊢ |∑ x_1 ∈ 𝐑 (NN (kd % 3)), (Oo (kd % 3) (iu x) i x_1 * Oo (kd % 3) (iv x) i x_1 * y i x_1 - (↑(fmul (if kd = 3 then gw i x_1 else if kd = 2 then fmul (S6 (kd % 3) (jp n + (ia x - jp n)) i x_1) (S6 (kd % 3) (jp n + (ib x - jp n)) i x_1) else S6 (kd % 3) (jp n + (ia x - jp n)) i x_1) (fmul (ob (osl (kd % 3) (iu x)) i x_1) (ob (osl (kd % 3) (iv x)) i x_1)) / 64) / 36028797018963968 - 1))| ≤ …
    refine (Finset.abs_sum_le_sum_abs _ _).trans (Finset.sum_le_sum fun j hj => ?_)
    --> j : ℕ;  hj : j ∈ 𝐑 (NN (kd % 3))
    --> ⊢ |… * y i j - (↑(fmul (if kd = 3 then gw i j else if kd = 2 then fmul (S6 (kd % 3) (jp n + (ia x - jp n)) i j) (S6 (kd % 3) (jp n + (ib x - jp n)) i j) else S6 (kd % 3) (jp n + (ia x - jp n)) i j) (fmul (ob (osl (kd % 3) (iu x)) i j) (ob (osl (kd % 3) (iv x)) i j)) / 64) / 36028797018963968 - 1)| ≤ (72 + |Oo (kd % 3) (iu x) i j * Oo (kd % 3) (iv x) i j| * ↑e) / 2305843009213693952
    rw [Finset.mem_range] at hi hj
    --> hi : i < NN (kd % 3);  hj : j < NN (kd % 3)
    have q := abs_le.1 ((p1 i hi j hj).1.mul (y1 i hi j hj) le_rfl).2
    rw [fmul_comm] at q
    change |_ - (((fmul (Y i j) _ / 64 : ℕ) : ℝ) / _ - _)| ≤ _
    --> ⊢ |… - (↑(fmul (Y i j) … / 64) / 36028797018963968 - 1)| ≤ …
    generalize fmul (Y i j) _ = m at q ⊢
    --> m : ℕ
    --> q : -((5 + |Oo (kd % 3) (iu x) i j * Oo (kd % 3) (iv x) i j| * ↑e + 3) / 2305843009213693952) ≤ dec m - Oo (kd % 3) (iu x) i j * Oo (kd % 3) (iv x) i j * y i j ∧ dec m - Oo (kd % 3) (iu x) i j * Oo (kd % 3) (iv x) i j * y i j ≤ (5 + |Oo (kd % 3) (iu x) i j * Oo (kd % 3) (iv x) i j| * ↑e + 3) / 2305843009213693952
    --> ⊢ |… - (↑(m / 64) / 36028797018963968 - 1)| ≤ …
    have c : 64 * (m / 64) ≤ m ∧ m ≤ 64 * (m / 64) + 64 := by omega
    generalize m / 64 = k at *; rify at c; unfold dec at q
    --> q : … ≤ ↑m / 2305843009213693952 - 1 - … ∧ ↑m / 2305843009213693952 - 1 - … ≤ …;  k : ℕ
    --> c : 64 * ↑k ≤ ↑m ∧ ↑m ≤ 64 * ↑k + 64  ⊢ |… - (↑k / 36028797018963968 - 1)| ≤ …
    rw [abs_le]; /-> ⊢ -(… / 2305843009213693952) ≤ Oo (kd % 3) (iu x) i j * Oo (kd % 3) (iv x) i j * y i j - (↑k / 36028797018963968 - 1) ∧ Oo (kd % 3) (iu x) i j * Oo (kd % 3) (iv x) i j * y i j - (↑k / 36028797018963968 - 1) ≤ (72 + |Oo (kd % 3) (iu x) i j * Oo (kd % 3) (iv x) i j| * ↑e) / 2305843009213693952 -/ constructor <;> linarith [q.1, q.2, c.1, c.2]
  have E3 : |Iq kd (iu x) (iv x) (Rq kd (ia x)) (Rq kd (ib x)) - isc kd x * Ent kd x (jp n + (ia x - jp n)) (jp n + (ib x - jp n))| ≤ ier kd x := by
    rw [E1, ← mul_sub, abs_mul, ier, he]; gcongr; refine E2.trans ?_
    --> ⊢ ∑ i ∈ 𝐑 (NN (kd % 3)), ∑ j ∈ 𝐑 (NN (kd % 3)), (72 + |Oo (kd % 3) (iu x) i j * Oo (kd % 3) (iv x) i j| * ↑e) / 2305843009213693952 ≤ ↑(72 * NN (kd % 3) ^ 2 + e) / 2305843009213693952
    simp only [← Finset.sum_div, Finset.sum_add_distrib, ← Finset.sum_mul, Finset.sum_const, Finset.card_range, nsmul_eq_mul]; push_cast
    --> ⊢ (↑(NN (kd % 3)) * ↑(NN (kd % 3)) * 72 + (∑ i ∈ 𝐑 (NN (kd % 3)), ∑ i_1 ∈ 𝐑 (NN (kd % 3)), |Oo (kd % 3) (iu x) i i_1 * Oo (kd % 3) (iv x) i i_1|) * ↑e) / 2305843009213693952 ≤ (72 * ↑(NN (kd % 3)) ^ 2 + ↑e) / 2305843009213693952
    linarith [mul_le_of_le_one_left (Nat.cast_nonneg e) p2]
  exact (abs_sub_le _ _ _).trans (add_le_add E3 v)
end LG
end

open MeasureTheory Filter Topology Set ComplexConjugate
noncomputable section
set_option maxRecDepth 10000
set_option maxHeartbeats 1000000
set_option maxSynthPendingDepth 3
namespace LG
open Numerics Function

abbrev X4 := Fin 4 → Space
notation "F4" => (X4 → ℂ)
def pm (σ : Fin 4 → Fin 4) : F4 →ₗ[ℂ] F4 := LinearMap.funLeft ℂ ℂ fun x => x ∘ σ
lemma pm_apply (σ : Fin 4 → Fin 4) (f : F4) (x : X4) : pm σ f x = f (x ∘ σ) := rfl
section
variable {σ : Fin 4 → Fin 4} {f g : F4}
lemma perm_mp (h : Bijective σ) : ∃ e : X4 ≃ᵐ X4, MeasurePreserving e ∧ ∀ x, x ∘ σ = e x :=
  ⟨_, volume_measurePreserving_piCongrLeft (fun _ => Space) (Equiv.ofBijective σ h) |>.symm, fun _ => rfl⟩
lemma int_pm (h : Bijective σ) (f : F4) : ∫ x : X4, f (x ∘ σ) = ∫ x, f x := by
  obtain ⟨e, m, q⟩ := perm_mp h; simp only [q]; /-> e : X4 ≃ᵐ X4;  m : MeasurePreserving (⇑e) volume volume;  q : ∀ (x : Fin 4 → Space), x ∘ σ = e x  ⊢ ∫ (x : X4), f (e x) = ∫ (x : X4), f x -/ exact m.integral_comp' f
lemma L2.pm (h : Bijective σ) (l : L2 f) : L2 (pm σ f) := by
  obtain ⟨e, m, q⟩ := perm_mp h; change L2 fun x : X4 => f (x ∘ σ); simp only [q]; /-> e : X4 ≃ᵐ X4;  m : MeasurePreserving (⇑e) volume volume;  q : ∀ (x : Fin 4 → Space), x ∘ σ = e x  ⊢ L2 fun x => f (e x) -/ exact MemLp.comp_measurePreserving l m
lemma ic_pm (h : Bijective σ) (f g : F4) : ic (pm σ f) (pm σ g) = ic f g := int_pm h fun x => conj (f x) * g x
lemma fub1 {n : ℕ} {F : (Fin (n + 1) → Space) → ℂ} (h : Integrable F) : ∫ x, F x = ∫ a, ∫ z, F (Matrix.vecCons a z) ∧ ∀ᵐ a, Integrable fun z => F (Matrix.vecCons a z) := by
  have mp := (volume_preserving_piFinSuccAbove (fun _ : Fin (n + 1) => Space) 0).symm
  --> mp : MeasurePreserving (⇑(MeasurableEquiv.piFinSuccAbove (fun x => Space) 0).symm) volume volume
  have i := mp.integrable_comp_of_integrable h
  --> i : Integrable (F ∘ ⇑(MeasurableEquiv.piFinSuccAbove (fun x => Space) 0).symm) volume
  have e : ∀ z : Space × (Fin n → Space), (MeasurableEquiv.piFinSuccAbove (fun _ : Fin (n + 1) => Space) 0).symm z = Matrix.vecCons z.1 z.2 := fun z => Fin.insertNth_zero' _ _
  --> e : ∀ (z : Space × (Fin n → Space)), (MeasurableEquiv.piFinSuccAbove (fun x => Space) 0).symm z = Matrix.vecCons z.1 z.2
  rw [← mp.integral_comp']; simp only [comp_def, e] at i ⊢
  --> i : Integrable (fun x => F (Matrix.vecCons x.1 x.2)) volume
  --> ⊢ ∫ (x : Space × (Fin n → Space)), F (Matrix.vecCons x.1 x.2) ∂volume = … ∧ …
  exact ⟨integral_prod _ i, i.prod_right_ae⟩
lemma fub4 (h : Integrable f) : ∫ x, f x = ∫ a, ∫ b, ∫ c, ∫ d, f ![a, b, c, d] := by
  iterate 4 refine (fub1 h).1.trans (integral_congr_ae ((fub1 h).2.mono fun _ h => ?_))
  --> x✝³ : Space;  h✝² : Integrable (fun z => f (Matrix.vecCons x✝³ z)) volume;  x✝² : Space
  --> h✝¹ : Integrable (fun z => f (Matrix.vecCons x✝³ (Matrix.vecCons x✝² z))) volume;  x✝¹ : Space
  --> h✝ : Integrable (fun z => f (Matrix.vecCons x✝³ (Matrix.vecCons x✝² (Matrix.vecCons x✝¹ z)))) volume
  --> x✝ : Space
  --> h : Integrable (fun z => f (Matrix.vecCons x✝³ (Matrix.vecCons x✝² (Matrix.vecCons x✝¹ (Matrix.vecCons x✝ z))))) volume
  --> ⊢ (fun a => ∫ (z : Fin 0 → Space), f (Matrix.vecCons x✝³ (Matrix.vecCons x✝² (Matrix.vecCons x✝¹ (Matrix.vecCons a z))))) x✝ = (fun d => f ![x✝³, x✝², x✝¹, d]) x✝
  simp [Matrix.empty_eq, Measure.real, volume_pi]

def Bd (w : Fin 4 → Space → ℝ) : Submodule ℂ F4 where
  carrier := {f | Measurable f ∧ ∃ C, ∀ x, ‖f x‖ ≤ C * ∏ i, w i (x i)}
  zero_mem' := ⟨measurable_const, 0, by simp⟩
  add_mem' := fun ⟨a, A, b⟩ ⟨c, B, d⟩ => ⟨a.add c, A + B, fun x => (norm_add_le _ _).trans (by linarith [b x, d x])⟩
  smul_mem' := fun c _ ⟨a, A, b⟩ => ⟨a.const_smul c, ‖c‖ * A, fun x => by rw [Pi.smul_apply, norm_smul, mul_assoc]; gcongr; /-> ⊢ ‖x✝¹ x‖ ≤ A * ∏ i, w i (x i) -/ exact b x⟩
abbrev Nice := Bd fun _ => omg
abbrev Reg := Bd fun _ x => wt x ^ 2
variable {w w' : Fin 4 → Space → ℝ}
lemma Bd.l2 (h : f ∈ Bd w) (l : ∀ i, MemLp (w i) 2) : L2 f := by
  obtain ⟨m, C, b⟩ := h
  --> m : Measurable f;  C : ℝ;  b : ∀ (x : X4), ‖f x‖ ≤ C * ∏ i, w i (x i)
  refine (memLp_two_iff_integrable_sq_norm m.aestronglyMeasurable).2 (((Integrable.fintype_prod fun i => (l i).integrable_sq).const_mul (C ^ 2)).mono' (by fun_prop) (ae_of_all _ fun x => ?_))
  --> x : Fin 4 → Space  ⊢ ‖‖f x‖ ^ 2‖ ≤ C ^ 2 * ∏ i, w i (x i) ^ 2
  rw [Finset.prod_pow, ← mul_pow, norm_pow, norm_norm]; gcongr; /-> ⊢ ‖f x‖ ≤ C * ∏ x_1, w x_1 (x x_1) -/ exact b x
lemma Bd.mono (h : f ∈ Bd w) (p : ∀ i x, 0 ≤ w i x) (l : ∀ i, ∃ C, ∀ x, w i x ≤ C * w' i x) : f ∈ Bd w' := by
  obtain ⟨m, C, b⟩ := h; choose c hc using l
  --> m : Measurable f;  C : ℝ;  b : ∀ (x : X4), ‖f x‖ ≤ C * ∏ i, w i (x i);  c : Fin 4 → ℝ
  --> hc : ∀ (i : Fin 4) (x : Space), w i x ≤ c i * w' i x
  refine ⟨m, |C| * ∏ i, c i, fun x => (b x).trans ?_⟩
  --> x : X4  ⊢ C * ∏ i, w i (x i) ≤ (|C| * ∏ i, c i) * ∏ i, w' i (x i)
  rw [mul_assoc, ← Finset.prod_mul_distrib]
  --> ⊢ C * ∏ i, w i (x i) ≤ |C| * ∏ x_1, c x_1 * w' x_1 (x x_1)
  exact mul_le_mul (le_abs_self _) (Finset.prod_le_prod (fun i _ => p i _) fun i _ => hc i _) (Finset.prod_nonneg fun i _ => p i _) (abs_nonneg _)
lemma wt_omg : ∃ C, ∀ x, wt x ^ 2 ≤ C * omg x := by
  have k : ∀ a x : Space, x ≠ a → wt x ≤ (1 + ‖a‖) * ri a x := fun a x h => by
    --> a x : Space;  h : x ≠ a  ⊢ wt x ≤ (1 + ‖a‖) * ri a x
    have := norm_pos_iff.2 (sub_ne_zero.2 h)
    --> this : 0 < ‖x - a‖
    rw [wt, ri, ← div_eq_mul_inv, ← one_div, div_le_div_iff₀ (by positivity) this]; /-> ⊢ 1 * ‖x - a‖ ≤ (1 + ‖a‖) * (1 + ‖x‖) -/ nlinarith [norm_sub_le x a, norm_nonneg x, norm_nonneg a]
  refine ⟨1 + ‖nA‖ + ‖nB‖, fun x => ?_⟩
  --> x : Space  ⊢ wt x ^ 2 ≤ (1 + ‖nA‖ + ‖nB‖) * omg x
  rw [omg, mul_left_comm, sq]; gcongr; /-> ⊢ 0 ≤ wt x -/ exact (wt_pos x).le
  --> ⊢ wt x ≤ (1 + ‖nA‖ + ‖nB‖) * (ri nA x + ri nB x)
  have a := ri_nn nA x; have b := ri_nn nB x; have c := norm_nonneg nA; have d := norm_nonneg nB
  --> a : 0 ≤ ri nA x;  b : 0 ≤ ri nB x;  c : 0 ≤ ‖nA‖;  d : 0 ≤ ‖nB‖
  by_cases h : x = nA
  --> h : x = nA
  · nlinarith [k nB x (by rw [h]; simp [nA, nB]; /-> ⊢ ¬-0.545 = 0.955 -/ norm_num)]
  --> h : ¬x = nA
  · nlinarith [k nA x h]
lemma Reg.nice (h : f ∈ Reg) : f ∈ Nice := Bd.mono h (fun _ _ => sq_nonneg _) fun _ => wt_omg
lemma Nice.l2 (h : f ∈ Nice) : L2 f := Bd.l2 h fun _ => omg_lp
def Vp (i j : Fin 4) (x : X4) : ℝ := ri (x j) (x i)
lemma Bd.vp (h : f ∈ Bd w) (l : ∀ i, MemLp (w i) 2) {i j : Fin 4} (ne : j ≠ i) (e : w i = fun x => wt x ^ 2) : L2 (mulR (Vp i j) f) := by
  obtain ⟨m, C, b⟩ := h; obtain ⟨k, rfl⟩ := Fin.exists_succAbove_eq ne; obtain ⟨U, hU⟩ := unif
  --> m : Measurable f;  C : ℝ;  b : ∀ (x : X4), ‖f x‖ ≤ C * ∏ i, w i (x i);  k : Fin 3
  --> ne : i.succAbove k ≠ i;  U : ℝ
  --> hU : ∀ (y : Space), Integrable (fun x => wt x ^ 4 * ri y x ^ 2) volume ∧ ∫ (x : Space), wt x ^ 4 * ri y x ^ 2 ≤ U
  --> ⊢ L2 ((mulR (Vp i (i.succAbove k))) f)
  have i0 : Integrable fun z : Fin 3 → Space => ∏ j, w (i.succAbove j) (z j) ^ 2 := Integrable.fintype_prod fun j => (l _).integrable_sq
  have ms : AEStronglyMeasurable (fun z : Space × (Fin 3 → Space) => wt z.1 ^ 4 * ri (z.2 k) z.1 ^ 2 * ∏ j, w (i.succAbove j) (z.2 j) ^ 2) (volume.prod volume) :=
    .mul (Measurable.aestronglyMeasurable (by unfold ri; fun_prop)) i0.1.comp_snd
  have i1 := (integrable_prod_iff' ms).2 ⟨ae_of_all _ fun z => (hU (z k)).1.mul_const (∏ j, w (i.succAbove j) (z j) ^ 2), (i0.const_mul U).mono' ms.prod_swap.norm.integral_prod_right' (ae_of_all _ fun z => by
    --> z : Fin 3 → Space
    --> ⊢ ‖∫ (x : Space), ‖wt (x, z).1 ^ 4 * ri ((x, z).2 k) (x, z).1 ^ 2 * ∏ j, w (i.succAbove j) ((x, z).2 j) ^ 2‖‖ ≤ U * ∏ j, w (i.succAbove j) (z j) ^ 2
    rw [Real.norm_of_nonneg (by positivity), integral_congr_ae (ae_of_all _ fun y => Real.norm_of_nonneg (by positivity))]
    --> ⊢ ∫ (a : Space), wt (a, z).1 ^ 4 * ri ((a, z).2 k) (a, z).1 ^ 2 * ∏ j, w (i.succAbove j) ((a, z).2 j) ^ 2 ≤ …
    simp only [integral_mul_const]; gcongr; /-> ⊢ ∫ (a : Space), wt a ^ 4 * ri (z k) a ^ 2 ≤ U -/ exact (hU _).2)⟩
  --> i1 : Integrable (fun z => wt z.1 ^ 4 * ri (z.2 k) z.1 ^ 2 * ∏ j, w (i.succAbove j) (z.2 j) ^ 2) (volume.prod volume)
  have mv : Measurable (mulR (Vp i (i.succAbove k)) f) := Measurable.mul (by unfold Vp ri; fun_prop) m
  refine (memLp_two_iff_integrable_sq_norm mv.aestronglyMeasurable).2 ((((volume_preserving_piFinSuccAbove (fun _ : Fin 4 => Space) i).integrable_comp_of_integrable i1).const_mul (C ^ 2)).mono' (by fun_prop) (ae_of_all _ fun x => ?_))
  --> x : Fin (3 + 1) → Space
  --> ⊢ ‖‖(mulR (Vp i (i.succAbove k))) f x‖ ^ 2‖ ≤ C ^ 2 * ((fun z => wt z.1 ^ 4 * ri (z.2 k) z.1 ^ 2 * ∏ j, w (i.succAbove j) (z.2 j) ^ 2) ∘ ⇑(MeasurableEquiv.piFinSuccAbove (fun x => Space) i)) x
  calc _ = ri (x (i.succAbove k)) (x i) ^ 2 * ‖f x‖ ^ 2 := by simp [mulR_apply, Vp, mul_pow]
    _ ≤ ri (x (i.succAbove k)) (x i) ^ 2 * (C * ∏ i, w i (x i)) ^ 2 := by gcongr; /-> ⊢ ‖f x‖ ≤ C * ∏ i, w i (x i) -/ exact b x
    _ = C ^ 2 * (wt (x i) ^ 4 * ri (x (i.succAbove k)) (x i) ^ 2 * ∏ j, w (i.succAbove j) (x (i.succAbove j)) ^ 2) := by rw [Fin.prod_univ_succAbove _ i, Finset.prod_pow, e]; /-> ⊢ ri (x (i.succAbove k)) (x i) ^ 2 * (C * ((fun x => wt x ^ 2) (x i) * ∏ i_1, w (i.succAbove i_1) (x (i.succAbove i_1)))) ^ 2 = C ^ 2 * (… * (∏ x_1, w (i.succAbove x_1) (x (i.succAbove x_1))) ^ 2) -/ ring
lemma Reg.vp (h : f ∈ Reg) {i j : Fin 4} (ne : j ≠ i) : L2 (mulR (Vp i j) f) := Bd.vp h (fun _ => lp_wt2) ne rfl
lemma Reg.ri (h : f ∈ Reg) (i : Fin 4) (a : Space) : L2 (mulR (fun x => ri a (x i)) f) := by
  obtain ⟨m, C, b⟩ := h
  --> m : Measurable f;  C : ℝ;  b : ∀ (x : X4), ‖f x‖ ≤ C * ∏ i, (fun x x_1 => wt x_1 ^ 2) i (x i)
  refine Bd.l2 (w := fun j x => wt x ^ 2 * if j = i then LG.ri a x else 1) ⟨Measurable.mul (by fun_prop) m, C, fun x => ?_⟩ fun j => ?_
  --> x : X4
  --> ⊢ ‖(mulR fun x => LG.ri a (x i)) f x‖ ≤ C * ∏ i_1, (fun j x => wt x ^ 2 * if j = i then LG.ri a x else 1) i_1 (x i_1)
  · rw [Finset.prod_mul_distrib, mulR_apply, mul_comm, norm_mul, ← mul_assoc]
    --> ⊢ ‖f x‖ * ‖↑(LG.ri a (x i))‖ ≤ (C * ∏ x_1, wt (x x_1) ^ 2) * ∏ x_1, if x_1 = i then LG.ri a (x x_1) else 1
    simpa [abs_of_nonneg (ri_nn _ _)] using mul_le_mul_of_nonneg_right (b x) (ri_nn a (x i))
  --> j : Fin 4  ⊢ MemLp (fun x => wt x ^ 2 * if j = i then LG.ri a x else 1) 2 volume
  · split_ifs; swap; /-> h✝ : ¬j = i  ⊢ MemLp (fun x => wt x ^ 2 * 1) 2 volume -/ simpa using lp_wt2
    --> h✝ : j = i  ⊢ MemLp (fun x => wt x ^ 2 * LG.ri a x) 2 volume
    exact O_lp (y := a) ((O_wt1.mul (Or' fun x => wt x * LG.ri a x)).congr (fun x => by ring) (by simp)) (by fun_prop) (lp_ri a)
lemma Reg.vn (h : f ∈ Reg) (i : Fin 4) : L2 (mulR (fun x => Vn (x i)) f) := by
  convert ((Reg.ri h i nA).smul (-14)).sub ((Reg.ri h i nB).smul 8) using 1; ext; simp [mulR_apply, Vn]; /-> x✝ : X4  ⊢ (-(14 * ↑(LG.ri nA (x✝ i))) - 8 * ↑(LG.ri nB (x✝ i))) * f x✝ = -(14 * (↑(LG.ri nA (x✝ i)) * f x✝)) - 8 * (↑(LG.ri nB (x✝ i)) * f x✝) -/ ring

def Ob (a : Space → ℂ) : Prop := Measurable a ∧ ∃ C, 0 ≤ C ∧ ∀ x, ‖a x‖ ≤ C * omg x
def Pj (i : Fin 4) (a : Space → ℂ) (f : F4) : F4 := fun x => a (x i) * ic a fun y => f (update x i y)
variable {a b : Space → ℂ}
lemma Ob.l2 (h : Ob a) : L2 a := by
  obtain ⟨m, C, _, b⟩ := h; /-> m : Measurable a;  C : ℝ;  left✝ : 0 ≤ C;  b : ∀ (x : Space), ‖a x‖ ≤ C * omg x -/ exact O_lp (y := 0) (Obd C fun x _ => b x) m.aestronglyMeasurable omg_lp
lemma prod_upd (x : X4) (i : Fin 4) (y : Space) : ∏ j, omg (update x i y j) = omg y * ∏ j, omg (x (i.succAbove j)) := by simp [Fin.prod_univ_succAbove _ i]
lemma Nice.fib (h : f ∈ Nice) (i : Fin 4) (x : X4) : L2 fun y => f (update x i y) := by
  obtain ⟨m, C, b⟩ := h
  --> m : Measurable f;  C : ℝ;  b : ∀ (x : X4), ‖f x‖ ≤ C * ∏ i, (fun x => omg) i (x i)
  exact O_lp (y := 0) (Obd (C * ∏ j, omg (x (i.succAbove j))) fun y _ => (b _).trans (by rw [prod_upd]; linarith)) (m.comp (measurable_update x)).aestronglyMeasurable omg_lp
lemma Nice.pj (h : f ∈ Nice) (k : Ob a) (i : Fin 4) : Pj i a f ∈ Nice := by
  obtain ⟨m, C, b⟩ := h; obtain ⟨ma, A, A0, c⟩ := k
  --> m : Measurable f;  C : ℝ;  b : ∀ (x : X4), ‖f x‖ ≤ C * ∏ i, (fun x => omg) i (x i);  ma : Measurable a
  --> A : ℝ;  A0 : 0 ≤ A;  c : ∀ (x : Space), ‖a x‖ ≤ A * omg x
  refine ⟨Measurable.mul (by fun_prop) (StronglyMeasurable.integral_prod_right (f := fun (x : X4) y => conj (a y) * f (update x i y)) (Measurable.stronglyMeasurable (by unfold uncurry; fun_prop))).measurable,
    A * A * C * ∫ y, omg y ^ 2, fun x => ?_⟩
  --> x : X4  ⊢ ‖Pj i a f x‖ ≤ (A * A * C * ∫ (y : Space), omg y ^ 2) * ∏ i, (fun x => omg) i (x i)
  have : ‖ic a fun y => f (update x i y)‖ ≤ _ := norm_integral_le_of_norm_le (omg_lp.integrable_sq.const_mul (A * C * ∏ j, omg (x (i.succAbove j)))) (ae_of_all _ fun y => by
    --> y : Space
    --> ⊢ ‖(starRingEnd ℂ) (a y) * (fun y => f (update x i y)) y‖ ≤ (A * C * ∏ j, omg (x (i.succAbove j))) * omg y ^ 2
    rw [norm_mul, Complex.norm_conj]; /-> ⊢ ‖a y‖ * ‖(fun y => f (update x i y)) y‖ ≤ (A * C * ∏ j, omg (x (i.succAbove j))) * omg y ^ 2 -/ exact (mul_le_mul (c y) (b _) (norm_nonneg _) (mul_nonneg A0 (omg_nn _))).trans (by rw [prod_upd]; /-> ⊢ A * omg y * (C * (omg y * ∏ j, omg (x (i.succAbove j)))) ≤ (A * C * ∏ j, omg (x (i.succAbove j))) * omg y ^ 2 -/ linarith))
  --> this : ‖ic a fun y => f (update x i y)‖ ≤ ∫ (x_1 : Space), (A * C * ∏ j, omg (x (i.succAbove j))) * omg x_1 ^ 2
  rw [Pj, norm_mul]; refine (mul_le_mul (c _) this (norm_nonneg _) (mul_nonneg A0 (omg_nn _))).trans ?_
  --> ⊢ A * omg (x i) * ∫ (x_1 : Space), (A * C * ∏ j, omg (x (i.succAbove j))) * omg x_1 ^ 2 ≤ …
  rw [integral_const_mul, Fin.prod_univ_succAbove (fun j => omg (x j)) i]; /-> ⊢ A * omg (x i) * (… * ∫ (a : Space), omg a ^ 2) ≤ … * (omg (x i) * ∏ i_1, omg (x (i.succAbove i_1))) -/ linarith
def PE (i : Fin 4) (k : Ob a) : Module.End ℂ Nice where
  toFun f := ⟨Pj i a f, Nice.pj f.2 k i⟩
  map_add' f g := by ext x; /-> x : X4  ⊢ ↑⟨Pj i a ↑(f + g), ⋯⟩ x = ↑(⟨Pj i a ↑f, ⋯⟩ + ⟨Pj i a ↑g, ⋯⟩) x -/ exact (congrArg (a (x i) * ·) (ic_add_r k.l2 (Nice.fib f.2 i x) (Nice.fib g.2 i x))).trans (mul_add _ _ _)
  map_smul' c f := by ext x; /-> x : X4  ⊢ ↑⟨Pj i a ↑(c • f), ⋯⟩ x = ↑((RingHom.id ℂ) c • ⟨Pj i a ↑f, ⋯⟩) x -/ exact (congrArg (a (x i) * ·) (ic_smul_r c a fun y => f.1 (update x i y))).trans (mul_left_comm _ _ _)
lemma Pj_fib (i : Fin 4) (a : Space → ℂ) (f : F4) (x : X4) : (fun y => Pj i a f (update x i y)) = (ic a fun y => f (update x i y)) • a := by ext; /-> x✝ : Space  ⊢ Pj i a f (update x i x✝) = ((ic a fun y => f (update x i y)) • a) x✝ -/ simp [Pj, mul_comm]
lemma Pj_two {i j : Fin 4} (ne : j ≠ i) (a b : Space → ℂ) (f : F4) (x : X4) :
    Pj i a (Pj j b f) x = a (x i) * b (x j) * ∫ y, ∫ z, conj (a y) * conj (b z) * f (update (update x i y) j z) := by
  simp only [Pj, ic, update_of_ne ne, ← integral_const_mul]; congr! 4; /-> x✝¹ x✝ : Space  ⊢ a (x i) * ((starRingEnd ℂ) (a x✝¹) * (b (x j) * ((starRingEnd ℂ) (b x✝) * f (update (update x i x✝¹) j x✝)))) = a (x i) * b (x j) * ((starRingEnd ℂ) (a x✝¹) * (starRingEnd ℂ) (b x✝) * f (update (update x i x✝¹) j x✝)) -/ ring
lemma Pj_comm {i j : Fin 4} (ne : j ≠ i) (ha : Ob a) (hb : Ob b) (h : f ∈ Nice) : Pj i a (Pj j b f) = Pj j b (Pj i a f) := by
  ext x; rw [Pj_two ne, Pj_two ne.symm, integral_integral_swap, mul_comm (a _)]
  --> x : X4
  --> ⊢ b (x j) * a (x i) * ∫ (y : Space) (x_1 : Space), (starRingEnd ℂ) (a x_1) * (starRingEnd ℂ) (b y) * f (update (update x i x_1) j y) = b (x j) * a (x i) * ∫ (y : Space) (z : Space), (starRingEnd ℂ) (b y) * (starRingEnd ℂ) (a z) * f (update (update x j y) i z)
  · congr! 5; /-> x✝¹ x✝ : Space  ⊢ (starRingEnd ℂ) (a x✝) * (starRingEnd ℂ) (b x✝¹) * f (update (update x i x✝) j x✝¹) = (starRingEnd ℂ) (b x✝¹) * (starRingEnd ℂ) (a x✝) * f (update (update x j x✝¹) i x✝) -/ rw [update_comm ne, mul_comm (conj _)]
  --> x : X4
  --> ⊢ Integrable (uncurry fun y z => (starRingEnd ℂ) (a y) * (starRingEnd ℂ) (b z) * f (update (update x i y) j z)) (volume.prod volume)
  obtain ⟨m, C, c⟩ := h; have := ha.1; have := hb.1
  --> m : Measurable f;  C : ℝ;  c : ∀ (x : X4), ‖f x‖ ≤ C * ∏ i, (fun x => omg) i (x i)
  --> this✝ : Measurable a;  this : Measurable b
  refine (((ha.l2.norm.integrable_mul omg_lp).mul_prod (hb.l2.norm.integrable_mul omg_lp)).const_mul (C * ∏ k, if k = i ∨ k = j then 1 else omg (x k))).mono'
    (Measurable.aestronglyMeasurable (by unfold uncurry; fun_prop)) (ae_of_all _ fun z => ?_)
  --> z : Space × Space
  --> ⊢ ‖uncurry (fun y z => …) z‖ ≤ (C * ∏ k, if k = i ∨ k = j then 1 else omg (x k)) * (((fun x => ‖a x‖) * omg) z.1 * ((fun x => ‖b x‖) * omg) z.2)
  simp only [uncurry, norm_mul, Complex.norm_conj]; refine (mul_le_mul_of_nonneg_left (c _) (by positivity)).trans (le_of_eq ?_)
  --> ⊢ ‖a z.1‖ * ‖b z.2‖ * (C * ∏ i_1, (fun x => omg) i_1 (update (update x i z.1) j z.2 i_1)) = …
  fin_cases i <;> fin_cases j <;> simp [Fin.prod_univ_four] at ne ⊢ <;> ring
lemma ic_fiber (i : Fin 4) {f g f' g' : F4} (a : L2 f) (b : L2 g) (c : L2 f') (d : L2 g')
    (h : ∀ x : X4, L2 (fun y => f (update x i y)) ∧ L2 (fun y => g (update x i y)) ∧ L2 (fun y => f' (update x i y)) ∧ L2 (fun y => g' (update x i y)) ∧
      ic (fun y => f (update x i y)) (fun y => g (update x i y)) = ic (fun y => f' (update x i y)) fun y => g' (update x i y)) : ic f g = ic f' g' := by
  rw [← sub_eq_zero, ic, ic, ← integral_sub (a.int b) (c.int d)]
  --> ⊢ ∫ (a : X4), (starRingEnd ℂ) (f a) * g a - (starRingEnd ℂ) (f' a) * g' a = 0
  refine fiber_zero i ((a.int b).sub (c.int d)) (fun _ _ => True) (by simp) fun x _ => ?_
  --> x : Fin (3 + 1) → Space;  x✝ : ∀ (j : Fin (3 + 1)), j ≠ i → True
  --> ⊢ ∫ (y : Space), (starRingEnd ℂ) (f (update x i y)) * g (update x i y) - (starRingEnd ℂ) (f' (update x i y)) * g' (update x i y) = 0
  obtain ⟨a, b, c, d, e⟩ := h x
  --> a : L2 fun y => f (update x i y);  b : L2 fun y => g (update x i y)
  --> c : L2 fun y => f' (update x i y);  d : L2 fun y => g' (update x i y)
  --> e : (ic (fun y => f (update x i y)) fun y => g (update x i y)) = ic (fun y => f' (update x i y)) fun y => g' (update x i y)
  rw [integral_sub (a.int b) (c.int d), sub_eq_zero]; /-> ⊢ ∫ (a : Space), (starRingEnd ℂ) (f (update x i a)) * g (update x i a) = ∫ (a : Space), (starRingEnd ℂ) (f' (update x i a)) * g' (update x i a) -/ exact e
lemma ip_fiber (i : Fin 4) (a : L2 f) (b : L2 g)
    (h : ∀ x : X4, L2 (fun y => f (update x i y)) ∧ L2 (fun y => g (update x i y)) ∧ 0 ≤ ip (fun y => f (update x i y)) fun y => g (update x i y)) : 0 ≤ ip f g := by
  rw [ip_int a b]
  --> ⊢ 0 ≤ ∫ (x : X4), ((starRingEnd ℂ) (f x) * g x).re
  refine fiber_nonneg i (a.int b).re (fun _ _ => True) (by simp) fun x _ => ?_
  --> x : Fin (3 + 1) → Space;  x✝ : ∀ (j : Fin (3 + 1)), j ≠ i → True
  --> ⊢ 0 ≤ ∫ (y : Space), ((starRingEnd ℂ) (f (update x i y)) * g (update x i y)).re
  obtain ⟨a, b, e⟩ := h x; /-> a : L2 fun y => f (update x i y);  b : L2 fun y => g (update x i y);  e : 0 ≤ ip (fun y => f (update x i y)) fun y => g (update x i y) -/ rwa [ip_int a b] at e
lemma Pj_symm (i : Fin 4) (k : Ob a) (hf : f ∈ Nice) (hg : g ∈ Nice) : ic (Pj i a f) g = ic f (Pj i a g) :=
  ic_fiber i (Nice.l2 (Nice.pj hf k i)) (Nice.l2 hg) (Nice.l2 hf) (Nice.l2 (Nice.pj hg k i)) fun x =>
    ⟨Nice.fib (Nice.pj hf k i) i x, Nice.fib hg i x, Nice.fib hf i x, Nice.fib (Nice.pj hg k i) i x, by rw [Pj_fib, Pj_fib, ic_smul_l, ic_smul_r, ic_conj, mul_comm]⟩
lemma Pj_pm (h : Bijective σ) (i : Fin 4) (a : Space → ℂ) (f : F4) : Pj (σ i) a (pm σ f) = pm σ (Pj i a f) := by
  ext x; /-> x : X4  ⊢ Pj (σ i) a ((pm σ) f) x = (pm σ) (Pj i a f) x -/ simp [Pj, pm_apply, update_comp_eq_of_injective _ h.1]
def IsPr (T : Module.End ℂ Nice) : Prop := T * T = T ∧ ∀ f g : Nice, ip (T f).1 g.1 = ip f.1 (T g).1
lemma IsPr.mul {S T : Module.End ℂ Nice} (a : IsPr S) (b : IsPr T) (c : Commute S T) : IsPr (S * T) :=
  ⟨IsIdempotentElem.mul_of_commute c a.1 b.1, fun f g => by rw [Module.End.mul_apply, a.2, b.2, c.eq]; /-> ⊢ ip ↑f ↑(T (S g)) = ip ↑f ↑((T * S) g) -/ rfl⟩
lemma IsPr.sq {T : Module.End ℂ Nice} (a : IsPr T) (f : Nice) : ip f.1 (T f).1 = ip (T f).1 (T f).1 := by rw [a.2, ← Module.End.mul_apply, a.1]
lemma PE_pr (i : Fin 4) (k : Ob a) (n : ic a a = 1) : IsPr (PE i k) := by
  refine ⟨?_, fun f g => congrArg Complex.re (Pj_symm i k f.2 g.2)⟩
  --> ⊢ PE i k * PE i k = PE i k
  ext f x; change a (x i) * ic a (fun y => Pj i a f (update x i y)) = Pj i a f x; rw [Pj_fib, ic_smul_r, n, mul_one]; /-> f : ↥Nice;  x : X4  ⊢ (a (x i) * ic a fun y => ↑f (update x i y)) = Pj i a (↑f) x -/ rfl
lemma PE_comm {i j : Fin 4} (ne : j ≠ i) (ha : Ob a) (hb : Ob b) : Commute (PE i ha) (PE j hb) := LinearMap.ext fun f => Subtype.ext (Pj_comm ne ha hb f.2)
def Anti (f : F4) : Prop := ∀ i j : Fin 4, i ≠ j → i ≠ 3 → j ≠ 3 → ∀ x : X4, f (x ∘ Equiv.swap i j) = -f x
def T4 (a b c d : Space → ℂ) : F4 := fun x => a (x 0) * b (x 1) * c (x 2) * d (x 3)
lemma patterns (n : ℕ) (n0 : 0 < n) (e : ℕ → Space → ℂ) (he : ∀ k, Ob (e k)) (o : ∀ k < n, ∀ l < n, ic (e k) (e l) = if k = l then 1 else 0) (hf : f ∈ Nice) (an : Anti f)
    (d : ℕ → ℝ) (dn : d n = 0) (c0 cB : ℝ) (cB0 : 0 ≤ cB)
    (h : ∀ p q r s, p ≤ q → q ≤ r → r ≤ n → s ≤ n → (q < n ∧ (p = q ∨ q = r)) ∨ d p + d q + d r + d s ≤ c0 + (if p = 0 ∧ s = 0 then cB else 0) ∨
      (r < n ∧ s < n ∧ ic (T4 (e p) (e q) (e r) (e s)) f = 0)) :
    ∑ i, ∑ k ∈ 𝐑 n, d k * ip f (Pj i (e k) f) ≤ c0 * ip f f + 3 * cB * ip f (Pj 2 (e 0) (Pj 3 (e 0) f)) := by
  let E : Fin 4 → ℕ → Module.End ℂ Nice := fun i k => if k < n then PE i (he k) else 1 - ∑ k ∈ 𝐑 n, PE i (he k)
  have El : ∀ i, ∀ k < n, E i k = PE i (he k) := fun i k h => if_pos h
  have Es : ∀ i, ∑ k ∈ 𝐑 (n + 1), E i k = 1 := fun i => by
    --> i : Fin 4  ⊢ ∑ k ∈ 𝐑 (n + 1), E i k = 1
    rw [Finset.sum_range_succ, Finset.sum_congr rfl fun k hk => El i k (by simpa using hk)]; /-> ⊢ ∑ k ∈ 𝐑 n, PE i ⋯ + E i n = 1 -/ simp [E]
  have Ec : ∀ i j k l, j ≠ i → Commute (E i k) (E j l) := fun i j k l ne => by
    --> i j : Fin 4;  k l : ℕ;  ne : j ≠ i  ⊢ Commute (E i k) (E j l)
    have : ∀ l, Commute (E i k) (PE j (he l)) := fun l => by
      --> ⊢ Commute (E i k) (PE j ⋯)
      simp only [E]; split_ifs; /-> h✝ : k < n  ⊢ Commute (PE i ⋯) (PE j ⋯) -/ exacts [PE_comm ne _ _, (Commute.one_left (PE j (he l))).sub_left (Commute.sum_left (𝐑 n) (fun k => PE i (he k)) (PE j (he l)) fun _ _ => PE_comm ne _ _)]
    generalize E i k = T at *; simp only [E]; split_ifs; /-> T : Module.End ℂ ↥Nice;  this : ∀ (l : ℕ), Commute T (PE j ⋯);  h✝ : l < n  ⊢ Commute T (PE j ⋯) -/ exacts [this _, (Commute.one_right T).sub_right (Commute.sum_right (𝐑 n) (fun k => PE j (he k)) T fun _ _ => this _)]
  have Ep : ∀ i k, IsPr (E i k) := fun i k => by
    --> i : Fin 4;  k : ℕ  ⊢ IsPr (E i k)
    have P := fun k hk => PE_pr i (he k) (by simpa using o k hk k hk)
    --> P : ∀ k < n, IsPr (PE i ⋯)
    simp only [E]; split_ifs with hk; /-> hk : k < n  ⊢ IsPr (PE i ⋯) -/ exact P k hk
    --> hk : ¬k < n  ⊢ IsPr (1 - ∑ k ∈ 𝐑 n, PE i ⋯)
    refine ⟨IsIdempotentElem.one_sub ?_, fun f g => ?_⟩
    --> ⊢ IsIdempotentElem (∑ k ∈ 𝐑 n, PE i ⋯)
    · rw [IsIdempotentElem, Finset.sum_mul_sum]; refine Finset.sum_congr rfl fun k hk => ?_
      --> hk✝ : ¬k✝ < n;  hk : k ∈ 𝐑 n  ⊢ ∑ j ∈ 𝐑 n, PE i ⋯ * PE i ⋯ = PE i ⋯
      rw [Finset.sum_eq_single_of_mem k hk, (P k (by simpa using hk)).1]
      --> ⊢ ∀ b ∈ 𝐑 n, b ≠ k → PE i ⋯ * PE i ⋯ = 0
      intro l hl ne; ext f x; change e k (x i) * ic (e k) (fun y => Pj i (e l) f (update x i y)) = 0
      --> hf : f✝ ∈ Nice;  an : Anti f✝
      --> h : ∀ (p q r s : ℕ), p ≤ q → q ≤ r → r ≤ n → s ≤ n → q < n ∧ (p = q ∨ q = r) ∨ … ∨ r < n ∧ s < n ∧ ic (T4 (e p) (e q) (e r) (e s)) f✝ = 0
      --> l : ℕ;  hl : l ∈ 𝐑 n;  ne : l ≠ k;  f : ↥Nice;  x : X4
      rw [Pj_fib, ic_smul_r, o k (by simpa using hk) l (by simpa using hl)]; /-> ⊢ e k (x i) * ((ic (e l) fun y => ↑f (update x i y)) * if k = l then 1 else 0) = 0 -/ simp [ne.symm]
    --> hf : f✝ ∈ Nice;  an : Anti f✝
    --> h : ∀ (p q r s : ℕ), p ≤ q → q ≤ r → r ≤ n → s ≤ n → q < n ∧ (p = q ∨ q = r) ∨ … ∨ r < n ∧ s < n ∧ ic (T4 (e p) (e q) (e r) (e s)) f✝ = 0
    --> f g : ↥Nice  ⊢ ip ↑((1 - ∑ k ∈ 𝐑 n, PE i ⋯) f) ↑g = ip ↑f ↑((1 - ∑ k ∈ 𝐑 n, PE i ⋯) g)
    · have l : ∀ f : Nice, L2 f.1 := fun f => Nice.l2 f.2
      simp only [LinearMap.sub_apply, LinearMap.sum_apply, Module.End.one_apply, Submodule.coe_sub, Submodule.coe_sum]
      --> ⊢ ip (↑f - ∑ i_1 ∈ 𝐑 n, ↑((PE i ⋯) f)) ↑g = ip (↑f) (↑g - ∑ i_1 ∈ 𝐑 n, ↑((PE i ⋯) g))
      rw [ip_sub_l (l _) (l _) (L2.sum _ fun _ => l _), ip_sub_r (l _) (l _) (L2.sum _ fun _ => l _), ip_sum_l _ (l _) fun _ => l _, ip_sum_r _ (l _) fun _ => l _]
      --> ⊢ ip ↑f ↑g - ∑ i_1 ∈ 𝐑 n, ip ↑((PE i ⋯) f) ↑g = ip ↑f ↑g - ∑ i_1 ∈ 𝐑 n, ip ↑f ↑((PE i ⋯) g)
      congr! 2 with k hk; /-> hk✝ : ¬k✝ < n;  hk : k ∈ 𝐑 n  ⊢ ip ↑((PE i ⋯) f) ↑g = ip ↑f ↑((PE i ⋯) g) -/ exact (P k (by simpa using hk)).2 f g
  clear_value E
  let v : Nice := ⟨f, hf⟩
  let φ : Module.End ℂ Nice →+ ℝ := AddMonoidHom.mk' (fun T => ip f (T v).1) fun S T => ip_add_r (Nice.l2 hf) (Nice.l2 (S v).2) (Nice.l2 (T v).2)
  have φs : ∀ (c : ℝ) T, φ ((c : ℂ) • T) = c * φ T := fun c T => by change ip f ((c : ℂ) • (T v).1) = _; rw [← rsmul_eq, ip_smul_r]; /-> c : ℝ;  T : Module.End ℂ ↥Nice  ⊢ c * ip f ↑(T v) = c * φ T -/ rfl
  let W := fun p q r s => φ (E 0 p * (E 1 q * (E 2 r * E 3 s)))
  have W0 : ∀ p q r s, 0 ≤ W p q r s := fun p q r s =>
    (ip_nonneg _).trans_eq (((Ep 0 p).mul ((Ep 1 q).mul ((Ep 2 r).mul (Ep 3 s) (Ec _ _ _ _ (by decide))) ((Ec _ _ _ _ (by decide)).mul_right (Ec _ _ _ _ (by decide))))
      ((Ec _ _ _ _ (by decide)).mul_right ((Ec _ _ _ _ (by decide)).mul_right (Ec _ _ _ _ (by decide))))).sq v).symm
  have rep : ∀ i j : Fin 4, i ≠ j → i ≠ 3 → j ≠ 3 → ∀ k < n, ∀ T, φ (T * (E i k * E j k)) = 0 := fun i j ne a b k hk T => by
    --> i j : Fin 4;  ne : i ≠ j;  a : i ≠ 3;  b : j ≠ 3;  k : ℕ;  hk : k < n;  T : Module.End ℂ ↥Nice
    --> ⊢ φ (T * (E i k * E j k)) = 0
    have : (E i k * E j k) v = 0 := by
      rw [El _ _ hk, El _ _ hk]; ext x; change Pj i (e k) (Pj j (e k) f) x = 0
      --> x : X4
      have c := congrFun (Pj_comm ne.symm (he k) (he k) hf) x
      --> c : Pj i (e k) (Pj j (e k) f) x = Pj j (e k) (Pj i (e k) f) x
      have : ∀ y z, f (update (update x j y) i z) = -f (update (update x i y) j z) := fun y z => by
        --> y z : Space  ⊢ f (update (update x j y) i z) = -f (update (update x i y) j z)
        rw [← an i j ne a b]; congr 1; funext l; simp only [comp_apply, Equiv.swap_apply_def, update_apply]; /-> l : Fin 4  ⊢ (if l = i then z else if l = j then y else x l) = if (if l = i then j else if l = j then i else l) = j then z else if (if l = i then j else if l = j then i else l) = i then y else x (if l = i then j else if l = j then i else l) -/ grind
      rw [Pj_two ne.symm] at c ⊢; simp only [Pj_two ne, this, mul_neg, integral_neg] at c; /-> c : e k (x i) * e k (x j) * ∫ (y : Space) (z : Space), (starRingEnd ℂ) (e k y) * (starRingEnd ℂ) (e k z) * f (update (update x i y) j z) = -(e k (x j) * e k (x i) * ∫ (a : Space) (a_1 : Space), (starRingEnd ℂ) (e k a) * (starRingEnd ℂ) (e k a_1) * f (update (update x i a) j a_1))  ⊢ e k (x i) * e k (x j) * ∫ (y : Space) (z : Space), (starRingEnd ℂ) (e k y) * (starRingEnd ℂ) (e k z) * f (update (update x i y) j z) = 0 -/ linear_combination c / 2
    change ip f (T ((E i k * E j k) v)).1 = 0; rw [this]; /-> ⊢ ip f ↑(T 0) = 0 -/ simp [ip, ic]
  let C := fun p q r s => ic (T4 (e p) (e q) (e r) (e s)) f
  have sw : ∀ i j : Fin 4, i ≠ j → i ≠ 3 → j ≠ 3 → pm (Equiv.swap i j) f = (-1 : ℂ) • f := fun i j a b c => by ext x; /-> i j : Fin 4;  a : i ≠ j;  b : i ≠ 3;  c : j ≠ 3;  x : X4  ⊢ (pm ⇑(Equiv.swap i j)) f x = (-1 • f) x -/ simp [pm_apply, an i j a b c]
  have C1 : ∀ p q r s, C q p r s = -C p q r s := fun p q r s => by
    --> p q r s : ℕ  ⊢ C q p r s = -C p q r s
    simp only [C]; rw [← ic_pm (Equiv.swap 0 1).bijective, sw 0 1 (by decide) (by decide) (by decide), ic_smul_r, neg_one_mul]; congr 2; ext x; /-> x : X4  ⊢ (pm ⇑(Equiv.swap 0 1)) (T4 (e q) (e p) (e r) (e s)) x = T4 (e p) (e q) (e r) (e s) x -/ simp [T4, pm_apply, Equiv.swap_apply_def, mul_comm]
  have C2 : ∀ p q r s, C p r q s = -C p q r s := fun p q r s => by
    --> p q r s : ℕ  ⊢ C p r q s = -C p q r s
    simp only [C]; rw [← ic_pm (Equiv.swap 1 2).bijective, sw 1 2 (by decide) (by decide) (by decide), ic_smul_r, neg_one_mul]; congr 2; ext x; /-> x : X4  ⊢ (pm ⇑(Equiv.swap 1 2)) (T4 (e p) (e r) (e q) (e s)) x = T4 (e p) (e q) (e r) (e s) x -/ simp [T4, pm_apply, Equiv.swap_apply_def, mul_right_comm]
  let z : ℕ → ℝ := fun p => if p = 0 then 1 else 0
  let cost := fun p q r s => c0 + cB * (z p + z q + z r) * z s - (d p + d q + d r + d s)
  have key : ∀ s ≤ n, ∀ p ≤ n, ∀ q ≤ n, ∀ r ≤ n, 0 ≤ cost p q r s * W p q r s := fun s hs => by
    --> s : ℕ;  hs : s ≤ n  ⊢ ∀ p ≤ n, ∀ q ≤ n, ∀ r ≤ n, 0 ≤ cost p q r s * W p q r s
    let Z := fun p q r => p ≤ n → q ≤ n → r ≤ n → ((p = q ∧ p < n) ∨ (q = r ∧ q < n) ∨ (p = r ∧ p < n)) ∨ 0 ≤ cost p q r s ∨ ((p < n ∧ q < n ∧ r < n ∧ s < n) ∧ C p q r s = 0)
    have Z1 : ∀ p q r, Z p q r → Z q p r := fun p q r h a b c => (h b a c).imp (by omega) (.imp (fun h => by simp only [cost] at h ⊢; linarith) fun h => ⟨by omega, by rw [C1, h.2, neg_zero]⟩)
    have Z2 : ∀ p q r, Z p q r → Z p r q := fun p q r h a b c => (h a c b).imp (by omega) (.imp (fun h => by simp only [cost] at h ⊢; linarith) fun h => ⟨by omega, by rw [C2, h.2, neg_zero]⟩)
    have Z0 : ∀ p q r, p ≤ q ∧ q ≤ r → Z p q r := fun p q r k a b c => (h p q r s k.1 k.2 c hs).imp (by omega) (.imp (fun h => by
      --> p q r : ℕ;  k : p ≤ q ∧ q ≤ r;  a : p ≤ n;  b : q ≤ n;  c : r ≤ n
      --> h : d p + d q + d r + d s ≤ c0 + if p = 0 ∧ s = 0 then cB else 0  ⊢ 0 ≤ cost p q r s
      have z0 : ∀ p, 0 ≤ z p := fun p => by positivity
      simp only [cost]; split_ifs at h with k
      --> k : p = 0 ∧ s = 0;  h : d p + d q + d r + d s ≤ c0 + cB
      --> ⊢ 0 ≤ c0 + cB * (z p + z q + z r) * z s - (d p + d q + d r + d s)
      · rw [show z p = 1 from if_pos k.1, show z s = 1 from if_pos k.2]; /-> ⊢ 0 ≤ c0 + cB * (1 + z q + z r) * 1 - (d p + d q + d r + d s) -/ nlinarith [z0 q, z0 r]
      --> k : ¬(p = 0 ∧ s = 0);  h : d p + d q + d r + d s ≤ c0 + 0
      --> ⊢ 0 ≤ c0 + cB * (z p + z q + z r) * z s - (d p + d q + d r + d s)
      · linarith [show 0 ≤ cB * (z p + z q + z r) * z s by positivity]) fun h => ⟨by omega, h.2.2⟩)
    intro p hp q hq r hr
    --> p : ℕ;  hp : p ≤ n;  q : ℕ;  hq : q ≤ n;  r : ℕ;  hr : r ≤ n
    have : Z p q r := by
      rcases (by omega : (p ≤ q ∧ q ≤ r) ∨ (q ≤ p ∧ p ≤ r) ∨ (p ≤ r ∧ r ≤ q) ∨ (q ≤ r ∧ r ≤ p) ∨ (r ≤ p ∧ p ≤ q) ∨ (r ≤ q ∧ q ≤ p)) with k | k | k | k | k | k
      --> k : p ≤ q ∧ q ≤ r
      exacts [Z0 _ _ _ k, Z1 _ _ _ (Z0 _ _ _ k), Z2 _ _ _ (Z0 _ _ _ k), Z1 _ _ _ (Z2 _ _ _ (Z0 _ _ _ k)), Z2 _ _ _ (Z1 _ _ _ (Z0 _ _ _ k)), Z1 _ _ _ (Z2 _ _ _ (Z1 _ _ _ (Z0 _ _ _ k)))]
    rcases this hp hq hr with (⟨rfl, k⟩ | ⟨rfl, k⟩ | ⟨rfl, k⟩) | k | ⟨k, c⟩
    on_goal 4 => exact mul_nonneg k (W0 _ _ _ _)
    --> k : p < n;  hq : p ≤ n;  this : Z p p r  ⊢ 0 ≤ cost p p r s * W p p r s
    all_goals refine (mul_eq_zero_of_right _ ?_).ge; simp only [W]
    --> ⊢ φ (E 0 p * (E 1 p * (E 2 r * E 3 s))) = 0
    · rw [← mul_assoc, (((Ec 0 2 p r (by decide)).mul_right (Ec 0 3 p s (by decide))).mul_left ((Ec 1 2 p r (by decide)).mul_right (Ec 1 3 p s (by decide)))).eq]; /-> ⊢ φ (E 2 r * E 3 s * (E 0 p * E 1 p)) = 0 -/ exact rep 0 1 (by decide) (by decide) (by decide) _ k _
    --> hq : q ≤ n;  k : q < n;  hr : q ≤ n;  this : Z p q q  ⊢ φ (E 0 p * (E 1 q * (E 2 q * E 3 s))) = 0
    · rw [(Ec 2 3 q s (by decide)).eq, (Ec 1 3 q s (by decide)).left_comm, ← mul_assoc]; /-> ⊢ φ (E 0 p * E 3 s * (E 1 q * E 2 q)) = 0 -/ exact rep 1 2 (by decide) (by decide) (by decide) _ k _
    --> hq : q ≤ n;  hr : p ≤ n;  this : Z p q p  ⊢ φ (E 0 p * (E 1 q * (E 2 p * E 3 s))) = 0
    · rw [(Ec 2 3 p s (by decide)).eq, (Ec 0 1 p q (by decide)).left_comm, (Ec 0 3 p s (by decide)).left_comm, ← mul_assoc]; /-> ⊢ φ (E 1 q * E 3 s * (E 0 p * E 2 p)) = 0 -/ exact rep 0 2 (by decide) (by decide) (by decide) _ k _
    --> hq : q ≤ n;  this : Z p q r;  k : p < n ∧ q < n ∧ r < n ∧ s < n;  c : C p q r s = 0
    --> ⊢ φ (E 0 p * (E 1 q * (E 2 r * E 3 s))) = 0
    · rw [El _ _ k.1, El _ _ k.2.1, El _ _ k.2.2.1, El _ _ k.2.2.2]
      --> ⊢ φ (PE 0 ⋯ * (PE 1 ⋯ * (PE 2 ⋯ * PE 3 ⋯))) = 0
      change ip f (Pj 0 (e p) (Pj 1 (e q) (Pj 2 (e r) (Pj 3 (e s) f)))) = 0
      have l : L2 (T4 (e p) (e q) (e r) (e s)) := Bd.l2 (w := fun i x => ‖e (![p, q, r, s] i) x‖) ⟨by have := fun k => (he k).1; unfold T4; fun_prop, 1, by simp [T4, Fin.prod_univ_four]⟩ fun i => MemLp.norm (he _).l2
      have : ∀ x, Pj 0 (e p) (Pj 1 (e q) (Pj 2 (e r) (Pj 3 (e s) f))) x = T4 (e p) (e q) (e r) (e s) x * C p q r s := fun x => by
        --> x : X4
        --> ⊢ Pj 0 (e p) (Pj 1 (e q) (Pj 2 (e r) (Pj 3 (e s) f))) x = T4 (e p) (e q) (e r) (e s) x * C p q r s
        have u : ∀ a b c d, update (update (update (update x 0 a) 1 b) 2 c) 3 d = ![a, b, c, d] := fun a b c d => by funext i; /-> dn : d✝ n = 0;  h : ∀ (p q r s : ℕ), p ≤ q → q ≤ r → r ≤ n → s ≤ n → q < n ∧ (p = q ∨ q = r) ∨ (d✝ p + d✝ q + d✝ r + d✝ s ≤ …) ∨ …;  a b c d : Space;  i : Fin 4  ⊢ update (update (update (update x 0 a) 1 b) 2 c) 3 d i = ![a, b, c, d] i -/ fin_cases i <;> rfl
        simp only [C, ic, fub4 (l.int (Nice.l2 hf)), Pj, u, ← integral_const_mul]; congr! 8; simp [T4]; /-> x✝³ x✝² x✝¹ x✝ : Space  ⊢ e p (x 0) * ((starRingEnd ℂ) (e p x✝³) * (e q (x 1) * ((starRingEnd ℂ) (e q x✝²) * (e r (x 2) * ((starRingEnd ℂ) (e r x✝¹) * (e s (x 3) * ((starRingEnd ℂ) (e s x✝) * f ![x✝³, x✝², x✝¹, x✝]))))))) = e p (x 0) * e q (x 1) * e r (x 2) * e s (x 3) * ((starRingEnd ℂ) (e p x✝³) * (starRingEnd ℂ) (e q x✝²) * (starRingEnd ℂ) (e r x✝¹) * (starRingEnd ℂ) (e s x✝) * f ![x✝³, x✝², x✝¹, x✝]) -/ ring
      simp [ip, ic, this, c]
  have S : ∀ a b c d : ℕ → ℝ, ∑ p ∈ 𝐑 (n + 1), ∑ q ∈ 𝐑 (n + 1), ∑ r ∈ 𝐑 (n + 1), ∑ s ∈ 𝐑 (n + 1), a p * b q * c r * d s * W p q r s =
      φ ((∑ k ∈ 𝐑 (n + 1), (a k : ℂ) • E 0 k) * ((∑ k ∈ 𝐑 (n + 1), (b k : ℂ) • E 1 k) * ((∑ k ∈ 𝐑 (n + 1), (c k : ℂ) • E 2 k) * ∑ k ∈ 𝐑 (n + 1), (d k : ℂ) • E 3 k))) := fun a b c d => by
    --> dn : d✝ n = 0
    --> h : ∀ (p q r s : ℕ), p ≤ q → q ≤ r → r ≤ n → s ≤ n → q < n ∧ (p = q ∨ q = r) ∨ (d✝ p + d✝ q + d✝ r + d✝ s ≤ …) ∨ …
    --> a b c : ℕ → ℝ
    --> ⊢ ∑ p ∈ 𝐑 (n + 1), ∑ q ∈ 𝐑 (n + 1), ∑ r ∈ 𝐑 (n + 1), ∑ s ∈ 𝐑 (n + 1), a p * b q * c r * d s * W p q r s = φ ((∑ k ∈ 𝐑 (n + 1), ↑(a k) • E 0 k) * ((∑ k ∈ 𝐑 (n + 1), ↑(b k) • E 1 k) * ((∑ k ∈ 𝐑 (n + 1), ↑(c k) • E 2 k) * ∑ k ∈ 𝐑 (n + 1), ↑(d k) • E 3 k)))
    simp only [Finset.sum_mul]; simp only [Finset.mul_sum, map_sum, smul_mul_assoc, mul_smul_comm, φs, W]; congr! 4; /-> a✝³ : x✝³ ∈ 𝐑 (n + 1);  a✝² : x✝² ∈ 𝐑 (n + 1);  a✝¹ : x✝¹ ∈ 𝐑 (n + 1);  a✝ : x✝ ∈ 𝐑 (n + 1)  ⊢ a x✝³ * b x✝² * c x✝¹ * d x✝ * φ (E 0 x✝³ * (E 1 x✝² * (E 2 x✝¹ * E 3 x✝))) = d x✝ * (c x✝¹ * (b x✝² * (a x✝³ * φ (E 0 x✝³ * (E 1 x✝² * (E 2 x✝¹ * E 3 x✝)))))) -/ ring
  have pos : 0 ≤ ∑ p ∈ 𝐑 (n + 1), ∑ q ∈ 𝐑 (n + 1), ∑ r ∈ 𝐑 (n + 1), ∑ s ∈ 𝐑 (n + 1), (c0 * W p q r s + cB * (z p * z s * W p q r s + z q * z s * W p q r s + z r * z s * W p q r s)
      - (d p * W p q r s + d q * W p q r s + d r * W p q r s + d s * W p q r s)) :=
    Finset.sum_nonneg fun p hp => Finset.sum_nonneg fun q hq => Finset.sum_nonneg fun r hr => Finset.sum_nonneg fun s hs => by
      --> p : ℕ;  hp : p ∈ 𝐑 (n + 1);  q : ℕ;  hq : q ∈ 𝐑 (n + 1);  r : ℕ;  hr : r ∈ 𝐑 (n + 1);  s : ℕ
      --> hs : s ∈ 𝐑 (n + 1)
      --> ⊢ 0 ≤ c0 * W p q r s + cB * (z p * z s * W p q r s + z q * z s * W p q r s + z r * z s * W p q r s) - (d p * W p q r s + d q * W p q r s + d r * W p q r s + d s * W p q r s)
      rw [Finset.mem_range_succ_iff] at hp hq hr hs; /-> hp : p ≤ n;  hq : q ≤ n;  hr : r ≤ n;  hs : s ≤ n -/ exact (key s hs p hp q hq r hr).trans_eq (by simp only [cost]; /-> ⊢ (c0 + cB * (z p + z q + z r) * z s - (d p + d q + d r + d s)) * W p q r s = … -/ ring)
  have s0 := S 1 1 1 1; have s1 := S d 1 1 1; have s2 := S 1 d 1 1; have s3 := S 1 1 d 1; have s4 := S 1 1 1 d; have s5 := S z 1 1 z; have s6 := S 1 z 1 z; have s7 := S 1 1 z z
  --> s0 : ∑ p ∈ 𝐑 (n + 1), ∑ q ∈ 𝐑 (n + 1), ∑ r ∈ 𝐑 (n + 1), ∑ s ∈ 𝐑 (n + 1), 1 p * 1 q * 1 r * 1 s * W p q r s = φ ((∑ k ∈ 𝐑 (n + 1), ↑(1 k) • E 0 k) * ((∑ k ∈ 𝐑 (n + 1), ↑(1 k) • E 1 k) * ((∑ k ∈ 𝐑 (n + 1), ↑(1 k) • E 2 k) * ∑ k ∈ 𝐑 (n + 1), ↑(1 k) • E 3 k)))
  --> s1 : ∑ p ∈ 𝐑 (n + 1), ∑ q ∈ 𝐑 (n + 1), ∑ r ∈ 𝐑 (n + 1), ∑ s ∈ 𝐑 (n + 1), d p * 1 q * 1 r * 1 s * W p q r s = φ ((∑ k ∈ 𝐑 (n + 1), ↑(d k) • E 0 k) * ((∑ k ∈ 𝐑 (n + 1), ↑(1 k) • E 1 k) * ((∑ k ∈ 𝐑 (n + 1), ↑(1 k) • E 2 k) * ∑ k ∈ 𝐑 (n + 1), ↑(1 k) • E 3 k)))
  --> s2 : ∑ p ∈ 𝐑 (n + 1), ∑ q ∈ 𝐑 (n + 1), ∑ r ∈ 𝐑 (n + 1), ∑ s ∈ 𝐑 (n + 1), 1 p * d q * 1 r * 1 s * W p q r s = φ ((∑ k ∈ 𝐑 (n + 1), ↑(1 k) • E 0 k) * ((∑ k ∈ 𝐑 (n + 1), ↑(d k) • E 1 k) * ((∑ k ∈ 𝐑 (n + 1), ↑(1 k) • E 2 k) * ∑ k ∈ 𝐑 (n + 1), ↑(1 k) • E 3 k)))
  --> s3 : ∑ p ∈ 𝐑 (n + 1), ∑ q ∈ 𝐑 (n + 1), ∑ r ∈ 𝐑 (n + 1), ∑ s ∈ 𝐑 (n + 1), 1 p * 1 q * d r * 1 s * W p q r s = φ ((∑ k ∈ 𝐑 (n + 1), ↑(1 k) • E 0 k) * ((∑ k ∈ 𝐑 (n + 1), ↑(1 k) • E 1 k) * ((∑ k ∈ 𝐑 (n + 1), ↑(d k) • E 2 k) * ∑ k ∈ 𝐑 (n + 1), ↑(1 k) • E 3 k)))
  --> s4 : ∑ p ∈ 𝐑 (n + 1), ∑ q ∈ 𝐑 (n + 1), ∑ r ∈ 𝐑 (n + 1), ∑ s ∈ 𝐑 (n + 1), 1 p * 1 q * 1 r * d s * W p q r s = φ ((∑ k ∈ 𝐑 (n + 1), ↑(1 k) • E 0 k) * ((∑ k ∈ 𝐑 (n + 1), ↑(1 k) • E 1 k) * ((∑ k ∈ 𝐑 (n + 1), ↑(1 k) • E 2 k) * ∑ k ∈ 𝐑 (n + 1), ↑(d k) • E 3 k)))
  --> s5 : ∑ p ∈ 𝐑 (n + 1), ∑ q ∈ 𝐑 (n + 1), ∑ r ∈ 𝐑 (n + 1), ∑ s ∈ 𝐑 (n + 1), z p * 1 q * 1 r * z s * W p q r s = φ ((∑ k ∈ 𝐑 (n + 1), ↑(z k) • E 0 k) * ((∑ k ∈ 𝐑 (n + 1), ↑(1 k) • E 1 k) * ((∑ k ∈ 𝐑 (n + 1), ↑(1 k) • E 2 k) * ∑ k ∈ 𝐑 (n + 1), ↑(z k) • E 3 k)))
  --> s6 : ∑ p ∈ 𝐑 (n + 1), ∑ q ∈ 𝐑 (n + 1), ∑ r ∈ 𝐑 (n + 1), ∑ s ∈ 𝐑 (n + 1), 1 p * z q * 1 r * z s * W p q r s = φ ((∑ k ∈ 𝐑 (n + 1), ↑(1 k) • E 0 k) * ((∑ k ∈ 𝐑 (n + 1), ↑(z k) • E 1 k) * ((∑ k ∈ 𝐑 (n + 1), ↑(1 k) • E 2 k) * ∑ k ∈ 𝐑 (n + 1), ↑(z k) • E 3 k)))
  --> s7 : ∑ p ∈ 𝐑 (n + 1), ∑ q ∈ 𝐑 (n + 1), ∑ r ∈ 𝐑 (n + 1), ∑ s ∈ 𝐑 (n + 1), 1 p * 1 q * z r * z s * W p q r s = φ ((∑ k ∈ 𝐑 (n + 1), ↑(1 k) • E 0 k) * ((∑ k ∈ 𝐑 (n + 1), ↑(1 k) • E 1 k) * ((∑ k ∈ 𝐑 (n + 1), ↑(z k) • E 2 k) * ∑ k ∈ 𝐑 (n + 1), ↑(z k) • E 3 k)))
  have ez : ∀ i, ∑ k ∈ 𝐑 (n + 1), (z k : ℂ) • E i k = PE i (he 0) := fun i => by simp [z, apply_ite, El i 0 n0]
  have ed : ∀ i, φ (∑ k ∈ 𝐑 (n + 1), (d k : ℂ) • E i k) = ∑ k ∈ 𝐑 n, d k * ip f (Pj i (e k) f) := fun i => by
    --> i : Fin 4  ⊢ φ (∑ k ∈ 𝐑 (n + 1), ↑(d k) • E i k) = ∑ k ∈ 𝐑 n, d k * ip f (Pj i (e k) f)
    simp only [map_sum, φs]; rw [Finset.sum_range_succ, dn, zero_mul, add_zero]; /-> ⊢ ∑ x ∈ 𝐑 n, d x * φ (E i x) = ∑ k ∈ 𝐑 n, d k * ip f (Pj i (e k) f) -/ exact Finset.sum_congr rfl fun k hk => by rw [El i k (by simpa using hk)]; /-> k : ℕ;  hk : k ∈ 𝐑 n  ⊢ d k * φ (PE i ⋯) = d k * ip f (Pj i (e k) f) -/ rfl
  simp only [Pi.one_apply, one_mul, mul_one, Complex.ofReal_one, one_smul, Es, ez, ed] at s0 s1 s2 s3 s4 s5 s6 s7
  --> s0 : ∑ x ∈ 𝐑 (n + 1), ∑ x_1 ∈ 𝐑 (n + 1), ∑ x_2 ∈ 𝐑 (n + 1), ∑ x_3 ∈ 𝐑 (n + 1), W x x_1 x_2 x_3 = φ 1
  --> s1 : ∑ x ∈ 𝐑 (n + 1), ∑ x_1 ∈ 𝐑 (n + 1), ∑ x_2 ∈ 𝐑 (n + 1), ∑ x_3 ∈ 𝐑 (n + 1), d x * W x x_1 x_2 x_3 = ∑ k ∈ 𝐑 n, d k * ip f (Pj 0 (e k) f)
  --> s2 : ∑ x ∈ 𝐑 (n + 1), ∑ x_1 ∈ 𝐑 (n + 1), ∑ x_2 ∈ 𝐑 (n + 1), ∑ x_3 ∈ 𝐑 (n + 1), d x_1 * W x x_1 x_2 x_3 = ∑ k ∈ 𝐑 n, d k * ip f (Pj 1 (e k) f)
  --> s3 : ∑ x ∈ 𝐑 (n + 1), ∑ x_1 ∈ 𝐑 (n + 1), ∑ x_2 ∈ 𝐑 (n + 1), ∑ x_3 ∈ 𝐑 (n + 1), d x_2 * W x x_1 x_2 x_3 = ∑ k ∈ 𝐑 n, d k * ip f (Pj 2 (e k) f)
  --> s4 : ∑ x ∈ 𝐑 (n + 1), ∑ x_1 ∈ 𝐑 (n + 1), ∑ x_2 ∈ 𝐑 (n + 1), ∑ x_3 ∈ 𝐑 (n + 1), d x_3 * W x x_1 x_2 x_3 = ∑ k ∈ 𝐑 n, d k * ip f (Pj 3 (e k) f)
  --> s5 : ∑ x ∈ 𝐑 (n + 1), ∑ x_1 ∈ 𝐑 (n + 1), ∑ x_2 ∈ 𝐑 (n + 1), ∑ x_3 ∈ 𝐑 (n + 1), z x * z x_3 * W x x_1 x_2 x_3 = φ (PE 0 ⋯ * PE 3 ⋯)
  --> s6 : ∑ x ∈ 𝐑 (n + 1), ∑ x_1 ∈ 𝐑 (n + 1), ∑ x_2 ∈ 𝐑 (n + 1), ∑ x_3 ∈ 𝐑 (n + 1), z x_1 * z x_3 * W x x_1 x_2 x_3 = φ (PE 1 ⋯ * PE 3 ⋯)
  --> s7 : ∑ x ∈ 𝐑 (n + 1), ∑ x_1 ∈ 𝐑 (n + 1), ∑ x_2 ∈ 𝐑 (n + 1), ∑ x_3 ∈ 𝐑 (n + 1), z x_2 * z x_3 * W x x_1 x_2 x_3 = φ (PE 2 ⋯ * PE 3 ⋯)
  simp only [Finset.sum_sub_distrib, Finset.sum_add_distrib, ← Finset.mul_sum _ _ c0, ← Finset.mul_sum _ _ cB, s0, s1, s2, s3, s4, s5, s6, s7] at pos
  --> pos : 0 ≤ c0 * φ 1 + cB * (φ (PE 0 ⋯ * PE 3 ⋯) + φ (PE 1 ⋯ * PE 3 ⋯) + φ (PE 2 ⋯ * PE 3 ⋯)) - (∑ k ∈ 𝐑 n, d k * ip f (Pj 0 (e k) f) + ∑ k ∈ 𝐑 n, d k * ip f (Pj 1 (e k) f) + ∑ k ∈ 𝐑 n, d k * ip f (Pj 2 (e k) f) + ∑ k ∈ 𝐑 n, d k * ip f (Pj 3 (e k) f))
  have q : ∀ i : Fin 4, i ≠ 3 → φ (PE i (he 0) * PE 3 (he 0)) = ip f (Pj 2 (e 0) (Pj 3 (e 0) f)) := fun i h3 => by
    --> i : Fin 4;  h3 : i ≠ 3  ⊢ φ (PE i ⋯ * PE 3 ⋯) = ip f (Pj 2 (e 0) (Pj 3 (e 0) f))
    by_cases h2 : i = 2; subst h2; /-> h3 : 2 ≠ 3  ⊢ φ (PE 2 ⋯ * PE 3 ⋯) = ip f (Pj 2 (e 0) (Pj 3 (e 0) f)) -/ rfl
    --> h2 : ¬i = 2
    have B := (Equiv.swap i 2).bijective
    --> B : Bijective ⇑(Equiv.swap i 2)
    rw [ip, ← ic_pm B, ← Pj_pm B, ← Pj_pm B, sw i 2 h2 h3 (by decide), Equiv.swap_apply_right, Equiv.swap_apply_of_ne_of_ne h3.symm (by decide)]
    --> ⊢ φ (PE i ⋯ * PE 3 ⋯) = (ic (-1 • f) (Pj i (e 0) (Pj 3 (e 0) (-1 • f)))).re
    change ip f (Pj i (e 0) (Pj 3 (e 0) f)) = _; /-> ⊢ ip f (Pj i (e 0) (Pj 3 (e 0) f)) = (ic (-1 • f) (Pj i (e 0) (Pj 3 (e 0) (-1 • f)))).re -/ simp [ip, ic, Pj, integral_neg]
  rw [q 0 (by decide), q 1 (by decide), q 2 (by decide), show φ 1 = ip f f from rfl] at pos
  --> pos : 0 ≤ c0 * ip f f + cB * (ip f (Pj 2 (e 0) (Pj 3 (e 0) f)) + ip f (Pj 2 (e 0) (Pj 3 (e 0) f)) + ip f (Pj 2 (e 0) (Pj 3 (e 0) f))) - …
  rw [Fin.sum_univ_four]; /-> ⊢ ∑ k ∈ 𝐑 n, d k * ip f (Pj 0 (e k) f) + ∑ k ∈ 𝐑 n, d k * ip f (Pj 1 (e k) f) + ∑ k ∈ 𝐑 n, d k * ip f (Pj 2 (e k) f) + ∑ k ∈ 𝐑 n, d k * ip f (Pj 3 (e k) f) ≤ … -/ linarith

structure FW (i : Fin 4) (f g : F4) : Prop where
  hf : f ∈ Reg
  hg : L2 g
  wl : ∀ x : X4, WL ee (fun y => f (update x i y)) ((-2 : ℂ) • fun y => g (update x i y))
variable {i : Fin 4} {f' g' : F4}
lemma Reg.l2 (h : f ∈ Reg) : L2 f := Nice.l2 (Reg.nice h)
lemma FW.add (h : FW i f g) (k : FW i f' g') : FW i (f + f') (g + g') := ⟨Reg.add_mem h.hf k.hf, h.hg.add k.hg, fun x => by have := (h.wl x).add (k.wl x); /-> this : WL ee ((fun y => f (update x i y)) + fun y => f' (update x i y)) ((-2 • fun y => g (update x i y)) + -2 • fun y => g' (update x i y))  ⊢ WL ee (fun y => (f + f') (update x i y)) (-2 • fun y => (g + g') (update x i y)) -/ rwa [← smul_add] at this⟩
lemma FW.smul (h : FW i f g) (c : ℝ) : FW i (c • f) (c • g) := by
  rw [rsmul_eq, rsmul_eq]; /-> ⊢ FW i (↑c • f) (↑c • g) -/ exact ⟨Reg.smul_mem _ h.hf, h.hg.smul _, fun x => by have := (h.wl x).smul c; /-> x : X4;  this : WL ee (↑c • fun y => f (update x i y)) (↑c • -2 • fun y => g (update x i y))  ⊢ WL ee (fun y => (↑c • f) (update x i y)) (-2 • fun y => (↑c • g) (update x i y)) -/ rwa [smul_comm] at this⟩
lemma FW.zero : FW i 0 0 := ⟨Reg.zero_mem, L2.zero, fun x => by change WL ee 0 ((-2 : ℂ) • 0); rw [smul_zero]; /-> ⊢ WL ee 0 0 -/ exact WL.zero⟩
lemma Bd.pm {u : Space → ℝ} (h : f ∈ Bd fun _ => u) (b : Bijective σ) : pm σ f ∈ Bd fun _ => u := by
  obtain ⟨m, C, c⟩ := h
  --> m : Measurable f;  C : ℝ;  c : ∀ (x : X4), ‖f x‖ ≤ C * ∏ i, (fun x => u) i (x i)
  exact ⟨m.comp (by fun_prop), C, fun x => (c _).trans_eq (congrArg _ (b.prod_comp fun i => u (x i)))⟩
lemma Bd.cjn (h : f ∈ Bd w) (n : ℕ) : (fun x => cjn n (f x)) ∈ Bd w := by
  unfold LG.cjn; split_ifs; /-> h✝ : n % 2 = 0  ⊢ (fun x => (RingHom.id ℂ) (f x)) ∈ Bd w -/ exact h
  --> h✝ : ¬n % 2 = 0  ⊢ (fun x => (starRingEnd ℂ) (f x)) ∈ Bd w
  obtain ⟨m, C, c⟩ := h; /-> m : Measurable f;  C : ℝ;  c : ∀ (x : X4), ‖f x‖ ≤ C * ∏ i, w i (x i) -/ exact ⟨by fun_prop, C, by simpa⟩
lemma L2.cjn (h : L2 f) (n : ℕ) : L2 fun x => cjn n (f x) := by unfold LG.cjn; split_ifs; /-> h✝ : n % 2 = 0  ⊢ L2 fun x => (RingHom.id ℂ) (f x) -/ exacts [h, h.cj]
lemma FW.pm (h : FW i f g) (b : Bijective σ) : FW (σ i) (pm σ f) (pm σ g) :=
  ⟨Bd.pm h.hf b, h.hg.pm b, fun x => by simp only [pm_apply, update_comp_eq_of_injective _ b.1]; /-> ⊢ WL ee (fun y => f (update (x ∘ σ) i y)) (-2 • fun y => g (update (x ∘ σ) i y)) -/ exact h.wl _⟩
lemma FW.cjn (h : FW i f g) (n : ℕ) : FW i (fun x => cjn n (f x)) fun x => cjn n (g x) :=
  ⟨Bd.cjn h.hf n, h.hg.cjn n, fun x => by convert (h.wl x).cjn n using 1; ext; /-> x✝ : Space  ⊢ (-2 • fun y => (LG.cjn n) (g (update x i y))) x✝ = (LG.cjn n) ((-2 • fun y => g (update x i y)) x✝) -/ simp [map_ofNat]⟩
lemma FW.fib (h : FW i f g) (x : X4) : L2 fun y => g (update x i y) := by simpa [smul_smul] using (h.wl x).hg.smul (-1 / 2)
lemma FW.symm (h : FW i f g) (k : FW i f' g') : ic g f' = ic f g' :=
  ic_fiber i h.hg (Reg.l2 k.hf) (Reg.l2 h.hf) k.hg fun x => ⟨h.fib x, (k.wl x).hf, (h.wl x).hf, k.fib x, by
    --> ⊢ (ic (fun y => g (update x i y)) fun y => f' (update x i y)) = ic (fun y => f (update x i y)) fun y => g' (update x i y)
    have := (h.wl x).symm (k.wl x); rw [ic_smul_l, ic_smul_r] at this; /-> this : ((starRingEnd ℂ) (-2) * ic (fun y => g (update x i y)) fun y => f' (update x i y)) = -2 * ic (fun y => f (update x i y)) fun y => g' (update x i y) -/ simpa [map_ofNat] using this⟩
lemma Reg.fib (h : f ∈ Reg) (i : Fin 4) (x : X4) (a : Space) : L2 (mulR (LG.ri a) fun y => f (update x i y)) := by
  obtain ⟨m, C, b⟩ := h
  --> m : Measurable f;  C : ℝ;  b : ∀ (x : X4), ‖f x‖ ≤ C * ∏ i, (fun x x_1 => wt x_1 ^ 2) i (x i)
  have : (fun y => f (update x i y)) =O[gd a] fun y => wt y * wt y := Obd (C * ∏ j, wt (x (i.succAbove j)) ^ 2) fun y _ => (b _).trans_eq (by simp [Fin.prod_univ_succAbove _ i]; /-> y : Space;  x✝ : good a y  ⊢ C * (wt y ^ 2 * ∏ x_1, wt (x (i.succAbove x_1)) ^ 2) = (C * ∏ x_1, wt (x (i.succAbove x_1)) ^ 2) * (wt y * wt y) -/ ring)
  exact O_lp (((Obd (f := fun x => (LG.ri a x : ℂ)) (g := LG.ri a) 1 fun x _ => by simp [abs_of_nonneg (ri_nn a x)]).mul (this.trans (O_wt1.mul (Or' _)))).congr_right fun x => by ring)
    (.mul (by fun_prop) (m.comp (measurable_update x)).aestronglyMeasurable) (lp_ri a)
lemma FW.kato (h : FW i f g) (y : X4 → Space) (hy : ∀ x z, y (update x i z) = y x) (l : L2 (mulR (fun x => ri (y x) (x i)) f)) {α : ℝ} (hα : 0 < α) :
    ip f (mulR (fun x => ri (y x) (x i)) f) ≤ α * ip f f + 1 / (2 * α) * ip f g := by
  have a := Reg.l2 h.hf; have b := h.hg
  --> a : L2 f;  b : L2 g
  have := ip_fiber i (g := α • f + (1 / (2 * α)) • g - mulR (fun x => ri (y x) (x i)) f) a (by ltwo) fun x => by
    --> x : X4
    --> ⊢ (L2 fun y => f (update x i y)) ∧ (L2 fun y_1 => (α • f + (1 / (2 * α)) • g - (mulR fun x => ri (y x) (x i)) f) (update x i y_1)) ∧ 0 ≤ ip (fun y => f (update x i y)) fun y_1 => (α • f + (1 / (2 * α)) • g - (mulR fun x => ri (y x) (x i)) f) (update x i y_1)
    have a := (h.wl x).hf; have b := h.fib x; have c := Reg.fib h.hf i x (y x)
    --> a : L2 fun y => f (update x i y);  b : L2 fun y => g (update x i y)
    --> c : L2 ((mulR (ri (y x))) fun y => f (update x i y))
    have k := (h.wl x).fb (LG.kato (y x) hα) c
    --> k : ip (fun y => f (update x i y)) ((mulR (ri (y x))) fun y => f (update x i y)) ≤ (α * ip (fun y => f (update x i y)) fun y => f (update x i y)) - 1 / (4 * α) * ip (fun y => f (update x i y)) (-2 • fun y => g (update x i y))
    rw [show (fun z => (α • f + (1 / (2 * α)) • g - mulR (fun x => ri (y x) (x i)) f) (update x i z)) =
      α • (fun z => f (update x i z)) + (1 / (2 * α)) • (fun z => g (update x i z)) - mulR (ri (y x)) fun z => f (update x i z) by ext; /-> x✝ : Space  ⊢ … (update x i x✝) = (… - …) x✝ -/ simp [mulR_apply, hy]]
    --> ⊢ (L2 fun y => f (update x i y)) ∧ L2 (((α • fun z => f (update x i z)) + (1 / (2 * α)) • fun z => g (update x i z)) - (mulR (ri (y x))) fun z => f (update x i z)) ∧ 0 ≤ ip (fun y => f (update x i y)) (((α • fun z => f (update x i z)) + (1 / (2 * α)) • fun z => g (update x i z)) - (mulR (ri (y x))) fun z => f (update x i z))
    refine ⟨a, by ltwo, ?_⟩
    --> ⊢ 0 ≤ ip (fun y => f (update x i y)) (((α • fun z => f (update x i z)) + (1 / (2 * α)) • fun z => g (update x i z)) - (mulR (ri (y x))) fun z => f (update x i z))
    rw [show (-2 : ℂ) = (-2 : ℝ) by simp, ← rsmul_eq, ip_smul_r] at k
    --> k : … ≤ … - 1 / (4 * α) * (-2 * ip (fun y => f (update x i y)) fun y => g (update x i y))
    ipx; /-> ⊢ 0 ≤ ((α * ip (fun y => f (update x i y)) fun y => f (update x i y)) + 1 / (2 * α) * ip (fun y => f (update x i y)) fun z => g (update x i z)) - ip (fun y => f (update x i y)) ((mulR (ri (y x))) fun y => f (update x i y)) -/ linear_combination k
  --> this : 0 ≤ ip f (α • f + (1 / (2 * α)) • g - (mulR fun x => ri (y x) (x i)) f)
  ipx at this; /-> this : 0 ≤ α * ip f f + 1 / (2 * α) * ip f g - ip f ((mulR fun x => ri (y x) (x i)) f) -/ linarith
end
end LG
end

open MeasureTheory Filter Topology Set ComplexConjugate
noncomputable section
set_option maxRecDepth 10000
set_option maxHeartbeats 1000000
set_option maxSynthPendingDepth 3
namespace LG
open Numerics Function

def Encl (f : ℕ → ℝ) (z : ℂ) : Prop := 0 ≤ f 1 ∧ (f 1 < 1 → ‖z - f 0‖ ≤ f 1)
lemma Encl.zero : Encl (fun _ => 0) 0 := by simp [Encl]
lemma Encl.miss (z : ℂ) : Encl (fun _ => 1) z := by simp [Encl]
lemma Encl.eq {f : ℕ → ℝ} {z w : ℂ} (h : Encl f z) (e : z = w) : Encl f w := e ▸ h
lemma Encl.add {f g : ℕ → ℝ} {z w : ℂ} (h : Encl f z) (k : Encl g w) : Encl (fun m => f m + g m) (z + w) :=
  ⟨add_nonneg h.1 k.1, fun l => by
    --> ⊢ ‖z + w - ↑((fun m => f m + g m) 0)‖ ≤ (fun m => f m + g m) 1
    rw [Complex.ofReal_add, add_sub_add_comm]; /-> ⊢ ‖z - ↑(f 0) + (w - ↑(g 0))‖ ≤ (fun m => f m + g m) 1 -/ exact norm_add_le_of_le (h.2 (by linarith [k.1])) (k.2 (by linarith [h.1]))⟩
lemma Encl.sum (n : ℕ) {f : ℕ → ℕ → ℝ} {z : ℕ → ℂ} (h : ∀ i < n, Encl (fun m => f m i) (z i)) : Encl (fun m => ∑ i ∈ 𝐑 n, f m i) (∑ i ∈ 𝐑 n, z i) := by
  induction n with
  --> h : ∀ i < 0, Encl (fun m => f m i) (z i)  ⊢ Encl (fun m => ∑ i ∈ 𝐑 0, f m i) (∑ i ∈ 𝐑 0, z i)
  | zero => simpa using Encl.zero
  --> ih : (∀ i < n, Encl (fun m => f m i) (z i)) → Encl (fun m => ∑ i ∈ 𝐑 n, f m i) (∑ i ∈ 𝐑 n, z i)
  --> h : ∀ i < n + 1, Encl (fun m => f m i) (z i)
  --> ⊢ Encl (fun m => ∑ i ∈ 𝐑 (n + 1), f m i) (∑ i ∈ 𝐑 (n + 1), z i)
  | succ n ih => simpa only [Finset.sum_range_succ] using (ih fun k hk => h k (by omega)).add (h n (by omega))
lemma Encl.ite {f g : ℕ → ℝ} {z : ℂ} {p : Prop} [Decidable p] (h : p → Encl f z) (k : ¬p → Encl g z) : Encl (fun m => if p then f m else g m) z := by
  split_ifs with c; /-> c : p  ⊢ Encl (fun m => f m) z -/ exacts [h c, k c]
lemma Encl.guard {g : ℕ → ℝ} {z : ℂ} {p : Prop} [Decidable p] (h : p → z = 0) (k : ¬p → Encl g z) : Encl (fun m => if p then 0 else g m) z :=
  .ite (fun c => h c ▸ .zero) k
def Ball (z : ℂ) (m a : ℝ) : Prop := ‖z - m‖ + |m| ≤ a
lemma Ball.norm {z : ℂ} {m a : ℝ} (h : Ball z m a) : ‖z‖ ≤ a := (norm_le_norm_sub_add z m).trans (by rwa [Complex.norm_real])
lemma Ball.mul {z w : ℂ} {m a n b : ℝ} (h : Ball z m a) (k : Ball w n b) : Ball (z * w) (m * n) (a * b) := by
  have w0 := k.norm
  --> w0 : ‖w‖ ≤ b
  unfold Ball at *
  --> h : ‖z - ↑m‖ + |m| ≤ a;  k : ‖w - ↑n‖ + |n| ≤ b  ⊢ ‖z * w - ↑(m * n)‖ + |m * n| ≤ a * b
  have : ‖z * w - (m * n : ℝ)‖ ≤ ‖z - m‖ * ‖w‖ + |m| * ‖w - n‖ := by
    rw [show z * w - (m * n : ℝ) = (z - m) * w + m * (w - n) by push_cast; ring]; /-> ⊢ ‖(z - ↑m) * w + ↑m * (w - ↑n)‖ ≤ ‖z - ↑m‖ * ‖w‖ + |m| * ‖w - ↑n‖ -/ exact (norm_add_le _ _).trans (by simp)
  rw [abs_mul]; /-> ⊢ ‖z * w - ↑(m * n)‖ + |m| * |n| ≤ a * b -/ nlinarith [norm_nonneg (z - m), abs_nonneg m, norm_nonneg w]
def Rep (i : ℕ) (z : ℂ) : Prop := i ≠ 0 → Ball z (mid i) (mag i)
lemma Rep.one : Rep 1 1 := by simp [Rep, Ball, mid, mag]
lemma mid_ball (i : ℕ) : Ball (mid i) (mid i) (mag i) := by
  simp only [Ball, sub_self, norm_zero, zero_add, mid, mag]; split_ifs; /-> h✝ : i < 2  ⊢ |1| ≤ 1 -/ simp
  --> h✝ : ¬i < 2  ⊢ |val (i - 2)| ≤ |val (i - 2)| + short (ier (ikd (i - 2)) (i - 2)) + vtol (i - 2)
  have : 0 ≤ short (ier (ikd (i - 2)) (i - 2)) := le_max_of_le_left (by unfold ier; /-> ⊢ 0 ≤ |isc (ikd (i - 2)) (i - 2)| * (↑(72 * NN (ikd (i - 2) % 3) ^ 2 + if ikd (i - 2) = 3 then 1 else if ikd (i - 2) = 2 then per (ikd (i - 2)) (ia (i - 2)) + 2 * per (ikd (i - 2)) (ib (i - 2)) + 3 else per (ikd (i - 2)) (ia (i - 2))) / 2305843009213693952) -/ positivity)
  have : 0 ≤ vtol (i - 2) := by unfold vtol ulp; /-> ⊢ 0 ≤ 1 / 4 ^ vexp (i - 2) -/ positivity
  linarith
lemma Encl.ball {z z' : ℂ} {m a : ℝ} (c : ℝ) {p : Prop} [Decidable p] (b : Ball z' m a) (h : ¬p → Ball z m a) :
    Encl (fun md => if md = 0 then c * m else if p then 1 else |c| * (a - |m|)) (c * z) := by
  simp only [Encl, one_ne_zero, ↓reduceIte]; split_ifs with k; /-> k : p  ⊢ 0 ≤ 1 ∧ (1 < 1 → ‖↑c * z - ↑(c * m)‖ ≤ 1) -/ simp
  --> k : ¬p  ⊢ 0 ≤ |c| * (a - |m|) ∧ (|c| * (a - |m|) < 1 → ‖↑c * z - ↑(c * m)‖ ≤ |c| * (a - |m|))
  have h := h k; unfold Ball at *
  --> b : ‖z' - ↑m‖ + |m| ≤ a;  h✝ : ¬p → ‖z - ↑m‖ + |m| ≤ a;  h : ‖z - ↑m‖ + |m| ≤ a
  refine ⟨mul_nonneg (abs_nonneg _) (by linarith [norm_nonneg (z' - m)]), fun _ => ?_⟩
  --> x✝ : |c| * (a - |m|) < 1  ⊢ ‖↑c * z - ↑(c * m)‖ ≤ |c| * (a - |m|)
  rw [Complex.ofReal_mul, ← mul_sub, norm_mul, Complex.norm_real]; /-> ⊢ ‖c‖ * ‖z - ↑m‖ ≤ |c| * (a - |m|) -/ exact mul_le_mul_of_nonneg_left (by linarith) (abs_nonneg _)
lemma p4_spec {i j k l : ℕ} {x y z w : ℂ} (c : ℝ) (a : Rep i x) (b : Rep j y) (d : Rep k z) (e : Rep l w) : Encl (fun md => p4 md c i j k l) (c * (x * y * z * w)) :=
  Encl.ball c ((((mid_ball i).mul (mid_ball j)).mul (mid_ball k)).mul (mid_ball l)) fun h => (((a (by omega)).mul (b (by omega))).mul (d (by omega))).mul (e (by omega))

variable [hA : FNa] [hB : FNb] [hC : FNc]
lemma look_spec {kd u v n p q k r s : ℕ} (hk : kd < 4) (hn : n = 0 ∨ n = 2) (hn' : k = 0 ∨ k = 2)
    (z : mi u + mi v + (if kd = 3 then 0 else if kd = 2 then mi p + mi q + (mi r + mi s) else mi p + mi q) = 0) (h : look kd u v n p q k r s ≠ 0) :
    Ball (GI kd u v n p q k r s) (mid (look kd u v n p q k r s)) (mag (look kd u v n p q k r s)) ∧ (kd ≠ 3 → Adm n p q) := by
  simp only [look] at h ⊢
  generalize search _ _ _ = x at *
  --> x : ℕ
  --> h : (if ji (jk kd) ≤ x ∧ x < ji (jk (kd + 1)) ∧ ikd x = kd ∧ iu x = min (u / 2) (v / 2) ∧ iv x = max (u / 2) (v / 2) ∧ (kd = 3 ∨ pis (ia x) n p q = 1) ∧ (kd ≠ 2 ∨ pis (ib x) k r s = 1) ∧ (kd % 2 = 1 ∨ sing (u / 2) + sing (v / 2) < 2) then x + 2 else 0) ≠ 0
  --> ⊢ (long)
  obtain ⟨c, -⟩ := ite_ne_right_iff.1 h
  --> c : ji (jk kd) ≤ x ∧ x < ji (jk (kd + 1)) ∧ ikd x = kd ∧ iu x = min (u / 2) (v / 2) ∧ iv x = max (u / 2) (v / 2) ∧ (kd = 3 ∨ pis (ia x) n p q = 1) ∧ (kd ≠ 2 ∨ pis (ib x) k r s = 1) ∧ (kd % 2 = 1 ∨ sing (u / 2) + sing (v / 2) < 2)
  --> ⊢ (long)
  rw [if_pos c]
  --> ⊢ Ball (GI kd u v n p q k r s) (mid (x + 2)) (mag (x + 2)) ∧ (kd ≠ 3 → Adm n p q)
  obtain ⟨c1, c2, c3, c4, c5, c6, c7, c8⟩ := c
  --> c1 : ji (jk kd) ≤ x;  c2 : x < ji (jk (kd + 1));  c3 : ikd x = kd;  c4 : iu x = min (u / 2) (v / 2)
  --> c5 : iv x = max (u / 2) (v / 2);  c6 : kd = 3 ∨ pis (ia x) n p q = 1
  --> c7 : kd ≠ 2 ∨ pis (ib x) k r s = 1;  c8 : kd % 2 = 1 ∨ sing (u / 2) + sing (v / 2) < 2
  obtain ⟨a, b, e⟩ := val_spec hk c1 c2
  --> a : kd ≠ 3 → okp kd (ia x) = 0;  b : kd = 2 → okp kd (ib x) = 0
  --> e : |Iq kd (iu x) (iv x) (Rq kd (ia x)) (Rq kd (ib x)) - val x| ≤ ier kd x + vtol x
  have P : ∀ {y n p q}, n = 0 ∨ n = 2 → okp kd y = 0 → pis y n p q = 1 → Adm n p q ∧ Rq kd y = Rg kd n (dM p q) (p / 2) (q / 2) := fun {y n p q} hn o i => by
    --> hn✝ : n✝ = 0 ∨ n✝ = 2
    --> z : (mi u + mi v + if kd = 3 then 0 else if kd = 2 then mi p✝ + mi q✝ + (mi r + mi s) else mi p✝ + mi q✝) = 0
    --> h : (if ji (jk kd) ≤ x ∧ x < ji (jk (kd + 1)) ∧ ikd x = kd ∧ iu x = min (u / 2) (v / 2) ∧ iv x = max (u / 2) (v / 2) ∧ (kd = 3 ∨ pis (ia x) n✝ p✝ q✝ = 1) ∧ … then x + 2 else 0) ≠ 0
    --> c6 : kd = 3 ∨ pis (ia x) n✝ p✝ q✝ = 1;  y : ℕ;  o : okp kd y = 0;  i : pis y n p q = 1
    --> ⊢ Adm n p q ∧ Rq kd y = Rg kd n (dM p q) (p / 2) (q / 2)
    obtain ⟨-, -, o1, -, o2⟩ := okp_iff.1 o
    --> o1 : sing (pp y) + sing (pq y) < 2;  o2 : pM y + 1 < MX
    obtain ⟨i1, i2, i3, i4⟩ : pn y = n ∧ pM y = dM p q ∧ pp y = min (p / 2) (q / 2) ∧ pq y = max (p / 2) (q / 2) := by simpa [pis] using i
    rcases le_total (p / 2) (q / 2) with l | l <;> simp only [l, min_eq_left, min_eq_right, max_eq_left, max_eq_right] at i3 i4 <;> rw [i3, i4] at o1 <;>
      refine ⟨⟨hn, by omega, by omega⟩, ?_⟩ <;> rw [Rq, i1, i2, i3, i4]
    --> o1 : sing (q / 2) + sing (p / 2) < 2;  l : q / 2 ≤ p / 2;  i3 : pp y = q / 2;  i4 : pq y = p / 2
    --> ⊢ Rg kd n (dM p q) (q / 2) (p / 2) = Rg kd n (dM p q) (p / 2) (q / 2)
    unfold Rg src; /-> ⊢ (fun i j => synC (fun M l K => ut kd M l K i) (fun M l => ue kd M l j) (node kd 0 i) (node kd 1 j) (acl n (dM p q)) (dM p q) fun t e => JJ t e * (prof (q / 2) t e * prof (p / 2) t e)) = fun i j => synC (fun M l K => ut kd M l K i) (fun M l => ue kd M l j) (node kd 0 i) (node kd 1 j) (acl n (dM p q)) (dM p q) fun t e => JJ t e * (prof (p / 2) t e * prof (q / 2) t e) -/ simp only [mul_comm (prof (q / 2) _ _)]
  have A := fun h => P hn (a h) (c6.resolve_left h); have B := fun h => P hn' (b h) (c7.resolve_left (not_not.2 h))
  --> A : kd ≠ 3 → Adm n p q ∧ Rq kd (ia x) = Rg kd n (dM p q) (p / 2) (q / 2)
  --> B : kd = 2 → Adm k r s ∧ Rq kd (ib x) = Rg kd k (dM r s) (r / 2) (s / 2)
  refine ⟨?_, fun h => (A h).1⟩
  --> ⊢ Ball (GI kd u v n p q k r s) (mid (x + 2)) (mag (x + 2))
  rw [GI_eq hk (fun h => (A h).1) (fun h => (B h).1) (by omega) z]
  --> ⊢ Ball (↑(Iq kd (u / 2) (v / 2) (Rg kd n (dM p q) (p / 2) (q / 2)) (Rg kd k (dM r s) (r / 2) (s / 2)))) (mid (x + 2)) (mag (x + 2))
  have : Iq kd (iu x) (iv x) (Rq kd (ia x)) (Rq kd (ib x)) = Iq kd (u / 2) (v / 2) (Rg kd n (dM p q) (p / 2) (q / 2)) (Rg kd k (dM r s) (r / 2) (s / 2)) := by
    unfold Iq; congr! 4; congr 1
    --> a✝¹ : x✝¹ ∈ 𝐑 (NN (kd % 3));  a✝ : x✝ ∈ 𝐑 (NN (kd % 3))
    --> ⊢ prof (iu x) (node (kd % 3) 0 x✝¹) (node (kd % 3) 1 x✝) * prof (iv x) (node (kd % 3) 0 x✝¹) (node (kd % 3) 1 x✝) = prof (u / 2) (node (kd % 3) 0 x✝¹) (node (kd % 3) 1 x✝) * prof (v / 2) (node (kd % 3) 0 x✝¹) (node (kd % 3) 1 x✝)
    · rw [c4, c5]; /-> ⊢ prof (min (u / 2) (v / 2)) (node (kd % 3) 0 x✝¹) (node (kd % 3) 1 x✝) * prof (max (u / 2) (v / 2)) (node (kd % 3) 0 x✝¹) (node (kd % 3) 1 x✝) = … -/ rcases le_total (u / 2) (v / 2) with l | l <;> simp [l, mul_comm]
    --> a✝¹ : x✝¹ ∈ 𝐑 (NN (kd % 3));  a✝ : x✝ ∈ 𝐑 (NN (kd % 3))
    --> ⊢ (if kd = 3 then 1 else if kd = 2 then Rq kd (ia x) x✝¹ x✝ * Rq kd (ib x) x✝¹ x✝ else Rq kd (ia x) x✝¹ x✝) = if kd = 3 then 1 else if kd = 2 then Rg kd n (dM p q) (p / 2) (q / 2) x✝¹ x✝ * Rg kd k (dM r s) (r / 2) (s / 2) x✝¹ x✝ else Rg kd n (dM p q) (p / 2) (q / 2) x✝¹ x✝
    · split_ifs with h3 h2; rfl; rw [(A h3).2, (B h2).2]; /-> h3 : ¬kd = 3;  h2 : ¬kd = 2  ⊢ Rq kd (ia x) x✝¹ x✝ = Rg kd n (dM p q) (p / 2) (q / 2) x✝¹ x✝ -/ rw [(A h3).2]
  simp only [Ball, mid, mag, show ¬ x + 2 < 2 by omega, if_false, Nat.add_sub_cancel, c3, ← Complex.ofReal_sub, Complex.norm_real, Real.norm_eq_abs, ← this]
  --> ⊢ |Iq kd (iu x) (iv x) (Rq kd (ia x)) (Rq kd (ib x)) - val x| + |val x| ≤ |val x| + short (ier kd x) + vtol x
  linarith [show ier kd x ≤ short (ier kd x) from le_max_left _ _]
lemma lS_eq {u v : ℕ} (k : lS u v ≠ 0) : lS u v = look 3 u v 0 0 0 0 0 0 := by
  have a : ∀ u, lSi u ≠ 0 → 2 * oi (lSi u - 1) / 2 = u / 2 := fun u h => by
    --> k : lS u✝ v ≠ 0;  h : lSi u ≠ 0  ⊢ 2 * oi (lSi u - 1) / 2 = u / 2
    unfold lSi at h ⊢; obtain ⟨c, -⟩ := ite_ne_right_iff.1 h; rw [if_pos c, Nat.add_sub_cancel, c]; /-> h : (if oi (osl 0 (u / 2)) = u / 2 then osl 0 (u / 2) + 1 else 0) ≠ 0;  c : oi (osl 0 (u / 2)) = u / 2  ⊢ 2 * (u / 2) / 2 = u / 2 -/ omega
  simp only [lS] at k ⊢; obtain ⟨c, -⟩ := ite_ne_left_iff.1 k
  --> k : (if lSi u = 0 ∨ lSi v = 0 then 0 else lSt (lSi u - 1) (lSi v - 1)) ≠ 0
  --> c : ¬(lSi u = 0 ∨ lSi v = 0)
  --> ⊢ (if lSi u = 0 ∨ lSi v = 0 then 0 else lSt (lSi u - 1) (lSi v - 1)) = look 3 u v 0 0 0 0 0 0
  rw [if_neg c]; /-> ⊢ lSt (lSi u - 1) (lSi v - 1) = look 3 u v 0 0 0 0 0 0 -/ simp only [lSt, look, a u (not_or.1 c).1, a v (not_or.1 c).2]
lemma lS_spec {u v : ℕ} (h : ms u + ms v = 64) : Rep (lS u v) (SS u v) := fun k => by
  --> ⊢ Ball (SS u v) (mid (lS u v)) (mag (lS u v))
  have e := lS_eq k; rw [e] at k ⊢
  --> k : look 3 u v 0 0 0 0 0 0 ≠ 0;  e : lS u v = look 3 u v 0 0 0 0 0 0
  --> ⊢ Ball (SS u v) (mid (look 3 u v 0 0 0 0 0 0)) (mag (look 3 u v 0 0 0 0 0 0))
  simpa [GI, SS] using (look_spec (kd := 3) (by simp) (by simp) (by simp) (by simp [mi]; omega) k).1
lemma zS_iff {u v : ℕ} : zS u v = 1 ↔ ms u + ms v ≠ 64 ∨ (u / 2 ≠ v / 2 ∧ fa u ≠ 0 ∧ fa u = fa v) := by
  unfold zS; split_ifs with h; /-> h : ms u + ms v ≠ 64 ∨ u / 2 ≠ v / 2 ∧ fa u ≠ 0 ∧ fa u = fa v  ⊢ 1 = 1 ↔ ms u + ms v ≠ 64 ∨ u / 2 ≠ v / 2 ∧ fa u ≠ 0 ∧ fa u = fa v -/ exacts [iff_of_true rfl h, iff_of_false (by simp) h]
lemma lS_of {u v : ℕ} (h : ¬ zS u v = 1) : Rep (lS u v) (SS u v) := lS_spec (by rw [zS_iff] at h; /-> h : ¬(ms u + ms v ≠ 64 ∨ u / 2 ≠ v / 2 ∧ fa u ≠ 0 ∧ fa u = fa v)  ⊢ ms u + ms v = 64 -/ omega)
lemma zS_zero {u v : ℕ} (h : zS u v = 1) : SS u v = 0 := by
  by_cases m : mi u + mi v = 0; swap; /-> m : ¬mi u + mi v = 0 -/ exact (den_cov u v).zero m
  --> m : mi u + mi v = 0
  obtain ⟨a, b, c⟩ := (zS_iff.1 h).resolve_left (by unfold mi at m; /-> m : ↑(ms u) - 32 + (↑(ms v) - 32) = 0  ⊢ ¬ms u + ms v ≠ 64 -/ omega)
  --> a : u / 2 ≠ v / 2;  b : fa u ≠ 0;  c : fa u = fa v
  rw [SS_fam m b c, if_neg a]
lemma orb_ob (c : ℕ) : Ob (orb c) := by
  obtain ⟨C, a, b⟩ := orb_bd c
  --> C : ℝ;  a : 0 ≤ C;  b : ∀ (x : Space), ‖orb c x‖ ≤ C * (wt x * omg x)
  exact ⟨orb_meas c, C, a, fun x => (b x).trans (by gcongr; /-> x : Space  ⊢ wt x * omg x ≤ omg x -/ exact mul_le_of_le_one_left (omg_nn x) (wt_le x))⟩
lemma den_int (p q : ℕ) : Integrable (den p q) := (orb_ob p).l2.imul (orb_ob q).l2
omit hA hB hC in
lemma Kn_le {n : ℕ} (h : n = 1 ∨ n = 2) (x y : Space) : ‖(Kn n x y : ℂ)‖ ≤ (wt x)⁻¹ * (wt y)⁻¹ := by
  rcases h with rfl | rfl <;> simp [Kn, wt] <;> nlinarith [norm_nonneg x, norm_nonneg y, norm_sub_le x y]
def EE (n u v p q : ℕ) : ℂ := ∫ x, den u v x * Pot n (den p q) x
lemma EE_symm {n u v p q : ℕ} (h : Adm n p q) : EE n u v p q = EE n p q u v := by
  simp only [EE, Pot, ← integral_const_mul]
  --> ⊢ ∫ (x : Space) (a : Space), den u v x * (↑(Kn n a x) * den p q a) = ∫ (x : Space) (a : Space), den p q x * (↑(Kn n a x) * den u v a)
  rw [integral_integral_swap]; congr! 4; rw [Kn_comm]; /-> x✝¹ x✝ : Space  ⊢ den u v x✝ * (↑(Kn n x✝ x✝¹) * den p q x✝¹) = den p q x✝¹ * (↑(Kn n x✝ x✝¹) * den u v x✝) -/ ring
  --> ⊢ Integrable (uncurry fun x a => den u v x * (↑(Kn n a x) * den p q a)) (volume.prod volume)
  have om := orb_meas
  --> om : ∀ (c : ℕ), Measurable (orb c)
  have m : AEStronglyMeasurable (uncurry fun x y => den u v x * (Kn n y x * den p q y)) (volume.prod volume) := Measurable.aestronglyMeasurable (by unfold uncurry den Kn ri; /-> ⊢ Measurable fun a => (fun x y => orb u x * orb v x * (↑(if n = 0 then ‖y - x‖⁻¹ else ‖y - x‖ ^ (n - 1)) * (orb p y * orb q y))) a.1 a.2 -/ split_ifs <;> fun_prop)
  rcases h.1 with rfl | rfl
  --> h : Adm 0 p q
  --> m : AEStronglyMeasurable (uncurry fun x y => den u v x * (↑(Kn 0 y x) * den p q y)) (volume.prod volume)
  --> ⊢ Integrable (uncurry fun x a => den u v x * (↑(Kn 0 a x) * den p q a)) (volume.prod volume)
  · obtain ⟨C, C0, b⟩ : ∃ C, 0 ≤ C ∧ ∀ x, ‖den p q x‖ ≤ C * (wt x ^ 2 * omg x) := by
      have k : ∀ p q, sing (p / 2) = 0 → ∃ C, 0 ≤ C ∧ ∀ x, ‖den p q x‖ ≤ C * (wt x ^ 2 * omg x) := fun p q h => by
        --> h✝ : Adm 0 p✝ q✝
        --> m : AEStronglyMeasurable (uncurry fun x y => den u v x * (↑(Kn 0 y x) * den p✝ q✝ y)) (volume.prod volume)
        --> h : sing (p / 2) = 0
        obtain ⟨A, A0, a⟩ := orb_reg p h 2 (by simp); obtain ⟨-, B, B0, b⟩ := orb_ob q
        --> A : ℝ;  A0 : 0 ≤ A;  a : ∀ (x : Space), ‖orb p x‖ ≤ A * wt x ^ 2;  B : ℝ;  B0 : 0 ≤ B
        --> b : ∀ (x : Space), ‖orb q x‖ ≤ B * omg x
        exact ⟨A * B, by positivity, fun x => (norm_mul_le_of_le (a x) (b x)).trans_eq (by ring)⟩
      by_cases s : sing (p / 2) = 0; /-> s : sing (p / 2) = 0 -/ exact k p q s
      --> s : ¬sing (p / 2) = 0
      simpa only [den, mul_comm (orb q _)] using k q p (by have := h.2.1; /-> this : sing (p / 2) + sing (q / 2) < 2  ⊢ sing (q / 2) = 0 -/ omega)
    obtain ⟨U, hU⟩ := unif
    --> U : ℝ
    --> hU : ∀ (y : Space), Integrable (fun x => wt x ^ 4 * ri y x ^ 2) volume ∧ ∫ (x : Space), wt x ^ 4 * ri y x ^ 2 ≤ U
    have le : ∀ x y, ‖den u v x * (Kn 0 y x * den p q y)‖ ≤ ‖den u v x‖ * (C * (wt y ^ 4 * ri x y ^ 2 + omg y ^ 2)) := fun x y => by
      --> x y : Space
      --> ⊢ ‖den u v x * (↑(Kn 0 y x) * den p q y)‖ ≤ ‖den u v x‖ * (C * (wt y ^ 4 * ri x y ^ 2 + omg y ^ 2))
      rw [norm_mul]; gcongr
      --> ⊢ ‖↑(Kn 0 y x) * den p q y‖ ≤ C * (wt y ^ 4 * ri x y ^ 2 + omg y ^ 2)
      refine (norm_mul_le_of_le (r₁ := ri x y) (by simp [Kn, abs_of_nonneg (ri_nn x y)]) (b y)).trans ?_
      --> ⊢ ri x y * (C * (wt y ^ 2 * omg y)) ≤ C * (wt y ^ 4 * ri x y ^ 2 + omg y ^ 2)
      rw [mul_left_comm]; gcongr; /-> ⊢ ri x y * (wt y ^ 2 * omg y) ≤ wt y ^ 4 * ri x y ^ 2 + omg y ^ 2 -/ nlinarith [sq_nonneg (wt y ^ 2 * ri x y - omg y), sq_nonneg (wt y ^ 2 * ri x y + omg y)]
    have i := fun x => (((hU x).1.add omg_lp.integrable_sq).const_mul C).const_mul ‖den u v x‖
    --> i : ∀ (x : Space), Integrable (fun x_1 => ‖den u v x‖ * (C * ((fun x_2 => wt x_2 ^ 4 * ri x x_2 ^ 2) + fun x => omg x ^ 2) x_1)) volume
    refine (integrable_prod_iff m).2 ⟨m.prodMk_left.mono fun x mx => (i x).mono' mx (ae_of_all _ (le x)),
      ((den_int u v).norm.mul_const (C * (U + ∫ y, omg y ^ 2))).mono' m.norm.integral_prod_right' (ae_of_all _ fun x => ?_)⟩
    --> x : Space
    --> ⊢ ‖∫ (y : Space), ‖uncurry (fun x y => den u v x * (↑(Kn 0 y x) * den p q y)) (x, y)‖‖ ≤ ‖den u v x‖ * (C * (U + ∫ (y : Space), omg y ^ 2))
    refine (norm_integral_le_of_norm_le (i x) (ae_of_all _ fun y => (norm_norm _).trans_le (le x y))).trans ?_
    --> ⊢ ∫ (x_1 : Space), ‖den u v x‖ * (C * ((fun x_2 => wt x_2 ^ 4 * ri x x_2 ^ 2) + fun x => omg x ^ 2) x_1) ∂volume ≤ …
    rw [integral_const_mul, integral_const_mul, integral_add' (hU x).1 omg_lp.integrable_sq]; gcongr; /-> ⊢ ∫ (a : Space), wt a ^ 4 * ri x a ^ 2 ∂volume ≤ U -/ exact (hU x).2
  --> h : Adm 2 p q
  --> m : AEStronglyMeasurable (uncurry fun x y => den u v x * (↑(Kn 2 y x) * den p q y)) (volume.prod volume)
  --> ⊢ Integrable (uncurry fun x a => den u v x * (↑(Kn 2 a x) * den p q a)) (volume.prod volume)
  · obtain ⟨A, -, a⟩ := orb_bd u; obtain ⟨-, B, -, b⟩ := orb_ob v; obtain ⟨C, -, c⟩ := orb_bd p; obtain ⟨-, E, -, d⟩ := orb_ob q
    --> A : ℝ;  a : ∀ (x : Space), ‖orb u x‖ ≤ A * (wt x * omg x);  B : ℝ
    --> b : ∀ (x : Space), ‖orb v x‖ ≤ B * omg x;  C : ℝ;  c : ∀ (x : Space), ‖orb p x‖ ≤ C * (wt x * omg x)
    --> E : ℝ;  d : ∀ (x : Space), ‖orb q x‖ ≤ E * omg x
    refine ((omg_lp.integrable_sq.mul_prod omg_lp.integrable_sq).const_mul (A * B * C * E)).mono' m (ae_of_all _ fun z => ?_)
    --> z : Space × Space
    --> ⊢ ‖uncurry (fun x a => den u v x * (↑(Kn 2 a x) * den p q a)) z‖ ≤ A * B * C * E * (omg z.1 ^ 2 * omg z.2 ^ 2)
    refine (norm_mul_le_of_le (norm_mul_le_of_le (a _) (b _)) (norm_mul_le_of_le (Kn_le (by simp) _ _) (norm_mul_le_of_le (c _) (d _)))).trans_eq ?_
    --> ⊢ A * (wt z.1 * omg z.1) * (B * omg z.1) * ((wt z.2)⁻¹ * (wt z.1)⁻¹ * (C * (wt z.2 * omg z.2) * (E * omg z.2))) = …
    have := wt_pos z.1; have := wt_pos z.2; /-> this✝ : 0 < wt z.1;  this : 0 < wt z.2 -/ field_simp
lemma lE_spec {n u v p q : ℕ} (hn : n = 0 ∨ n = 2) (h : ms u + ms v + ms p + ms q = 128) : Rep (lE n u v p q) (EE n u v p q) := by
  have k : ∀ u v p q, ms u + ms v + ms p + ms q = 128 → ∀ x, x = look (sing (u / 2) * sing (v / 2)) u v n p q 0 0 0 → x ≠ 0 → Ball (EE n u v p q) (mid x) (mag x) ∧ Adm n p q := by
    rintro u v p q h x rfl ne
    --> h✝ : ms u✝ + ms v✝ + ms p✝ + ms q✝ = 128;  ne : look (sing (u / 2) * sing (v / 2)) u v n p q 0 0 0 ≠ 0
    --> ⊢ Ball (EE n u v p q) (mid (look (sing (u / 2) * sing (v / 2)) u v n p q 0 0 0)) (mag (look (sing (u / 2) * sing (v / 2)) u v n p q 0 0 0)) ∧ Adm n p q
    have : sing (u / 2) * sing (v / 2) < 2 := by unfold sing; /-> ⊢ ((if 5 ≤ u / 2 % 16 ∧ u / 2 % 16 ≤ 10 then 1 else 0) * if 5 ≤ v / 2 % 16 ∧ v / 2 % 16 ≤ 10 then 1 else 0) < 2 -/ split_ifs <;> simp
    generalize sing (u / 2) * sing (v / 2) = kd at *
    --> kd : ℕ;  ne : look kd u v n p q 0 0 0 ≠ 0;  this : kd < 2
    --> ⊢ Ball (EE n u v p q) (mid (look kd u v n p q 0 0 0)) (mag (look kd u v n p q 0 0 0)) ∧ Adm n p q
    have a : kd ≠ 3 := by omega
    have b : kd ≠ 2 := by omega
    simpa [GI, EE, a, b] using look_spec (by omega) hn (by simp) (by simp [a, b, mi]; omega) ne
  simp only [lE]; split_ifs with c <;> intro ne
  --> c : look (sing (u / 2) * sing (v / 2)) u v n p q 0 0 0 = 0
  --> ne : look (sing (p / 2) * sing (q / 2)) p q n u v 0 0 0 ≠ 0
  --> ⊢ Ball (EE n u v p q) (mid (look (sing (p / 2) * sing (q / 2)) p q n u v 0 0 0)) (mag (look (sing (p / 2) * sing (q / 2)) p q n u v 0 0 0))
  · have := k p q u v (by omega) _ rfl ne; rw [← EE_symm this.2]; /-> this : Ball (EE n p q u v) (mid (look (sing (p / 2) * sing (q / 2)) p q n u v 0 0 0)) (mag (look (sing (p / 2) * sing (q / 2)) p q n u v 0 0 0)) ∧ Adm n u v  ⊢ Ball (EE n p q u v) … … -/ exact this.1
  --> c : ¬look (sing (u / 2) * sing (v / 2)) u v n p q 0 0 0 = 0
  --> ne : look (sing (u / 2) * sing (v / 2)) u v n p q 0 0 0 ≠ 0
  --> ⊢ Ball (EE n u v p q) (mid (look (sing (u / 2) * sing (v / 2)) u v n p q 0 0 0)) (mag (look (sing (u / 2) * sing (v / 2)) u v n p q 0 0 0))
  · exact (k u v p q h _ rfl ne).1
lemma E2_zero {u v p q : ℕ} (n k : ℕ) (h : ms u + ms v + ms p + ms q ≠ 128) : ∫ x, den u v x * ∫ y, Kn n y x * Kn k y x * den p q y = 0 :=
  ((den_cov u v).mul (n := mi p + mi q) fun θ x => by rw [← int_iso (rot θ), ← integral_const_mul]; simp only [Kn_iso, den_cov p q θ, mul_left_comm]).zero (by unfold mi; /-> ⊢ ↑(ms u) - 32 + (↑(ms v) - 32) + (↑(ms p) - 32 + (↑(ms q) - 32)) ≠ 0 -/ omega)
lemma EE_zero {u v p q : ℕ} (n : ℕ) (h : ms u + ms v + ms p + ms q ≠ 128) : EE n u v p q = 0 := by simpa [Kn_one, EE, Pot] using E2_zero n 1 h
lemma EE_one (u v p q : ℕ) : EE 1 u v p q = SS u v * SS p q := by simp [EE, Pot, Kn_one, SS, integral_mul_const]
def En4 (f : ℕ → ℝ) (c : ℝ) (F : F4) : Prop := Integrable F → Encl f (c * ∫ x, F x)
lemma En4.perm {f : ℕ → ℝ} {c : ℝ} {F G : F4} (h : En4 f c F) (σ : Fin 4 → Fin 4) (b : Bijective σ) (e : ∀ x : X4, G (x ∘ σ) = F x) : En4 f c G := fun i => by
  --> ⊢ Encl f (↑c * ∫ (x : X4), G x)
  obtain ⟨q, m, r⟩ := perm_mp b
  --> q : X4 ≃ᵐ X4;  m : MeasurePreserving (⇑q) volume volume;  r : ∀ (x : Fin 4 → Space), x ∘ σ = q x
  rw [← int_pm b]; simp only [e]; /-> ⊢ Encl f (↑c * ∫ (x : X4), F x) -/ exact h ((m.integrable_comp_of_integrable i).congr (ae_of_all _ fun x => by simp [← r, e]))
section
variable (c : ℝ) {n k : ℕ} (a0 b0 a1 b1 a2 b2 a3 b3 : ℕ)
def I4 (n k : ℕ) (i j i' j' : Fin 4) : F4 := fun x => Kn n (x i) (x j) * Kn k (x i') (x j') * T4 (den a0 b0) (den a1 b1) (den a2 b2) (den a3 b3) x
lemma par_int (i : Integrable (I4 a0 b0 a1 b1 a2 b2 a3 b3 n k 1 0 1 0)) : ∫ x, I4 a0 b0 a1 b1 a2 b2 a3 b3 n k 1 0 1 0 x =
    (∫ x, den a0 b0 x * ∫ y, Kn n y x * Kn k y x * den a1 b1 y) * (SS a2 b2 * SS a3 b3) := by
  rw [fub4 i]; trans ∫ x, ∫ y, ∫ z, ∫ w, den a0 b0 x * (Kn n y x * Kn k y x * den a1 b1 y) * (den a2 b2 z * den a3 b3 w)
  --> ⊢ ∫ (a : Space) (b : Space) (c : Space) (d : Space), I4 a0 b0 a1 b1 a2 b2 a3 b3 n k 1 0 1 0 ![a, b, c, d] = ∫ (x : Space) (y : Space) (z : Space) (w : Space), den a0 b0 x * (↑(Kn n y x) * ↑(Kn k y x) * den a1 b1 y) * (den a2 b2 z * den a3 b3 w)
  · congr! 8; simp [I4, T4]; /-> x✝³ x✝² x✝¹ x✝ : Space  ⊢ ↑(Kn n x✝² x✝³) * ↑(Kn k x✝² x✝³) * (den a0 b0 x✝³ * den a1 b1 x✝² * den a2 b2 x✝¹ * den a3 b3 x✝) = den a0 b0 x✝³ * (↑(Kn n x✝² x✝³) * ↑(Kn k x✝² x✝³) * den a1 b1 x✝²) * (den a2 b2 x✝¹ * den a3 b3 x✝) -/ ring
  --> ⊢ ∫ (x : Space) (y : Space) (z : Space) (w : Space), den a0 b0 x * (↑(Kn n y x) * ↑(Kn k y x) * den a1 b1 y) * (den a2 b2 z * den a3 b3 w) = …
  · simp only [integral_const_mul, integral_mul_const, SS]
lemma par_spec (hn : n ≤ 2) (hk : k ≤ 2) : En4 (fun md => par md c (n + k) a0 b0 a1 b1 a2 b2 a3 b3) c (I4 a0 b0 a1 b1 a2 b2 a3 b3 n k 1 0 1 0) := fun i => by
  --> ⊢ Encl (fun md => par md c (n + k) a0 b0 a1 b1 a2 b2 a3 b3) (↑c * ∫ (x : X4), I4 a0 b0 a1 b1 a2 b2 a3 b3 n k 1 0 1 0 x)
  rw [par_int _ _ _ _ _ _ _ _ i]
  --> ⊢ Encl … (↑c * ((∫ (x : Space), den a0 b0 x * ∫ (y : Space), ↑(Kn n y x) * ↑(Kn k y x) * den a1 b1 y) * (SS a2 b2 * SS a3 b3)))
  have K : 1 ≤ n + k → ∫ x, den a0 b0 x * ∫ y, Kn n y x * Kn k y x * den a1 b1 y = EE (n + k - 1) a0 b0 a1 b1 := fun h => by
    --> h : 1 ≤ n + k  ⊢ ∫ (x : Space), … = EE (n + k - 1) a0 b0 a1 b1
    unfold EE; congr! 3 with x; refine integral_congr_ae ((ae_good x).mono fun y hy => ?_)
    --> x y : Space;  hy : good x y
    --> ⊢ (fun y => ↑(Kn n y x) * ↑(Kn k y x) * den a1 b1 y) y = (fun x_1 => ↑(Kn (n + k - 1) x_1 x) * den a1 b1 x_1) y
    have := (hy.pos (a := x) (by simp)).ne'
    --> this : ‖y - x‖ ≠ 0
    simp only []; congr 1; norm_cast; /-> ⊢ Kn n y x * Kn k y x = Kn (n + k - 1) y x -/ interval_cases n <;> interval_cases k <;> simp [Kn, ri, -norm_eq_zero, this, sq] at h ⊢
  refine .guard (by rintro (h | h | h); simp [zS_zero h]; simp [zS_zero h]; simp [E2_zero n k h]) fun h => ?_
  --> h : ¬(zS a2 b2 = 1 ∨ zS a3 b3 = 1 ∨ ms a0 + ms b0 + ms a1 + ms b1 ≠ 128)  ⊢ (long)
  simp only [not_or, not_not] at h
  --> h : ¬zS a2 b2 = 1 ∧ ¬zS a3 b3 = 1 ∧ ms a0 + ms b0 + ms a1 + ms b1 = 128  ⊢ (long)
  have s2 := lS_of h.1; have s3 := lS_of h.2.1
  --> s2 : Rep (lS a2 b2) (SS a2 b2);  s3 : Rep (lS a3 b3) (SS a3 b3)  ⊢ (long)
  refine .ite (fun e => ?_) fun _ => .ite (fun e => ?_) fun _ => .ite (fun e => ?_) fun _ => .miss _ <;> rw [K (by omega)]
  --> e : n + k = 2
  --> ⊢ Encl (fun md => if zS a0 b0 = 1 ∨ zS a1 b1 = 1 then 0 else p4 md c (lS a0 b0) (lS a1 b1) (lS a2 b2) (lS a3 b3)) (↑c * (EE (n + k - 1) a0 b0 a1 b1 * (SS a2 b2 * SS a3 b3)))
  · rw [e, EE_one]; /-> ⊢ Encl … (↑c * (SS a0 b0 * SS a1 b1 * (SS a2 b2 * SS a3 b3))) -/ exact .guard (by rintro (h | h) <;> simp [zS_zero h]) fun h => (p4_spec c (lS_of (not_or.1 h).1) (lS_of (not_or.1 h).2) s2 s3).eq (by ring)
  --> x✝ : ¬n + k = 2;  e : n + k = 1 ∨ n + k = 3
  --> ⊢ Encl (fun md => p4 md c (lE (n + k - 1) a0 b0 a1 b1) 1 (lS a2 b2) (lS a3 b3)) (↑c * (EE (n + k - 1) a0 b0 a1 b1 * (SS a2 b2 * SS a3 b3)))
  · exact (p4_spec c (lE_spec (by omega) h.2.2) .one s2 s3).eq (by ring)
  --> x✝¹ : ¬n + k = 2;  x✝ : ¬(n + k = 1 ∨ n + k = 3);  e : n + k = 4 ∧ wop a0 0 = a0 ∧ wop a1 0 = a1
  --> ⊢ (long)
  · have s : ∀ (w : ℝ) (o p : ℕ), Encl (fun md => if zS (wop a0 o) b0 = 1 ∨ zS (wop a1 p) b1 = 1 then 0 else p4 md (c * w) (lS (wop a0 o) b0) (lS (wop a1 p) b1) (lS a2 b2) (lS a3 b3))
        ((c * w : ℝ) * (SS (wop a0 o) b0 * SS (wop a1 p) b1 * SS a2 b2 * SS a3 b3)) := fun w o p =>
      .guard (by rintro (h | h) <;> simp [zS_zero h]) fun h => p4_spec _ (lS_of (not_or.1 h).1) (lS_of (not_or.1 h).2) s2 s3
    refine (((((s 1 2 0).add (s 1 0 2)).add (s (-2) 1 1)).add (s (-1) 3 (4 - (a0 + a1) % 2))).add (s (-1) 4 (3 + (a0 + a1) % 2))).eq ?_
    have : EE 3 a0 b0 a1 b1 = ∫ x, ∫ y, ∑ i : Fin 5, ![1, 1, -2, -1, -1] i * den (wop a0 (![2, 0, 1, 3, 4] i)) b0 x * den (wop a1 (![0, 2, 1, 4 - (a0 + a1) % 2, 3 + (a0 + a1) % 2] i)) b1 y := by
      simp only [EE, Pot, ← integral_const_mul]; congr 1; funext x; congr 1; funext y
      --> x y : Space  ⊢ den a0 b0 x * (↑(Kn 3 y x) * den a1 b1 y) = …
      have := orb_r2 a0 a1 x y; rw [e.2.1, e.2.2] at this
      --> this : ↑‖x - y‖ ^ 2 * (orb a0 x * orb a1 y) = orb (wop a0 2) x * orb a1 y + orb a0 x * orb (wop a1 2) y - 2 * (orb (wop a0 1) x * orb (wop a1 1) y) - orb (wop a0 3) x * orb (wop a1 (4 - (a0 + a1) % 2)) y - orb (wop a0 4) x * orb (wop a1 (3 + (a0 + a1) % 2)) y
      simp [Fin.sum_univ_five, Kn, den, e.2, norm_sub_rev y x]; /-> ⊢ orb a0 x * orb b0 x * (↑‖x - y‖ ^ 2 * (orb a1 y * orb b1 y)) = orb (wop a0 2) x * orb b0 x * (orb a1 y * orb b1 y) + orb a0 x * orb b0 x * (orb (wop a1 2) y * orb b1 y) + -(2 * (orb (wop a0 1) x * orb b0 x) * (orb (wop a1 1) y * orb b1 y)) + -(orb (wop a0 3) x * orb b0 x * (orb (wop a1 (4 - (a0 + a1) % 2)) y * orb b1 y)) + -(orb (wop a0 4) x * orb b0 x * (orb (wop a1 (3 + (a0 + a1) % 2)) y * orb b1 y)) -/ linear_combination orb b0 x * orb b1 y * this
    simp only [integral_finset_sum _ fun _ _ => (den_int _ _).const_mul _, integral_const_mul] at this
    --> this : EE 3 a0 b0 a1 b1 = ∫ (x : Space), ∑ x_1, ![1, 1, -2, -1, -1] x_1 * den (wop a0 (![2, 0, 1, 3, 4] x_1)) b0 x * ∫ (a : Space), den (wop a1 (… x_1)) b1 a
    --> ⊢ (long)
    rw [integral_finset_sum _ fun _ _ => ((den_int _ _).const_mul _).mul_const _] at this
    --> this : EE 3 a0 b0 a1 b1 = ∑ i, ∫ (a : Space), ![1, 1, -2, -1, -1] i * den (wop a0 (![2, 0, 1, 3, 4] i)) b0 a * ∫ (a : Space), den (wop a1 (… i)) b1 a
    --> ⊢ (long)
    simp only [integral_mul_const, integral_const_mul] at this
    --> this : EE 3 a0 b0 a1 b1 = ∑ x, (![1, 1, -2, -1, -1] x * ∫ (a : Space), den (wop a0 (![2, 0, 1, 3, 4] x)) b0 a) * ∫ (a : Space), den (wop a1 (… x)) b1 a
    --> ⊢ (long)
    rw [e.1, this]; simp [Fin.sum_univ_five, SS]; ring
lemma chain_spec (hn : n = 0 ∨ n = 2) (hk : k ≤ 2) : En4 (fun md => Numerics.chain md c n k a0 b0 a1 b1 a2 b2 a3 b3) c (I4 a0 b0 a1 b1 a2 b2 a3 b3 n k 1 0 2 0) := fun i => by
  --> ⊢ Encl (fun md => chain md c n k a0 b0 a1 b1 a2 b2 a3 b3) (↑c * ∫ (x : X4), I4 a0 b0 a1 b1 a2 b2 a3 b3 n k 1 0 2 0 x)
  refine .ite (fun e => (par_spec c a0 b0 a1 b1 a2 b2 a3 b3 (n := n) (k := 1) (by omega) (by simp)).perm id bijective_id (by simp [I4, e, Kn_one]) i) fun e => ?_
  --> e : ¬k = 1
  --> ⊢ Encl (fun md => if zS a3 b3 = 1 ∨ ms a0 + ms b0 + ms a1 + ms b1 + ms a2 + ms b2 ≠ 192 then 0 else p4 md c (look 2 a0 b0 n a1 b1 k a2 b2) 1 1 (lS a3 b3)) …
  have : ∫ x, I4 a0 b0 a1 b1 a2 b2 a3 b3 n k 1 0 2 0 x = GI 2 a0 b0 n a1 b1 k a2 b2 * SS a3 b3 := by
    rw [fub4 i]; trans ∫ x, ∫ y, ∫ z, ∫ w, den a0 b0 x * (Kn n y x * den a1 b1 y * (Kn k z x * den a2 b2 z)) * den a3 b3 w
    --> ⊢ ∫ (a : Space) (b : Space) (c : Space) (d : Space), I4 a0 b0 a1 b1 a2 b2 a3 b3 n k 1 0 2 0 ![a, b, c, d] = ∫ (x : Space) (y : Space) (z : Space) (w : Space), den a0 b0 x * (↑(Kn n y x) * den a1 b1 y * (↑(Kn k z x) * den a2 b2 z)) * den a3 b3 w
    · congr! 8; simp [I4, T4]; /-> x✝³ x✝² x✝¹ x✝ : Space  ⊢ ↑(Kn n x✝² x✝³) * ↑(Kn k x✝¹ x✝³) * (den a0 b0 x✝³ * den a1 b1 x✝² * den a2 b2 x✝¹ * den a3 b3 x✝) = den a0 b0 x✝³ * (↑(Kn n x✝² x✝³) * den a1 b1 x✝² * (↑(Kn k x✝¹ x✝³) * den a2 b2 x✝¹)) * den a3 b3 x✝ -/ ring
    --> ⊢ ∫ (x : Space) (y : Space) (z : Space) (w : Space), den a0 b0 x * (↑(Kn n y x) * den a1 b1 y * (↑(Kn k z x) * den a2 b2 z)) * den a3 b3 w = …
    · simp only [integral_const_mul, integral_mul_const]; /-> ⊢ (∫ (a : Space), den a0 b0 a * ((∫ (a_1 : Space), ↑(Kn n a_1 a) * den a1 b1 a_1) * ∫ (a_1 : Space), ↑(Kn k a_1 a) * den a2 b2 a_1)) * ∫ (a : Space), den a3 b3 a = … -/ rfl
  rw [this]
  --> ⊢ Encl … (↑c * (GI 2 a0 b0 n a1 b1 k a2 b2 * SS a3 b3))
  refine .guard ?_ fun h => (p4_spec c (fun ne => (look_spec (by simp) hn (by omega) (by simp [mi]; omega) ne).1) .one .one (lS_of (not_or.1 h).1)).eq (by ring)
  --> ⊢ … → ↑c * … = 0
  rintro (h | h); /-> h : zS a3 b3 = 1 -/ simp [zS_zero h]
  --> h : ms a0 + ms b0 + ms a1 + ms b1 + ms a2 + ms b2 ≠ 192
  simp [GI, ((den_cov a0 b0).mul (((den_cov a1 b1).pot n).mul ((den_cov a2 b2).pot k))).zero (by unfold mi; /-> ⊢ ↑(ms a0) - 32 + (↑(ms b0) - 32) + (↑(ms a1) - 32 + (↑(ms b1) - 32) + (↑(ms a2) - 32 + (↑(ms b2) - 32))) ≠ 0 -/ omega)]
lemma apart_spec (hn : n = 0 ∨ n = 2) (hk : k ≤ 2) : En4 (fun md => apart md c n k a0 b0 a1 b1 a2 b2 a3 b3) c (I4 a0 b0 a1 b1 a2 b2 a3 b3 n k 1 0 3 2) := fun i => by
  --> ⊢ Encl (fun md => apart md c n k a0 b0 a1 b1 a2 b2 a3 b3) (↑c * ∫ (x : X4), I4 a0 b0 a1 b1 a2 b2 a3 b3 n k 1 0 3 2 x)
  refine .ite (fun e => (par_spec c a0 b0 a1 b1 a2 b2 a3 b3 (n := n) (k := 1) (by omega) (by simp)).perm id bijective_id (by simp [I4, e, Kn_one]) i) fun e => ?_
  --> e : ¬k = 1
  --> ⊢ Encl (fun md => if ms a0 + ms b0 + ms a1 + ms b1 ≠ 128 ∨ ms a2 + ms b2 + ms a3 + ms b3 ≠ 128 then 0 else p4 md c (lE n a0 b0 a1 b1) (lE k a2 b2 a3 b3) 1 1) …
  have : ∫ x, I4 a0 b0 a1 b1 a2 b2 a3 b3 n k 1 0 3 2 x = EE n a0 b0 a1 b1 * EE k a2 b2 a3 b3 := by
    rw [fub4 i]; trans ∫ x, ∫ y, ∫ z, ∫ w, den a0 b0 x * (Kn n y x * den a1 b1 y) * (den a2 b2 z * (Kn k w z * den a3 b3 w))
    --> ⊢ ∫ (a : Space) (b : Space) (c : Space) (d : Space), I4 a0 b0 a1 b1 a2 b2 a3 b3 n k 1 0 3 2 ![a, b, c, d] = ∫ (x : Space) (y : Space) (z : Space) (w : Space), den a0 b0 x * (↑(Kn n y x) * den a1 b1 y) * (den a2 b2 z * (↑(Kn k w z) * den a3 b3 w))
    · congr! 8; simp [I4, T4]; /-> x✝³ x✝² x✝¹ x✝ : Space  ⊢ ↑(Kn n x✝² x✝³) * ↑(Kn k x✝ x✝¹) * (den a0 b0 x✝³ * den a1 b1 x✝² * den a2 b2 x✝¹ * den a3 b3 x✝) = den a0 b0 x✝³ * (↑(Kn n x✝² x✝³) * den a1 b1 x✝²) * (den a2 b2 x✝¹ * (↑(Kn k x✝ x✝¹) * den a3 b3 x✝)) -/ ring
    --> ⊢ ∫ (x : Space) (y : Space) (z : Space) (w : Space), den a0 b0 x * (↑(Kn n y x) * den a1 b1 y) * (den a2 b2 z * (↑(Kn k w z) * den a3 b3 w)) = EE n a0 b0 a1 b1 * EE k a2 b2 a3 b3
    · simp only [integral_const_mul, integral_mul_const]; /-> ⊢ (∫ (a : Space), den a0 b0 a * ∫ (a_1 : Space), ↑(Kn n a_1 a) * den a1 b1 a_1) * ∫ (a : Space), den a2 b2 a * ∫ (a_1 : Space), ↑(Kn k a_1 a) * den a3 b3 a_1 = EE n a0 b0 a1 b1 * EE k a2 b2 a3 b3 -/ rfl
  rw [this]
  --> ⊢ Encl … (↑c * (EE n a0 b0 a1 b1 * EE k a2 b2 a3 b3))
  exact .guard (by rintro (h | h) <;> simp [EE_zero _ h]) fun h => (p4_spec c (lE_spec hn (by omega)) (lE_spec (by omega) (by omega)) .one .one).eq (by ring)
end
def term (n p q r s : ℕ) : F4 := fun x => Kn n (x 0) (x 1) * T4 (orb p) (orb q) (orb r) (orb s) x
lemma leaf_spec (c : ℝ) {n k : ℕ} (hn : n ≤ 2) (hk : k ≤ 2) (a : ℕ → ℕ) (b0 b1 b2 b3 : ℕ) {u : Fin 4 → Fin 4} (hu : Bijective u) :
    En4 (fun md => leaf md c n k (u 0) (u 1) (u 2) (a (u 0)) b0 (a (u 1)) b1 (a (u 2)) b2 (a (u 3)) b3) c fun x => term n (a 0) (a 1) (a 2) (a 3) x * term k b0 b1 b2 b3 (x ∘ u) := by
  let e := Equiv.ofBijective u hu
  have eu : ∀ i, e.symm (u i) = i := e.symm_apply_apply
  refine En4.perm (F := I4 (a (u 0)) b0 (a (u 1)) b1 (a (u 2)) b2 (a (u 3)) b3 n k (e.symm 0) (e.symm 1) 0 1) ?_ e.symm e.symm.bijective fun x => by
    --> x : X4
    --> ⊢ term n (a 0) (a 1) (a 2) (a 3) (x ∘ ⇑e.symm) * term k b0 b1 b2 b3 ((x ∘ ⇑e.symm) ∘ u) = I4 (a ↑(u 0)) b0 (a ↑(u 1)) b1 (a ↑(u 2)) b2 (a ↑(u 3)) b3 n k (e.symm 0) (e.symm 1) 0 1 x
    have := hu.prod_comp fun i => orb (a i) (x (e.symm i))
    --> this : ∏ i, orb (a ↑(u i)) (x (e.symm (u i))) = ∏ i, orb (a ↑i) (x (e.symm i))
    simp only [Fin.prod_univ_four, eu] at this
    --> this : orb (a ↑(u 0)) (x 0) * orb (a ↑(u 1)) (x 1) * orb (a ↑(u 2)) (x 2) * orb (a ↑(u 3)) (x 3) = orb (a ↑0) (x (e.symm 0)) * orb (a ↑1) (x (e.symm 1)) * orb (a ↑2) (x (e.symm 2)) * orb (a ↑3) (x (e.symm 3))
    simp [term, T4, I4, eu, den] at this ⊢; rw [← this]; /-> this : … = orb (a 0) (x (e.symm 0)) * orb (a 1) (x (e.symm 1)) * orb (a 2) (x (e.symm 2)) * orb (a 3) (x (e.symm 3))  ⊢ (long) -/ ring
  --> ⊢ En4 … c (I4 (a ↑(u 0)) b0 (a ↑(u 1)) b1 (a ↑(u 2)) b2 (a ↑(u 3)) b3 n k (e.symm 0) (e.symm 1) 0 1)
  have K : ∀ i j : Fin 4, i ≠ j → (u i).1 < 2 → (u j).1 < 2 → ∀ x : X4, Kn n (x (e.symm 0)) (x (e.symm 1)) = Kn n (x i) (x j) := fun i j ne a b x => by
    --> i j : Fin 4;  ne : i ≠ j;  a : ↑(u i) < 2;  b : ↑(u j) < 2;  x : X4
    --> ⊢ Kn n (x (e.symm 0)) (x (e.symm 1)) = Kn n (x i) (x j)
    have := hu.1.ne ne
    --> this : u i ≠ u j
    rw [← eu i, ← eu j]
    --> ⊢ Kn n (x (e.symm 0)) (x (e.symm 1)) = Kn n (x (e.symm (u i))) (x (e.symm (u j)))
    rcases (by omega : (u i = 0 ∧ u j = 1) ∨ (u i = 1 ∧ u j = 0)) with h | h <;> rw [h.1, h.2]; /-> h : u i = 1 ∧ u j = 0  ⊢ Kn n (x (e.symm 0)) (x (e.symm 1)) = Kn n (x (e.symm 1)) (x (e.symm 0)) -/ exact Kn_comm _ _ _
  have ne : u 0 ≠ u 1 ∧ u 0 ≠ u 2 ∧ u 0 ≠ u 3 ∧ u 1 ≠ u 2 ∧ u 1 ≠ u 3 ∧ u 2 ≠ u 3 := by simp [hu.1.eq_iff]
  unfold leaf; split_ifs with h h0 h2 h1 h2
  --> h : n = 1 ∨ ↑(u 0) < 2 ∧ ↑(u 1) < 2
  --> ⊢ En4 (fun md => par md c (n + k) (a ↑(u 0)) b0 (a ↑(u 1)) b1 (a ↑(u 2)) b2 (a ↑(u 3)) b3) c …
  · refine (par_spec c _ _ _ _ _ _ _ _ hn hk).perm id bijective_id fun x => ?_
    --> x : X4
    --> ⊢ I4 (a ↑(u 0)) b0 (a ↑(u 1)) b1 (a ↑(u 2)) b2 (a ↑(u 3)) b3 n k (e.symm 0) (e.symm 1) 0 1 (x ∘ id) = I4 (a ↑(u 0)) b0 (a ↑(u 1)) b1 (a ↑(u 2)) b2 (a ↑(u 3)) b3 n k 1 0 1 0 x
    rcases h with h | h; simp [I4, h, Kn_one, Kn_comm k (x 0)]; /-> h : ↑(u 0) < 2 ∧ ↑(u 1) < 2 -/ simp [I4, K 1 0 (by decide) h.2 h.1, Kn_comm k (x 0)]
  --> h : ¬(n = 1 ∨ ↑(u 0) < 2 ∧ ↑(u 1) < 2);  h0 : ↑(u 0) < 2;  h2 : ↑(u 2) < 2
  --> ⊢ En4 (fun md => chain md c n k (a ↑(u 0)) b0 (a ↑(u 2)) b2 (a ↑(u 1)) b1 (a ↑(u 3)) b3) c …
  · refine (chain_spec c _ _ _ _ _ _ _ _ (by omega) hk).perm ![0, 2, 1, 3] (by decide) fun x => ?_
    --> x : X4
    --> ⊢ I4 (a ↑(u 0)) b0 (a ↑(u 1)) b1 (a ↑(u 2)) b2 (a ↑(u 3)) b3 n k (e.symm 0) (e.symm 1) 0 1 (x ∘ ![0, 2, 1, 3]) = I4 (a ↑(u 0)) b0 (a ↑(u 2)) b2 (a ↑(u 1)) b1 (a ↑(u 3)) b3 n k 1 0 2 0 x
    rw [I4, K 2 0 (by decide) h2 h0, Kn_comm k]; simp [I4, T4, -mul_eq_mul_left_iff]; /-> ⊢ ↑(Kn n (x 1) (x 0)) * ↑(Kn k (x 2) (x 0)) * (den (a ↑(u 0)) b0 (x 0) * den (a ↑(u 1)) b1 (x 2) * den (a ↑(u 2)) b2 (x 1) * den (a ↑(u 3)) b3 (x 3)) = ↑(Kn n (x 1) (x 0)) * ↑(Kn k (x 2) (x 0)) * (den (a ↑(u 0)) b0 (x 0) * den (a ↑(u 2)) b2 (x 1) * den (a ↑(u 1)) b1 (x 2) * den (a ↑(u 3)) b3 (x 3)) -/ ring
  --> h : ¬(n = 1 ∨ ↑(u 0) < 2 ∧ ↑(u 1) < 2);  h0 : ↑(u 0) < 2;  h2 : ¬↑(u 2) < 2
  --> ⊢ En4 (fun md => chain md c n k (a ↑(u 0)) b0 (a ↑(u 3)) b3 (a ↑(u 1)) b1 (a ↑(u 2)) b2) c …
  · refine (chain_spec c _ _ _ _ _ _ _ _ (by omega) hk).perm ![0, 2, 3, 1] (by decide) fun x => ?_
    --> x : X4
    --> ⊢ I4 (a ↑(u 0)) b0 (a ↑(u 1)) b1 (a ↑(u 2)) b2 (a ↑(u 3)) b3 n k (e.symm 0) (e.symm 1) 0 1 (x ∘ ![0, 2, 3, 1]) = I4 (a ↑(u 0)) b0 (a ↑(u 3)) b3 (a ↑(u 1)) b1 (a ↑(u 2)) b2 n k 1 0 2 0 x
    rw [I4, K 3 0 (by decide) (by omega) h0, Kn_comm k]; simp [I4, T4, -mul_eq_mul_left_iff]; /-> ⊢ ↑(Kn n (x 1) (x 0)) * ↑(Kn k (x 2) (x 0)) * (den (a ↑(u 0)) b0 (x 0) * den (a ↑(u 1)) b1 (x 2) * den (a ↑(u 2)) b2 (x 3) * den (a ↑(u 3)) b3 (x 1)) = ↑(Kn n (x 1) (x 0)) * ↑(Kn k (x 2) (x 0)) * (den (a ↑(u 0)) b0 (x 0) * den (a ↑(u 3)) b3 (x 1) * den (a ↑(u 1)) b1 (x 2) * den (a ↑(u 2)) b2 (x 3)) -/ ring
  --> h : ¬(n = 1 ∨ ↑(u 0) < 2 ∧ ↑(u 1) < 2);  h0 : ¬↑(u 0) < 2;  h1 : ↑(u 1) < 2;  h2 : ↑(u 2) < 2
  --> ⊢ En4 (fun md => chain md c n k (a ↑(u 1)) b1 (a ↑(u 2)) b2 (a ↑(u 0)) b0 (a ↑(u 3)) b3) c …
  · refine (chain_spec c _ _ _ _ _ _ _ _ (by omega) hk).perm ![2, 0, 1, 3] (by decide) fun x => ?_
    --> x : X4
    --> ⊢ I4 (a ↑(u 0)) b0 (a ↑(u 1)) b1 (a ↑(u 2)) b2 (a ↑(u 3)) b3 n k (e.symm 0) (e.symm 1) 0 1 (x ∘ ![2, 0, 1, 3]) = I4 (a ↑(u 1)) b1 (a ↑(u 2)) b2 (a ↑(u 0)) b0 (a ↑(u 3)) b3 n k 1 0 2 0 x
    rw [I4, K 2 1 (by decide) h2 h1]; simp [I4, T4, -mul_eq_mul_left_iff]; /-> ⊢ ↑(Kn n (x 1) (x 0)) * ↑(Kn k (x 2) (x 0)) * (den (a ↑(u 0)) b0 (x 2) * den (a ↑(u 1)) b1 (x 0) * den (a ↑(u 2)) b2 (x 1) * den (a ↑(u 3)) b3 (x 3)) = ↑(Kn n (x 1) (x 0)) * ↑(Kn k (x 2) (x 0)) * (den (a ↑(u 1)) b1 (x 0) * den (a ↑(u 2)) b2 (x 1) * den (a ↑(u 0)) b0 (x 2) * den (a ↑(u 3)) b3 (x 3)) -/ ring
  --> h : ¬(n = 1 ∨ ↑(u 0) < 2 ∧ ↑(u 1) < 2);  h0 : ¬↑(u 0) < 2;  h1 : ↑(u 1) < 2;  h2 : ¬↑(u 2) < 2
  --> ⊢ En4 (fun md => chain md c n k (a ↑(u 1)) b1 (a ↑(u 3)) b3 (a ↑(u 0)) b0 (a ↑(u 2)) b2) c …
  · refine (chain_spec c _ _ _ _ _ _ _ _ (by omega) hk).perm ![2, 0, 3, 1] (by decide) fun x => ?_
    --> x : X4
    --> ⊢ I4 (a ↑(u 0)) b0 (a ↑(u 1)) b1 (a ↑(u 2)) b2 (a ↑(u 3)) b3 n k (e.symm 0) (e.symm 1) 0 1 (x ∘ ![2, 0, 3, 1]) = I4 (a ↑(u 1)) b1 (a ↑(u 3)) b3 (a ↑(u 0)) b0 (a ↑(u 2)) b2 n k 1 0 2 0 x
    rw [I4, K 3 1 (by decide) (by omega) h1]; simp [I4, T4, -mul_eq_mul_left_iff]; /-> ⊢ ↑(Kn n (x 1) (x 0)) * ↑(Kn k (x 2) (x 0)) * (den (a ↑(u 0)) b0 (x 2) * den (a ↑(u 1)) b1 (x 0) * den (a ↑(u 2)) b2 (x 3) * den (a ↑(u 3)) b3 (x 1)) = ↑(Kn n (x 1) (x 0)) * ↑(Kn k (x 2) (x 0)) * (den (a ↑(u 1)) b1 (x 0) * den (a ↑(u 3)) b3 (x 1) * den (a ↑(u 0)) b0 (x 2) * den (a ↑(u 2)) b2 (x 3)) -/ ring
  --> h : ¬(n = 1 ∨ ↑(u 0) < 2 ∧ ↑(u 1) < 2);  h0 : ¬↑(u 0) < 2;  h1 : ¬↑(u 1) < 2
  --> ⊢ En4 (fun md => apart md c n k (a ↑(u 2)) b2 (a ↑(u 3)) b3 (a ↑(u 0)) b0 (a ↑(u 1)) b1) c …
  · refine (apart_spec c _ _ _ _ _ _ _ _ (by omega) hk).perm ![2, 3, 0, 1] (by decide) fun x => ?_
    --> x : X4
    --> ⊢ I4 (a ↑(u 0)) b0 (a ↑(u 1)) b1 (a ↑(u 2)) b2 (a ↑(u 3)) b3 n k (e.symm 0) (e.symm 1) 0 1 (x ∘ ![2, 3, 0, 1]) = I4 (a ↑(u 2)) b2 (a ↑(u 3)) b3 (a ↑(u 0)) b0 (a ↑(u 1)) b1 n k 1 0 3 2 x
    rw [I4, K 3 2 (by decide) (by omega) (by omega), Kn_comm k]; simp [I4, T4, -mul_eq_mul_left_iff]; /-> ⊢ ↑(Kn n (x 1) (x 0)) * ↑(Kn k (x 3) (x 2)) * (den (a ↑(u 0)) b0 (x 2) * den (a ↑(u 1)) b1 (x 3) * den (a ↑(u 2)) b2 (x 0) * den (a ↑(u 3)) b3 (x 1)) = ↑(Kn n (x 1) (x 0)) * ↑(Kn k (x 3) (x 2)) * (den (a ↑(u 2)) b2 (x 0) * den (a ↑(u 3)) b3 (x 1) * den (a ↑(u 0)) b0 (x 2) * den (a ↑(u 1)) b1 (x 3)) -/ ring
def OKt (n p q : ℕ) : Prop := (n = 1 ∨ n = 2) ∨ (n = 0 ∧ (sing (p / 2) = 0 ∨ sing (q / 2) = 0))
lemma term_meas (n p q r s : ℕ) : Measurable (term n p q r s) := by have := orb_meas; unfold term T4 Kn ri; /-> this : ∀ (c : ℕ), Measurable (orb c)  ⊢ Measurable fun x => ↑(if n = 0 then ‖x 0 - x 1‖⁻¹ else ‖x 0 - x 1‖ ^ (n - 1)) * (orb p (x 0) * orb q (x 1) * orb r (x 2) * orb s (x 3)) -/ split_ifs <;> fun_prop
lemma term_bd {n : ℕ} (h : n = 1 ∨ n = 2) {p q r s : ℕ} {w : Fin 4 → Space → ℝ} (w0 : ∀ i x, 0 ≤ w i x) (b : ∀ i, ∃ C, 0 ≤ C ∧ ∀ x, ‖orb (![p, q, r, s] i) x‖ ≤ C * (wt x * w i x)) : term n p q r s ∈ Bd w := by
  choose C C0 b using b
  --> C : Fin (Nat.succ 0).succ.succ.succ → ℝ;  C0 : ∀ (i : Fin (Nat.succ 0).succ.succ.succ), 0 ≤ C i
  --> b : ∀ (i : Fin (Nat.succ 0).succ.succ.succ) (x : Space), ‖orb (![p, q, r, s] i) x‖ ≤ C i * (wt x * w i x)
  have b' := fun i x => (b i x).trans (mul_le_mul_of_nonneg_left (mul_le_of_le_one_left (w0 i x) (wt_le x)) (C0 i))
  --> b' : ∀ (i : Fin (Nat.succ 0).succ.succ.succ) (x : Space), ‖orb (![p, q, r, s] i) x‖ ≤ C i * w i x
  refine ⟨term_meas _ _ _ _ _, ∏ i, C i, fun x => (norm_mul_le_of_le (Kn_le h _ _) (norm_mul_le_of_le (norm_mul_le_of_le (norm_mul_le_of_le (b 0 _) (b 1 _)) (b' 2 _)) (b' 3 _))).trans_eq ?_⟩
  --> x : X4
  --> ⊢ (wt (x 0))⁻¹ * (wt (x 1))⁻¹ * (C 0 * (wt (x 0) * w 0 (x 0)) * (C 1 * (wt (x 1) * w 1 (x 1))) * (C 2 * w 2 (x 2)) * (C 3 * w 3 (x 3))) = (∏ i, C i) * ∏ i, w i (x i)
  have := wt_pos (x 0); have := wt_pos (x 1); simp only [Fin.prod_univ_four]; /-> this✝ : 0 < wt (x 0);  this : 0 < wt (x 1)  ⊢ … = C 0 * C 1 * C 2 * C 3 * (w 0 (x 0) * w 1 (x 1) * w 2 (x 2) * w 3 (x 3)) -/ field_simp
lemma term_nice {n : ℕ} (h : n = 1 ∨ n = 2) (p q r s : ℕ) : term n p q r s ∈ Nice := term_bd h (fun _ => omg_nn) fun _ => orb_bd _
lemma orb_reg' {c : ℕ} (h : sing (c / 2) = 0) : ∃ C, 0 ≤ C ∧ ∀ x, ‖orb c x‖ ≤ C * (wt x * wt x ^ 2) := by simpa only [← pow_succ'] using orb_reg c h 3 le_rfl
lemma term_l2 {n p q : ℕ} (h : OKt n p q) (r s : ℕ) : L2 (term n p q r s) := by
  rcases h with h | ⟨rfl, h | h⟩; /-> h : n = 1 ∨ n = 2 -/ exact Nice.l2 (term_nice h _ _ _ _)
  --> h : sing (p / 2) = 0  ⊢ L2 (term 0 p q r s)
  · convert Bd.vp (term_bd (n := 1) (p := p) (q := q) (r := r) (s := s) (w := ![fun x => wt x ^ 2, omg, omg, omg]) (by simp) (fun i x => by fin_cases i <;> simp [omg_nn, sq_nonneg])
      fun i => by fin_cases i; exacts [orb_reg' h, orb_bd _, orb_bd _, orb_bd _]) (fun i => by fin_cases i <;> simp [omg_lp, lp_wt2]) (i := 0) (j := 1) (by simp) rfl
    --> ⊢ term 0 p q r s = (mulR (Vp 0 1)) (term 1 p q r s)
    ext; /-> x✝ : X4  ⊢ term 0 p q r s x✝ = (mulR (Vp 0 1)) (term 1 p q r s) x✝ -/ simp [term, mulR_apply, Kn, Vp]
  --> h : sing (q / 2) = 0  ⊢ L2 (term 0 p q r s)
  · convert Bd.vp (term_bd (n := 1) (p := p) (q := q) (r := r) (s := s) (w := ![omg, fun x => wt x ^ 2, omg, omg]) (by simp) (fun i x => by fin_cases i <;> simp [omg_nn, sq_nonneg])
      fun i => by fin_cases i; exacts [orb_bd _, orb_reg' h, orb_bd _, orb_bd _]) (fun i => by fin_cases i <;> simp [omg_lp, lp_wt2]) (i := 1) (j := 0) (by simp) rfl
    --> ⊢ term 0 p q r s = (mulR (Vp 1 0)) (term 1 p q r s)
    ext x; /-> x : X4  ⊢ term 0 p q r s x = (mulR (Vp 1 0)) (term 1 p q r s) x -/ simp [term, mulR_apply, Kn, Vp, ri, norm_sub_rev (x 0)]
def e0 : ℕ := wop (eig 0) 0
def PA (i j : Fin 4) (f : F4) : F4 := Pj i (orb e0) (Pj j (orb e0) f)
lemma PA_term (k p q r s : ℕ) : PA 0 1 (term k p q r s) = EE k p (Numerics.flip e0) q (Numerics.flip e0) • term 1 e0 e0 r s := by
  ext x; rw [PA, Pj_two (by decide), Pi.smul_apply, smul_eq_mul, mul_comm (EE _ _ _ _ _)]
  --> x : X4
  --> ⊢ orb e0 (x 0) * orb e0 (x 1) * ∫ (y : Space) (z : Space), (starRingEnd ℂ) (orb e0 y) * (starRingEnd ℂ) (orb e0 z) * term k p q r s (update (update x 0 y) 1 z) = term 1 e0 e0 r s x * …
  simp only [EE, Pot, ← integral_const_mul]; congr! 4 with y z; simp [term, T4, Kn_one, den, orb_flip, Kn_comm k y]; /-> y z : Space  ⊢ orb e0 (x 0) * orb e0 (x 1) * (… * (↑(Kn k z y) * (orb p y * orb q z * orb r (x 2) * orb s (x 3)))) = orb e0 (x 0) * orb e0 (x 1) * orb r (x 2) * orb s (x 3) * (orb p y * (starRingEnd ℂ) (orb e0 y) * (↑(Kn k z y) * (orb q z * (starRingEnd ℂ) (orb e0 z)))) -/ ring
lemma proj_spec (c : ℝ) {n k : ℕ} (hn : n = 1 ∨ n = 2) (hk : k ≤ 2) (a : ℕ → ℕ) (b0 b1 b2 b3 : ℕ) {u : Fin 4 → Fin 4} (hu : Bijective u) (u0 : u 0 = 0) (u1 : u 1 = 1) :
    Encl (fun md => proj md c n k (a (u 0)) b0 (a (u 1)) b1 (a (u 2)) b2 (a (u 3)) b3) (c * ∫ x, term n (a 0) (a 1) (a 2) (a 3) x * PA 0 1 (term k b0 b1 b2 b3) (x ∘ u)) := by
  have e : ∀ x, term n (a (u 0)) (a (u 1)) (a (u 2)) (a (u 3)) x * term 1 e0 e0 b2 b3 x = I4 (a (u 0)) e0 (a (u 1)) e0 (a (u 2)) b2 (a (u 3)) b3 n 1 1 0 1 0 x := fun x => by
    --> x : X4
    --> ⊢ term n (a ↑(u 0)) (a ↑(u 1)) (a ↑(u 2)) (a ↑(u 3)) x * term 1 e0 e0 b2 b3 x = I4 (a ↑(u 0)) e0 (a ↑(u 1)) e0 (a ↑(u 2)) b2 (a ↑(u 3)) b3 n 1 1 0 1 0 x
    simp [term, I4, T4, den, Kn_one, Kn_comm n (x 0)]; /-> ⊢ ↑(Kn n (x 1) (x 0)) * (orb (a ↑(u 0)) (x 0) * orb (a ↑(u 1)) (x 1) * orb (a ↑(u 2)) (x 2) * orb (a ↑(u 3)) (x 3)) * (orb e0 (x 0) * orb e0 (x 1) * orb b2 (x 2) * orb b3 (x 3)) = ↑(Kn n (x 1) (x 0)) * (orb (a ↑(u 0)) (x 0) * orb e0 (x 0) * (orb (a ↑(u 1)) (x 1) * orb e0 (x 1)) * (orb (a ↑(u 2)) (x 2) * orb b2 (x 2)) * (orb (a ↑(u 3)) (x 3) * orb b3 (x 3))) -/ ring
  have t : ∀ x, term n (a 0) (a 1) (a 2) (a 3) x = term n (a (u 0)) (a (u 1)) (a (u 2)) (a (u 3)) (x ∘ u) := fun x => by
    --> x : X4
    --> ⊢ term n (a 0) (a 1) (a 2) (a 3) x = term n (a ↑(u 0)) (a ↑(u 1)) (a ↑(u 2)) (a ↑(u 3)) (x ∘ u)
    have := hu.prod_comp fun i => orb (a i) (x i)
    --> this : ∏ i, orb (a ↑(u i)) (x (u i)) = ∏ i, orb (a ↑i) (x i)
    simp [Fin.prod_univ_four, term, T4, u0, u1] at this ⊢; /-> this : orb (a 0) (x 0) * orb (a 1) (x 1) * orb (a ↑(u 2)) (x (u 2)) * orb (a ↑(u 3)) (x (u 3)) = orb (a 0) (x 0) * orb (a 1) (x 1) * orb (a 2) (x 2) * orb (a 3) (x 3)  ⊢ orb (a 0) (x 0) * orb (a 1) (x 1) * orb (a 2) (x 2) * orb (a 3) (x 3) = orb (a 0) (x 0) * orb (a 1) (x 1) * orb (a ↑(u 2)) (x (u 2)) * orb (a ↑(u 3)) (x (u 3)) ∨ Kn n (x 0) (x 1) = 0 -/ simp [this]
  simp only [PA_term, Pi.smul_apply, smul_eq_mul, mul_left_comm _ (EE _ _ _ _ _), integral_const_mul, t, e]
  --> ⊢ Encl … (EE k b0 (Numerics.flip e0) b1 (Numerics.flip e0) * (↑c * ∫ (a_1 : X4), I4 (a ↑(u 0)) e0 (a ↑(u 1)) e0 (a ↑(u 2)) b2 (a ↑(u 3)) b3 n 1 1 0 1 0 (a_1 ∘ u)))
  rw [int_pm hu, par_int _ _ _ _ _ _ _ _ (((term_l2 (.inl hn) _ _).imul (term_l2 (n := 1) (by simp [OKt]) _ _)).congr (ae_of_all _ e))]
  --> ⊢ Encl … (… * (↑c * ((∫ (x : Space), den (a ↑(u 0)) e0 x * ∫ (y : Space), ↑(Kn n y x) * ↑(Kn 1 y x) * den (a ↑(u 1)) e0 y) * (SS (a ↑(u 2)) b2 * SS (a ↑(u 3)) b3))))
  simp only [Kn_one, Complex.ofReal_one, mul_one]
  --> ⊢ Encl … (… * (↑c * ((∫ (x : Space), den (a ↑(u 0)) e0 x * ∫ (y : Space), ↑(Kn n y x) * den (a ↑(u 1)) e0 y) * …)))
  change Encl _ (_ * (c * (EE n (a (u 0)) e0 (a (u 1)) e0 * _)))
  --> ⊢ Encl … (… * (↑c * (EE n (a ↑(u 0)) e0 (a ↑(u 1)) e0 * …)))
  have side : ∀ n ≤ 2, ∀ p q e, ((if n = 1 then zS p e = 1 ∨ zS q e = 1 else ms p + ms e + ms q + ms e ≠ 128) → EE n p e q e = 0) ∧
      (¬(if n = 1 then zS p e = 1 ∨ zS q e = 1 else ms p + ms e + ms q + ms e ≠ 128) → ∃ x y, Rep (if n = 1 then lS p e else lE n p e q e) x ∧ Rep (if n = 1 then lS q e else 1) y ∧ EE n p e q e = x * y) := fun n hn p q e => by
    --> hn✝ : n✝ = 1 ∨ n✝ = 2
    --> e✝ : ∀ (x : X4), term n✝ (a ↑(u 0)) (a ↑(u 1)) (a ↑(u 2)) (a ↑(u 3)) x * term 1 e0 e0 b2 b3 x = I4 (a ↑(u 0)) e0 (a ↑(u 1)) e0 (a ↑(u 2)) b2 (a ↑(u 3)) b3 n✝ 1 1 0 1 0 x
    --> t : ∀ (x : X4), term n✝ (a 0) (a 1) (a 2) (a 3) x = term n✝ (a ↑(u 0)) (a ↑(u 1)) (a ↑(u 2)) (a ↑(u 3)) (x ∘ u)
    --> hn : n ≤ 2;  p q e : ℕ
    --> ⊢ ((if n = 1 then zS p e = 1 ∨ zS q e = 1 else ms p + ms e + ms q + ms e ≠ 128) → EE n p e q e = 0) ∧ ((¬if n = 1 then zS p e = 1 ∨ zS q e = 1 else ms p + ms e + ms q + ms e ≠ 128) → ∃ x y, Rep (if n = 1 then lS p e else lE n p e q e) x ∧ Rep (if n = 1 then lS q e else 1) y ∧ EE n p e q e = x * y)
    split_ifs with h
    --> h : n = 1
    --> ⊢ (zS p e = 1 ∨ zS q e = 1 → EE n p e q e = 0) ∧ (¬(zS p e = 1 ∨ zS q e = 1) → ∃ x y, Rep (lS p e) x ∧ Rep (lS q e) y ∧ EE n p e q e = x * y)
    · rw [h, EE_one]; /-> ⊢ (zS p e = 1 ∨ zS q e = 1 → SS p e * SS q e = 0) ∧ (¬(zS p e = 1 ∨ zS q e = 1) → ∃ x y, Rep (lS p e) x ∧ Rep (lS q e) y ∧ SS p e * SS q e = x * y) -/ exact ⟨by rintro (h | h) <;> simp [zS_zero h], fun h => ⟨_, _, lS_of (not_or.1 h).1, lS_of (not_or.1 h).2, rfl⟩⟩
    --> h : ¬n = 1
    --> ⊢ (ms p + ms e + ms q + ms e ≠ 128 → EE n p e q e = 0) ∧ (¬ms p + ms e + ms q + ms e ≠ 128 → ∃ x y, Rep (lE n p e q e) x ∧ Rep 1 y ∧ EE n p e q e = x * y)
    · exact ⟨EE_zero n, fun k => ⟨_, _, lE_spec (by omega) (by omega), .one, (mul_one _).symm⟩⟩
  have A := side n (by omega) (a (u 0)) (a (u 1)) e0; have B := side k hk b0 b1 (Numerics.flip e0)
  refine .guard (by rintro (h | h | h | h); simp [zS_zero h]; simp [zS_zero h]; simp [A.1 h]; simp [B.1 h]) fun h => ?_
  --> h : ¬(zS (a ↑(u 2)) b2 = 1 ∨ zS (a ↑(u 3)) b3 = 1 ∨ (if n = 1 then zS (a ↑(u 0)) (wop (eig 0) 0) = 1 ∨ zS (a ↑(u 1)) (wop (eig 0) 0) = 1 else ms (a ↑(u 0)) + ms (wop (eig 0) 0) + ms (a ↑(u 1)) + ms (wop (eig 0) 0) ≠ 128) ∨ if k = 1 then zS b0 (Numerics.flip (wop (eig 0) 0)) = 1 ∨ zS b1 (Numerics.flip (wop (eig 0) 0)) = 1 else ms b0 + ms (Numerics.flip (wop (eig 0) 0)) + ms b1 + ms (Numerics.flip (wop (eig 0) 0)) ≠ 128)
  --> ⊢ (long)
  simp only [not_or] at h
  --> h : ¬zS (a ↑(u 2)) b2 = 1 ∧ ¬zS (a ↑(u 3)) b3 = 1 ∧ (¬if n = 1 then … else …) ∧ ¬…  ⊢ (long)
  obtain ⟨x, y, r1, r2, q1⟩ := A.2 h.2.2.1; obtain ⟨z, w, r3, r4, q2⟩ := B.2 h.2.2.2
  --> x y : ℂ;  r1 : Rep (if n = 1 then lS (a ↑(u 0)) e0 else lE n (a ↑(u 0)) e0 (a ↑(u 1)) e0) x
  --> r2 : Rep (if n = 1 then lS (a ↑(u 1)) e0 else 1) y;  q1 : EE n (a ↑(u 0)) e0 (a ↑(u 1)) e0 = x * y
  --> z w : ℂ
  --> r3 : Rep (if k = 1 then lS b0 (Numerics.flip e0) else lE k b0 (Numerics.flip e0) b1 (Numerics.flip e0)) z
  --> r4 : Rep (if k = 1 then lS b1 (Numerics.flip e0) else 1) w
  --> q2 : EE k b0 (Numerics.flip e0) b1 (Numerics.flip e0) = z * w  ⊢ (long)
  refine (Encl.ball (z := x * y * z * w * SS (a (u 2)) b2 * SS (a (u 3)) b3) c ((((((mid_ball _).mul (mid_ball _)).mul (mid_ball _)).mul (mid_ball _)).mul (mid_ball _)).mul (mid_ball _)) fun g => ?_).eq (by rw [q1, q2]; /-> ⊢ ↑c * (x * y * z * w * SS (a ↑(u 2)) b2 * SS (a ↑(u 3)) b3) = z * w * (↑c * (x * y * …)) -/ ring)
  simp only [not_or] at g
  exact (((((r1 g.1).mul (r2 g.2.1)).mul (r3 g.2.2.1)).mul (r4 g.2.2.2.1)).mul (lS_of h.1 g.2.2.2.2.1)).mul (lS_of h.2.1 g.2.2.2.2.2)

def tsm {V : Type*} [AddCommMonoid V] (x : ℕ) (F : ℕ → ℕ → ℕ → V) : V := ∑ s ∈ 𝐑 (lof (x + 1) - lof x), ∑ b ∈ 𝐑 (sof (lof x + s + 1) - sof (lof x + s)),
  ∑ t ∈ 𝐑 (bof (sof (lof x + s) + b + 1) - bof (sof (lof x + s) + b)), F (bof (sof (lof x + s) + b) + t) (sp2 (lof x + s) (sof (lof x + s) + b)) (sp3 (lof x + s) (sof (lof x + s) + b))
def vterm (v n p q r s : ℕ) : F4 := term n (vc v 0 p q) (vc v 1 q p) (vc v 2 r 0) (vc v 3 s 0)
def Src (x v n : ℕ) : F4 := tsm x fun t r s => vw v t r s • vterm v n (tp t) (tq t) r s
def OKv (v n : ℕ) : Prop := (n = 1 ∨ n = 2) ∨ (n = 0 ∧ (v = 0 ∨ (10 ≤ v ∧ v < 20)))
instance (v n : ℕ) : Decidable (OKv v n) := by unfold OKv; /-> ⊢ Decidable ((n = 1 ∨ n = 2) ∨ n = 0 ∧ (v = 0 ∨ 10 ≤ v ∧ v < 20)) -/ infer_instance
lemma sing_wop (c : ℕ) {op : ℕ} (h : op < 5 ∨ op = 11 ∨ op = 12) : sing (wop c op / 2) = 0 := if_neg (by unfold wop; /-> ⊢ ¬(5 ≤ (c / 32 * 32 + 2 * op + c % 2) / 2 % 16 ∧ (c / 32 * 32 + 2 * op + c % 2) / 2 % 16 ≤ 10) -/ omega)
lemma OKv.ok {v n : ℕ} (h : OKv v n) (p q : ℕ) : OKt n (vc v 0 p q) (vc v 1 q p) := by
  refine h.imp id fun ⟨a, b⟩ => ⟨a, ?_⟩
  --> x✝ : n = 0 ∧ (v = 0 ∨ 10 ≤ v ∧ v < 20);  a : n = 0;  b : v = 0 ∨ 10 ≤ v ∧ v < 20
  --> ⊢ sing (vc v 0 p q / 2) = 0 ∨ sing (vc v 1 q p / 2) = 0
  rcases b with rfl | ⟨b, c⟩; /-> h : OKv 0 n;  x✝ : n = 0 ∧ (0 = 0 ∨ 10 ≤ 0 ∧ 0 < 20)  ⊢ sing (vc 0 0 p q / 2) = 0 ∨ sing (vc 0 1 q p / 2) = 0 -/ exact .inl (sing_wop _ (by simp))
  --> b : 10 ≤ v;  c : v < 20
  by_cases d : v < 15
  --> d : v < 15
  · right; /-> ⊢ sing (vc v 1 q p / 2) = 0 -/ interval_cases v <;> refine sing_wop _ ?_ <;> simp <;> split_ifs <;> omega
  --> d : ¬v < 15
  · left; /-> ⊢ sing (vc v 0 p q / 2) = 0 -/ interval_cases v <;> refine sing_wop _ ?_ <;> simp <;> split_ifs <;> omega
def PB (pr : ℕ) (i j : Fin 4) (f : F4) : F4 := if pr = 1 then PA i j f else f
lemma ket_spec (pr : ℕ) (c : ℝ) {n k v : ℕ} (a : ℕ → ℕ) (ha : OKt n (a 0) (a 1)) (hv : OKv v k) {u : Fin 4 → Fin 4} (hu : Bijective u) (hp : pr = 1 → (n = 1 ∨ n = 2) ∧ u 0 = 0 ∧ u 1 = 1) (x : ℕ) :
    Encl (fun md => ket md pr c n k (u 0) (u 1) (u 2) (u 3) (a (u 0)) (a (u 1)) (a (u 2)) (a (u 3)) x v)
      (tsm x fun t r s => (c * vw v t r s : ℝ) * ∫ y, term n (a 0) (a 1) (a 2) (a 3) y * PB pr 0 1 (vterm v k (tp t) (tq t) r s) (y ∘ u)) := by
  let z2 := fun r => if n = 1 ∨ 2 ≤ (u 2).1 then zS (a (u 2)) (vc v 2 r 0) else 0
  let z3 := fun r => if n = 1 ∨ 2 ≤ (u 3).1 then zS (a (u 3)) (vc v 3 r 0) else 0
  let L := fun md t r s => leaf md (c * vw v t r s) n k (u 0) (u 1) (u 2) (a (u 0)) (vc v 0 (tp t) (tq t)) (a (u 1)) (vc v 1 (tq t) (tp t)) (a (u 2)) (vc v 2 r 0) (a (u 3)) (vc v 3 s 0)
  let T := fun md t r s => if pr = 1 then proj md (c * vw v t r s) n k (a (u 0)) (vc v 0 (tp t) (tq t)) (a (u 1)) (vc v 1 (tq t) (tp t)) (a (u 2)) (vc v 2 r 0) (a (u 3)) (vc v 3 s 0)
    else if n = 1 ∧ k = 1 ∧ (zS (a (u 0)) (vc v 0 (tp t) (tq t)) = 1 ∨ zS (a (u 1)) (vc v 1 (tq t) (tp t)) = 1) then 0 else L md t r s
  have ne : u 0 ≠ u 1 ∧ u 0 ≠ u 2 ∧ u 0 ≠ u 3 ∧ u 1 ≠ u 2 ∧ u 1 ≠ u 3 ∧ u 2 ≠ u 3 := by simp [hu.1.eq_iff]
  have Z : ∀ md t r s, z2 r = 1 ∨ z3 s = 1 → T md t r s = 0 := fun md t r s h => by
    --> md t r s : ℕ;  h : z2 r = 1 ∨ z3 s = 1  ⊢ T md t r s = 0
    have h : ((n = 1 ∨ 2 ≤ (u 2).1) ∧ zS (a (u 2)) (vc v 2 r 0) = 1) ∨ ((n = 1 ∨ 2 ≤ (u 3).1) ∧ zS (a (u 3)) (vc v 3 s 0) = 1) := by
      simpa only [z2, z3, ite_eq_iff, zero_ne_one, and_false, or_false] using h
    have : L md t r s = 0 := by
      simp only [L, leaf]; rcases h with ⟨p, q⟩ | ⟨p, q⟩ <;> split_ifs <;> first | omega | simp only [Numerics.chain, par, q, true_or, or_true, if_true, ite_self]
    rcases h with ⟨p, q⟩ | ⟨p, q⟩ <;> simp only [T, this, proj, q, true_or, or_true, if_true, ite_self]
  have e : ∀ md, ket md pr c n k (u 0) (u 1) (u 2) (u 3) (a (u 0)) (a (u 1)) (a (u 2)) (a (u 3)) x v = tsm x (T md) := fun md => by
    --> md : ℕ  ⊢ … = tsm x (T md)
    have rs : ∀ (G : ℕ → ℝ) {g : ℕ → ℝ} (n : ℕ), G 0 = 0 → (∀ i, G (i + 1) = G i + g i) → G n = ∑ i ∈ 𝐑 n, g i := fun G g n h0 h => by
      --> ha : OKt n✝ (a 0) (a 1);  hp : pr = 1 → (n✝ = 1 ∨ n✝ = 2) ∧ u 0 = 0 ∧ u 1 = 1;  G g : ℕ → ℝ
      --> h0 : G 0 = 0;  h : ∀ (i : ℕ), G (i + 1) = G i + g i  ⊢ G n = ∑ i ∈ 𝐑 n, g i
      induction n with
      --> ha : OKt n (a 0) (a 1);  hp : pr = 1 → (n = 1 ∨ n = 2) ∧ u 0 = 0 ∧ u 1 = 1  ⊢ G 0 = ∑ i ∈ 𝐑 0, g i
      | zero => exact h0
      --> ih : G n = ∑ i ∈ 𝐑 n, g i  ⊢ G (n + 1) = ∑ i ∈ 𝐑 (n + 1), g i
      | succ n ih => rw [h, ih, Finset.sum_range_succ]
    have g : ∀ {p : Prop} [Decidable p] {a b c : ℝ}, (p → c = 0) → (¬p → b = c) → (if p then a else a + b) = a + c := fun h k => by
      --> hv : OKv v k✝;  p✝ : Prop;  h : p✝ → c✝ = 0;  k : ¬p✝ → b✝ = c✝
      --> ⊢ (if p✝ then a✝ else a✝ + b✝) = a✝ + c✝
      split_ifs with c; rw [h c, add_zero]; /-> c : ¬p✝  ⊢ a✝ + b✝ = a✝ + c✝ -/ rw [k c]
    have zt : ∀ p q, zT (ms p) (fa p) p q = zS p q := fun _ _ => rfl
    have zi : ∀ {p : Prop} [Decidable p] {z : ℕ}, (if p then z else 0) = 1 ↔ p ∧ z = 1 := by intro p _ z; /-> p : Prop;  z : ℕ -/ split_ifs with h <;> simp [h]
    have B : ∀ b r s, ¬z2 r = 1 → ¬z3 s = 1 → kblk md pr c n k (u 0) (u 1) (u 2) (a (u 0)) (a (u 1)) (a (u 2)) (a (u 3)) v b r s = ∑ t ∈ 𝐑 (bof (b + 1) - bof b), T md (bof b + t) r s := fun b r s h2 h3 => by
      --> b r s : ℕ;  h2 : ¬z2 r = 1;  h3 : ¬z3 s = 1
      --> ⊢ kblk md pr c n k (↑(u 0)) (↑(u 1)) (↑(u 2)) (a ↑(u 0)) (a ↑(u 1)) (a ↑(u 2)) (a ↑(u 3)) v b r s = ∑ t ∈ 𝐑 (bof (b + 1) - bof b), T md (bof b + t) r s
      simp only [kblk]; by_cases h : pr ≠ 1 ∧ n = 1 ∧ k = 1
      --> h : pr ≠ 1 ∧ n = 1 ∧ k = 1  ⊢ (long)
      · rw [if_pos h]; refine rs _ _ (by rw [kto]; exact if_pos rfl) fun t => ?_
        --> t : ℕ
        --> ⊢ kto md c v (a ↑(u 0)) (a ↑(u 1)) r s (lS (a ↑(u 2)) (vc v 2 r 0)) (lS (a ↑(u 3)) (vc v 3 s 0)) (ms (a ↑(u 0))) (fa (a ↑(u 0))) (bof b) (t + 1) = kto md c v (a ↑(u 0)) (a ↑(u 1)) r s (lS (a ↑(u 2)) (vc v 2 r 0)) (lS (a ↑(u 3)) (vc v 3 s 0)) (ms (a ↑(u 0))) (fa (a ↑(u 0))) (bof b) t + T md (bof b + t) r s
        rw [kto]; simp only [Nat.add_sub_cancel, Nat.add_one_ne_zero, if_false, zt]
        simp only [z2, z3, h.2.1, true_or, if_true] at h2 h3
        --> h2 : ¬zS (a ↑(u 2)) (vc v 2 r 0) = 1;  h3 : ¬zS (a ↑(u 3)) (vc v 3 s 0) = 1  ⊢ (long)
        refine g (fun q => by simp only [T, h.1, h.2.1, h.2.2, q, and_self, if_true, if_false]) fun q => ?_
        --> q : ¬(zS (a ↑(u 0)) (vc v 0 (tp (bof b + t)) (tq (bof b + t))) = 1 ∨ zS (a ↑(u 1)) (vc v 1 (tq (bof b + t)) (tp (bof b + t))) = 1)
        --> ⊢ p4 md (c * vw v (bof b + t) r s) (lS (a ↑(u 0)) (vc v 0 (tp (bof b + t)) (tq (bof b + t)))) (lS (a ↑(u 1)) (vc v 1 (tq (bof b + t)) (tp (bof b + t)))) (lS (a ↑(u 2)) (vc v 2 r 0)) (lS (a ↑(u 3)) (vc v 3 s 0)) = T md (bof b + t) r s
        have m : ms (a (u 0)) + ms (vc v 0 (tp (bof b + t)) (tq (bof b + t))) + ms (a (u 1)) + ms (vc v 1 (tq (bof b + t)) (tp (bof b + t))) = 128 := by
          simp only [zS_iff, not_or, not_not] at q; have := q.1.1; have := q.2.1; omega
        simp only [T, L, leaf, par, h.1, h.2.1, h.2.2, q, h2, h3, m, and_false, true_or, or_self, ne_eq, not_true_eq_false, if_true, if_false]
      --> h : ¬(pr ≠ 1 ∧ n = 1 ∧ k = 1)  ⊢ (long)
      · rw [if_neg h]; refine Finset.sum_congr rfl fun t _ => ite_congr rfl (fun _ => rfl) fun p => (if_neg fun q => h ⟨p, q.1, q.2.1⟩).symm
    unfold ket tsm; refine rs _ _ (by rw [kss]; exact if_pos rfl) fun s => ?_
    --> s : ℕ  ⊢ (long)
    rw [kss]; simp only [Nat.add_sub_cancel, Nat.add_one_ne_zero, if_false, zt, sp2, sp3]; generalize lof x + s = s
    refine g (fun h => Finset.sum_eq_zero fun b _ => Finset.sum_eq_zero fun t _ => Z _ _ _ _ ?_) fun h => rs _ _ (by rw [kbs]; exact if_pos rfl) fun b => ?_
    --> h : (n = 1 ∨ 2 ≤ if ssw s = 0 then ↑(u 3) else ↑(u 2)) ∧ (if ssw s = 0 then zS (a ↑(u 3)) (vc v 3 (ssp s) 0) else zS (a ↑(u 2)) (vc v 2 (ssp s) 0)) = 1
    --> b : ℕ;  x✝¹ : b ∈ 𝐑 (sof (s + 1) - sof s);  t : ℕ;  x✝ : t ∈ 𝐑 (bof (sof s + b + 1) - bof (sof s + b))
    --> ⊢ z2 (if ssw s = 0 then bsp (sof s + b) else ssp s) = 1 ∨ z3 (if ssw s = 0 then ssp s else bsp (sof s + b)) = 1
    · by_cases w : ssw s = 0 <;> simp only [w, if_true, if_false] at h ⊢; /-> w : ssw s = 0;  h : (n = 1 ∨ 2 ≤ ↑(u 3)) ∧ zS (a ↑(u 3)) (vc v 3 (ssp s) 0) = 1  ⊢ z2 (bsp (sof s + b)) = 1 ∨ z3 (ssp s) = 1 -/ exacts [.inr (zi.2 h), .inl (zi.2 h)]
    --> h : ¬((n = 1 ∨ 2 ≤ if ssw s = 0 then ↑(u 3) else ↑(u 2)) ∧ (if ssw s = 0 then zS (a ↑(u 3)) (vc v 3 (ssp s) 0) else zS (a ↑(u 2)) (vc v 2 (ssp s) 0)) = 1)
    --> b : ℕ  ⊢ (long)
    rw [kbs]; simp only [Nat.add_sub_cancel, Nat.add_one_ne_zero, if_false]
    refine g (fun q => Finset.sum_eq_zero fun t _ => Z _ _ _ _ ?_) fun q => ?_ <;> by_cases w : ssw s = 0 <;> simp only [w, if_true, if_false, zt] at h q ⊢
    --> t : ℕ;  x✝ : t ∈ 𝐑 (bof (sof s + b + 1) - bof (sof s + b));  w : ssw s = 0
    --> h : ¬((n = 1 ∨ 2 ≤ ↑(u 3)) ∧ zS (a ↑(u 3)) (vc v 3 (ssp s) 0) = 1)
    --> q : (n = 1 ∨ 2 ≤ ↑(u 2)) ∧ zS (a ↑(u 2)) (vc v 2 (bsp (sof s + b)) 0) = 1
    --> ⊢ z2 (bsp (sof s + b)) = 1 ∨ z3 (ssp s) = 1
    exacts [.inl (zi.2 q), .inr (zi.2 q), B _ _ _ (fun z => q (zi.1 z)) fun z => h (zi.1 z), B _ _ _ (fun z => h (zi.1 z)) fun z => q (zi.1 z)]
  simp only [e]
  --> ⊢ Encl (fun md => tsm x (T md)) …
  refine .sum _ fun s _ => .sum _ fun b _ => .sum _ fun t _ => ?_
  --> s : ℕ;  x✝² : s < lof (x + 1) - lof x;  b : ℕ;  x✝¹ : b < sof (lof x + s + 1) - sof (lof x + s)
  --> t : ℕ;  x✝ : t < bof (sof (lof x + s) + b + 1) - bof (sof (lof x + s) + b)
  --> ⊢ Encl (fun m => T m (bof (sof (lof x + s) + b) + t) (sp2 (lof x + s) (sof (lof x + s) + b)) (sp3 (lof x + s) (sof (lof x + s) + b))) ((fun t r s => …) (bof (sof (lof x + s) + b) + t) (sp2 (lof x + s) (sof (lof x + s) + b)) (sp3 (lof x + s) (sof (lof x + s) + b)))
  have k2 : k ≤ 2 := by unfold OKv at hv; /-> hv : (k = 1 ∨ k = 2) ∨ k = 0 ∧ (v = 0 ∨ 10 ≤ v ∧ v < 20) -/ omega
  refine .ite (fun h => ?_) fun h => ?_
  --> h : pr = 1  ⊢ (long)
  · simp only [PB, if_pos h]; exact proj_spec _ (hp h).1 k2 a _ _ _ _ hu (hp h).2.1 (hp h).2.2
  --> h : ¬pr = 1
  --> ⊢ Encl (fun m => if n = 1 ∧ k = 1 ∧ (zS (a ↑(u 0)) (vc v 0 (tp (bof (sof (lof x + s) + b) + t)) (tq (bof (sof (lof x + s) + b) + t))) = 1 ∨ zS (a ↑(u 1)) (vc v 1 (tq (bof (sof (lof x + s) + b) + t)) (tp (bof (sof (lof x + s) + b) + t))) = 1) then 0 else L m (bof (sof (lof x + s) + b) + t) … …) …
  have : ∀ t r s, Encl (fun md => L md t r s) _ := fun t r s => leaf_spec _ (by unfold OKt at ha; omega) k2 a _ _ _ _ hu ((term_l2 ha _ _).imul ((term_l2 (hv.ok _ _) _ _).pm hu))
  --> this : ∀ (t r s : ℕ), Encl (fun md => L md t r s) (↑(c * vw v t r s) * ∫ (x : X4), (fun x => term n (a 0) (a 1) (a 2) (a 3) x * term k (vc v 0 (tp t) (tq t)) (vc v 1 (tq t) (tp t)) (vc v 2 r 0) (vc v 3 s 0) (x ∘ u)) x)
  simp only [PB, if_neg h]
  --> ⊢ Encl … (↑(c * vw v (bof (sof (lof x + s) + b) + t) … …) * ∫ (y : X4), term n (a 0) (a 1) (a 2) (a 3) y * vterm v k (tp (bof (sof (lof x + s) + b) + t)) (tq (bof (sof (lof x + s) + b) + t)) (sp2 (lof x + s) (sof (lof x + s) + b)) (sp3 (lof x + s) (sof (lof x + s) + b)) (y ∘ u))
  refine .ite (fun g => ?_) fun _ => this _ _ _
  --> g : n = 1 ∧ k = 1 ∧ (zS (a ↑(u 0)) (vc v 0 (tp (bof (sof (lof x + s) + b) + t)) (tq (bof (sof (lof x + s) + b) + t))) = 1 ∨ zS (a ↑(u 1)) (vc v 1 (tq (bof (sof (lof x + s) + b) + t)) (tp (bof (sof (lof x + s) + b) + t))) = 1)
  --> ⊢ Encl (fun m => 0) …
  convert this (bof (sof (lof x + s) + b) + t) _ _ using 2
  --> ⊢ 0 = L x✝ (bof (sof (lof x + s) + b) + t) … …
  · simp [L, leaf, g.1, g.2.1, par, g.2.2]
  --> ⊢ … = ∫ (x_1 : X4), (fun x_2 => term n (a 0) (a 1) (a 2) (a 3) x_2 * term k (vc v 0 (tp (bof (sof (lof x + s) + b) + t)) (tq (bof (sof (lof x + s) + b) + t))) (vc v 1 (tq (bof (sof (lof x + s) + b) + t)) (tp (bof (sof (lof x + s) + b) + t))) (vc v 2 (sp2 (lof x + s) (sof (lof x + s) + b)) 0) (vc v 3 (sp3 (lof x + s) (sof (lof x + s) + b)) 0) (x_2 ∘ u)) x_1
  · rfl
def pl (t : ℕ) (s : Fin 4) : Fin 4 := ⟨Numerics.pos t s, Nat.mod_lt _ (by simp)⟩
def Item (c m k j : ℕ) : F4 := iw c j • pm (pl (ipl c j)) (Src (10 * k + irole c j) (ivr c m j) (ikn c m j))
def Comp (c m k : ℕ) : F4 := ∑ j ∈ 𝐑 (nit c), Item c m k j
def Sy (y : ℕ) : F4 →ₗ[ℝ] F4 where
  toFun f := (-1 : ℝ) ^ (y / 2) • fun x => cjn y (pm (pl (sym y)) f x)
  map_add' f g := by ext; /-> x✝ : X4  ⊢ ((-1) ^ (y / 2) • fun x => (cjn y) ((pm (pl (sym y))) (f + g) x)) x✝ = (((-1) ^ (y / 2) • fun x => (cjn y) ((pm (pl (sym y))) f x)) + (-1) ^ (y / 2) • fun x => (cjn y) ((pm (pl (sym y))) g x)) x✝ -/ simp [mul_add]
  map_smul' c f := by ext; simp [pm_apply]; /-> x✝ : X4  ⊢ (-1) ^ (y / 2) * (↑c * (cjn y) (f (x✝ ∘ pl (sym y)))) = ↑c * ((-1) ^ (y / 2) * (cjn y) (f (x✝ ∘ pl (sym y)))) -/ ring
def Sm (n : ℕ) : F4 →ₗ[ℝ] F4 := (n : ℝ)⁻¹ • ∑ y ∈ 𝐑 n, Sy y
omit hA hB hC in
lemma sym_bij (y : ℕ) : Bijective (pl (sym y)) := by unfold sym; /-> ⊢ Bijective (pl (if y < 2 then 123 else if y < 4 then 1023 else if y < 6 then 1203 else if y < 8 then 2103 else if y < 10 then 2013 else 213)) -/ split_ifs <;> decide +kernel
omit hA hB hC in
lemma L2.sy {f : F4} (h : L2 f) (y : ℕ) : L2 (Sy y f) := ((h.pm (sym_bij y)).cjn y).rsmul _
omit hA hB hC in
lemma Sm_apply (n : ℕ) (f : F4) : Sm n f = (n : ℝ)⁻¹ • ∑ y ∈ 𝐑 n, Sy y f := by simp [Sm]
omit hA hB hC in
lemma L2.sm {f : F4} (h : L2 f) (n : ℕ) : L2 (Sm n f) := Sm_apply n f ▸ (L2.sum _ h.sy).rsmul _
def OKc (c m : ℕ) : Prop := ∀ j < nit c, Bijective (pl (ipl c j)) ∧ OKv (ivr c m j) (ikn c m j)
instance (c m : ℕ) : Decidable (OKc c m) := by unfold OKc; /-> ⊢ Decidable (∀ j < nit c, Bijective (pl (ipl c j)) ∧ OKv (ivr c m j) (ikn c m j)) -/ infer_instance
def L2s : Submodule ℂ F4 := { carrier := {f | L2 f}, zero_mem' := L2.zero, add_mem' := L2.add, smul_mem' := fun c _ h => L2.smul c h }
lemma Item_eq (c m k j : ℕ) : Item c m k j = tsm (10 * k + irole c j) fun t r s => (iw c j * vw (ivr c m j) t r s) • pm (pl (ipl c j)) (vterm (ivr c m j) (ikn c m j) (tp t) (tq t) r s) := by
  simp only [Item, Src, tsm, map_sum, LinearMap.map_smul_of_tower, Finset.smul_sum, smul_smul]
lemma Item_mem (S : Submodule ℂ F4) (c m k j : ℕ) (h : ∀ p q r s, pm (pl (ipl c j)) (vterm (ivr c m j) (ikn c m j) p q r s) ∈ S) : Item c m k j ∈ S :=
  Item_eq c m k j ▸ S.sum_mem fun _ _ => S.sum_mem fun _ _ => S.sum_mem fun _ _ => S.smul_of_tower_mem _ (h _ _ _ _)
lemma OKc.tl {c m j : ℕ} (h : OKc c m) (hj : j < nit c) (p q r s : ℕ) : L2 (pm (pl (ipl c j)) (vterm (ivr c m j) (ikn c m j) p q r s)) := (term_l2 ((h j hj).2.ok _ _) _ _).pm (h j hj).1
lemma OKc.l2 {c m : ℕ} (h : OKc c m) (k : ℕ) : L2 (Comp c m k) := L2s.sum_mem fun j hj => Item_mem L2s _ _ _ _ (h.tl (by simpa using hj))
omit hA hB hC in
lemma five : ∀ j < nit 5, ipl 5 j = 2301 ∧ (ikn 5 5 j = 1 ∨ ikn 5 5 j = 2) ∧ Bijective (pl (ipl 5 j)) := by decide +kernel
lemma five_nice (k : ℕ) : Comp 5 5 k ∈ Nice := Nice.sum_mem fun j hj => Item_mem _ _ _ _ _ fun _ _ _ _ => Bd.pm (term_nice (five j (by simpa using hj)).2.1 _ _ _ _) (five j (by simpa using hj)).2.2
omit hA hB hC in
lemma graph_ind {V : Type*} [AddCommGroup V] (S : Submodule ℂ F4) (Λ : F4 → V) (add : ∀ f ∈ S, ∀ g ∈ S, Λ (f + g) = Λ f + Λ g) (n : ℕ) {F : ℕ → F4} {z : ℕ → V}
    (h : ∀ i < n, F i ∈ S ∧ Λ (F i) = z i) : ∑ i ∈ 𝐑 n, F i ∈ S ∧ Λ (∑ i ∈ 𝐑 n, F i) = ∑ i ∈ 𝐑 n, z i := by
  induction n with
  --> h : ∀ i < 0, F i ∈ S ∧ Λ (F i) = z i  ⊢ ∑ i ∈ 𝐑 0, F i ∈ S ∧ Λ (∑ i ∈ 𝐑 0, F i) = ∑ i ∈ 𝐑 0, z i
  | zero => simpa using add 0 S.zero_mem 0 S.zero_mem
  | succ n ih =>
    --> ih : (∀ i < n, F i ∈ S ∧ Λ (F i) = z i) → ∑ i ∈ 𝐑 n, F i ∈ S ∧ Λ (∑ i ∈ 𝐑 n, F i) = ∑ i ∈ 𝐑 n, z i
    --> h : ∀ i < n + 1, F i ∈ S ∧ Λ (F i) = z i
    --> ⊢ ∑ i ∈ 𝐑 (n + 1), F i ∈ S ∧ Λ (∑ i ∈ 𝐑 (n + 1), F i) = ∑ i ∈ 𝐑 (n + 1), z i
    have a := ih fun k hk => h k (by omega); have b := h n (by omega)
    --> a : ∑ i ∈ 𝐑 n, F i ∈ S ∧ Λ (∑ i ∈ 𝐑 n, F i) = ∑ i ∈ 𝐑 n, z i;  b : F n ∈ S ∧ Λ (F n) = z n
    simp only [Finset.sum_range_succ]; /-> ⊢ ∑ i ∈ 𝐑 n, F i + F n ∈ S ∧ Λ (∑ i ∈ 𝐑 n, F i + F n) = ∑ i ∈ 𝐑 n, z i + z n -/ exact ⟨S.add_mem a.1 b.1, by rw [add _ a.1 _ b.1, a.2, b.2]⟩
def PAE (i j : Fin 4) : Module.End ℂ Nice := PE i (orb_ob e0) * PE j (orb_ob e0)
lemma PA_nice {f : F4} (h : f ∈ Nice) (i j : Fin 4) : PA i j f ∈ Nice := (PAE i j ⟨f, h⟩).2
lemma PA_add {f g : F4} (h : f ∈ Nice) (k : g ∈ Nice) (i j : Fin 4) : PA i j (f + g) = PA i j f + PA i j g := congrArg Subtype.val ((PAE i j).map_add ⟨f, h⟩ ⟨g, k⟩)
lemma PA_smul (c : ℝ) (f : F4) (i j : Fin 4) : PA i j (c • f) = c • PA i j f := by
  have : ∀ i f, Pj i (orb e0) (c • f) = c • Pj i (orb e0) f := fun i f => by ext; /-> x✝ : X4  ⊢ Pj i (orb e0) (c • f) x✝ = (c • Pj i (orb e0) f) x✝ -/ simp [Pj, ic, mul_left_comm _ (c : ℂ), integral_const_mul]
  simp only [PA, this]
lemma bra_spec {pr c m j d e : ℕ} (y k l : ℕ) (hc : OKc c m) (hd : OKc d e) (hj : j < nit c) (hp : pr = 1 → c = 5 ∧ m = 5 ∧ d = 5 ∧ e = 5 ∧ y < 4) :
    Encl (fun md => bra md pr y c m j k d e l) (ic (Sy y (Item c m k j)) (PB pr 2 3 (Comp d e l))) := by
  let S := if pr = 1 then Nice else L2s
  have Sl : ∀ f ∈ S, L2 (PB pr 2 3 f) := fun f h => by simp only [S, PB] at h ⊢; split_ifs at h ⊢; /-> f : X4 → ℂ;  h✝ : pr = 1;  h : f ∈ Nice  ⊢ L2 (PA 2 3 f) -/ exacts [Nice.l2 (PA_nice h _ _), h]
  have ki := fun (B : F4) (hB : L2 B) => @graph_ind ℂ _ S (fun f => ic B (PB pr 2 3 f)) fun f a g b => by
    --> B : X4 → ℂ;  hB : L2 B;  f : X4 → ℂ;  a : f ∈ S;  g : X4 → ℂ;  b : g ∈ S
    --> ⊢ ic B (PB pr 2 3 (f + g)) = ic B (PB pr 2 3 f) + ic B (PB pr 2 3 g)
    rw [← ic_add_r hB (Sl f a) (Sl g b)]; simp only [S, PB] at a b ⊢; split_ifs at a b ⊢; rw [PA_add a b]; /-> h✝ : ¬pr = 1;  a : f ∈ L2s;  b : g ∈ L2s  ⊢ ic B (f + g) = ic B (f + g) -/ rfl
  --> ki : ∀ (B : X4 → ℂ), L2 B → ∀ (n : ℕ) {F : ℕ → X4 → ℂ} {z : ℕ → ℂ}, (∀ i < n, F i ∈ S ∧ ic B (PB pr 2 3 (F i)) = z i) → ∑ i ∈ 𝐑 n, F i ∈ S ∧ ic B (PB pr 2 3 (∑ i ∈ 𝐑 n, F i)) = ∑ i ∈ 𝐑 n, z i
  have bi := fun (K : F4) (hK : L2 K) => @graph_ind ℂ _ L2s (fun f => ic (Sy y f) K) fun f a g b => by rw [map_add, ic_add_l hK (L2.sy a y) (L2.sy b y)]
  --> bi : ∀ (K : X4 → ℂ), L2 K → ∀ (n : ℕ) {F : ℕ → X4 → ℂ} {z : ℕ → ℂ}, (∀ i < n, F i ∈ L2s ∧ ic ((Sy y) (F i)) K = z i) → ∑ i ∈ 𝐑 n, F i ∈ L2s ∧ ic ((Sy y) (∑ i ∈ 𝐑 n, F i)) K = ∑ i ∈ 𝐑 n, z i
  have tS : ∀ i < nit d, ∀ p q r s, pm (pl (ipl d i)) (vterm (ivr d e i) (ikn d e i) p q r s) ∈ S := fun i hi p q r s => by
    --> i : ℕ;  hi : i < nit d;  p q r s : ℕ
    --> ⊢ (pm (pl (ipl d i))) (vterm (ivr d e i) (ikn d e i) p q r s) ∈ S
    simp only [S]; split_ifs with h; swap; /-> h : ¬pr = 1  ⊢ (pm (pl (ipl d i))) (vterm (ivr d e i) (ikn d e i) p q r s) ∈ L2s -/ exact hd.tl hi _ _ _ _
    --> h : pr = 1  ⊢ (pm (pl (ipl d i))) (vterm (ivr d e i) (ikn d e i) p q r s) ∈ Nice
    obtain ⟨-, -, rfl, rfl, -⟩ := hp h; /-> hi : i < nit 5;  hd : OKc 5 5;  hp : pr = 1 → c = 5 ∧ m = 5 ∧ 5 = 5 ∧ 5 = 5 ∧ y < 4  ⊢ (pm (pl (ipl 5 i))) (vterm (ivr 5 5 i) (ikn 5 5 i) p q r s) ∈ Nice -/ exact Bd.pm (term_nice (five i hi).2.1 _ _ _ _) (five i hi).2.2
  rw [Comp, (ki _ (L2.sy (Item_mem L2s c m k j (hc.tl hj)) y) _ fun i hi => ⟨Item_mem S _ _ _ _ (tS i hi), rfl⟩).2]
  --> ⊢ Encl … (∑ i ∈ 𝐑 (nit d), ic ((Sy y) (Item c m k j)) (PB pr 2 3 (Item d e l i)))
  refine .sum _ fun i hi => ?_
  --> i : ℕ;  hi : i < nit d  ⊢ (long)
  have b := @bi _ (Sl _ (Item_mem S _ _ l _ (tS i hi)))
  --> b : ∀ (n : ℕ) {F : ℕ → X4 → ℂ} {z : ℕ → ℂ}, (∀ i_1 < n, F i_1 ∈ L2s ∧ ic ((Sy y) (F i_1)) (PB pr 2 3 (Item d e l i)) = z i_1) → ∑ i ∈ 𝐑 n, F i ∈ L2s ∧ ic ((Sy y) (∑ i ∈ 𝐑 n, F i)) (PB pr 2 3 (Item d e l i)) = ∑ i ∈ 𝐑 n, z i
  --> ⊢ (long)
  rw [Item_eq c, tsm, (b _ fun _ _ => b _ fun _ _ => b _ fun _ _ => ⟨(hc.tl hj _ _ _ _).rsmul _, rfl⟩).2]
  refine .sum _ fun s _ => .sum _ fun b _ => .sum _ fun t _ => ?_
  --> s : ℕ;  x✝² : s < lof (10 * k + irole c j + 1) - lof (10 * k + irole c j);  b : ℕ
  --> x✝¹ : b < sof (lof (10 * k + irole c j) + s + 1) - sof (lof (10 * k + irole c j) + s);  t : ℕ
  --> x✝ : t < bof (sof (lof (10 * k + irole c j) + s) + b + 1) - bof (sof (lof (10 * k + irole c j) + s) + b)
  --> ⊢ (long)
  generalize bof (sof (lof (10 * k + irole c j) + s) + b) + t = t, sp2 (lof (10 * k + irole c j) + s) (sof (lof (10 * k + irole c j) + s) + b) = r, sp3 (lof (10 * k + irole c j) + s) (sof (lof (10 * k + irole c j) + s) + b) = s
  --> x✝² : s✝ < lof (10 * k + irole c j + 1) - lof (10 * k + irole c j)
  --> x✝¹ : b < sof (lof (10 * k + irole c j) + s✝ + 1) - sof (lof (10 * k + irole c j) + s✝)
  --> x✝ : t✝ < bof (sof (lof (10 * k + irole c j) + s✝) + b + 1) - bof (sof (lof (10 * k + irole c j) + s✝) + b)
  --> r : ℕ  ⊢ (long)
  have ρb := (sym_bij y).comp (hc j hj).1
  --> ρb : Bijective (pl (sym y) ∘ pl (ipl c j))  ⊢ (long)
  obtain ⟨u, hu, ρu⟩ : ∃ u : Fin 4 → Fin 4, Bijective u ∧ ∀ s, pl (sym y) (pl (ipl c j) (u s)) = pl (ipl d i) s :=
    ⟨_, (Equiv.ofBijective _ ρb).symm.bijective.comp (hd i hi).1, fun s => (Equiv.ofBijective _ ρb).apply_symm_apply _⟩
  have iu : ∀ s : Fin 4, Numerics.inv (sym y) (ipl c j) (Numerics.pos (ipl d i) s) = u s := fun s => by
    --> x✝² : s✝¹ < lof (10 * k + irole c j + 1) - lof (10 * k + irole c j)
    --> x✝¹ : b < sof (lof (10 * k + irole c j) + s✝¹ + 1) - sof (lof (10 * k + irole c j) + s✝¹)
    --> x✝ : t✝ < bof (sof (lof (10 * k + irole c j) + s✝¹) + b + 1) - bof (sof (lof (10 * k + irole c j) + s✝¹) + b)
    --> s : Fin 4  ⊢ inv (sym y) (ipl c j) (pos (ipl d i) ↑s) = ↑(u s)
    have : ∀ w : Fin 4, Numerics.pos (sym y) (Numerics.pos (ipl c j) w) = Numerics.pos (ipl d i) s ↔ w = u s := fun w => by rw [← ρb.1.eq_iff, comp_apply, comp_apply, ρu, Fin.ext_iff]; /-> w : Fin 4  ⊢ pos (sym y) (pos (ipl c j) ↑w) = pos (ipl d i) ↑s ↔ ↑(pl (sym y) (pl (ipl c j) w)) = ↑(pl (ipl d i) s) -/ rfl
    unfold Numerics.inv; have a := this 0; have b := this 1; have c := this 2
    --> hc : OKc c✝ m;  hj : j < nit c✝;  hp : pr = 1 → c✝ = 5 ∧ m = 5 ∧ d = 5 ∧ e = 5 ∧ y < 4
    --> x✝² : s✝¹ < lof (10 * k + irole c✝ j + 1) - lof (10 * k + irole c✝ j)
    --> x✝¹ : b✝ < sof (lof (10 * k + irole c✝ j) + s✝¹ + 1) - sof (lof (10 * k + irole c✝ j) + s✝¹)
    --> x✝ : t✝ < bof (sof (lof (10 * k + irole c✝ j) + s✝¹) + b✝ + 1) - bof (sof (lof (10 * k + irole c✝ j) + s✝¹) + b✝)
    --> ρb : Bijective (pl (sym y) ∘ pl (ipl c✝ j))
    --> ρu : ∀ (s : Fin 4), pl (sym y) (pl (ipl c✝ j) (u s)) = pl (ipl d i) s
    --> this : ∀ (w : Fin 4), pos (sym y) (pos (ipl c✝ j) ↑w) = pos (ipl d i) ↑s ↔ w = u s
    --> a : pos (sym y) (pos (ipl c✝ j) ↑0) = pos (ipl d i) ↑s ↔ 0 = u s
    --> b : pos (sym y) (pos (ipl c✝ j) ↑1) = pos (ipl d i) ↑s ↔ 1 = u s
    --> c : pos (sym y) (pos (ipl c✝ j) ↑2) = pos (ipl d i) ↑s ↔ 2 = u s
    --> ⊢ (if pos (sym y) (pos (ipl c✝ j) 0) = pos (ipl d i) ↑s then 0 else if pos (sym y) (pos (ipl c✝ j) 1) = pos (ipl d i) ↑s then 1 else if pos (sym y) (pos (ipl c✝ j) 2) = pos (ipl d i) ↑s then 2 else 3) = ↑(u s)
    simp only [Fin.val_zero, Fin.val_one, Fin.val_two] at a b c; simp only [a, b, c]; /-> a : pos (sym y) (pos (ipl c✝ j) 0) = pos (ipl d i) ↑s ↔ 0 = u s;  b : pos (sym y) (pos (ipl c✝ j) 1) = pos (ipl d i) ↑s ↔ 1 = u s;  c : pos (sym y) (pos (ipl c✝ j) 2) = pos (ipl d i) ↑s ↔ 2 = u s  ⊢ (if 0 = u s then 0 else if 1 = u s then 1 else if 2 = u s then 2 else 3) = ↑(u s) -/ split_ifs <;> omega
  set v := ivr c m j
  let a := fun w => (fun z => if y % 2 = 0 then Numerics.flip z else z) (sel w (vc v 0 (tp t) (tq t)) (vc v 1 (tq t) (tp t)) (vc v 2 r 0) (vc v 3 s 0))
  have := ket_spec pr (iw c j * iw d i * (-1) ^ (y / 2) * vw v t r s) (n := ikn c m j) a (by
    --> ⊢ OKt (ikn c m j) (a 0) (a 1)
    have f : ∀ z, (if y % 2 = 0 then Numerics.flip z else z) / 2 = z / 2 := fun z => by unfold Numerics.flip; /-> z : ℕ  ⊢ (if y % 2 = 0 then z / 2 * 2 + (1 - z % 2) else z) / 2 = z / 2 -/ split_ifs <;> omega
    simp only [OKt, a, f]; exact (hc j hj).2.ok _ _) (hd i hi).2 hu (fun h => by
    --> h : pr = 1  ⊢ (ikn c m j = 1 ∨ ikn c m j = 2) ∧ u 0 = 0 ∧ u 1 = 1
    obtain ⟨rfl, rfl, rfl, -, h4⟩ := hp h
    --> hj : j < nit 5;  x✝² : s✝ < lof (10 * k + irole 5 j + 1) - lof (10 * k + irole 5 j)
    --> x✝¹ : b✝ < sof (lof (10 * k + irole 5 j) + s✝ + 1) - sof (lof (10 * k + irole 5 j) + s✝)
    --> x✝ : t✝ < bof (sof (lof (10 * k + irole 5 j) + s✝) + b✝ + 1) - bof (sof (lof (10 * k + irole 5 j) + s✝) + b✝)
    --> ρb : Bijective (pl (sym y) ∘ pl (ipl 5 j));  hc : OKc 5 5;  hd : OKc 5 e
    --> tS : ∀ i < nit 5, ∀ (p q r s : ℕ), (pm (pl (ipl 5 i))) (vterm (ivr 5 e i) (ikn 5 e i) p q r s) ∈ S
    --> hi : i < nit 5
    --> b : ∀ (n : ℕ) {F : ℕ → X4 → ℂ} {z : ℕ → ℂ}, (∀ i_1 < n, F i_1 ∈ L2s ∧ ic ((Sy y) (F i_1)) (PB pr 2 3 (Item 5 e l i)) = z i_1) → ∑ i ∈ 𝐑 n, F i ∈ L2s ∧ ic ((Sy y) (∑ i ∈ 𝐑 n, F i)) (PB pr 2 3 (Item 5 e l i)) = ∑ i ∈ 𝐑 n, z i
    --> ρu : ∀ (s : Fin 4), pl (sym y) (pl (ipl 5 j) (u s)) = pl (ipl 5 i) s
    --> iu : ∀ (s : Fin 4), inv (sym y) (ipl 5 j) (pos (ipl 5 i) ↑s) = ↑(u s)
    --> hp : pr = 1 → 5 = 5 ∧ 5 = 5 ∧ 5 = 5 ∧ e = 5 ∧ y < 4;  h4 : y < 4
    --> ⊢ (ikn 5 5 j = 1 ∨ ikn 5 5 j = 2) ∧ u 0 = 0 ∧ u 1 = 1
    refine ⟨(five j hj).2.1, ?_⟩
    --> ⊢ u 0 = 0 ∧ u 1 = 1
    simp only [Fin.ext_iff, ← iu, (five j hj).1, (five i hi).1]; clear * - h4; revert y; decide +kernel) (10 * l + irole d i)
  simp only [← iu] at this
  refine this.eq ?_
  --> ⊢ (tsm (10 * l + irole d i) fun t_1 r_1 s_1 => ↑(iw c j * iw d i * (-1) ^ (y / 2) * vw v t r s * vw (ivr d e i) t_1 r_1 s_1) * ∫ (y : X4), term (ikn c m j) (a 0) (a 1) (a 2) (a 3) y * PB pr 0 1 (vterm (ivr d e i) (ikn d e i) (tp t_1) (tq t_1) r_1 s_1) (y ∘ u)) = ic ((Sy y) ((iw c j * vw v t r s) • (pm (pl (ipl c j))) (vterm v (ikn c m j) (tp t) (tq t) r s))) (PB pr 2 3 (Item d e l i))
  have b := @ki _ (L2.sy ((hc.tl hj (tp t) (tq t) r s).rsmul (iw c j * vw v t r s)) y)
  --> x✝¹ : b✝ < sof (lof (10 * k + irole c j) + s✝ + 1) - sof (lof (10 * k + irole c j) + s✝)
  --> x✝ : t✝ < bof (sof (lof (10 * k + irole c j) + s✝) + b✝ + 1) - bof (sof (lof (10 * k + irole c j) + s✝) + b✝)
  --> b : ∀ (n : ℕ) {F : ℕ → X4 → ℂ} {z : ℕ → ℂ}, (∀ i < n, F i ∈ S ∧ ic ((Sy y) ((iw c j * vw v t r s) • (pm (pl (ipl c j))) (vterm (ivr c m j) (ikn c m j) (tp t) (tq t) r s))) (PB pr 2 3 (F i)) = z i) → ∑ i ∈ 𝐑 n, F i ∈ S ∧ ic ((Sy y) ((iw c j * vw v t r s) • (pm (pl (ipl c j))) (vterm (ivr c m j) (ikn c m j) (tp t) (tq t) r s))) (PB pr 2 3 (∑ i ∈ 𝐑 n, F i)) = ∑ i ∈ 𝐑 n, z i
  rw [Item_eq]
  --> ⊢ … = ic … (PB pr 2 3 (tsm (10 * l + irole d i) fun t r s => (iw d i * vw (ivr d e i) t r s) • (pm (pl (ipl d i))) (vterm (ivr d e i) (ikn d e i) (tp t) (tq t) r s)))
  refine (b _ fun _ _ => b _ fun _ _ => b _ fun _ _ => ⟨S.smul_of_tower_mem _ (tS i hi _ _ _ _), ?_⟩).2.symm
  --> x✝⁴ : x✝⁵ < lof (10 * l + irole d i + 1) - lof (10 * l + irole d i)
  --> x✝² : x✝³ < sof (lof (10 * l + irole d i) + x✝⁵ + 1) - sof (lof (10 * l + irole d i) + x✝⁵)
  --> x✝ : x✝¹ < bof (sof (lof (10 * l + irole d i) + x✝⁵) + x✝³ + 1) - bof (sof (lof (10 * l + irole d i) + x✝⁵) + x✝³)
  --> ⊢ (long)
  simp only []
  generalize vterm (ivr d e i) _ _ _ _ _ = T, vw (ivr d e i) _ _ _ = w
  --> T : X4 → ℂ;  w : ℝ
  --> ⊢ ic ((Sy y) ((iw c j * vw v t r s) • (pm (pl (ipl c j))) (vterm (ivr c m j) (ikn c m j) (tp t) (tq t) r s))) (PB pr 2 3 ((iw d i * w) • (pm (pl (ipl d i))) T)) = ↑(… * w) * ∫ (y : X4), … * PB pr 0 1 T (y ∘ u)
  have e1 : PB pr 2 3 ((iw d i * w) • pm (pl (ipl d i)) T) = (iw d i * w) • pm (pl (ipl d i)) (PB pr 0 1 T) := by
    unfold PB; split_ifs with h; swap; /-> h : ¬pr = 1  ⊢ (iw d i * w) • (pm (pl (ipl d i))) T = (iw d i * w) • (pm (pl (ipl d i))) T -/ rfl
    --> h : pr = 1
    --> ⊢ PA 2 3 ((iw d i * w) • (pm (pl (ipl d i))) T) = (iw d i * w) • (pm (pl (ipl d i))) (PA 0 1 T)
    obtain ⟨-, -, rfl, -⟩ := hp h
    --> x✝⁷ : b✝¹ < sof (lof (10 * k + irole c j) + s✝ + 1) - sof (lof (10 * k + irole c j) + s✝)
    --> x✝⁶ : t✝ < bof (sof (lof (10 * k + irole c j) + s✝) + b✝¹ + 1) - bof (sof (lof (10 * k + irole c j) + s✝) + b✝¹)
    --> hd : OKc 5 e;  hp : pr = 1 → c = 5 ∧ m = 5 ∧ 5 = 5 ∧ e = 5 ∧ y < 4
    --> tS : ∀ i < nit 5, ∀ (p q r s : ℕ), (pm (pl (ipl 5 i))) (vterm (ivr 5 e i) (ikn 5 e i) p q r s) ∈ S
    --> hi : i < nit 5
    --> b : ∀ (n : ℕ) {F : ℕ → X4 → ℂ} {z : ℕ → ℂ}, (∀ i_1 < n, F i_1 ∈ L2s ∧ ic ((Sy y) (F i_1)) (PB pr 2 3 (Item 5 e l i)) = z i_1) → ∑ i ∈ 𝐑 n, F i ∈ L2s ∧ ic ((Sy y) (∑ i ∈ 𝐑 n, F i)) (PB pr 2 3 (Item 5 e l i)) = ∑ i ∈ 𝐑 n, z i
    --> ρu : ∀ (s : Fin 4), pl (sym y) (pl (ipl c j) (u s)) = pl (ipl 5 i) s
    --> iu : ∀ (s : Fin 4), inv (sym y) (ipl c j) (pos (ipl 5 i) ↑s) = ↑(u s)
    --> x✝² : x✝⁵ < lof (10 * l + irole 5 i + 1) - lof (10 * l + irole 5 i)
    --> x✝¹ : x✝⁴ < sof (lof (10 * l + irole 5 i) + x✝⁵ + 1) - sof (lof (10 * l + irole 5 i) + x✝⁵)
    --> x✝ : x✝³ < bof (sof (lof (10 * l + irole 5 i) + x✝⁵) + x✝⁴ + 1) - bof (sof (lof (10 * l + irole 5 i) + x✝⁵) + x✝⁴)
    --> ⊢ PA 2 3 ((iw 5 i * w) • (pm (pl (ipl 5 i))) T) = (iw 5 i * w) • (pm (pl (ipl 5 i))) (PA 0 1 T)
    rw [PA_smul, PA, PA, ← Pj_pm (five i hi).2.2, ← Pj_pm (five i hi).2.2, (five i hi).1]; /-> ⊢ (iw 5 i * w) • Pj 2 (orb e0) (Pj 3 (orb e0) ((pm (pl 2301)) T)) = (iw 5 i * w) • Pj (pl 2301 0) (orb e0) (Pj (pl 2301 1) (orb e0) ((pm (pl 2301)) T)) -/ rfl
  rw [e1, ← int_pm ρb, ← integral_const_mul, ic]; congr 1; ext x
  --> x : X4
  --> ⊢ (starRingEnd ℂ) ((Sy y) … x) * ((iw d i * w) • (pm (pl (ipl d i))) (PB pr 0 1 T)) x = … * (term (ikn c m j) (a 0) (a 1) (a 2) (a 3) (x ∘ pl (sym y) ∘ pl (ipl c j)) * PB pr 0 1 T ((x ∘ pl (sym y) ∘ pl (ipl c j)) ∘ u))
  rw [show (x ∘ pl (sym y) ∘ pl (ipl c j)) ∘ u = x ∘ pl (ipl d i) from funext fun s => congrArg x (ρu s)]
  --> ⊢ … = … * (… * PB pr 0 1 T (x ∘ pl (ipl d i)))
  by_cases h : y % 2 = 0 <;> simp [Sy, pm_apply, vterm, term, T4, a, sel, cjn, h, orb_flip, v] <;> ring
end LG
end

open MeasureTheory Filter Topology Set ComplexConjugate
noncomputable section
set_option maxRecDepth 10000
set_option maxHeartbeats 400000
set_option maxSynthPendingDepth 3
namespace LG
open Real Numerics Function

lemma amgm3 {w a b s : ℝ} (hw : 0 ≤ w) (ha : 0 ≤ a) (hb : 0 ≤ b) (h : s ^ 2 ≤ w ^ 2 * a * b) (u v : ℝ) : 2 * s * u * v ≤ w * (a * u ^ 2 + b * v ^ 2) :=
  (abs_le_of_sq_le_sq' (by nlinarith [mul_le_mul_of_nonneg_right h (sq_nonneg (u * v)), sq_nonneg (w * (a * u ^ 2 - b * v ^ 2))]) (by positivity)).2
lemma cint {V : Type*} [NormedAddCommGroup V] {f : ℝ → V} {a b : ℝ} (h : Continuous f := by fun_prop) : IntervalIntegrable f volume a b := h.intervalIntegrable _ _
lemma cell {X w f f' : ℝ → ℝ} (dX : ∀ s, HasDerivAt X (w s) s) (df : ∀ s, HasDerivAt f (f' s) s) (cw : Continuous w) (cf' : Continuous f') {a b h pa pb θ q m : ℝ} (ab : a ≤ b)
    (hh : X b - X a = h) (h0 : 0 < h) (pa0 : 0 ≤ pa) (pb0 : 0 ≤ pb) (θ0 : 0 ≤ θ) (hθ : 240 * h ^ 2 ≤ (1 - θ) * max pa pb) (hq : -60 ≤ q) (hm : ∫ s in a..b, w s * f s = h * m)
    (H : ∀ s ∈ Icc a b, 0 ≤ w s ∧ X a ≤ X s ∧ X s ≤ X b ∧ pa * (X b - X s) + pb * (X s - X a) ≤ h * w s ^ 2) (ta tb : ℝ) :
    θ * (2 * (pb * tb * (f b - m) - pa * ta * (f a - m)) - h * (pa * ta ^ 2 + pb * tb ^ 2) / 2) + q * h * m ^ 2 ≤ ∫ s in a..b, w s * (f' s ^ 2 + q * f s ^ 2) := by
  have cX : Continuous X := continuous_iff_continuousAt.2 fun s => (dX s).continuousAt
  have cf : Continuous f := continuous_iff_continuousAt.2 fun s => (df s).continuousAt
  have θ1 : 0 ≤ 1 - θ := (pos_of_mul_pos_left (lt_of_lt_of_le (by positivity) hθ) (by positivity)).le
  obtain ⟨c, y, z1, z2, hc⟩ : ∃ c y, (X a - c) * (f a - y) ^ 2 = 0 ∧ (X b - c) * (f b - y) ^ 2 = 0 ∧ ∀ s ∈ Icc a b, 240 * (X s - c) ^ 2 ≤ (1 - θ) * w s ^ 2 := by
    have k : ∀ p d W : ℝ, 0 ≤ d → d ≤ h → 240 * h ^ 2 ≤ (1 - θ) * p → p * d ≤ h * W → 240 * d ^ 2 ≤ (1 - θ) * W := fun p d W a b c e =>
      le_of_mul_le_mul_left (by nlinarith [mul_le_mul_of_nonneg_left e θ1, mul_le_mul_of_nonneg_left c a, mul_le_mul_of_nonneg_left b (mul_nonneg a h0.le)]) h0
    rcases max_choice pa pb with e | e <;> rw [e] at hθ
    --> hθ : 240 * h ^ 2 ≤ (1 - θ) * pa;  e : max pa pb = pa
    · refine ⟨X b, f a, by simp, by simp, fun s hs => ?_⟩
      --> s : ℝ;  hs : s ∈ Icc a b  ⊢ 240 * (X s - X b) ^ 2 ≤ (1 - θ) * w s ^ 2
      obtain ⟨-, k1, k2, k3⟩ := H s hs
      --> k1 : X a ≤ X s;  k2 : X s ≤ X b;  k3 : pa * (X b - X s) + pb * (X s - X a) ≤ h * w s ^ 2
      linarith [k pa (X b - X s) (w s ^ 2) (by linarith) (by linarith) hθ (by nlinarith)]
    --> hθ : 240 * h ^ 2 ≤ (1 - θ) * pb;  e : max pa pb = pb
    · refine ⟨X a, f b, by simp, by simp, fun s hs => ?_⟩
      --> s : ℝ;  hs : s ∈ Icc a b  ⊢ 240 * (X s - X a) ^ 2 ≤ (1 - θ) * w s ^ 2
      obtain ⟨-, k1, k2, k3⟩ := H s hs
      --> k1 : X a ≤ X s;  k2 : X s ≤ X b;  k3 : pa * (X b - X s) + pb * (X s - X a) ≤ h * w s ^ 2
      exact k pb (X s - X a) (w s ^ 2) (by linarith) (by linarith) hθ (by nlinarith)
  let κ := 120 * (m - y) + 2 * q * m - 2 * θ * (pb * tb - pa * ta) / h
  have da := fun s => ((dX s).const_sub (X b)).div_const h; have db := fun s => ((dX s).sub_const (X a)).div_const h
  --> da : ∀ (s : ℝ), HasDerivAt (fun x => (X b - X x) / h) (-w s / h) s
  --> db : ∀ (s : ℝ), HasDerivAt (fun x => (X x - X a) / h) (w s / h) s
  have D := fun s => ((((((((da s).const_mul (pa * ta)).fun_add ((db s).const_mul (pb * tb))).fun_mul ((df s).sub_const m)).const_mul 2).fun_add
    (((((da s).fun_pow 2).const_mul (pa * ta ^ 2)).fun_sub (((db s).fun_pow 2).const_mul (pb * tb ^ 2))).const_mul (h / 2))).const_mul θ).fun_sub
    ((((dX s).sub_const c).fun_mul (((df s).sub_const y).fun_pow 2)).const_mul 120)).fun_add
    (((dX s).const_mul (q * m ^ 2 - κ * m)).fun_add (((show Continuous fun s => w s * f s by fun_prop).integral_hasStrictDerivAt a s).hasDerivAt.const_mul κ))
  refine le_trans (le_of_eq ?_) (intervalIntegral.sub_le_integral_of_hasDeriv_right_of_le ab (fun s _ => (D s).continuousAt.continuousWithinAt) (fun s _ => (D s).hasDerivWithinAt)
    (Continuous.integrableOn_Icc (by fun_prop)) fun s hs => ?_)
  · simp only [z1, z2, hm, hh, sub_self, div_self h0.ne', intervalIntegral.integral_same]; rw [← hh]; ring
  --> s : ℝ;  hs : s ∈ Ioo a b  ⊢ (long)
  clear D da db
  obtain ⟨w0, k1, k2, k3⟩ := H s (Ioo_subset_Icc_self hs)
  --> w0 : 0 ≤ w s;  k1 : X a ≤ X s;  k2 : X s ≤ X b
  --> k3 : pa * (X b - X s) + pb * (X s - X a) ≤ h * w s ^ 2  ⊢ (long)
  have a0 : 0 ≤ (X b - X s) / h := div_nonneg (by linarith) h0.le; have b0 : 0 ≤ (X s - X a) / h := div_nonneg (by linarith) h0.le
  have k3 : pa * ((X b - X s) / h) + pb * ((X s - X a) / h) ≤ w s ^ 2 := by field_simp; /-> ⊢ pa * (X b - X s) + pb * (X s - X a) ≤ h * w s ^ 2 -/ linarith
  generalize (X b - X s) / h = α at *; generalize (X s - X a) / h = β at *
  --> α : ℝ;  a0 : 0 ≤ α;  β : ℝ;  b0 : 0 ≤ β;  k3 : pa * α + pb * β ≤ w s ^ 2
  --> ⊢ θ * (2 * ((pa * ta * (-w s / h) + pb * tb * (w s / h)) * (f s - m) + (pa * ta * α + pb * tb * β) * f' s) + h / 2 * (pa * ta ^ 2 * (↑2 * α ^ (2 - 1) * (-w s / h)) - pb * tb ^ 2 * (↑2 * β ^ (2 - 1) * (w s / h)))) - 120 * (w s * (f s - y) ^ 2 + (X s - c) * (↑2 * (f s - y) ^ (2 - 1) * f' s)) + ((q * m ^ 2 - κ * m) * w s + κ * (w s * f s)) ≤ w s * (f' s ^ 2 + q * f s ^ 2)
  have P0 : 0 ≤ pa * ta ^ 2 * α + pb * tb ^ 2 * β := by positivity
  have i1 := amgm3 (s := pa * ta * α + pb * tb * β) w0 zero_le_one P0 (by linarith [mul_le_mul_of_nonneg_right k3 P0, show 0 ≤ pa * pb * α * β * (ta - tb) ^ 2 by positivity]) (f' s) 1
  --> i1 : 2 * (pa * ta * α + pb * tb * β) * f' s * 1 ≤ w s * (1 * f' s ^ 2 + (pa * ta ^ 2 * α + pb * tb ^ 2 * β) * 1 ^ 2)
  have i2 := amgm3 (s := -120 * (X s - c)) (b := 60) w0 θ1 (by norm_num) (by linarith [hc s (Ioo_subset_Icc_self hs)]) (f' s) (f s - y)
  --> i2 : 2 * (-120 * (X s - c)) * f' s * (f s - y) ≤ w s * ((1 - θ) * f' s ^ 2 + 60 * (f s - y) ^ 2)
  have i3 : 0 ≤ w s * (q + 60) * (f s - m) ^ 2 := by have : 0 ≤ q + 60 := (by linarith); positivity
  simp only [κ]; norm_num; /-> ⊢ θ * (… + h / 2 * (pa * ta ^ 2 * (2 * α * (-w s / h)) - pb * tb ^ 2 * (2 * β * (w s / h)))) - 120 * (w s * (f s - y) ^ 2 + (X s - c) * (2 * (f s - y) * f' s)) + ((q * m ^ 2 - (120 * (m - y) + 2 * q * m - 2 * θ * (pb * tb - pa * ta) / h) * m) * w s + (120 * (m - y) + 2 * q * m - 2 * θ * (pb * tb - pa * ta) / h) * (w s * f s)) ≤ w s * (f' s ^ 2 + q * f s ^ 2) -/ linear_combination mul_le_mul_of_nonneg_left i1 θ0 + i2 + i3 + 60 * mul_nonneg w0 (sq_nonneg (m - y)) - θ * w s * (pa * ta ^ 2 * α + pb * tb ^ 2 * β) * mul_inv_cancel₀ h0.ne'

variable [hE : FNe]
def Xa (a : ℕ) : ℝ → ℝ := if a = 0 then cosh else sin
def wa (a : ℕ) : ℝ → ℝ := if a = 0 then sinh else cos
def sa (a k : ℕ) : ℝ := if a = 0 then arcosh (cx 0 k) else arcsin (cx 1 k)
def qq (a M : ℕ) (s : ℝ) : ℝ := M ^ 2 / (wa a s ^ 2 + 1 / 10000) + if a = 0 then P2 * cosh s ^ 2 - 33 * cosh s else -P2 * sin s ^ 2 + 9 * sin s
@[fun_prop] lemma wa_cont (a : ℕ) : Continuous (wa a) := by unfold wa; /-> ⊢ Continuous (if a = 0 then sinh else cos) -/ split_ifs <;> fun_prop
@[fun_prop] lemma qq_cont (a M : ℕ) : Continuous (qq a M) := by unfold qq; /-> ⊢ Continuous fun s => ↑M ^ 2 / (wa a s ^ 2 + 1 / 10000) + if a = 0 then P2 * cosh s ^ 2 - 33 * cosh s else -P2 * sin s ^ 2 + 9 * sin s -/ split_ifs <;> fun_prop (disch := intro; positivity)
lemma Xa_d (a : ℕ) (s : ℝ) : HasDerivAt (Xa a) (wa a s) s := by unfold Xa wa; split_ifs; /-> h✝ : a = 0  ⊢ HasDerivAt cosh (sinh s) s -/ exacts [hasDerivAt_cosh s, hasDerivAt_sin s]
lemma cx_mono {a i j : ℕ} (ha : a < 2) (h : i ≤ j) (k : j ≤ NC) : cx a i ≤ cx a j := by
  induction j, h using Nat.le_induction with
  --> k : i ≤ NC  ⊢ cx a i ≤ cx a i
  | base => rfl
  --> ih : j ≤ NC → cx a i ≤ cx a j;  k : j + 1 ≤ NC  ⊢ cx a i ≤ cx a (j + 1)
  | succ j _ ih => exact (ih (by omega)).trans (sub_pos.1 (hE.f0.2.2.2.2.2.2.2.2 a ha j k).1).le
lemma cell_facts {a k : ℕ} (ha : a < 2) (hk : k < NC) : sa a k ≤ sa a (k + 1) ∧ Xa a (sa a k) = cx a k ∧ Xa a (sa a (k + 1)) = cx a (k + 1) ∧ 0 ≤ cp a k ∧ 0 ≤ cp a (k + 1) ∧
    ∀ s ∈ Icc (sa a k) (sa a (k + 1)), (0 ≤ wa a s ∧ cx a k ≤ Xa a s ∧ Xa a s ≤ cx a (k + 1) ∧ cp a k * (cx a (k + 1) - Xa a s) + cp a (k + 1) * (Xa a s - cx a k) ≤ ch a k * wa a s ^ 2) ∧ ∀ M, cq a M k ≤ qq a M s := by
  obtain ⟨-, e0, e1, e2, -, p, -⟩ := hE.f0
  --> e0 : cx 0 0 = 1;  e1 : cx 1 0 = -1;  e2 : cx 1 NC = 1;  p : 6.5 ≤ P2
  have p : 0 ≤ P2 := by linarith
  have m0 := cx_mono ha (Nat.zero_le (k - 1)) (by omega); have m1 := cx_mono ha (Nat.sub_le k 1) hk.le; have m2 := cx_mono ha (Nat.le_add_right k 1) hk; have m3 := cx_mono (i := k + 1) ha hk le_rfl
  --> m0 : cx a 0 ≤ cx a (k - 1);  m1 : cx a (k - 1) ≤ cx a k;  m2 : cx a k ≤ cx a (k + 1)
  --> m3 : cx a (k + 1) ≤ cx a NC
  have sq : ∀ a b x : ℝ, a ≤ x → x ≤ b → min (a ^ 2) (2 * a * b - a ^ 2) ≤ x ^ 2 ∧ x ^ 2 ≤ max (a ^ 2) (b ^ 2) := fun a b x h k => by
    --> ha : a✝ < 2;  hk : k✝ < NC;  m0 : cx a✝ 0 ≤ cx a✝ (k✝ - 1);  m1 : cx a✝ (k✝ - 1) ≤ cx a✝ k✝
    --> m2 : cx a✝ k✝ ≤ cx a✝ (k✝ + 1);  m3 : cx a✝ (k✝ + 1) ≤ cx a✝ NC;  a b x : ℝ;  h : a ≤ x;  k : x ≤ b
    --> ⊢ min (a ^ 2) (2 * a * b - a ^ 2) ≤ x ^ 2 ∧ x ^ 2 ≤ max (a ^ 2) (b ^ 2)
    rw [min_le_iff, le_max_iff]; /-> ⊢ (a ^ 2 ≤ x ^ 2 ∨ 2 * a * b - a ^ 2 ≤ x ^ 2) ∧ (x ^ 2 ≤ a ^ 2 ∨ x ^ 2 ≤ b ^ 2) -/ exact ⟨(le_total 0 a).imp (fun _ => by nlinarith) fun _ => by nlinarith, (le_total x 0).imp (fun _ => by nlinarith) fun _ => by nlinarith⟩
  interval_cases a <;> simp only [sa, Xa, wa, cp, ch, cq, qq, one_ne_zero, ↓reduceIte, Nat.add_sub_cancel]
  --> ha : 0 < 2;  m0 : cx 0 0 ≤ cx 0 (k - 1);  m1 : cx 0 (k - 1) ≤ cx 0 k;  m2 : cx 0 k ≤ cx 0 (k + 1)
  --> m3 : cx 0 (k + 1) ≤ cx 0 NC  ⊢ (long)
  · rw [e0] at m0
    --> m0 : 1 ≤ cx 0 (k - 1)  ⊢ (long)
    have a1 : 1 ≤ cx 0 k := by linarith
    have b1 : 1 ≤ cx 0 (k + 1) := by linarith
    refine ⟨(arcosh_le_arcosh (by linarith) (by linarith)).2 m2, cosh_arcosh a1, cosh_arcosh b1, by nlinarith, by nlinarith, fun s hs => ?_⟩
    --> s : ℝ;  hs : s ∈ Icc (arcosh (cx 0 k)) (arcosh (cx 0 (k + 1)))  ⊢ (long)
    have s0 := (arcosh_nonneg a1).trans hs.1
    --> s0 : 0 ≤ s  ⊢ (long)
    have l := cosh_strictMonoOn.monotoneOn (arcosh_nonneg a1) s0 hs.1; have u := cosh_strictMonoOn.monotoneOn s0 (arcosh_nonneg b1) hs.2
    --> l : cosh (arcosh (cx 0 k)) ≤ cosh s;  u : cosh s ≤ cosh (arcosh (cx 0 (k + 1)))  ⊢ (long)
    rw [cosh_arcosh ‹_›] at l u
    --> l : cx 0 k ≤ cosh s;  u : cosh s ≤ cx 0 (k + 1)  ⊢ (long)
    obtain ⟨q1, q2⟩ := sq _ _ _ l u
    --> q1 : min (cx 0 k ^ 2) (2 * cx 0 k * cx 0 (k + 1) - cx 0 k ^ 2) ≤ cosh s ^ 2
    --> q2 : cosh s ^ 2 ≤ max (cx 0 k ^ 2) (cx 0 (k + 1) ^ 2)  ⊢ (long)
    refine ⟨⟨sinh_nonneg_iff.2 s0, l, u, ?_⟩, fun M => ?_⟩
    --> ⊢ (cx 0 k - 1) * (cx 0 (k - 1) + 1) * (cx 0 (k + 1) - cosh s) + (cx 0 (k + 1) - 1) * (cx 0 k + 1) * (cosh s - cx 0 k) ≤ (cx 0 (k + 1) - cx 0 k) * sinh s ^ 2
    · rw [sinh_sq]; /-> ⊢ … ≤ (cx 0 (k + 1) - cx 0 k) * (cosh s ^ 2 - 1) -/ nlinarith [mul_nonneg (mul_nonneg (sub_nonneg.2 a1) (sub_nonneg.2 m1)) (sub_nonneg.2 u), mul_nonneg (mul_nonneg (sub_nonneg.2 m2) (sub_nonneg.2 l)) (sub_nonneg.2 (one_le_cosh s))]
    --> M : ℕ
    --> ⊢ ↑M ^ 2 / (max (cx 0 k ^ 2) (cx 0 (k + 1) ^ 2) - 1 + 1 / 10000) + P2 * min (cx 0 k ^ 2) (2 * cx 0 k * cx 0 (k + 1) - cx 0 k ^ 2) - 33 * cx 0 (k + 1) ≤ ↑M ^ 2 / (sinh s ^ 2 + 1 / 10000) + (P2 * cosh s ^ 2 - 33 * cosh s)
    · rw [add_sub_assoc]; gcongr; rw [sinh_sq]; /-> ⊢ cosh s ^ 2 - 1 ≤ max (cx 0 k ^ 2) (cx 0 (k + 1) ^ 2) - 1 -/ linarith
  --> ha : 1 < 2;  m0 : cx 1 0 ≤ cx 1 (k - 1);  m1 : cx 1 (k - 1) ≤ cx 1 k;  m2 : cx 1 k ≤ cx 1 (k + 1)
  --> m3 : cx 1 (k + 1) ≤ cx 1 NC  ⊢ (long)
  · rw [e1] at m0; rw [e2] at m3
    --> m0 : -1 ≤ cx 1 (k - 1);  m3 : cx 1 (k + 1) ≤ 1  ⊢ (long)
    have a1 := sin_arcsin (m0.trans m1) (m2.trans m3); have b1 := sin_arcsin (by linarith) m3
    --> a1 : sin (arcsin (cx 1 k)) = cx 1 k;  b1 : sin (arcsin (cx 1 (k + 1))) = cx 1 (k + 1)  ⊢ (long)
    refine ⟨monotone_arcsin m2, a1, b1, by nlinarith, by nlinarith, fun s hs => ?_⟩
    --> s : ℝ;  hs : s ∈ Icc (arcsin (cx 1 k)) (arcsin (cx 1 (k + 1)))
    --> ⊢ (0 ≤ cos s ∧ cx 1 k ≤ sin s ∧ sin s ≤ cx 1 (k + 1) ∧ (1 - cx 1 k ^ 2) * (cx 1 (k + 1) - sin s) + (1 - cx 1 (k + 1) ^ 2) * (sin s - cx 1 k) ≤ (cx 1 (k + 1) - cx 1 k) * cos s ^ 2) ∧ ∀ (M : ℕ), ↑M ^ 2 / (1 - min (cx 1 k ^ 2) (2 * cx 1 k * cx 1 (k + 1) - cx 1 k ^ 2) + 1 / 10000) - P2 * max (cx 1 k ^ 2) (cx 1 (k + 1) ^ 2) + 9 * cx 1 k ≤ ↑M ^ 2 / (cos s ^ 2 + 1 / 10000) + (-P2 * sin s ^ 2 + 9 * sin s)
    have s0 : s ∈ Icc (-(π / 2)) (π / 2) := ⟨(neg_pi_div_two_le_arcsin _).trans hs.1, hs.2.trans (arcsin_le_pi_div_two _)⟩
    have l := strictMonoOn_sin.monotoneOn (arcsin_mem_Icc _) s0 hs.1; have u := strictMonoOn_sin.monotoneOn s0 (arcsin_mem_Icc _) hs.2
    --> l : sin (arcsin (cx 1 k)) ≤ sin s;  u : sin s ≤ sin (arcsin (cx 1 (k + 1)))
    rw [a1] at l; rw [b1] at u
    --> l : cx 1 k ≤ sin s;  u : sin s ≤ cx 1 (k + 1)
    obtain ⟨q1, q2⟩ := sq _ _ _ l u
    --> q1 : min (cx 1 k ^ 2) (2 * cx 1 k * cx 1 (k + 1) - cx 1 k ^ 2) ≤ sin s ^ 2
    --> q2 : sin s ^ 2 ≤ max (cx 1 k ^ 2) (cx 1 (k + 1) ^ 2)
    refine ⟨⟨cos_nonneg_of_mem_Icc s0, l, u, ?_⟩, fun M => ?_⟩
    --> ⊢ (1 - cx 1 k ^ 2) * (cx 1 (k + 1) - sin s) + (1 - cx 1 (k + 1) ^ 2) * (sin s - cx 1 k) ≤ (cx 1 (k + 1) - cx 1 k) * cos s ^ 2
    · rw [cos_sq']; /-> ⊢ … ≤ (cx 1 (k + 1) - cx 1 k) * (1 - sin s ^ 2) -/ nlinarith [mul_nonneg (mul_nonneg (sub_nonneg.2 m2) (sub_nonneg.2 l)) (sub_nonneg.2 u)]
    --> M : ℕ
    · rw [← add_assoc, neg_mul, ← sub_eq_add_neg]; gcongr; rw [cos_sq']; /-> ⊢ 1 - sin s ^ 2 ≤ 1 - min (cx 1 k ^ 2) (2 * cx 1 k * cx 1 (k + 1) - cx 1 k ^ 2) -/ linarith
def Av {V : Type*} [NormedAddCommGroup V] [NormedSpace ℝ V] (a k : ℕ) (f : ℝ → V) : V := (ch a k)⁻¹ • ∫ s in sa a k..sa a (k + 1), wa a s • f s
def Kin (a : ℕ) (m : ℕ → ℝ) : ℝ := ∑ k ∈ 𝐑 NC, ck a k * (m k - m (k - 1)) ^ 2
lemma ch_pos {a k : ℕ} (ha : a < 2) (hk : k < NC) : 0 < ch a k := (hE.f0.2.2.2.2.2.2.2.2 a ha k hk).1
lemma Av_eq {a k : ℕ} (ha : a < 2) (hk : k < NC) (f : ℝ → ℝ) : ∫ s in sa a k..sa a (k + 1), wa a s * f s = ch a k * Av a k f := by simp [Av, (ch_pos ha hk).ne']
lemma jensen {a : ℕ} (ha : a < 2) {f : ℝ → ℝ} (cf : Continuous f) : ∑ k ∈ 𝐑 NC, ch a k * Av a k f ^ 2 ≤ ∫ s in sa a 0..sa a NC, wa a s * f s ^ 2 := by
  rw [← intervalIntegral.sum_integral_adjacent_intervals fun _ _ => cint]
  --> ⊢ ∑ k ∈ 𝐑 NC, ch a k * Av a k f ^ 2 ≤ ∑ k ∈ 𝐑 NC, ∫ (x : ℝ) in sa a k..sa a (k + 1), wa a x * f x ^ 2
  refine Finset.sum_le_sum fun k hk => ?_
  --> k : ℕ;  hk : k ∈ 𝐑 NC  ⊢ ch a k * Av a k f ^ 2 ≤ ∫ (x : ℝ) in sa a k..sa a (k + 1), wa a x * f x ^ 2
  rw [Finset.mem_range] at hk
  --> hk : k < NC
  obtain ⟨ab, e1, e2, -, -, H⟩ := cell_facts ha hk
  --> ab : sa a k ≤ sa a (k + 1);  e1 : Xa a (sa a k) = cx a k;  e2 : Xa a (sa a (k + 1)) = cx a (k + 1)
  --> H : ∀ s ∈ Icc (sa a k) (sa a (k + 1)), (0 ≤ wa a s ∧ cx a k ≤ Xa a s ∧ Xa a s ≤ cx a (k + 1) ∧ cp a k * (cx a (k + 1) - Xa a s) + cp a (k + 1) * (Xa a s - cx a k) ≤ ch a k * wa a s ^ 2) ∧ ∀ (M : ℕ), cq a M k ≤ qq a M s
  refine le_trans ?_ (intervalIntegral.integral_mono_on (f := fun s => 2 * Av a k f * (wa a s * f s) - Av a k f ^ 2 * wa a s) ab cint cint fun s hs => by
    --> s : ℝ;  hs : s ∈ Icc (sa a k) (sa a (k + 1))
    --> ⊢ 2 * Av a k f * (wa a s * f s) - Av a k f ^ 2 * wa a s ≤ wa a s * f s ^ 2
    linarith [mul_nonneg (H s hs).1.1 (sq_nonneg (f s - Av a k f))])
  --> ⊢ ch a k * Av a k f ^ 2 ≤ ∫ (u : ℝ) in sa a k..sa a (k + 1), 2 * Av a k f * (wa a u * f u) - Av a k f ^ 2 * wa a u
  rw [intervalIntegral.integral_sub cint cint, intervalIntegral.integral_const_mul, intervalIntegral.integral_const_mul, Av_eq ha hk,
    intervalIntegral.integral_eq_sub_of_hasDerivAt (fun s _ => Xa_d a s) cint, e1, e2, ch]; /-> ⊢ (cx a (k + 1) - cx a k) * Av a k f ^ 2 ≤ 2 * Av a k f * ((cx a (k + 1) - cx a k) * Av a k f) - Av a k f ^ 2 * (cx a (k + 1) - cx a k) -/ linarith
lemma one_dim {a : ℕ} (ha : a < 2) (M : ℕ) {f f' : ℝ → ℝ} (df : ∀ s, HasDerivAt f (f' s) s) (cf' : Continuous f') (c : ℝ) (hc : ∀ k < NC, -60 ≤ cq a M k + c) :
    Kin a (fun k => Av a k f) + ∑ k ∈ 𝐑 NC, (cq a M k + c) * ch a k * Av a k f ^ 2 ≤ ∫ s in sa a 0..sa a NC, wa a s * (f' s ^ 2 + (qq a M s + c) * f s ^ 2) := by
  have cf : Continuous f := continuous_iff_continuousAt.2 fun s => (df s).continuousAt
  rw [← intervalIntegral.sum_integral_adjacent_intervals fun _ _ => cint]
  --> ⊢ … ≤ ∑ k ∈ 𝐑 NC, ∫ (x : ℝ) in sa a k..sa a (k + 1), wa a x * (f' x ^ 2 + (qq a M x + c) * f x ^ 2)
  let t := fun k => if 0 < k ∧ k < NC then 2 * (Av a k f - Av a (k - 1) f) / (ch a (k - 1) + ch a k) else 0
  let B := fun k => prm 3 * (2 * cp a k * t k * (f (sa a k) - Av a (k - 1) f) - ch a (k - 1) * cp a k * t k ^ 2 / 2)
  rw [← add_zero (_ + _), ← show ∑ k ∈ 𝐑 NC, (B (k + 1) - B k) = 0 by rw [Finset.sum_range_sub]; simp [B, t], Kin, ← Finset.sum_add_distrib, ← Finset.sum_add_distrib]
  --> ⊢ ∑ x ∈ 𝐑 NC, (ck a x * (Av a x f - Av a (x - 1) f) ^ 2 + (cq a M x + c) * ch a x * Av a x f ^ 2 + (B (x + 1) - B x)) ≤ …
  refine Finset.sum_le_sum fun k hk => ?_
  --> k : ℕ;  hk : k ∈ 𝐑 NC
  --> ⊢ ck a k * (Av a k f - Av a (k - 1) f) ^ 2 + (cq a M k + c) * ch a k * Av a k f ^ 2 + (B (k + 1) - B k) ≤ …
  rw [Finset.mem_range] at hk
  --> hk : k < NC
  obtain ⟨ab, e1, e2, p1, p2, H⟩ := cell_facts ha hk
  --> ab : sa a k ≤ sa a (k + 1);  e1 : Xa a (sa a k) = cx a k;  e2 : Xa a (sa a (k + 1)) = cx a (k + 1)
  --> p1 : 0 ≤ cp a k;  p2 : 0 ≤ cp a (k + 1)
  --> H : ∀ s ∈ Icc (sa a k) (sa a (k + 1)), (0 ≤ wa a s ∧ cx a k ≤ Xa a s ∧ Xa a s ≤ cx a (k + 1) ∧ cp a k * (cx a (k + 1) - Xa a s) + cp a (k + 1) * (Xa a s - cx a k) ≤ ch a k * wa a s ^ 2) ∧ ∀ (M : ℕ), cq a M k ≤ qq a M s
  have h0 := ch_pos ha hk
  --> h0 : 0 < ch a k
  refine le_trans (le_of_eq ?_) ((cell (Xa_d a) df (wa_cont a) cf' ab (by rw [e1, e2]; rfl) h0 p1 p2 hE.f0.2.2.2.2.2.2.2.1 (hE.f0.2.2.2.2.2.2.2.2 a ha k hk).2.1 (hc k hk) (Av_eq ha hk f)
    (fun s hs => by rw [e1, e2]; exact (H s hs).1) (t k) (t (k + 1))).trans (intervalIntegral.integral_mono_on ab cint cint fun s hs => by gcongr; /-> s : ℝ;  hs : s ∈ Icc (sa a k) (sa a (k + 1))  ⊢ 0 ≤ wa a s -/ exacts [(H s hs).1.1, (H s hs).2 M]))
  --> ⊢ … = prm 3 * (2 * (cp a (k + 1) * t (k + 1) * (f (sa a (k + 1)) - Av a k f) - cp a k * t k * (f (sa a k) - Av a k f)) - ch a k * (cp a k * t k ^ 2 + cp a (k + 1) * t (k + 1) ^ 2) / 2) + (cq a M k + c) * ch a k * Av a k f ^ 2
  simp only [B, Nat.add_sub_cancel]; generalize t (k + 1) = T
  --> T : ℝ
  --> ⊢ … + (prm 3 * (2 * cp a (k + 1) * T * (f (sa a (k + 1)) - Av a k f) - ch a k * cp a (k + 1) * T ^ 2 / 2) - prm 3 * (2 * cp a k * t k * (f (sa a k) - Av a (k - 1) f) - ch a (k - 1) * cp a k * t k ^ 2 / 2)) = prm 3 * (2 * (cp a (k + 1) * T * (f (sa a (k + 1)) - Av a k f) - …) - ch a k * (cp a k * t k ^ 2 + cp a (k + 1) * T ^ 2) / 2) + …
  have := ch_pos (k := k - 1) ha (by omega)
  --> this : 0 < ch a (k - 1)
  simp only [t, ck]; split_ifs <;> field_simp <;> ring
def QF (L : ℕ → ℕ → ℝ) (x y : ℕ → ℝ) : ℝ := ∑ i ∈ 𝐑 NC, ∑ j ∈ 𝐑 NC, x i * L i j * y j
lemma QF_tri (a M : ℕ) (s : ℝ) (x : ℕ → ℝ) : QF (tri a M s) x x = Kin a x + ∑ k ∈ 𝐑 NC, (cq a M k + s) * ch a k * x k ^ 2 := by
  have sh : ∀ g : ℕ → ℝ, ∑ k ∈ 𝐑 NC, ck a k * g k = ∑ k ∈ 𝐑 NC, ck a (k + 1) * g (k + 1) := fun g => by
    --> g : ℕ → ℝ  ⊢ ∑ k ∈ 𝐑 NC, ck a k * g k = ∑ k ∈ 𝐑 NC, ck a (k + 1) * g (k + 1)
    have := Finset.sum_range_sub (fun k => ck a k * g k) NC
    --> this : ∑ i ∈ 𝐑 NC, (ck a (i + 1) * g (i + 1) - ck a i * g i) = ck a NC * g NC - ck a 0 * g 0
    rw [Finset.sum_sub_distrib, show ck a NC = 0 by simp [ck], show ck a 0 = 0 by simp [ck]] at this; /-> this : ∑ x ∈ 𝐑 NC, ck a (x + 1) * g (x + 1) - ∑ x ∈ 𝐑 NC, ck a x * g x = 0 * g NC - 0 * g 0 -/ linarith
  have of : ∀ i, ∑ j ∈ 𝐑 NC, x i * (if j = i + 1 then ck a j else 0) * x j = ck a (i + 1) * (x (i + 1) * x i) := fun i => by
    --> i : ℕ  ⊢ ∑ j ∈ 𝐑 NC, (x i * if j = i + 1 then ck a j else 0) * x j = ck a (i + 1) * (x (i + 1) * x i)
    by_cases h : i + 1 < NC <;> simp [h, ck]; /-> h : i + 1 < NC  ⊢ x i * (2 * prm 3 * cp a (i + 1) / (ch a i + ch a (i + 1))) * x (i + 1) = 2 * prm 3 * cp a (i + 1) / (ch a i + ch a (i + 1)) * (x (i + 1) * x i) -/ ring
  simp only [QF, tri, mul_sub, sub_mul, Finset.sum_sub_distrib, of]
  --> ⊢ ∑ x_1 ∈ 𝐑 NC, ∑ x_2 ∈ 𝐑 NC, (x x_1 * if x_1 = x_2 then ck a x_1 + ck a (x_1 + 1) + (cq a M x_1 + s) * ch a x_1 else 0) * x x_2 - ∑ x_1 ∈ 𝐑 NC, ck a (x_1 + 1) * (x (x_1 + 1) * x x_1) - ∑ x_1 ∈ 𝐑 NC, ∑ x_2 ∈ 𝐑 NC, (x x_1 * if x_1 = x_2 + 1 then ck a x_1 else 0) * x x_2 = …
  rw [Finset.sum_comm (f := fun i j => x i * (if i = j + 1 then ck a i else 0) * x j), Finset.sum_congr rfl (f := fun j => ∑ i ∈ 𝐑 NC, x i * (if i = j + 1 then ck a i else 0) * x j) fun j _ => (Finset.sum_congr rfl fun i _ => by ring).trans (of j)]
  --> ⊢ … - ∑ j ∈ 𝐑 NC, ck a (j + 1) * (x (j + 1) * x j) = …
  have := sh fun k => x (k - 1) ^ 2 - 2 * x k * x (k - 1)
  --> this : ∑ k ∈ 𝐑 NC, ck a k * (x (k - 1) ^ 2 - 2 * x k * x (k - 1)) = ∑ k ∈ 𝐑 NC, ck a (k + 1) * (x (k + 1 - 1) ^ 2 - 2 * x (k + 1) * x (k + 1 - 1))
  rw [← sub_eq_zero, Kin]; refine Eq.trans ?_ (sub_eq_zero.2 this.symm)
  --> ⊢ … - (∑ k ∈ 𝐑 NC, ck a k * (x k - x (k - 1)) ^ 2 + …) = ∑ k ∈ 𝐑 NC, ck a (k + 1) * (x (k + 1 - 1) ^ 2 - 2 * x (k + 1) * x (k + 1 - 1)) - ∑ k ∈ 𝐑 NC, ck a k * (x (k - 1) ^ 2 - 2 * x k * x (k - 1))
  simp only [← Finset.sum_sub_distrib, ← Finset.sum_add_distrib]
  --> ⊢ ∑ x_1 ∈ 𝐑 NC, (… - … - ck a (x_1 + 1) * (x (x_1 + 1) * x x_1) - (ck a x_1 * (x x_1 - x (x_1 - 1)) ^ 2 + (cq a M x_1 + s) * ch a x_1 * x x_1 ^ 2)) = ∑ x_1 ∈ 𝐑 NC, (ck a (x_1 + 1) * (x (x_1 + 1 - 1) ^ 2 - 2 * x (x_1 + 1) * x (x_1 + 1 - 1)) - ck a x_1 * (x (x_1 - 1) ^ 2 - 2 * x x_1 * x (x_1 - 1)))
  refine Finset.sum_congr rfl fun k hk => ?_
  --> k : ℕ;  hk : k ∈ 𝐑 NC
  --> ⊢ ∑ x_1 ∈ 𝐑 NC, (x k * if k = x_1 then ck a k + ck a (k + 1) + (cq a M k + s) * ch a k else 0) * x x_1 - ck a (k + 1) * (x (k + 1) * x k) - ck a (k + 1) * (x (k + 1) * x k) - (ck a k * (x k - x (k - 1)) ^ 2 + (cq a M k + s) * ch a k * x k ^ 2) = ck a (k + 1) * (x (k + 1 - 1) ^ 2 - 2 * x (k + 1) * x (k + 1 - 1)) - ck a k * (x (k - 1) ^ 2 - 2 * x k * x (k - 1))
  simp [Finset.mem_range.1 hk]; /-> ⊢ x k * (ck a k + ck a (k + 1) + (cq a M k + s) * ch a k) * x k - ck a (k + 1) * (x (k + 1) * x k) - ck a (k + 1) * (x (k + 1) * x k) - … = ck a (k + 1) * (x k ^ 2 - 2 * x (k + 1) * x k) - … -/ ring
lemma QF_rank (L : ℕ → ℕ → ℝ) (n : ℕ) (d : ℕ → ℝ) (e : ℕ → ℕ → ℝ) (x : ℕ → ℝ) :
    QF (fun i j => L i j + ∑ r ∈ 𝐑 n, d r * (e r i * e r j)) x x = QF L x x + ∑ r ∈ 𝐑 n, d r * (∑ i ∈ 𝐑 NC, e r i * x i) ^ 2 := by
  simp only [QF, mul_add, add_mul, Finset.sum_add_distrib, sq, Finset.sum_mul_sum]; congr 1
  --> ⊢ ∑ x_1 ∈ 𝐑 NC, ∑ x_2 ∈ 𝐑 NC, (x x_1 * ∑ r ∈ 𝐑 n, d r * (e r x_1 * e r x_2)) * x x_2 = ∑ x_1 ∈ 𝐑 n, d x_1 * ∑ i ∈ 𝐑 NC, ∑ j ∈ 𝐑 NC, e x_1 i * x i * (e x_1 j * x j)
  simp only [Finset.mul_sum, Finset.sum_mul]; rw [Finset.sum_comm (s := 𝐑 n)]; congr! 1; rw [Finset.sum_comm]; congr! 2; /-> a✝² : x✝² ∈ 𝐑 NC;  a✝¹ : x✝¹ ∈ 𝐑 n;  a✝ : x✝ ∈ 𝐑 NC  ⊢ x x✝² * (d x✝¹ * (e x✝¹ x✝² * e x✝¹ x✝)) * x x✝ = d x✝¹ * (e x✝¹ x✝² * x x✝² * (e x✝¹ x✝ * x x✝)) -/ ring
lemma psd_mat {L : ℕ → ℕ → ℝ} (h : psd NC L) (s : ∀ i j, L j i = L i j) : (Matrix.of fun i j : Fin NC => L i j).PosSemidef :=
  .of_dotProduct_mulVec_nonneg (by ext i j; exact s _ _) fun x => by
    --> ⊢ 0 ≤ star x ⬝ᵥ (Matrix.of fun i j => L ↑i ↑j).mulVec x
    simpa [Finset.sum_range, dotProduct, Matrix.mulVec, Finset.mul_sum, mul_assoc] using h fun i => if h : i < NC then x ⟨i, h⟩ else 0
lemma discrete {s : ℕ} (hs : s < 15) (M : ℕ → ℕ → ℝ) (z : ∀ k < nE, cm k = s → ∑ l ∈ 𝐑 NC, cg k l * ∑ i ∈ 𝐑 NC, ce (am s) (cr k) i * M i l = 0) :
    0 ≤ ∑ k ∈ 𝐑 NC, (ck 0 k * ∑ l ∈ 𝐑 NC, ch 1 l * (M k l - M (k - 1) l) ^ 2 + ch 0 k * (Kin 1 (M k) + ∑ l ∈ 𝐑 NC, (cq 1 (am s) l + cq 0 (am s) k) * ch 1 l * M k l ^ 2)) := by
  obtain ⟨p1, p2, p3⟩ := hE.f1 (am s) (by unfold am; omega); obtain ⟨c1, c2, c3, p4⟩ := hE.f2 s hs
  --> p1 : psd NC fun i j => (if i = j then ch 0 i else 0) - ∑ r ∈ 𝐑 (cnr (am s)), ce (am s) r i * ce (am s) r j
  --> p2 : psd NC fun i j => tri 0 (am s) (-cal (am s)) i j + ∑ r ∈ 𝐑 (cnr (am s)), cd (am s) r * (ce (am s) r i * ce (am s) r j)
  --> p3 : psd NC fun i j => tri 1 (am s) (cal (am s)) i j;  c1 : cof s ≤ cof (s + 1)
  --> c2 : cof (s + 1) ≤ nE;  c3 : ∀ k < cof (s + 1) - cof s, cm (cof s + k) = s
  --> p4 : ∀ r < cnr (am s), psd NC fun i j => tri 1 (am s) (cal (am s) - cd (am s) r) i j + ∑ k ∈ 𝐑 (cof (s + 1) - cof s), if cr (cof s + k) = r then cg (cof s + k) i * cg (cof s + k) j else 0
  generalize am s = m at *
  --> m : ℕ;  z : ∀ k < nE, cm k = s → ∑ l ∈ 𝐑 NC, cg k l * ∑ i ∈ 𝐑 NC, ce m (cr k) i * M i l = 0
  --> p1 : psd NC fun i j => (if i = j then ch 0 i else 0) - ∑ r ∈ 𝐑 (cnr m), ce m r i * ce m r j
  --> p2 : psd NC fun i j => tri 0 m (-cal m) i j + ∑ r ∈ 𝐑 (cnr m), cd m r * (ce m r i * ce m r j)
  --> p3 : psd NC fun i j => tri 1 m (cal m) i j
  --> p4 : ∀ r < cnr m, psd NC fun i j => tri 1 m (cal m - cd m r) i j + …
  --> ⊢ 0 ≤ ∑ k ∈ 𝐑 NC, (… + ch 0 k * (Kin 1 (M k) + ∑ l ∈ 𝐑 NC, (cq 1 m l + cq 0 m k) * ch 1 l * M k l ^ 2))
  let w := fun r l => ∑ i ∈ 𝐑 NC, ce m r i * M i l
  have a1 : 0 ≤ ∑ l ∈ 𝐑 NC, ch 1 l * (QF (tri 0 m (-cal m)) (M · l) (M · l) + ∑ r ∈ 𝐑 (cnr m), cd m r * w r l ^ 2) :=
    Finset.sum_nonneg fun l hl => mul_nonneg (ch_pos (by simp) (by simpa using hl)).le ((p2 _).trans_eq (QF_rank _ _ _ _ _))
  have a2 : ∑ r ∈ 𝐑 (cnr m), ∑ l ∈ 𝐑 NC, ch 1 l * (cd m r * w r l ^ 2) ≤ ∑ r ∈ 𝐑 (cnr m), QF (tri 1 m (cal m)) (w r) (w r) := Finset.sum_le_sum fun r hr => by
    --> r : ℕ;  hr : r ∈ 𝐑 (cnr m)
    --> ⊢ ∑ l ∈ 𝐑 NC, ch 1 l * (cd m r * w r l ^ 2) ≤ QF (tri 1 m (cal m)) (w r) (w r)
    have q := QF_rank (tri 1 m (cal m - cd m r)) (cof (s + 1) - cof s) (fun k => if cr (cof s + k) = r then 1 else 0) (fun k => cg (cof s + k)) (w r)
    --> q : QF (fun i j => tri 1 m (cal m - cd m r) i j + ∑ r_1 ∈ 𝐑 (cof (s + 1) - cof s), (if cr (cof s + r_1) = r then 1 else 0) * (cg (cof s + r_1) i * cg (cof s + r_1) j)) (w r) (w r) = QF (tri 1 m (cal m - cd m r)) (w r) (w r) + ∑ r_1 ∈ 𝐑 (cof (s + 1) - cof s), (if cr (cof s + r_1) = r then 1 else 0) * (∑ i ∈ 𝐑 NC, cg (cof s + r_1) i * w r i) ^ 2
    rw [Finset.sum_eq_zero (s := 𝐑 (cof (s + 1) - cof s)) fun k hk => by simp at hk; split_ifs with e; (simp [w, ← e, z _ (by omega) (c3 k hk)]); simp] at q
    --> q : QF (fun i j => tri 1 m (cal m - cd m r) i j + ∑ r_1 ∈ 𝐑 (cof (s + 1) - cof s), (if cr (cof s + r_1) = r then 1 else 0) * (cg (cof s + r_1) i * cg (cof s + r_1) j)) (w r) (w r) = QF (tri 1 m (cal m - cd m r)) (w r) (w r) + 0
    simp only [ite_mul, one_mul, zero_mul] at q
    --> q : QF (fun i j => tri 1 m (cal m - cd m r) i j + ∑ x ∈ 𝐑 (cof (s + 1) - cof s), if cr (cof s + x) = r then cg (cof s + x) i * cg (cof s + x) j else 0) (w r) (w r) = …
    have := (p4 r (by simpa using hr) (w r)).trans_eq q
    --> this : 0 ≤ QF (tri 1 m (cal m - cd m r)) (w r) (w r) + 0
    rw [QF_tri] at this ⊢; rw [← sub_nonneg, add_sub_assoc, ← Finset.sum_sub_distrib]; rw [add_zero] at this; /-> this : 0 ≤ Kin 1 (w r) + ∑ k ∈ 𝐑 NC, (cq 1 m k + (cal m - cd m r)) * ch 1 k * w r k ^ 2  ⊢ 0 ≤ Kin 1 (w r) + ∑ x ∈ 𝐑 NC, ((cq 1 m x + cal m) * ch 1 x * w r x ^ 2 - ch 1 x * (cd m r * w r x ^ 2)) -/ exact this.trans_eq (congrArg _ (Finset.sum_congr rfl fun _ _ => by ring))
  have a3 : ∑ r ∈ 𝐑 (cnr m), QF (tri 1 m (cal m)) (w r) (w r) ≤ ∑ k ∈ 𝐑 NC, ch 0 k * QF (tri 1 m (cal m)) (M k) (M k) := by
    have := ((psd_mat p1 fun i j => by by_cases h : i = j <;> simp [h, eq_comm, mul_comm]).kronecker (psd_mat p3 fun i j => by
      --> i j : ℕ  ⊢ tri 1 m (cal m) j i = tri 1 m (cal m) i j
      by_cases h : i = j; rw [h]; simp only [tri, if_neg h, if_neg (Ne.symm h)]; ring)).dotProduct_mulVec_nonneg fun z => M z.1 z.2
    --> this : 0 ≤ (star fun z => M ↑z.1 ↑z.2) ⬝ᵥ (Matrix.kroneckerMap (fun x1 x2 => x1 * x2) (Matrix.of fun i j => (if ↑i = ↑j then ch 0 ↑i else 0) - ∑ r ∈ 𝐑 (cnr m), ce m r ↑i * ce m r ↑j) (Matrix.of fun i j => tri 1 m (cal m) ↑i ↑j)).mulVec fun z => M ↑z.1 ↑z.2
    generalize tri 1 m (cal m) = L at *
    --> L : ℕ → ℕ → ℝ;  p3 : psd NC fun i j => L i j
    --> a2 : ∑ r ∈ 𝐑 (cnr m), ∑ l ∈ 𝐑 NC, ch 1 l * (cd m r * w r l ^ 2) ≤ ∑ r ∈ 𝐑 (cnr m), QF L (w r) (w r)
    --> this : 0 ≤ (star fun z => M ↑z.1 ↑z.2) ⬝ᵥ (Matrix.kroneckerMap (fun x1 x2 => x1 * x2) … (Matrix.of fun i j => L ↑i ↑j)).mulVec fun z => M ↑z.1 ↑z.2
    --> ⊢ ∑ r ∈ 𝐑 (cnr m), QF L (w r) (w r) ≤ ∑ k ∈ 𝐑 NC, ch 0 k * QF L (M k) (M k)
    have e : ∀ r, QF L (w r) (w r) = ∑ i ∈ 𝐑 NC, ∑ j ∈ 𝐑 NC, ce m r i * ce m r j * QF L (M i) (M j) := fun r => by
      --> r : ℕ  ⊢ QF L (w r) (w r) = ∑ i ∈ 𝐑 NC, ∑ j ∈ 𝐑 NC, ce m r i * ce m r j * QF L (M i) (M j)
      simp only [QF, w, Finset.sum_mul]; simp only [Finset.mul_sum, ← Finset.sum_product']
      --> ⊢ ∑ x ∈ 𝐑 NC ×ˢ 𝐑 NC ×ˢ 𝐑 NC ×ˢ 𝐑 NC, ce m r x.2.2.1 * M x.2.2.1 x.1 * L x.1 x.2.1 * (ce m r x.2.2.2 * M x.2.2.2 x.2.1) = ∑ x ∈ 𝐑 NC ×ˢ 𝐑 NC ×ˢ 𝐑 NC ×ˢ 𝐑 NC, ce m r x.1 * ce m r x.2.1 * (M x.1 x.2.2.1 * L x.2.2.1 x.2.2.2 * M x.2.1 x.2.2.2)
      exact Finset.sum_nbij' (fun z => (z.2.2.1, z.2.2.2, z.1, z.2.1)) (fun z => (z.2.2.1, z.2.2.2, z.1, z.2.1)) (by simp +contextual) (by simp +contextual) (by simp) (by simp) fun _ _ => by ring
    have : 0 ≤ ∑ i ∈ 𝐑 NC, ∑ j ∈ 𝐑 NC, ((if i = j then ch 0 i else 0) - ∑ r ∈ 𝐑 (cnr m), ce m r i * ce m r j) * QF L (M i) (M j) := this.trans_eq (by
      --> ⊢ ((star fun z => M ↑z.1 ↑z.2) ⬝ᵥ (Matrix.kroneckerMap (fun x1 x2 => x1 * x2) (Matrix.of fun i j => (if ↑i = ↑j then ch 0 ↑i else 0) - ∑ r ∈ 𝐑 (cnr m), ce m r ↑i * ce m r ↑j) (Matrix.of fun i j => L ↑i ↑j)).mulVec fun z => M ↑z.1 ↑z.2) = ∑ i ∈ 𝐑 NC, ∑ j ∈ 𝐑 NC, ((if i = j then ch 0 i else 0) - ∑ r ∈ 𝐑 (cnr m), ce m r i * ce m r j) * QF L (M i) (M j)
      simp only [dotProduct, Matrix.mulVec, Fintype.sum_prod_type, QF, Finset.sum_range (n := NC), Finset.mul_sum]; congr! 1; rw [Finset.sum_comm]; congr! 3; simp; /-> x✝³ : Fin NC;  a✝³ : x✝³ ∈ Finset.univ;  x✝² : Fin NC;  a✝² : x✝² ∈ Finset.univ;  x✝¹ : Fin NC;  a✝¹ : x✝¹ ∈ Finset.univ;  x✝ : Fin NC;  a✝ : x✝ ∈ Finset.univ  ⊢ M ↑x✝³ ↑x✝¹ * (((if ↑x✝³ = ↑x✝² then ch 0 ↑x✝³ else 0) - ∑ r ∈ 𝐑 (cnr m), ce m r ↑x✝³ * ce m r ↑x✝²) * L ↑x✝¹ ↑x✝ * M ↑x✝² ↑x✝) = ((if ↑x✝³ = ↑x✝² then ch 0 ↑x✝³ else 0) - ∑ r ∈ 𝐑 (cnr m), ce m r ↑x✝³ * ce m r ↑x✝²) * (M ↑x✝³ ↑x✝¹ * L ↑x✝¹ ↑x✝ * M ↑x✝² ↑x✝) -/ ring)
    simp only [e]; rw [Finset.sum_comm]; simp only [Finset.sum_comm (s := 𝐑 (cnr m))]
    --> ⊢ ∑ x ∈ 𝐑 NC, ∑ y ∈ 𝐑 NC, ∑ x_1 ∈ 𝐑 (cnr m), ce m x_1 x * ce m x_1 y * QF L (M x) (M y) ≤ …
    simpa +contextual [sub_mul, Finset.sum_mul] using this
  rw [Finset.sum_comm] at a2; simp only [mul_add, Finset.sum_add_distrib, Finset.mul_sum] at a1
  --> a2 : ∑ y ∈ 𝐑 NC, ∑ x ∈ 𝐑 (cnr m), ch 1 y * (cd m x * w x y ^ 2) ≤ ∑ r ∈ 𝐑 (cnr m), QF (tri 1 m (cal m)) (w r) (w r)
  --> a1 : 0 ≤ (∑ x ∈ 𝐑 NC, ch 1 x * QF (tri 0 m (-cal m)) (fun x_1 => M x_1 x) fun x_1 => M x_1 x) + ∑ x ∈ 𝐑 NC, ∑ i ∈ 𝐑 (cnr m), ch 1 x * (cd m i * w i x ^ 2)
  refine le_trans (b := ∑ l ∈ 𝐑 NC, ch 1 l * QF (tri 0 m (-cal m)) (M · l) (M · l) + ∑ k ∈ 𝐑 NC, ch 0 k * QF (tri 1 m (cal m)) (M k) (M k)) (by linarith) (le_of_eq ?_)
  --> ⊢ (∑ l ∈ 𝐑 NC, ch 1 l * QF (tri 0 m (-cal m)) (fun x => M x l) fun x => M x l) + ∑ k ∈ 𝐑 NC, ch 0 k * QF (tri 1 m (cal m)) (M k) (M k) = …
  simp only [QF_tri, Kin, ← Finset.sum_add_distrib, Finset.mul_sum]
  --> ⊢ ∑ x ∈ 𝐑 NC, ∑ x_1 ∈ 𝐑 NC, (ch 1 x * (ck 0 x_1 * (M x_1 x - M (x_1 - 1) x) ^ 2 + (cq 0 m x_1 + -cal m) * ch 0 x_1 * M x_1 x ^ 2) + ch 0 x * (ck 1 x_1 * (M x x_1 - M x (x_1 - 1)) ^ 2 + (cq 1 m x_1 + cal m) * ch 1 x_1 * M x x_1 ^ 2)) = ∑ x ∈ 𝐑 NC, ∑ x_1 ∈ 𝐑 NC, (ck 0 x * (ch 1 x_1 * (M x x_1 - M (x - 1) x_1) ^ 2) + ch 0 x * (ck 1 x_1 * (M x x_1 - M x (x_1 - 1)) ^ 2 + (cq 1 m x_1 + cq 0 m x) * ch 1 x_1 * M x x_1 ^ 2))
  rw [Finset.sum_congr rfl fun _ _ => Finset.sum_add_distrib, Finset.sum_add_distrib, Finset.sum_comm]; simp only [← Finset.sum_add_distrib]; congr! 2; /-> a✝¹ : x✝¹ ∈ 𝐑 NC;  a✝ : x✝ ∈ 𝐑 NC  ⊢ ch 1 x✝ * (ck 0 x✝¹ * (M x✝¹ x✝ - M (x✝¹ - 1) x✝) ^ 2 + (cq 0 m x✝¹ + -cal m) * ch 0 x✝¹ * M x✝¹ x✝ ^ 2) + ch 0 x✝¹ * (ck 1 x✝ * (M x✝¹ x✝ - M x✝¹ (x✝ - 1)) ^ 2 + (cq 1 m x✝ + cal m) * ch 1 x✝ * M x✝¹ x✝ ^ 2) = ck 0 x✝¹ * (ch 1 x✝ * (M x✝¹ x✝ - M (x✝¹ - 1) x✝) ^ 2) + ch 0 x✝¹ * (ck 1 x✝ * (M x✝¹ x✝ - M x✝¹ (x✝ - 1)) ^ 2 + (cq 1 m x✝ + cq 0 m x✝¹) * ch 1 x✝ * M x✝¹ x✝ ^ 2) -/ ring
omit hE in
lemma par_deriv {V : Type*} [NormedAddCommGroup V] [NormedSpace ℝ V] {F G : ℝ → ℝ → V} (cF : Continuous ↿F) (cG : Continuous ↿G) (d : ∀ x t, HasDerivAt (F · t) (G x t) x) (a b x : ℝ) :
    HasDerivAt (fun x => ∫ t in a..b, F x t) (∫ t in a..b, G x t) x := by
  obtain ⟨C, hC⟩ := ((isCompact_closedBall x 1).prod (isCompact_uIcc (a := a) (b := b))).exists_bound_of_continuousOn cG.continuousOn
  --> C : ℝ;  hC : ∀ x_1 ∈ Metric.closedBall x 1 ×ˢ uIcc a b, ‖↿G x_1‖ ≤ C
  exact (intervalIntegral.hasDerivAt_integral_of_dominated_loc_of_deriv_le (F := F) (F' := G) (bound := fun _ => C) (Metric.closedBall_mem_nhds x one_pos)
    (.of_forall fun x => (cF.uncurry_left x).aestronglyMeasurable) (cint (cF.uncurry_left x)) (cG.uncurry_left x).aestronglyMeasurable
    (ae_of_all _ fun t ht y hy => hC (y, t) ⟨hy, uIoc_subset_uIcc ht⟩) cint (ae_of_all _ fun t _ y _ => d y t)).2
lemma Av_cont {V : Type*} [NormedAddCommGroup V] [NormedSpace ℝ V] {f : ℝ → ℝ → V} (c : Continuous ↿f) (a k : ℕ) : Continuous fun v => Av a k fun u => f u v := by unfold Av; /-> ⊢ … fun v => (ch a k)⁻¹ • ∫ (s : ℝ) in sa a k..sa a (k + 1), wa a s • (fun u => f u v) s -/ fun_prop
lemma two_dim {s : ℕ} (hs : s < 15) {f fu fv : ℝ → ℝ → ℝ} (c0 : Continuous ↿f) (c1 : Continuous ↿fu) (c2 : Continuous ↿fv) (d1 : ∀ u v, HasDerivAt (f · v) (fu u v) u) (d2 : ∀ u v, HasDerivAt (f u) (fv u v) v)
    (z : ∀ k < nE, cm k = s → ∑ l ∈ 𝐑 NC, cg k l * ∑ i ∈ 𝐑 NC, ce (am s) (cr k) i * Av 1 l (fun v => Av 0 i fun u => f u v) = 0) :
    0 ≤ ∫ p in Ioc (sa 0 0) (sa 0 NC) ×ˢ Ioc (sa 1 0) (sa 1 NC), wa 1 p.2 * (wa 0 p.1 * (fu p.1 p.2 ^ 2 + (qq 0 (am s) p.1 + qq 1 (am s) p.2) * f p.1 p.2 ^ 2) + wa 0 p.1 * fv p.1 p.2 ^ 2) := by
  have le : ∀ a < 2, ∀ n ≤ NC, sa a 0 ≤ sa a n := fun a ha n => by
    --> a : ℕ;  ha : a < 2;  n : ℕ  ⊢ n ≤ NC → sa a 0 ≤ sa a n
    induction n with | zero => simp | succ n ih => exact fun h => (ih (by omega)).trans (cell_facts ha h).1
  rw [Measure.volume_eq_prod, ← Measure.prod_restrict, integral_prod_symm _ (by
    --> ⊢ Integrable (fun p => …) ((volume.restrict (Ioc (sa 0 0) (sa 0 NC))).prod (volume.restrict (Ioc (sa 1 0) (sa 1 NC))))
    rw [Measure.prod_restrict]; /-> ⊢ Integrable … ((volume.prod volume).restrict (Ioc (sa 0 0) (sa 0 NC) ×ˢ Ioc (sa 1 0) (sa 1 NC))) -/ exact (ContinuousOn.integrableOn_compact (isCompact_Icc.prod isCompact_Icc) (Continuous.continuousOn (by fun_prop))).mono_set (prod_mono Ioc_subset_Icc_self Ioc_subset_Icc_self))]
  --> ⊢ 0 ≤ ∫ (y : ℝ) in Ioc (sa 1 0) (sa 1 NC), ∫ (x : ℝ) in Ioc (sa 0 0) (sa 0 NC), wa 1 (x, y).2 * (wa 0 (x, y).1 * (fu (x, y).1 (x, y).2 ^ 2 + (qq 0 (am s) (x, y).1 + qq 1 (am s) (x, y).2) * f (x, y).1 (x, y).2 ^ 2) + wa 0 (x, y).1 * fv (x, y).1 (x, y).2 ^ 2)
  simp only [← intervalIntegral.integral_of_le (le 0 (by simp) _ le_rfl), ← intervalIntegral.integral_of_le (le 1 (by simp) _ le_rfl), intervalIntegral.integral_const_mul]
  --> ⊢ 0 ≤ ∫ (y : ℝ) in sa 1 0..sa 1 NC, wa 1 y * ∫ (x : ℝ) in sa 0 0..sa 0 NC, wa 0 x * (fu x y ^ 2 + (qq 0 (am s) x + qq 1 (am s) y) * f x y ^ 2) + wa 0 x * fv x y ^ 2
  have Q := fun a ha k hk => (hE.f0.2.2.2.2.2.2.2.2 a ha k hk).2.2 (am s) (by unfold am; /-> a : ℕ;  ha : a < 2;  k : ℕ;  hk : k < NC  ⊢ s - 7 + (7 - s) < 8 -/ omega)
  --> Q : ∀ a < 2, ∀ k < NC, 24 * ↑a - 42 ≤ cq a (am s) k
  refine (discrete hs _ z).trans ?_
  --> ⊢ ∑ k ∈ 𝐑 NC, (ck 0 k * ∑ l ∈ 𝐑 NC, ch 1 l * ((Av 1 l fun v => Av 0 k fun u => f u v) - Av 1 l fun v => Av 0 (k - 1) fun u => f u v) ^ 2 + ch 0 k * ((Kin 1 fun l => Av 1 l fun v => Av 0 k fun u => f u v) + ∑ l ∈ 𝐑 NC, (cq 1 (am s) l + cq 0 (am s) k) * ch 1 l * (Av 1 l fun v => Av 0 k fun u => f u v) ^ 2)) ≤ …
  generalize am s = m at *
  --> m : ℕ;  z : ∀ k < nE, cm k = s → (∑ l ∈ 𝐑 NC, cg k l * ∑ i ∈ 𝐑 NC, ce m (cr k) i * …) = 0
  --> Q : ∀ a < 2, ∀ k < NC, 24 * ↑a - 42 ≤ cq a m k
  --> ⊢ ∑ k ∈ 𝐑 NC, (… + ch 0 k * (… + ∑ l ∈ 𝐑 NC, (cq 1 m l + cq 0 m k) * ch 1 l * …)) ≤ ∫ (y : ℝ) in sa 1 0..sa 1 NC, wa 1 y * ∫ (x : ℝ) in sa 0 0..sa 0 NC, wa 0 x * (fu x y ^ 2 + (qq 0 m x + qq 1 m y) * f x y ^ 2) + wa 0 x * fv x y ^ 2
  obtain ⟨M, hM⟩ : ∃ M : ℕ → ℝ → ℝ, ∀ k v, M k v = Av 0 k fun u => f u v := ⟨_, fun _ _ => rfl⟩
  obtain ⟨N, hN⟩ : ∃ M : ℕ → ℝ → ℝ, ∀ k v, M k v = Av 0 k fun u => fv u v := ⟨_, fun _ _ => rfl⟩
  have cM : ∀ k, Continuous (M k) := fun k => (Av_cont c0 0 k).congr fun v => (hM k v).symm
  have cN : ∀ k, Continuous (N k) := fun k => (Av_cont c2 0 k).congr fun v => (hN k v).symm
  have dM : ∀ k v, HasDerivAt (M k) (N k v) v := fun k v => by
    --> k : ℕ;  v : ℝ  ⊢ HasDerivAt (M k) (N k v) v
    rw [funext (hM k), hN]; /-> ⊢ HasDerivAt (fun x => Av 0 k fun u => f u x) (Av 0 k fun u => fv u v) v -/ exact (par_deriv (F := fun v u => wa 0 u • f u v) (G := fun v u => wa 0 u • fv u v) (by fun_prop) (by fun_prop) (fun v u => (d2 u v).const_mul _) _ _ v).const_mul _
  simp only [← hM]
  --> ⊢ ∑ x ∈ 𝐑 NC, (ck 0 x * ∑ x_1 ∈ 𝐑 NC, ch 1 x_1 * ((Av 1 x_1 fun v => M x v) - Av 1 x_1 fun v => M (x - 1) v) ^ 2 + ch 0 x * ((Kin 1 fun l => Av 1 l fun v => M x v) + ∑ x_1 ∈ 𝐑 NC, (cq 1 m x_1 + cq 0 m x) * ch 1 x_1 * (Av 1 x_1 fun v => M x v) ^ 2)) ≤ …
  refine le_trans ?_ (intervalIntegral.integral_mono_on (f := fun v => ∑ k ∈ 𝐑 NC, (ck 0 k * (wa 1 v * (M k v - M (k - 1) v) ^ 2) + ch 0 k * (wa 1 v * (N k v ^ 2 + (qq 1 m v + cq 0 m k) * M k v ^ 2))))
    (le 1 (by simp) _ le_rfl) cint cint fun v hv => ?_)
  --> ⊢ … ≤ ∫ (u : ℝ) in sa 1 0..sa 1 NC, ∑ k ∈ 𝐑 NC, (ck 0 k * (wa 1 u * (M k u - M (k - 1) u) ^ 2) + ch 0 k * (wa 1 u * (N k u ^ 2 + (qq 1 m u + cq 0 m k) * M k u ^ 2)))
  · rw [intervalIntegral.integral_finset_sum fun _ _ => cint]
    --> ⊢ … ≤ ∑ i ∈ 𝐑 NC, ∫ (x : ℝ) in sa 1 0..sa 1 NC, ck 0 i * (wa 1 x * (M i x - M (i - 1) x) ^ 2) + ch 0 i * (wa 1 x * (N i x ^ 2 + (qq 1 m x + cq 0 m i) * M i x ^ 2))
    refine Finset.sum_le_sum fun k hk => ?_
    --> k : ℕ;  hk : k ∈ 𝐑 NC
    --> ⊢ ck 0 k * ∑ x ∈ 𝐑 NC, ch 1 x * ((Av 1 x fun v => M k v) - Av 1 x fun v => M (k - 1) v) ^ 2 + ch 0 k * ((Kin 1 fun l => Av 1 l fun v => M k v) + ∑ x ∈ 𝐑 NC, (cq 1 m x + cq 0 m k) * ch 1 x * (Av 1 x fun v => M k v) ^ 2) ≤ ∫ (x : ℝ) in sa 1 0..sa 1 NC, ck 0 k * (wa 1 x * (M k x - M (k - 1) x) ^ 2) + ch 0 k * (wa 1 x * (N k x ^ 2 + (qq 1 m x + cq 0 m k) * M k x ^ 2))
    rw [Finset.mem_range] at hk
    --> hk : k < NC
    rw [intervalIntegral.integral_add cint cint, intervalIntegral.integral_const_mul, intervalIntegral.integral_const_mul]
    --> ⊢ … ≤ (ck 0 k * ∫ (x : ℝ) in sa 1 0..sa 1 NC, wa 1 x * (M k x - M (k - 1) x) ^ 2) + ch 0 k * ∫ (x : ℝ) in sa 1 0..sa 1 NC, wa 1 x * …
    have h0 := ch_pos (a := 0) (by simp) hk
    --> h0 : 0 < ch 0 k
    gcongr _ * ?_ + _ * ?_
    --> ⊢ 0 ≤ ck 0 k
    · have := ch_pos (a := 0) (k := k - 1) (by simp) (by omega); have := hE.f0.2.2.2.2.2.2.2.1; have := (cell_facts (a := 0) (by simp) hk).2.2.2.1; unfold ck; /-> this✝¹ : 0 < ch 0 (k - 1);  this✝ : 0 ≤ prm 3;  this : 0 ≤ cp 0 k  ⊢ 0 ≤ if 0 < k ∧ k < NC then 2 * prm 3 * cp 0 k / (ch 0 (k - 1) + ch 0 k) else 0 -/ positivity
    --> ⊢ ∑ x ∈ 𝐑 NC, ch 1 x * ((Av 1 x fun v => M k v) - Av 1 x fun v => M (k - 1) v) ^ 2 ≤ ∫ (x : ℝ) in sa 1 0..sa 1 NC, wa 1 x * (M k x - M (k - 1) x) ^ 2
    · refine le_trans (le_of_eq ?_) (jensen (by simp) (by fun_prop)); congr! 3
      --> a✝ : x✝ ∈ 𝐑 NC
      --> ⊢ ((Av 1 x✝ fun v => M k v) - Av 1 x✝ fun v => M (k - 1) v) = Av 1 x✝ fun x => M k x - M (k - 1) x
      simp only [Av, smul_sub]; /-> ⊢ ((ch 1 x✝)⁻¹ • ∫ (s : ℝ) in sa 1 x✝..sa 1 (x✝ + 1), wa 1 s • M k s) - (ch 1 x✝)⁻¹ • ∫ (s : ℝ) in sa 1 x✝..sa 1 (x✝ + 1), wa 1 s • M (k - 1) s = (ch 1 x✝)⁻¹ • ∫ (s : ℝ) in sa 1 x✝..sa 1 (x✝ + 1), wa 1 s • M k s - wa 1 s • M (k - 1) s -/ rw [intervalIntegral.integral_sub cint cint, smul_sub]
    --> ⊢ (Kin 1 fun l => Av 1 l fun v => M k v) + ∑ x ∈ 𝐑 NC, (cq 1 m x + cq 0 m k) * ch 1 x * (Av 1 x fun v => M k v) ^ 2 ≤ ∫ (x : ℝ) in sa 1 0..sa 1 NC, wa 1 x * (N k x ^ 2 + (qq 1 m x + cq 0 m k) * M k x ^ 2)
    · exact one_dim (by simp) m (dM k) (cN k) _ fun l hl => by have a := Q 0 (by simp) k hk; have b := Q 1 (by simp) l hl; push_cast at a b; /-> l : ℕ;  hl : l < NC;  a : 24 * 0 - 42 ≤ cq 0 m k;  b : 24 * 1 - 42 ≤ cq 1 m l  ⊢ -60 ≤ cq 1 m l + cq 0 m k -/ linarith
  --> v : ℝ;  hv : v ∈ Icc (sa 1 0) (sa 1 NC)
  --> ⊢ ∑ k ∈ 𝐑 NC, (ck 0 k * (wa 1 v * (M k v - M (k - 1) v) ^ 2) + ch 0 k * (wa 1 v * (N k v ^ 2 + (qq 1 m v + cq 0 m k) * M k v ^ 2))) ≤ wa 1 v * ∫ (x : ℝ) in sa 0 0..sa 0 NC, wa 0 x * (fu x v ^ 2 + (qq 0 m x + qq 1 m v) * f x v ^ 2) + wa 0 x * fv x v ^ 2
  · have w0 : 0 ≤ wa 1 v := cos_nonneg_of_mem_Icc ⟨(neg_pi_div_two_le_arcsin _).trans hv.1, hv.2.trans (arcsin_le_pi_div_two _)⟩
    rw [intervalIntegral.integral_add cint cint]
    --> ⊢ … ≤ wa 1 v * ((∫ (x : ℝ) in sa 0 0..sa 0 NC, …) + ∫ (x : ℝ) in sa 0 0..sa 0 NC, wa 0 x * fv x v ^ 2)
    refine le_trans (le_of_eq ?_) (mul_le_mul_of_nonneg_left (add_le_add (one_dim (by simp) m (d1 · v) (by fun_prop) _ fun k hk => ?_) (jensen (by simp) (by fun_prop))) w0)
    --> ⊢ … = wa 1 v * ((Kin 0 fun k => Av 0 k fun x => f x v) + ∑ k ∈ 𝐑 NC, (cq 0 m k + qq 1 m v) * ch 0 k * (Av 0 k fun x => f x v) ^ 2 + ∑ k ∈ 𝐑 NC, ch 0 k * (Av 0 k fun x => fv x v) ^ 2)
    · simp only [← hM, ← hN, Kin, ← Finset.sum_add_distrib, Finset.mul_sum]; congr! 1; /-> a✝ : x✝ ∈ 𝐑 NC  ⊢ ck 0 x✝ * (wa 1 v * (M x✝ v - M (x✝ - 1) v) ^ 2) + ch 0 x✝ * (wa 1 v * (N x✝ v ^ 2 + (qq 1 m v + cq 0 m x✝) * M x✝ v ^ 2)) = wa 1 v * (ck 0 x✝ * (M x✝ v - M (x✝ - 1) v) ^ 2 + (cq 0 m x✝ + qq 1 m v) * ch 0 x✝ * M x✝ v ^ 2 + ch 0 x✝ * N x✝ v ^ 2) -/ ring
    --> k : ℕ;  hk : k < NC  ⊢ -60 ≤ cq 0 m k + qq 1 m v
    · have a := Q 0 (by simp) k hk; obtain ⟨-, -, -, -, -, p, q, -⟩ := hE.f0
      --> a : 24 * ↑0 - 42 ≤ cq 0 m k;  p : 6.5 ≤ P2;  q : P2 ≤ 9
      simp only [qq, one_ne_zero, if_false]; push_cast at a
      --> a : 24 * 0 - 42 ≤ cq 0 m k
      --> ⊢ -60 ≤ cq 0 m k + (↑m ^ 2 / (wa 1 v ^ 2 + 1 / 10000) + (-P2 * sin v ^ 2 + 9 * sin v))
      nlinarith [show 0 ≤ (m:ℝ) ^ 2 / (wa 1 v ^ 2 + 1 / 10000) by positivity, sin_sq_le_one v, neg_one_le_sin v]
lemma pi_lt : -π < π := by linarith [pi_pos]
def FC (g : ℝ → ℝ → ℝ → ℂ) (m : ℤ) (u v : ℝ) : ℂ := fourierCoeffOn pi_lt (g u v) m
lemma FC_eq (m : ℤ) : ∃ e : ℝ → ℂ, Continuous e ∧ ∀ g u v, FC g m u v = ∫ w in -π..π, e w * g u v w :=
  ⟨fun w => (1 / (π - -π) : ℝ) * fourier (-m) (w : AddCircle (π - -π)), continuous_const.mul ((map_continuous _).comp (AddCircle.continuous_mk' _)), fun g u v => by
    --> ⊢ FC g m u v = ∫ (w : ℝ) in -π..π, (fun w => ↑(1 / (π - -π)) * (fourier (-m)) ↑w) w * g u v w
    rw [FC, fourierCoeffOn_eq_integral]; simp only [mul_assoc, intervalIntegral.integral_const_mul]; /-> ⊢ (1 / (π - -π)) • ∫ (x : ℝ) in -π..π, (fourier (-m)) ↑x • g u v x = ↑(1 / (π - -π)) * ∫ (x : ℝ) in -π..π, (fourier (-m)) ↑x * g u v x -/ rfl⟩
def Ell (k : ℕ) (φ : Space → ℂ) : ℂ := ∑ l ∈ 𝐑 NC, cg k l • ∑ i ∈ 𝐑 NC, ce (am (cm k)) (cr k) i • Av 1 l fun v => Av 0 i fun u => FC (fun u v w => φ (Ph u v w)) (cm k - 7) u v
lemma count_pos {φ : Space → ℂ} (t : Test φ) (z : ∀ k < nE, Ell k φ = 0) :
    0 ≤ ∫ x, ∑ i, ‖dd (ee i) φ x‖ ^ 2 + 2 * ((-14 * ri nA x - 8 * ri nB x - prm 2) * ‖φ x‖ ^ 2) := by
  by_cases I : Integrable fun x => ∑ i, ‖dd (ee i) φ x‖ ^ 2 + 2 * ((-14 * ri nA x - 8 * ri nB x - prm 2) * ‖φ x‖ ^ 2); swap; /-> I : ¬Integrable (fun x => ∑ i, ‖dd (ee i) φ x‖ ^ 2 + 2 * ((-14 * ri nA x - 8 * ri nB x - prm 2) * ‖φ x‖ ^ 2)) volume -/ rw [integral_undef I]
  --> I : Integrable (fun x => ∑ i, ‖dd (ee i) φ x‖ ^ 2 + 2 * ((-14 * ri nA x - 8 * ri nB x - prm 2) * ‖φ x‖ ^ 2)) volume
  obtain ⟨I, e⟩ := cov I; rw [e]; clear e
  --> I : IntegrableOn (fun p => jac p.1 p.2 • ∫ (w : ℝ) in -π..π, ∑ i, ‖dd (ee i) φ (Ph p.1 p.2 w)‖ ^ 2 + 2 * ((-14 * ri nA (Ph p.1 p.2 w) - 8 * ri nB (Ph p.1 p.2 w) - prm 2) * ‖φ (Ph p.1 p.2 w)‖ ^ 2)) (Ioi 0 ×ˢ Iv) volume
  --> ⊢ 0 ≤ ∫ (p : ℝ × ℝ) in Ioi 0 ×ˢ Iv, jac p.1 p.2 • ∫ (w : ℝ) in -π..π, ∑ i, ‖dd (ee i) φ (Ph p.1 p.2 w)‖ ^ 2 + 2 * ((-14 * ri nA (Ph p.1 p.2 w) - 8 * ri nB (Ph p.1 p.2 w) - prm 2) * ‖φ (Ph p.1 p.2 w)‖ ^ 2)
  have ch : ∀ {a b c : ℝ → ℝ} {a' b' c' s : ℝ}, HasDerivAt a a' s → HasDerivAt b b' s → HasDerivAt c c' s → HasDerivAt (fun s => φ !₂[a s, b s, c s])
      (a' * dd (ee 0) φ !₂[a s, b s, c s] + b' * dd (ee 1) φ !₂[a s, b s, c s] + c' * dd (ee 2) φ !₂[a s, b s, c s]) s := fun {a b c a' b' c' s} h1 h2 h3 => by
    --> a b c : ℝ → ℝ;  a' b' c' s : ℝ;  h1 : HasDerivAt a a' s;  h2 : HasDerivAt b b' s
    --> h3 : HasDerivAt c c' s
    --> ⊢ HasDerivAt (fun s => φ !₂[a s, b s, c s]) (↑a' * dd (ee 0) φ !₂[a s, b s, c s] + ↑b' * dd (ee 1) φ !₂[a s, b s, c s] + ↑c' * dd (ee 2) φ !₂[a s, b s, c s]) s
    have e : ∀ a b c : ℝ, (!₂[a, b, c] : Space) = a • ee 0 + b • ee 1 + c • ee 2 := fun a b c => by ext i; /-> h1 : HasDerivAt a✝ a' s;  h2 : HasDerivAt b✝ b' s;  h3 : HasDerivAt c✝ c' s;  a b c : ℝ;  i : Fin 3  ⊢ !₂[a, b, c].ofLp i = (a • ee 0 + b • ee 1 + c • ee 2).ofLp i -/ fin_cases i <;> simp [ee]
    simp only [e]
    --> ⊢ HasDerivAt (fun s => φ (a s • ee 0 + b s • ee 1 + c s • ee 2)) (↑a' * dd (ee 0) φ (a s • ee 0 + b s • ee 1 + c s • ee 2) + ↑b' * dd (ee 1) φ (a s • ee 0 + b s • ee 1 + c s • ee 2) + ↑c' * dd (ee 2) φ (a s • ee 0 + b s • ee 1 + c s • ee 2)) s
    exact ((t.diff _).hasFDerivAt.comp_hasDerivAt s (((h1.smul_const (ee 0)).fun_add (h2.smul_const (ee 1))).fun_add (h3.smul_const (ee 2)))).congr_deriv (by simp [dd])
  let d := fun i u v w => dd (ee i) φ (Ph u v w)
  let g := fun u v w => φ (Ph u v w)
  let gu := fun u v w : ℝ => (3 / 4 * cosh u * cos v * cos w : ℝ) * d 0 u v w + (3 / 4 * cosh u * cos v * sin w : ℝ) * d 1 u v w + (3 / 4 * sinh u * sin v : ℝ) * d 2 u v w
  let gv := fun u v w : ℝ => (3 / 4 * sinh u * -sin v * cos w : ℝ) * d 0 u v w + (3 / 4 * sinh u * -sin v * sin w : ℝ) * d 1 u v w + (3 / 4 * cosh u * cos v : ℝ) * d 2 u v w
  let gw := fun u v w : ℝ => (3 / 4 * sinh u * cos v * -sin w : ℝ) * d 0 u v w + (3 / 4 * sinh u * cos v * cos w : ℝ) * d 1 u v w + (0 : ℝ) * d 2 u v w
  have du : ∀ u v w, HasDerivAt (g · v w) (gu u v w) u := fun u v w =>
    ch ((((hasDerivAt_sinh u).const_mul _).mul_const _).mul_const _) ((((hasDerivAt_sinh u).const_mul _).mul_const _).mul_const _) ((((hasDerivAt_cosh u).const_mul _).mul_const _).const_add _)
  have dv : ∀ u v w, HasDerivAt (g u · w) (gv u v w) v := fun u v w =>
    ch (((hasDerivAt_cos v).const_mul _).mul_const _) (((hasDerivAt_cos v).const_mul _).mul_const _) (((hasDerivAt_sin v).const_mul _).const_add _)
  have dw : ∀ u v w, HasDerivAt (g u v) (gw u v w) w := fun u v w => ch ((hasDerivAt_cos w).const_mul _) ((hasDerivAt_sin w).const_mul _) (hasDerivAt_const _ _)
  have cφ := t.1.continuous; have cd := fun i => (t.dd (ee i)).1.continuous
  --> cφ : Continuous φ;  cd : ∀ (i : Fin 3), Continuous (dd (ee i) φ)
  have cg : Continuous ↿g := by simp only [g, Ph]; /-> ⊢ Continuous ↿fun u v w => φ !₂[3 / 4 * sinh u * cos v * cos w, 3 / 4 * sinh u * cos v * sin w, 41 / 200 + 3 / 4 * cosh u * sin v] -/ fun_prop
  have cu : Continuous ↿gu := by simp only [gu, d, Ph]; fun_prop
  have cv : Continuous ↿gv := by simp only [gv, d, Ph]; fun_prop
  have cw : Continuous ↿gw := by simp only [gw, d, Ph]; fun_prop
  have pt : ∀ u > 0, ∀ v ∈ Iv, ∀ w, jac u v * (∑ i, ‖dd (ee i) φ (Ph u v w)‖ ^ 2 + 2 * ((-14 * ri nA (Ph u v w) - 8 * ri nB (Ph u v w) - prm 2) * ‖φ (Ph u v w)‖ ^ 2)) =
      3 / 4 * sinh u * cos v * (‖gu u v w‖ ^ 2 + ‖gv u v w‖ ^ 2 + (1 / sinh u ^ 2 + 1 / cos v ^ 2) * ‖gw u v w‖ ^ 2 + (qq 0 0 u + qq 1 0 v) * ‖g u v w‖ ^ 2) := fun u hu v hv w => by
    --> u : ℝ;  hu : u > 0;  v : ℝ;  hv : v ∈ Iv;  w : ℝ
    --> ⊢ jac u v * (∑ i, ‖dd (ee i) φ (Ph u v w)‖ ^ 2 + 2 * ((-14 * ri nA (Ph u v w) - 8 * ri nB (Ph u v w) - prm 2) * ‖φ (Ph u v w)‖ ^ 2)) = 3 / 4 * sinh u * cos v * (‖gu u v w‖ ^ 2 + ‖gv u v w‖ ^ 2 + (1 / sinh u ^ 2 + 1 / cos v ^ 2) * ‖gw u v w‖ ^ 2 + (qq 0 0 u + qq 1 0 v) * ‖g u v w‖ ^ 2)
    have s := sinh_pos_iff.2 hu; have c := cos_pos_of_mem_Ioo hv; have c1 := one_lt_cosh.2 hu.ne'
    --> s : 0 < sinh u;  c : 0 < cos v;  c1 : 1 < cosh u
    have A : 0 < cosh u + sin v := by linarith [neg_one_le_sin v]
    have B : 0 < cosh u - sin v := by linarith [sin_le_one v]
    have e1 : qq 0 0 u + qq 1 0 v = 9 / 8 * (cosh u ^ 2 - sin v ^ 2) * (-14 * ri nA (Ph u v w) - 8 * ri nB (Ph u v w) - prm 2) := by
      simp only [ri, Ph_A, Ph_B, qq, P2, one_ne_zero, ↓reduceIte, Nat.cast_zero, ne_eq, OfNat.ofNat_ne_zero, not_false_eq_true, zero_pow, zero_div]; field_simp; /-> ⊢ (0 * 8 + cosh u * (-(9 * prm 2 * cosh u) - 8 * 33) + (0 * 8 + 9 * sin v * (prm 2 * sin v + 8))) * 3 * (cosh u + sin v) * (cosh u - sin v) = 9 * (cosh u ^ 2 - sin v ^ 2) * (4 * (-(14 * (cosh u - sin v)) - 8 * (cosh u + sin v)) - prm 2 * 3 * (cosh u + sin v) * (cosh u - sin v)) -/ ring
    have e2 : (1 / sinh u ^ 2 + 1 / cos v ^ 2) * ‖gw u v w‖ ^ 2 = 9 / 16 * (sinh u ^ 2 + cos v ^ 2) * ‖(-sin w : ℝ) * d 0 u v w + (cos w : ℝ) * d 1 u v w‖ ^ 2 := by
      simp only [gw, Complex.sq_norm, Complex.normSq_apply, Complex.add_re, Complex.add_im, Complex.re_ofReal_mul, Complex.im_ofReal_mul]; field_simp; ring
    rw [e1, e2]
    --> ⊢ … = 3 / 4 * sinh u * cos v * (‖gu u v w‖ ^ 2 + ‖gv u v w‖ ^ 2 + 9 / 16 * (sinh u ^ 2 + cos v ^ 2) * ‖↑(-sin w) * d 0 u v w + ↑(cos w) * d 1 u v w‖ ^ 2 + 9 / 8 * (cosh u ^ 2 - sin v ^ 2) * (-14 * ri nA (Ph u v w) - 8 * ri nB (Ph u v w) - prm 2) * ‖g u v w‖ ^ 2)
    simp only [gu, gv, g, d, jac, Fin.sum_univ_three, Complex.sq_norm, Complex.normSq_apply, Complex.add_re, Complex.add_im, Complex.re_ofReal_mul, Complex.im_ofReal_mul]
    have a := sin_sq_add_cos_sq w; have b := sin_sq_add_cos_sq v; have c := sinh_sq u
    --> a : sin w ^ 2 + cos w ^ 2 = 1;  b : sin v ^ 2 + cos v ^ 2 = 1;  c : sinh u ^ 2 = cosh u ^ 2 - 1
    --> ⊢ (long)
    clear * - a b c; grind
  change ∀ k < nE, ∑ l ∈ 𝐑 NC, Numerics.cg k l • ∑ i ∈ 𝐑 NC, ce (am (cm k)) (cr k) i • Av 1 l (fun v => Av 0 i fun u => FC g (cm k - 7) u v) = 0 at z
  have per : ∀ u v, g u v π = g u v (-π) := by simp [g, Ph]
  clear_value gu gv gw g; clear ch
  have cF : ∀ {g}, Continuous ↿g → ∀ m, Continuous ↿(FC g m) := fun {g} c m => by
    --> du : ∀ (u v w : ℝ), HasDerivAt (fun x => g✝ x v w) (gu u v w) u
    --> dv : ∀ (u v w : ℝ), HasDerivAt (fun x => g✝ u x w) (gv u v w) v
    --> dw : ∀ (u v w : ℝ), HasDerivAt (g✝ u v) (gw u v w) w;  cg : Continuous ↿g✝
    --> pt : ∀ u > 0, ∀ v ∈ Iv, ∀ (w : ℝ), … = 3 / 4 * sinh u * cos v * (… + (qq 0 0 u + qq 1 0 v) * ‖g✝ u v w‖ ^ 2)
    --> z : ∀ k < nE, (∑ l ∈ 𝐑 NC, Numerics.cg k l • ∑ i ∈ 𝐑 NC, ce (am (cm k)) (cr k) i • Av 1 l fun v => Av 0 i fun u => FC g✝ (↑(cm k) - 7) u v) = 0
    --> per : ∀ (u v : ℝ), g✝ u v π = g✝ u v (-π);  c : Continuous ↿g;  m : ℤ  ⊢ Continuous ↿(FC g m)
    obtain ⟨e, ce, q⟩ := FC_eq m; change Continuous fun p : ℝ × ℝ => FC g m p.1 p.2; simp only [q]; /-> e : ℝ → ℂ;  ce : Continuous e;  q : ∀ (g : ℝ → ℝ → ℝ → ℂ) (u v : ℝ), FC g m u v = ∫ (w : ℝ) in -π..π, e w * g u v w  ⊢ Continuous fun p => ∫ (w : ℝ) in -π..π, e w * g p.1 p.2 w -/ fun_prop
  let J := fun (m : ℤ) (p : ℝ × ℝ) => ‖FC gu m p.1 p.2‖ ^ 2 + ‖FC gv m p.1 p.2‖ ^ 2 + (qq 0 m.natAbs p.1 + qq 1 m.natAbs p.2) * ‖FC g m p.1 p.2‖ ^ 2
  obtain ⟨-, e0, e1, e2, e3, P1, P9, -⟩ := hE.f0
  --> e0 : cx 0 0 = 1;  e1 : cx 1 0 = -1;  e2 : cx 1 NC = 1;  e3 : 6 ≤ cx 0 NC;  P1 : 6.5 ≤ P2;  P9 : P2 ≤ 9
  let box := Ioc 0 (sa 0 NC) ×ˢ Iv
  have ib : ∀ {f : ℝ × ℝ → ℝ}, Continuous f → IntegrableOn f box := fun c => (c.continuousOn.integrableOn_compact (isCompact_Icc.prod isCompact_Icc)).mono_set (prod_mono Ioc_subset_Icc_self Ioo_subset_Icc_self)
  have cJ : ∀ m, Continuous fun p : ℝ × ℝ => sinh p.1 * cos p.2 * J m p := fun m => by have := cF cg m; have := cF cu m; have := cF cv m; simp only [J]; /-> m : ℤ;  this✝¹ : Continuous ↿(FC g m);  this✝ : Continuous ↿(FC gu m);  this : Continuous ↿(FC gv m)  ⊢ Continuous fun p => sinh p.1 * cos p.2 * (‖FC gu m p.1 p.2‖ ^ 2 + ‖FC gv m p.1 p.2‖ ^ 2 + (qq 0 m.natAbs p.1 + qq 1 m.natAbs p.2) * ‖FC g m p.1 p.2‖ ^ 2) -/ fun_prop
  have two : ∀ m ∈ Finset.Icc (-7 : ℤ) 7, 0 ≤ ∫ p in box, sinh p.1 * cos p.2 * J m p := fun m hm => by
    --> m : ℤ;  hm : m ∈ Finset.Icc (-7) 7  ⊢ 0 ≤ ∫ (p : ℝ × ℝ) in box, sinh p.1 * cos p.2 * J m p
    simp at hm
    --> hm : -7 ≤ m ∧ m ≤ 7
    obtain ⟨s, hs, hm⟩ : ∃ s : ℕ, s < 15 ∧ (s : ℤ) - 7 = m := ⟨(m + 7).toNat, by omega⟩
    obtain ⟨e, ce, q⟩ := FC_eq m
    --> e : ℝ → ℂ;  ce : Continuous e
    --> q : ∀ (g : ℝ → ℝ → ℝ → ℂ) (u v : ℝ), FC g m u v = ∫ (w : ℝ) in -π..π, e w * g u v w
    have c0 := cF cg m; have c1 := cF cu m; have c2 := cF cv m
    --> c0 : Continuous ↿(FC g m);  c1 : Continuous ↿(FC gu m);  c2 : Continuous ↿(FC gv m)
    have k := fun L : ℂ →L[ℝ] ℝ => two_dim hs (f := fun u v => L (FC g m u v)) (fu := fun u v => L (FC gu m u v)) (fv := fun u v => L (FC gv m u v)) (L.continuous.comp c0) (L.continuous.comp c1) (L.continuous.comp c2)
      (fun u v => L.hasFDerivAt.comp_hasDerivAt (f := fun u => FC g m u v) u (by simp only [q]; /-> L : ℂ →L[ℝ] ℝ;  u v : ℝ  ⊢ HasDerivAt (fun u => ∫ (w : ℝ) in -π..π, e w * g u v w) (∫ (w : ℝ) in -π..π, e w * gu u v w) u -/ exact par_deriv (G := fun u w => e w * gu u v w) (by fun_prop) (by fun_prop) (fun u w => (du u v w).const_mul _) _ _ _))
      (fun u v => L.hasFDerivAt.comp_hasDerivAt (f := fun v => FC g m u v) v (by simp only [q]; /-> L : ℂ →L[ℝ] ℝ;  u v : ℝ  ⊢ HasDerivAt (fun v => ∫ (w : ℝ) in -π..π, e w * g u v w) (∫ (w : ℝ) in -π..π, e w * gv u v w) v -/ exact par_deriv (G := fun v w => e w * gv u v w) (by fun_prop) (by fun_prop) (fun v w => (dv u v w).const_mul _) _ _ _))
      fun k hk h => by
        --> L : ℂ →L[ℝ] ℝ;  k : ℕ;  hk : k < nE;  h : cm k = s
        --> ⊢ (∑ l ∈ 𝐑 NC, Numerics.cg k l * ∑ i ∈ 𝐑 NC, Numerics.ce (am s) (cr k) i * Av 1 l fun v => Av 0 i fun u => L (FC g m u v)) = 0
        have A : ∀ a k {f : ℝ → ℂ}, Continuous f → L (Av a k f) = Av a k fun s => L (f s) := fun a k f c => by simp only [Av, map_smul]; rw [← L.intervalIntegral_comp_comm cint]; /-> hk : k✝ < nE;  h : cm k✝ = s;  a : ℕ;  f : ℝ → ℂ;  c : Continuous f  ⊢ (ch a k)⁻¹ • ∫ (x : ℝ) in sa a k..sa a (k + 1), L (wa a x • f x) = (ch a k)⁻¹ • ∫ (s : ℝ) in sa a k..sa a (k + 1), wa a s • L (f s) -/ simp only [map_smul]
        have := congrArg L (z k hk)
        --> this : L (∑ l ∈ 𝐑 NC, Numerics.cg k l • ∑ i ∈ 𝐑 NC, Numerics.ce (am (cm k)) (cr k) i • Av 1 l fun v => Av 0 i fun u => FC g (↑(cm k) - 7) u v) = L 0
        rw [h, hm] at this; generalize FC g m = G at this c0 ⊢
        --> G : ℝ → ℝ → ℂ
        --> this : L (∑ l ∈ 𝐑 NC, Numerics.cg k l • ∑ i ∈ 𝐑 NC, Numerics.ce (am s) (cr k) i • Av 1 l fun v => Av 0 i fun u => G u v) = L 0
        --> c0 : Continuous ↿G
        --> ⊢ (∑ l ∈ 𝐑 NC, Numerics.cg k l * ∑ i ∈ 𝐑 NC, Numerics.ce (am s) (cr k) i * Av 1 l fun v => Av 0 i fun u => L (G u v)) = 0
        have A1 : ∀ a k v, L (Av a k fun u => G u v) = Av a k fun u => L (G u v) := fun a k v => A a k (Continuous.uncurry_right (f := G) v c0)
        simpa only [map_sum, map_smul, map_zero, A _ _ (Av_cont c0 _ _), A1, smul_eq_mul] using this
    --> k : ∀ (L : ℂ →L[ℝ] ℝ), 0 ≤ ∫ (p : ℝ × ℝ) in Ioc (sa 0 0) (sa 0 NC) ×ˢ Ioc (sa 1 0) (sa 1 NC), wa 1 p.2 * (wa 0 p.1 * (L (FC gu m p.1 p.2) ^ 2 + (qq 0 (am s) p.1 + qq 1 (am s) p.2) * L (FC g m p.1 p.2) ^ 2) + wa 0 p.1 * L (FC gv m p.1 p.2) ^ 2)
    have bx : volume.restrict (Ioc (sa 0 0) (sa 0 NC) ×ˢ Ioc (sa 1 0) (sa 1 NC)) = volume.restrict box := by
      simp only [box, Measure.volume_eq_prod, ← Measure.prod_restrict, restrict_Ioo_eq_restrict_Ioc]; /-> ⊢ (volume.restrict (Ioc (sa 0 0) (sa 0 NC))).prod (volume.restrict (Ioc (sa 1 0) (sa 1 NC))) = (volume.restrict (Ioc 0 (sa 0 NC))).prod (volume.restrict (Ioc (-(π / 2)) (π / 2))) -/ simp [sa, e0, e1, e2]
    have := add_nonneg (k Complex.reCLM) (k Complex.imCLM)
    rw [bx, ← integral_add (ib (by fun_prop)) (ib (by fun_prop)), show am s = m.natAbs by unfold am; omega] at this
    --> this : 0 ≤ ∫ (a : ℝ × ℝ) in box, wa 1 a.2 * (wa 0 a.1 * (Complex.reCLM (FC gu m a.1 a.2) ^ 2 + (qq 0 m.natAbs a.1 + qq 1 m.natAbs a.2) * Complex.reCLM (FC g m a.1 a.2) ^ 2) + wa 0 a.1 * Complex.reCLM (FC gv m a.1 a.2) ^ 2) + wa 1 a.2 * (wa 0 a.1 * (Complex.imCLM (FC gu m a.1 a.2) ^ 2 + (qq 0 m.natAbs a.1 + qq 1 m.natAbs a.2) * Complex.imCLM (FC g m a.1 a.2) ^ 2) + wa 0 a.1 * Complex.imCLM (FC gv m a.1 a.2) ^ 2) ∂volume
    refine this.trans_eq (integral_congr_ae (ae_of_all _ fun p => ?_)); simp [J, wa, Complex.sq_norm, Complex.normSq_apply]; /-> p : ℝ × ℝ  ⊢ (long) -/ ring
  have mb : MeasurableSet box := measurableSet_Ioc.prod measurableSet_Ioo
  refine le_trans ?_ (setIntegral_mono_on (f := box.indicator fun p => 3 / 2 * π * ∑ m ∈ Finset.Icc (-7 : ℤ) 7, sinh p.1 * cos p.2 * J m p)
    ((integrable_indicator_iff mb).2 ((integrable_finset_sum _ fun m _ => ib (cJ m)).const_mul _)).integrableOn I (measurableSet_Ioi.prod measurableSet_Ioo) ?_)
  --> ⊢ 0 ≤ ∫ (x : ℝ × ℝ) in Ioi 0 ×ˢ Iv, box.indicator (fun p => 3 / 2 * π * ∑ m ∈ Finset.Icc (-7) 7, sinh p.1 * cos p.2 * J m p) x
  · rw [setIntegral_indicator mb, inter_eq_right.2 (Set.prod_mono Ioc_subset_Ioi_self le_rfl), integral_const_mul, integral_finset_sum _ fun m _ => ib (cJ m)]
    --> ⊢ 0 ≤ 3 / 2 * π * ∑ i ∈ Finset.Icc (-7) 7, ∫ (a : ℝ × ℝ) in box, sinh a.1 * cos a.2 * J i a ∂volume
    exact mul_nonneg (by positivity) (Finset.sum_nonneg two)
  --> ⊢ ∀ x ∈ Ioi 0 ×ˢ Iv, box.indicator (fun p => 3 / 2 * π * ∑ m ∈ Finset.Icc (-7) 7, sinh p.1 * cos p.2 * J m p) x ≤ jac x.1 x.2 • ∫ (w : ℝ) in -π..π, ∑ i, ‖dd (ee i) φ (Ph x.1 x.2 w)‖ ^ 2 + 2 * ((-14 * ri nA (Ph x.1 x.2 w) - 8 * ri nB (Ph x.1 x.2 w) - prm 2) * ‖φ (Ph x.1 x.2 w)‖ ^ 2)
  rintro ⟨u, v⟩ ⟨hu, hv⟩
  --> u v : ℝ;  hu : (u, v).1 ∈ Ioi 0;  hv : (u, v).2 ∈ Iv
  --> ⊢ box.indicator … (u, v) ≤ jac (u, v).1 (u, v).2 • ∫ (w : ℝ) in -π..π, ∑ i, ‖dd (ee i) φ (Ph (u, v).1 (u, v).2 w)‖ ^ 2 + 2 * ((-14 * ri nA (Ph (u, v).1 (u, v).2 w) - 8 * ri nB (Ph (u, v).1 (u, v).2 w) - prm 2) * ‖φ (Ph (u, v).1 (u, v).2 w)‖ ^ 2)
  simp only [mem_Ioi] at hu hv
  --> hv : v ∈ Iv;  hu : 0 < u
  have s := sinh_pos_iff.2 hu; have c := cos_pos_of_mem_Ioo hv
  --> s : 0 < sinh u;  c : 0 < cos v
  have P : ∀ {g : ℝ → ℝ → ℝ → ℂ}, Continuous ↿g → HasSum (fun m => ‖FC g m u v‖ ^ 2) ((π - -π)⁻¹ * ∫ w in -π..π, ‖g u v w‖ ^ 2) := fun {g} c =>
    hasSum_sq_fourierCoeffOn pi_lt ((memLp_two_iff_integrable_sq_norm (Continuous.aestronglyMeasurable (by fun_prop))).2 (Continuous.integrableOn_Ioc (by fun_prop)))
  have W : ∀ m : ℤ, m.natAbs * ‖FC g m u v‖ ≤ ‖FC gw m u v‖ := fun m => by
    --> m : ℤ  ⊢ ↑m.natAbs * ‖FC g m u v‖ ≤ ‖FC gw m u v‖
    by_cases h : m = 0; /-> h : m = 0 -/ simp [h]
    --> h : ¬m = 0
    rw [FC, fourierCoeffOn_of_hasDerivAt pi_lt h (fun w _ => dw u v w) cint, per]
    --> ⊢ ↑m.natAbs * ‖1 / (-2 * ↑π * Complex.I * ↑m) * ((fourier (-m)) ↑(-π) * (g u v (-π) - g u v (-π)) - (↑π - ↑(-π)) * fourierCoeffOn ⋯ (gw u v) m)‖ ≤ ‖FC gw m u v‖
    have : (m : ℝ) ≠ 0 := by simpa
    apply le_of_eq; simp [FC, ← two_mul]; /-> ⊢ |↑m| * (|↑m|⁻¹ * (|π|⁻¹ * 2⁻¹) * (2 * |π| * ‖fourierCoeffOn ⋯ (gw u v) m‖)) = ‖fourierCoeffOn ⋯ (gw u v) m‖ -/ field_simp
  have Jp : ∀ m : ℤ, 8 ≤ m.natAbs ∨ 6 ≤ cosh u → 0 ≤ J m (u, v) := fun m h => by
    --> m : ℤ;  h : 8 ≤ m.natAbs ∨ 6 ≤ cosh u  ⊢ 0 ≤ J m (u, v)
    suffices 0 ≤ qq 0 m.natAbs u + qq 1 m.natAbs v by positivity
    generalize m.natAbs = n at *
    --> n : ℕ;  h : 8 ≤ n ∨ 6 ≤ cosh u  ⊢ 0 ≤ qq 0 n u + qq 1 n v
    simp only [qq, wa, one_ne_zero, ↓reduceIte]
    --> ⊢ 0 ≤ ↑n ^ 2 / (sinh u ^ 2 + 1 / 10000) + (P2 * cosh u ^ 2 - 33 * cosh u) + (↑n ^ 2 / (cos v ^ 2 + 1 / 10000) + (-P2 * sin v ^ 2 + 9 * sin v))
    have a : 0 ≤ (n:ℝ) ^ 2 / (sinh u ^ 2 + 1 / 10000) := by positivity
    have b : (n:ℝ) ^ 2 / (1 + 1 / 10000) ≤ (n:ℝ) ^ 2 / (cos v ^ 2 + 1 / 10000) := by gcongr; /-> ⊢ cos v ^ 2 ≤ 1 -/ exact cos_sq_le_one v
    have c : -18 ≤ -P2 * sin v ^ 2 + 9 * sin v := by nlinarith [sin_sq_le_one v, neg_one_le_sin v]
    have d := mul_le_mul_of_nonneg_right (show 13 / 2 ≤ P2 by norm_num at P1; exact P1) (sq_nonneg (cosh u))
    --> d : 13 / 2 * cosh u ^ 2 ≤ P2 * cosh u ^ 2
    generalize (n:ℝ) ^ 2 / (sinh u ^ 2 + 1 / 10000) = A at *; generalize (n:ℝ) ^ 2 / (cos v ^ 2 + 1 / 10000) = B at *
    --> A : ℝ;  a : 0 ≤ A;  B : ℝ;  b : ↑n ^ 2 / (1 + 1 / 10000) ≤ B
    --> ⊢ 0 ≤ A + (P2 * cosh u ^ 2 - 33 * cosh u) + (B + (-P2 * sin v ^ 2 + 9 * sin v))
    norm_num at b
    --> b : ↑n ^ 2 / (10001 / 10000) ≤ B
    rcases h with h | h
    --> h : 8 ≤ n
    · have : (8:ℝ) ^ 2 ≤ n ^ 2 := by gcongr; /-> ⊢ 8 ≤ ↑n -/ exact_mod_cast h
      linarith [sq_nonneg (cosh u - 33 / 13)]
    --> h : 6 ≤ cosh u
    · linarith [sq_nonneg (cosh u - 6), sq_nonneg (n:ℝ)]
  have S := sum_le_hasSum (Finset.Icc (-7 : ℤ) 7) (f := fun m => ‖FC gu m u v‖ ^ 2 + ‖FC gv m u v‖ ^ 2 + (1 / sinh u ^ 2 + 1 / cos v ^ 2) * ‖FC gw m u v‖ ^ 2 + (qq 0 0 u + qq 1 0 v) * ‖FC g m u v‖ ^ 2)
    (hf := (((P cu).add (P cv)).add ((P cw).mul_left _)).add ((P cg).mul_left _))
  have Jl : ∀ m : ℤ, J m (u, v) ≤ ‖FC gu m u v‖ ^ 2 + ‖FC gv m u v‖ ^ 2 + (1 / sinh u ^ 2 + 1 / cos v ^ 2) * ‖FC gw m u v‖ ^ 2 + (qq 0 0 u + qq 1 0 v) * ‖FC g m u v‖ ^ 2 := fun m => by
    --> m : ℤ
    --> ⊢ J m (u, v) ≤ ‖FC gu m u v‖ ^ 2 + ‖FC gv m u v‖ ^ 2 + (1 / sinh u ^ 2 + 1 / cos v ^ 2) * ‖FC gw m u v‖ ^ 2 + (qq 0 0 u + qq 1 0 v) * ‖FC g m u v‖ ^ 2
    have : (1 / (sinh u ^ 2 + 1 / 10000) + 1 / (cos v ^ 2 + 1 / 10000)) * (m.natAbs * ‖FC g m u v‖) ^ 2 ≤ (1 / sinh u ^ 2 + 1 / cos v ^ 2) * ‖FC gw m u v‖ ^ 2 := by
      gcongr; /-> ⊢ sinh u ^ 2 ≤ sinh u ^ 2 + 1 / 10000 -/ exacts [by simp, by simp, W m]
    simp only [J, qq, wa, one_ne_zero, ↓reduceIte, Nat.cast_zero]; /-> ⊢ … + (↑m.natAbs ^ 2 / (sinh u ^ 2 + 1 / 10000) + (P2 * cosh u ^ 2 - 33 * cosh u) + (↑m.natAbs ^ 2 / (cos v ^ 2 + 1 / 10000) + (-P2 * sin v ^ 2 + 9 * sin v))) * ‖FC g m u v‖ ^ 2 ≤ ‖FC gu m u v‖ ^ 2 + ‖FC gv m u v‖ ^ 2 + … + (0 ^ 2 / (sinh u ^ 2 + 1 / 10000) + (P2 * cosh u ^ 2 - 33 * cosh u) + (0 ^ 2 / (cos v ^ 2 + 1 / 10000) + (-P2 * sin v ^ 2 + 9 * sin v))) * ‖FC g m u v‖ ^ 2 -/ linear_combination this
  have S := (Finset.sum_le_sum fun m _ => Jl m).trans (S fun m hm => (Jp m (.inl (by simp at hm; omega))).trans (Jl m))
  --> S : ∑ i ∈ Finset.Icc (-7) 7, J i (u, v) ≤ (((π - -π)⁻¹ * ∫ (w : ℝ) in -π..π, ‖gu u v w‖ ^ 2) + (π - -π)⁻¹ * ∫ (w : ℝ) in -π..π, ‖gv u v w‖ ^ 2) + (1 / sinh u ^ 2 + 1 / cos v ^ 2) * ((π - -π)⁻¹ * ∫ (w : ℝ) in -π..π, ‖gw u v w‖ ^ 2) + (qq 0 0 u + qq 1 0 v) * ((π - -π)⁻¹ * ∫ (w : ℝ) in -π..π, ‖g u v w‖ ^ 2)
  refine le_trans (b := 3 / 2 * π * (sinh u * cos v * ∑ m ∈ Finset.Icc (-7 : ℤ) 7, J m (u, v))) ?_ ?_
  --> ⊢ … ≤ 3 / 2 * π * (sinh u * cos v * ∑ m ∈ Finset.Icc (-7) 7, J m (u, v))
  · by_cases h : u ≤ sa 0 NC; /-> h : u ≤ sa 0 NC -/ rw [indicator_of_mem (by exact ⟨⟨hu, h⟩, hv⟩), ← Finset.mul_sum]
    --> h : ¬u ≤ sa 0 NC
    rw [indicator_of_notMem fun k => h k.1.2]
    --> ⊢ 0 ≤ 3 / 2 * π * (sinh u * cos v * ∑ m ∈ Finset.Icc (-7) 7, J m (u, v))
    have l := cosh_strictMonoOn.monotoneOn (arcosh_nonneg (by linarith)) hu.le (not_le.1 h).le; rw [cosh_arcosh (by linarith)] at l
    --> l : cx 0 NC ≤ cosh u
    have := Finset.sum_nonneg (s := Finset.Icc (-7 : ℤ) 7) fun m _ => Jp m (.inr (e3.trans l)); /-> this : 0 ≤ ∑ i ∈ Finset.Icc (-7) 7, J i (u, v) -/ positivity
  --> ⊢ 3 / 2 * π * (sinh u * cos v * ∑ m ∈ Finset.Icc (-7) 7, J m (u, v)) ≤ …
  · simp only [smul_eq_mul, ← intervalIntegral.integral_const_mul, pt u hu v hv]
    --> ⊢ … ≤ ∫ (x : ℝ) in -π..π, 3 / 4 * sinh u * cos v * (‖gu u v x‖ ^ 2 + ‖gv u v x‖ ^ 2 + (1 / sinh u ^ 2 + 1 / cos v ^ 2) * ‖gw u v x‖ ^ 2 + (qq 0 0 u + qq 1 0 v) * ‖g u v x‖ ^ 2)
    rw [intervalIntegral.integral_const_mul, intervalIntegral.integral_add cint cint, intervalIntegral.integral_add cint cint, intervalIntegral.integral_add cint cint, intervalIntegral.integral_const_mul, intervalIntegral.integral_const_mul]
    --> ⊢ … ≤ 3 / 4 * sinh u * cos v * ((((∫ (x : ℝ) in -π..π, ‖gu u v x‖ ^ 2) + ∫ (x : ℝ) in -π..π, ‖gv u v x‖ ^ 2) + (1 / sinh u ^ 2 + 1 / cos v ^ 2) * ∫ (x : ℝ) in -π..π, ‖gw u v x‖ ^ 2) + (qq 0 0 u + qq 1 0 v) * ∫ (x : ℝ) in -π..π, ‖g u v x‖ ^ 2)
    grw [S]; apply le_of_eq; rw [sub_neg_eq_add]; field_simp; ring
lemma count_test {κ : Type} [Fintype κ] (hκ : nE < Fintype.card κ) {φ : κ → Space → ℂ} (t : ∀ i, Test (φ i)) : ∃ a : κ → ℂ, a ≠ 0 ∧ ∀ k < nE, Ell k (∑ i, a i • φ i) = 0 := by
  obtain ⟨a, h, n⟩ := (Submodule.ne_bot_iff _).1 (LinearMap.ker_ne_bot_of_finrank_lt (f := (Matrix.of fun (k : Fin nE) i => Ell k (φ i)).mulVecLin) (by simpa))
  --> a : κ → ℂ;  h : a ∈ (Matrix.of fun k i => Ell (↑k) (φ i)).mulVecLin.ker;  n : a ≠ 0
  refine ⟨a, n, fun k hk => Eq.trans ?_ (congrFun h ⟨k, hk⟩)⟩
  --> k : ℕ;  hk : k < nE
  --> ⊢ Ell k (∑ i, a i • φ i) = (Matrix.of fun k i => Ell (↑k) (φ i)).mulVecLin a ⟨k, hk⟩
  obtain ⟨e, ce, q⟩ := FC_eq (cm k - 7)
  --> e : ℝ → ℂ;  ce : Continuous e
  --> q : ∀ (g : ℝ → ℝ → ℝ → ℂ) (u v : ℝ), FC g (↑(cm k) - 7) u v = ∫ (w : ℝ) in -π..π, e w * g u v w
  have c := fun i => (t i).1.continuous
  --> c : ∀ (i : κ), Continuous (φ i)
  have cF : ∀ i, Continuous ↿(FC (fun u v w => φ i (Ph u v w)) (cm k - 7)) := fun i => by
    --> i : κ  ⊢ Continuous ↿(FC (fun u v w => φ i (Ph u v w)) (↑(cm k) - 7))
    change Continuous fun p : ℝ × ℝ => FC (fun u v w => φ i (Ph u v w)) (cm k - 7) p.1 p.2; simp only [q, Ph]; /-> ⊢ Continuous fun p => ∫ (w : ℝ) in -π..π, e w * φ i !₂[3 / 4 * sinh p.1 * cos p.2 * cos w, 3 / 4 * sinh p.1 * cos p.2 * sin w, 41 / 200 + 3 / 4 * cosh p.1 * sin p.2] -/ fun_prop
  have A : ∀ b k {f : κ → ℝ → ℂ}, (∀ i, Continuous (f i)) → Av b k (fun s => ∑ i, f i s * a i) = ∑ i, Av b k (f i) * a i := fun b k f c => by
    --> hk : k✝ < nE
    --> q : ∀ (g : ℝ → ℝ → ℝ → ℂ) (u v : ℝ), FC g (↑(cm k✝) - 7) u v = ∫ (w : ℝ) in -π..π, e w * g u v w
    --> cF : ∀ (i : κ), Continuous ↿(FC (fun u v w => φ i (Ph u v w)) (↑(cm k✝) - 7));  b : ℕ;  f : κ → ℝ → ℂ
    --> c : ∀ (i : κ), Continuous (f i)  ⊢ (Av b k fun s => ∑ i, f i s * a i) = ∑ i, Av b k (f i) * a i
    simp only [Av, Finset.smul_sum]; rw [intervalIntegral.integral_finset_sum fun _ _ => cint]; /-> ⊢ (ch b k)⁻¹ • ∑ i, ∫ (x : ℝ) in sa b k..sa b (k + 1), wa b x • (f i x * a i) = ∑ i, ((ch b k)⁻¹ • ∫ (s : ℝ) in sa b k..sa b (k + 1), wa b s • f i s) * a i -/ simp only [Finset.smul_sum, ← smul_mul_assoc, intervalIntegral.integral_mul_const]
  have F : ∀ u v, FC (fun u v w => (∑ i, a i • φ i) (Ph u v w)) (cm k - 7) u v = ∑ i, FC (fun u v w => φ i (Ph u v w)) (cm k - 7) u v * a i := fun u v => by
    --> u v : ℝ
    --> ⊢ FC (fun u v w => (∑ i, a i • φ i) (Ph u v w)) (↑(cm k) - 7) u v = ∑ i, FC (fun u v w => φ i (Ph u v w)) (↑(cm k) - 7) u v * a i
    simp only [q, ← intervalIntegral.integral_mul_const]; rw [← intervalIntegral.integral_finset_sum fun _ _ => cint (by unfold Ph; fun_prop)]; /-> ⊢ ∫ (w : ℝ) in -π..π, e w * (∑ i, a i • φ i) (Ph u v w) = ∫ (x : ℝ) in -π..π, ∑ i, e x * φ i (Ph u v x) * a i -/ simp [Finset.mul_sum, mul_comm (a _), mul_assoc]
  obtain ⟨g, hg⟩ : ∃ g : κ → ℝ → ℝ → ℂ, ∀ i, FC (fun u v w => φ i (Ph u v w)) (cm k - 7) = g i := ⟨_, fun _ => rfl⟩
  change Ell k _ = ∑ i, Ell k (φ i) * a i
  --> ⊢ Ell k (∑ i, a i • φ i) = ∑ i, Ell k (φ i) * a i
  simp only [Ell, F, hg] at cF ⊢
  --> cF : ∀ (i : κ), Continuous ↿(g i)
  --> ⊢ (∑ x ∈ 𝐑 NC, cg k x • ∑ x_1 ∈ 𝐑 NC, Numerics.ce (am (cm k)) (cr k) x_1 • Av 1 x fun v => Av 0 x_1 fun u => ∑ x, g x u v * a x) = ∑ x, (∑ x_1 ∈ 𝐑 NC, cg k x_1 • ∑ x_2 ∈ 𝐑 NC, Numerics.ce (am (cm k)) (cr k) x_2 • Av 1 x_1 fun v => Av 0 x_2 fun u => g x u v) * a x
  have A1 : ∀ b k v, Av b k (fun u => ∑ i, g i u v * a i) = ∑ i, Av b k (fun u => g i u v) * a i := fun b k v => A b k fun i => Continuous.uncurry_right (f := g i) v (cF i)
  have A2 : ∀ b k l, Av b k (fun v => ∑ i, Av 0 l (fun u => g i u v) * a i) = ∑ i, Av b k (fun v => Av 0 l fun u => g i u v) * a i := fun b k l => A b k fun i => Av_cont (cF i) _ _
  simp only [A1, A2, Finset.smul_sum, Finset.sum_mul, smul_mul_assoc]
  --> ⊢ ∑ x ∈ 𝐑 NC, ∑ x_1 ∈ 𝐑 NC, ∑ x_2, cg k x • Numerics.ce (am (cm k)) (cr k) x_1 • ((Av 1 x fun v => Av 0 x_1 fun u => g x_2 u v) * a x_2) = ∑ x, ∑ x_1 ∈ 𝐑 NC, ∑ x_2 ∈ 𝐑 NC, cg k x_1 • Numerics.ce (am (cm k)) (cr k) x_2 • ((Av 1 x_1 fun v => Av 0 x_2 fun u => g x u v) * a x)
  rw [Finset.sum_comm (s := Finset.univ)]; /-> ⊢ … = ∑ y ∈ 𝐑 NC, ∑ x, ∑ x_1 ∈ 𝐑 NC, cg k y • Numerics.ce (am (cm k)) (cr k) x_1 • ((Av 1 y fun v => Av 0 x_1 fun u => g x u v) * a x) -/ exact Finset.sum_congr rfl fun _ _ => Finset.sum_comm
end LG
end

open MeasureTheory Filter Topology Set ComplexConjugate
noncomputable section
set_option maxRecDepth 10000
set_option maxHeartbeats 1000000
set_option maxSynthPendingDepth 3
namespace LG
open Numerics Function

lemma vec4 (x : X4) : x = ![x 0, x 1, x 2, x 3] := by funext i; /-> i : Fin 4  ⊢ x i = ![x 0, x 1, x 2, x 3] i -/ fin_cases i <;> rfl
lemma pm_vec (σ : Fin 4 → Fin 4) (f : F4) (x : X4) : pm σ f x = f ![x (σ 0), x (σ 1), x (σ 2), x (σ 3)] := congrArg f (vec4 _)
lemma ext4 {f g : F4} (h : ∀ a b c d, f ![a, b, c, d] = g ![a, b, c, d]) : f = g := funext fun x => by rw [vec4 x]; /-> ⊢ f ![x 0, x 1, x 2, x 3] = g ![x 0, x 1, x 2, x 3] -/ exact h _ _ _ _
@[local simp] lemma pm_123 (f : F4) (x0 x1 x2 x3 : Space) : pm (pl 123) f ![x0, x1, x2, x3] = f ![x0, x1, x2, x3] := pm_vec _ _ _

-- Left out here: 23 repetitive declarations (pm_132, pm_213, pm_231, …, pm_3210).
lemma Sy_apply (y : ℕ) (f : F4) (x : X4) : Sy y f x = (-1) ^ (y / 2) * cjn y (pm (pl (sym y)) f x) := by simp [Sy]
lemma Sm2 (f : F4) (a b c d : Space) : Sm 2 f ![a, b, c, d] = (f ![a, b, c, d] + conj (f ![a, b, c, d])) / 2 := by
  simp [Sm_apply, Finset.sum_range_succ, Sy_apply, sym, cjn]; /-> ⊢ 2⁻¹ * f ![a, b, c, d] + 2⁻¹ * (starRingEnd ℂ) (f ![a, b, c, d]) = … -/ ring
lemma Sm4 (f : F4) (a b c d : Space) : Sm 4 f ![a, b, c, d] = (Sm 2 f ![a, b, c, d] - Sm 2 f ![b, a, c, d]) / 2 := by
  simp only [Sm2]; simp [Sm_apply, Finset.sum_range_succ, Sy_apply, sym, cjn]; /-> ⊢ 4⁻¹ * f ![a, b, c, d] + 4⁻¹ * (starRingEnd ℂ) (f ![a, b, c, d]) + -(4⁻¹ * f ![b, a, c, d]) + -(4⁻¹ * (starRingEnd ℂ) (f ![b, a, c, d])) = ((f ![a, b, c, d] + (starRingEnd ℂ) (f ![a, b, c, d])) / 2 - (f ![b, a, c, d] + (starRingEnd ℂ) (f ![b, a, c, d])) / 2) / 2 -/ ring
lemma Sm12 (f : F4) (a b c d : Space) : Sm 12 f ![a, b, c, d] = (Sm 4 f ![a, b, c, d] + Sm 4 f ![b, c, a, d] + Sm 4 f ![c, a, b, d]) / 3 := by
  simp only [Sm4, Sm2]; simp [Sm_apply, Finset.sum_range_succ, Sy_apply, sym, cjn]; ring
macro "smx" : tactic => `(tactic| simp only [Sm12, Sm4, Sm2, map_add, map_sub, map_div₀, map_ofNat, Complex.conj_conj])
lemma Sm_Sm {n m : ℕ} (hn : n = 2 ∨ n = 4 ∨ n = 12) (hm : m = 2 ∨ m = 4 ∨ m = 12) (f : F4) : Sm n (Sm m f) = Sm (max n m) f := by
  rcases hn with rfl | rfl | rfl <;> rcases hm with rfl | rfl | rfl <;> refine ext4 fun a b c d => ?_ <;> norm_num only [Nat.max_def, if_true, if_false] <;> smx <;> ring
lemma ip_pm {σ : Fin 4 → Fin 4} (h : Bijective σ) (f g : F4) : ip (pm σ f) (pm σ g) = ip f g := congrArg Complex.re (ic_pm h f g)
lemma Sy_adj (y z : ℕ) (f g : F4) (h : pl (sym z) ∘ pl (sym y) = id ∧ z % 2 = y % 2 ∧ z / 2 % 2 = y / 2 % 2) : ip (Sy y f) g = ip f (Sy z g) := by
  rw [← ip_pm (sym_bij z)]
  --> ⊢ ip ((pm (pl (sym z))) ((Sy y) f)) ((pm (pl (sym z))) g) = ip f ((Sy z) g)
  have : ∀ x, pm (pl (sym z)) (Sy y f) x = (-1) ^ (z / 2) * cjn z (f x) := fun x => by
    --> x : X4  ⊢ (pm (pl (sym z))) ((Sy y) f) x = (-1) ^ (z / 2) * (cjn z) (f x)
    simp only [pm_apply, Sy_apply, comp_assoc, h.1, comp_id, cjn, h.2.1]; /-> ⊢ (-1) ^ (y / 2) * (if y % 2 = 0 then RingHom.id ℂ else starRingEnd ℂ) (f x) = (-1) ^ (z / 2) * (if y % 2 = 0 then RingHom.id ℂ else starRingEnd ℂ) (f x) -/ rw [neg_one_pow_eq_pow_mod_two, ← h.2.2, ← neg_one_pow_eq_pow_mod_two]
  simp only [ip, ic, this]; simp only [Sy_apply, cjn]; split_ifs
  --> h✝ : z % 2 = 0
  --> ⊢ (∫ (x : X4), (starRingEnd ℂ) ((-1) ^ (z / 2) * (RingHom.id ℂ) (f x)) * (pm (pl (sym z))) g x).re = (∫ (x : X4), (starRingEnd ℂ) (f x) * ((-1) ^ (z / 2) * (RingHom.id ℂ) ((pm (pl (sym z))) g x))).re
  · congr 2; ext; simp; /-> x✝ : X4  ⊢ (-1) ^ (z / 2) * (starRingEnd ℂ) (f x✝) * (pm (pl (sym z))) g x✝ = (starRingEnd ℂ) (f x✝) * ((-1) ^ (z / 2) * (pm (pl (sym z))) g x✝) -/ ring
  --> h✝ : ¬z % 2 = 0
  --> ⊢ (∫ (x : X4), (starRingEnd ℂ) ((-1) ^ (z / 2) * (starRingEnd ℂ) (f x)) * (pm (pl (sym z))) g x).re = (∫ (x : X4), (starRingEnd ℂ) (f x) * ((-1) ^ (z / 2) * (starRingEnd ℂ) ((pm (pl (sym z))) g x))).re
  · rw [← Complex.conj_re, ← integral_conj]; congr 2; ext; simp; /-> x✝ : X4  ⊢ (-1) ^ (z / 2) * (starRingEnd ℂ) (f x✝) * (starRingEnd ℂ) ((pm (pl (sym z))) g x✝) = (starRingEnd ℂ) (f x✝) * ((-1) ^ (z / 2) * (starRingEnd ℂ) ((pm (pl (sym z))) g x✝)) -/ ring
lemma Sm_adj {n : ℕ} (hn : n = 2 ∨ n = 4 ∨ n = 12) {f g : F4} (a : L2 f) (b : L2 g) : ip (Sm n f) g = ip f (Sm n g) := by
  rw [Sm_apply, Sm_apply, ip_smul_l, ip_smul_r, ip_sum_l _ b a.sy, ip_sum_r _ a b.sy]; congr 1
  --> ⊢ ∑ i ∈ 𝐑 n, ip ((Sy i) f) g = ∑ i ∈ 𝐑 n, ip f ((Sy i) g)
  have k : ∀ y < 12, ip (Sy y f) g = ip f (Sy (if y / 2 = 2 then y + 4 else if y / 2 = 4 then y - 4 else y) g) := fun y h => Sy_adj _ _ _ _ (by clear * - h; revert y; /-> ⊢ ∀ y < 12, pl (sym (if y / 2 = 2 then y + 4 else if y / 2 = 4 then y - 4 else y)) ∘ pl (sym y) = id ∧ (if y / 2 = 2 then y + 4 else if y / 2 = 4 then y - 4 else y) % 2 = y % 2 ∧ (if y / 2 = 2 then y + 4 else if y / 2 = 4 then y - 4 else y) / 2 % 2 = y / 2 % 2 -/ decide +kernel)
  rw [Finset.sum_congr rfl fun y hy => k y (by simp at hy; /-> y : ℕ;  hy : y < n  ⊢ y < 12 -/ omega)]
  --> ⊢ ∑ y ∈ 𝐑 n, ip f ((Sy (if y / 2 = 2 then y + 4 else if y / 2 = 4 then y - 4 else y)) g) = ∑ i ∈ 𝐑 n, ip f ((Sy i) g)
  rcases hn with rfl | rfl | rfl <;> simp [Finset.sum_range_succ]; /-> ⊢ ip f ((Sy 0) g) + ip f ((Sy 1) g) + ip f ((Sy 2) g) + ip f ((Sy 3) g) + ip f ((Sy 8) g) + ip f ((Sy 9) g) + ip f ((Sy 6) g) + ip f ((Sy 7) g) + ip f ((Sy 4) g) + ip f ((Sy 5) g) = ip f ((Sy 0) g) + ip f ((Sy 1) g) + ip f ((Sy 2) g) + ip f ((Sy 3) g) + ip f ((Sy 4) g) + ip f ((Sy 5) g) + ip f ((Sy 6) g) + ip f ((Sy 7) g) + ip f ((Sy 8) g) + ip f ((Sy 9) g) -/ ring
lemma Sm_two {n : ℕ} (hn : n = 2 ∨ n = 4 ∨ n = 12) {f g : F4} (a : L2 f) (b : L2 g) : ip (Sm n f) g = ip (Sm n f) (Sm n g) := by
  rw [← Sm_adj hn (a.sm n) b, Sm_Sm hn hn, max_self]

structure Lin (R : F4 → F4 → Prop) : Prop where
  zero : R 0 0
  add : ∀ {f g f' g'}, R f g → R f' g' → R (f + f') (g + g')
  smul : ∀ {f g} (c : ℝ), R f g → R (c • f) (c • g)
section
variable {R : F4 → F4 → Prop} {f g f' g' : F4}
lemma Lin.sum (L : Lin R) {ι : Type*} (s : Finset ι) {f g : ι → F4} (h : ∀ i ∈ s, R (f i) (g i)) : R (∑ i ∈ s, f i) (∑ i ∈ s, g i) := by
  classical
  induction s using Finset.induction with
  --> h : ∀ i ∈ ∅, R (f i) (g i)  ⊢ R (∑ i ∈ ∅, f i) (∑ i ∈ ∅, g i)
  | empty => simpa using L.zero
  --> i : ι;  hi : i ∉ s;  ih : (∀ i ∈ s, R (f i) (g i)) → R (∑ i ∈ s, f i) (∑ i ∈ s, g i)
  --> h : ∀ i_1 ∈ insert i s, R (f i_1) (g i_1)  ⊢ R (∑ i ∈ insert i s, f i) (∑ i ∈ insert i s, g i)
  | insert i s hi ih => rw [Finset.sum_insert hi, Finset.sum_insert hi]; /-> ⊢ R (f i + ∑ x ∈ s, f x) (g i + ∑ x ∈ s, g x) -/ exact L.add (h i (by simp)) (ih fun j hj => h j (by simp [hj]))
lemma Lin.sub (L : Lin R) (a : R f g) (b : R f' g') : R (f - f') (g - g') := by simpa [sub_eq_add_neg] using L.add a (L.smul (-1) b)
lemma Lin.sm (L : Lin R) (n : ℕ) (h : ∀ y < n, R (fun x => cjn y (pm (pl (sym y)) f x)) fun x => cjn y (pm (pl (sym y)) g x)) : R (Sm n f) (Sm n g) := by
  rw [Sm_apply, Sm_apply]; /-> ⊢ R ((↑n)⁻¹ • ∑ y ∈ 𝐑 n, (Sy y) f) ((↑n)⁻¹ • ∑ y ∈ 𝐑 n, (Sy y) g) -/ exact L.smul _ (L.sum _ fun y hy => L.smul _ (h y (by simpa using hy)))
lemma Lin.tsm (L : Lin R) (x : ℕ) {f g : ℕ → ℕ → ℕ → F4} (h : ∀ t r s, R (f t r s) (g t r s)) : R (tsm x f) (tsm x g) :=
  L.sum _ fun _ _ => L.sum _ fun _ _ => L.sum _ fun _ _ => h _ _ _
lemma FW.lin (i : Fin 4) : Lin (FW i) := ⟨.zero, .add, fun c h => h.smul c⟩
def HW (i : Fin 4) (f h : F4) : Prop := FW i f (h - mulR (fun x => Vn (x i)) f)
def Dom (f h : F4) : Prop := ∃ H : Fin 4 → F4, (∀ i, HW i f (H i)) ∧ h = ∑ i, H i
lemma Dom.lin : Lin Dom where
  zero := ⟨0, fun _ => by simpa [HW] using FW.zero, by simp⟩
  add := fun ⟨H, a, b⟩ ⟨K, c, d⟩ => ⟨fun i => H i + K i, fun i => by rw [HW, map_add, add_sub_add_comm]; exact FW.add (a i) (c i), by rw [b, d, Finset.sum_add_distrib]⟩
  smul := fun c ⟨H, a, b⟩ => ⟨fun i => c • H i, fun i => by rw [HW, LinearMap.map_smul_of_tower, ← smul_sub]; exact FW.smul (a i) c, by rw [b, Finset.smul_sum]⟩
lemma Dom.pm {σ : Fin 4 → Fin 4} (h : Dom f g) (b : Bijective σ) : Dom (pm σ f) (pm σ g) := by
  obtain ⟨H, a, rfl⟩ := h
  --> H : Fin 4 → X4 → ℂ;  a : ∀ (i : Fin 4), HW i f (H i)  ⊢ Dom ((LG.pm σ) f) ((LG.pm σ) (∑ i, H i))
  refine ⟨fun i => LG.pm σ (H ((Equiv.ofBijective σ b).symm i)), fun i => ?_, by rw [map_sum]; /-> ⊢ ∑ x, (LG.pm σ) (H x) = ∑ i, (fun i => (LG.pm σ) (H ((Equiv.ofBijective σ b).symm i))) i -/ exact (Equiv.sum_comp _ fun i => LG.pm σ (H i)).symm⟩
  --> i : Fin 4  ⊢ HW i ((LG.pm σ) f) ((fun i => (LG.pm σ) (H ((Equiv.ofBijective σ b).symm i))) i)
  obtain ⟨j, rfl⟩ := b.2 i
  --> j : Fin 4  ⊢ HW (σ j) ((LG.pm σ) f) ((fun i => (LG.pm σ) (H ((Equiv.ofBijective σ b).symm i))) (σ j))
  simp only [Equiv.ofBijective_symm_apply_apply]; /-> ⊢ HW (σ j) ((LG.pm σ) f) ((LG.pm σ) (H j)) -/ exact FW.pm (a j) b
lemma Dom.sm (h : Dom f g) (n : ℕ) : Dom (Sm n f) (Sm n g) := Dom.lin.sm n fun y _ => by
  --> ⊢ Dom (fun x => (cjn y) ((LG.pm (pl (sym y))) f x)) fun x => (cjn y) ((LG.pm (pl (sym y))) g x)
  obtain ⟨H, a, e⟩ := h.pm (sym_bij y)
  --> H : Fin 4 → X4 → ℂ;  a : ∀ (i : Fin 4), HW i ((LG.pm (pl (sym y))) f) (H i)
  --> e : (LG.pm (pl (sym y))) g = ∑ i, H i
  refine ⟨fun i x => cjn y (H i x), fun i => ?_, by ext; /-> x✝ : X4  ⊢ (cjn y) ((LG.pm (pl (sym y))) g x✝) = (∑ i, (fun i x => (cjn y) (H i x)) i) x✝ -/ simp [e]⟩
  --> i : Fin 4  ⊢ HW i (fun x => (cjn y) ((LG.pm (pl (sym y))) f x)) ((fun i x => (cjn y) (H i x)) i)
  unfold HW; convert FW.cjn (a i) y using 1; ext; /-> x✝ : X4  ⊢ ((fun i x => (cjn y) (H i x)) i - (mulR fun x => Vn (x i)) fun x => (cjn y) ((LG.pm (pl (sym y))) f x)) x✝ = (cjn y) ((H i - (mulR fun x => Vn (x i)) ((LG.pm (pl (sym y))) f)) x✝) -/ simp [mulR_apply]
lemma Dom.reg (h : Dom f g) : f ∈ Reg := let ⟨_, a, _⟩ := h; (a 0).hf
lemma HW.l2 {i : Fin 4} (h : HW i f g) : L2 g := by simpa using h.hg.add (Reg.vn h.hf i)
lemma Dom.l2 (h : Dom f g) : L2 g := let ⟨_, a, e⟩ := h; e ▸ L2.sum _ fun i => (a i).l2
lemma Dom.symm (h : Dom f g) (k : Dom f' g') : ip f' g = ip f g' := by
  have l := Reg.l2 h.reg; have l' := Reg.l2 k.reg
  --> l : L2 f;  l' : L2 f'
  obtain ⟨H, a, rfl⟩ := h; obtain ⟨K, b, rfl⟩ := k
  --> H : Fin 4 → X4 → ℂ;  a : ∀ (i : Fin 4), HW i f (H i);  K : Fin 4 → X4 → ℂ
  --> b : ∀ (i : Fin 4), HW i f' (K i)  ⊢ ip f' (∑ i, H i) = ip f (∑ i, K i)
  rw [ip_comm, ip_sum_l _ l' fun i => (a i).l2, ip_sum_r _ l fun i => (b i).l2]; congr! 1 with i
  --> i : Fin 4;  a✝ : i ∈ Finset.univ  ⊢ ip (H i) f' = ip f (K i)
  have := FW.symm (a i) (b i)
  --> this : ic (H i - (mulR fun x => Vn (x i)) f) f' = ic f (K i - (mulR fun x => Vn (x i)) f')
  rw [ic_sub_l l' (a i).l2 (Reg.vn (a i).hf i), ic_sub_r l (b i).l2 (Reg.vn (b i).hf i), ic_mulR_comm, sub_left_inj] at this; /-> this : ic (H i) f' = ic f (K i) -/ exact congrArg Complex.re this
def RV (i j : Fin 4) (f g : F4) : Prop := ∀ x : X4, x i ≠ x j → g x = Vp i j x * f x
lemma RV.lin (i j : Fin 4) : Lin (RV i j) := ⟨by simp [RV], fun a b x h => by simp [a x h, b x h, mul_add], fun c a x h => by simp [a x h]; /-> ⊢ ↑c * (↑(Vp i j x) * f✝ x) = ↑(Vp i j x) * (↑c * f✝ x) -/ ring⟩
lemma RV.sm {i j : Fin 4} (h : RV i j f g) (k : (i = 0 ∧ j = 1) ∨ (i = 2 ∧ j = 3)) : RV i j (Sm 4 f) (Sm 4 g) := fun x => by
  --> ⊢ x i ≠ x j → (Sm 4) g x = ↑(Vp i j x) * (Sm 4) f x
  rw [vec4 x]; generalize x 0 = a, x 1 = b, x 2 = c, x 3 = d
  --> a b c d : Space
  --> ⊢ ![a, b, c, d] i ≠ ![a, b, c, d] j → (Sm 4) g ![a, b, c, d] = ↑(Vp i j ![a, b, c, d]) * (Sm 4) f ![a, b, c, d]
  rcases k with ⟨rfl, rfl⟩ | ⟨rfl, rfl⟩ <;> intro ne <;> smx <;> rw [h _ ne, h ![b, a, c, d] (by first | exact ne | exact ne.symm)] <;> simp [Vp, ri, norm_sub_rev b a] <;> ring
lemma RV.ae {i j : Fin 4} (h : RV i j f g) (ne : j ≠ i) : g =ᵐ[volume] mulR (Vp i j) f := by
  have := Measure.addHaar_submodule (volume : Measure X4) (LinearMap.ker (LinearMap.proj (R := ℝ) (φ := fun _ : Fin 4 => Space) i - LinearMap.proj j)) fun e => by
    --> e : (LinearMap.proj i - LinearMap.proj j).ker = ⊤  ⊢ False
    have := LinearMap.congr_fun (LinearMap.ker_eq_top.1 e) (Pi.single i (ee 0)); /-> this : (LinearMap.proj i - LinearMap.proj j) (Pi.single i (ee 0)) = 0 (Pi.single i (ee 0)) -/ simp [ne, ee] at this
  --> this : volume ↑(LinearMap.proj i - LinearMap.proj j).ker = 0
  exact (measure_eq_zero_iff_ae_notMem.1 this).mono fun x hx => h x (by simpa [sub_eq_zero] using hx)
def Axi (f : F4) : Prop := (∀ (θ : ℝ) (x : X4), f (rot θ ∘ x) = f x) ∧ ∀ x : X4, f (mir ∘ x) = conj (f x)
lemma Axi.lin : Lin fun f _ => Axi f := ⟨by simp [Axi], fun a b => by simp [Axi, a.1, a.2, b.1, b.2], fun c a => by simp [Axi, a.1, a.2]⟩
lemma Axi.pm (h : Axi f) (σ : Fin 4 → Fin 4) : Axi (pm σ f) := ⟨fun θ x => h.1 θ (x ∘ σ), fun x => h.2 (x ∘ σ)⟩
lemma Axi.sm (h : Axi f) (n : ℕ) : Axi (Sm n f) := Axi.lin.sm (g := f) n fun y _ => by
  --> ⊢ Axi fun x => (cjn y) ((LG.pm (pl (sym y))) f x)
  have a := h.pm (pl (sym y)); unfold cjn; /-> a : Axi ((LG.pm (pl (sym y))) f)  ⊢ Axi fun x => (if y % 2 = 0 then RingHom.id ℂ else starRingEnd ℂ) ((LG.pm (pl (sym y))) f x) -/ split_ifs <;> simp [Axi, a.1, a.2]
end

variable [hA : FNa] [hB : FNb] [hC : FNc] [hD : FNd] [hF : FNf]
lemma vterm0 (n p q r s : ℕ) : vterm 0 n p q r s = term n (wop p 0) (wop q 0) (wop r 0) (wop s 0) := rfl
lemma vterm_reg {n : ℕ} (h : n = 1 ∨ n = 2) (p q r s : ℕ) : vterm 0 n p q r s ∈ Reg :=
  vterm0 n p q r s ▸ term_bd h (fun _ _ => sq_nonneg _) fun i => by fin_cases i <;> exact orb_reg' (sing_wop _ (by simp))
lemma vterm_fw {n : ℕ} {i : Fin 4} (h : n = 1 ∨ (n = 2 ∧ 2 ≤ i)) (p q r s : ℕ) : FW i (vterm 0 n p q r s) (vterm (6 + i) n p q r s) := by
  refine ⟨vterm_reg (by omega) _ _ _ _, term_l2 (.inl (by omega)) _ _, fun x => ?_⟩
  --> x : X4
  --> ⊢ WL ee (fun y => vterm 0 n p q r s (update x i y)) (-2 • fun y => vterm (6 + ↑i) n p q r s (update x i y))
  convert (orb_wl (![p, q, r, s] i)).smul (Kn n (x 0) (x 1) * ∏ j, if j = i then 1 else orb (wop (![p, q, r, s] j) 0) (x j)) using 1 <;> ext y <;> fin_cases i <;> simp at h <;>
    simp [vterm, term, T4, vc, Fin.prod_univ_four, h, Kn_one, -mul_eq_mul_left_iff, -mul_eq_mul_right_iff] <;> ring
lemma vterm_hw {n : ℕ} (i : Fin 4) (h : n = 1 ∨ (n = 2 ∧ 2 ≤ i)) (p q r s : ℕ) : HW i (vterm 0 n p q r s) (vterm (2 + i) n p q r s + eps (![p, q, r, s] i / 32) • vterm 0 n p q r s) := by
  unfold HW; convert vterm_fw h p q r s using 1; ext x; /-> x : X4  ⊢ (vterm (2 + ↑i) n p q r s + … - (mulR fun x => Vn (x i)) (vterm 0 n p q r s)) x = vterm (6 + ↑i) n p q r s x -/ fin_cases i <;> simp [vterm, term, T4, vc, orb_h, mulR_apply] <;> ring
lemma vterm_hx (i : Fin 4) (h : i = 0 ∨ i = 1) (p q r s : ℕ) : HW i (vterm 0 2 p q r s) (∑ a ∈ 𝐑 5, vterm (10 + 5 * i + a) 0 p q r s + eps (![p, q, r, s] i / 32) • vterm 0 2 p q r s) := by
  have R := vterm_reg (n := 2) (by simp) p q r s
  --> R : vterm 0 2 p q r s ∈ Reg
  refine ⟨R, (L2.add (L2s.sum_mem fun a ha => term_l2 (OKv.ok (by simp at ha; unfold OKv; omega) _ _) _ _) ((Reg.l2 R).rsmul _)).sub (Reg.vn R i), fun x => ?_⟩
  --> x : X4
  --> ⊢ WL ee (fun y => vterm 0 2 p q r s (update x i y)) (-2 • fun y => (… + … - (mulR fun x => Vn (x i)) (vterm 0 2 p q r s)) (update x i y))
  rcases h with rfl | rfl
  --> ⊢ WL ee (fun y => vterm 0 2 p q r s (update x 0 y)) (-2 • fun y => (∑ a ∈ 𝐑 5, vterm (10 + 5 * ↑0 + a) 0 p q r s + eps (![p, q, r, s] 0 / 32) • vterm 0 2 p q r s - (mulR fun x => Vn (x 0)) (vterm 0 2 p q r s)) (update x 0 y))
  · convert (orb_X p q (x 1)).smul (orb (wop r 0) (x 2) * orb (wop s 0) (x 3)) using 1 <;> ext y <;> simp [vterm, term, T4, vc, Kn, Xs, Finset.sum_range_succ, mulR_apply] <;> ring
  --> ⊢ WL ee (fun y => vterm 0 2 p q r s (update x 1 y)) (-2 • fun y => (∑ a ∈ 𝐑 5, vterm (10 + 5 * ↑1 + a) 0 p q r s + eps (![p, q, r, s] 1 / 32) • vterm 0 2 p q r s - (mulR fun x => Vn (x 1)) (vterm 0 2 p q r s)) (update x 1 y))
  · convert (orb_X q p (x 0)).smul (orb (wop r 0) (x 2) * orb (wop s 0) (x 3)) using 1 <;> ext y <;> simp [vterm, term, T4, vc, Kn, Xs, Finset.sum_range_succ, mulR_apply, ri, norm_sub_rev (x 0) y] <;> ring
lemma src_dom1 (x : ℕ) : Dom (Src x 0 1) (prm 0 • Src x 0 1 - Src x 1 1 + Src x 2 1 + Src x 3 1 + Src x 4 1 + Src x 5 1) := by
  simp only [Src, tsm, Finset.smul_sum, ← Finset.sum_sub_distrib, ← Finset.sum_add_distrib]
  refine Dom.lin.sum _ fun _ _ => Dom.lin.sum _ fun _ _ => Dom.lin.sum _ fun _ _ => ?_
  --> x✝⁴ : x✝⁵ ∈ 𝐑 (lof (x + 1) - lof x);  x✝² : x✝³ ∈ 𝐑 (sof (lof x + x✝⁵ + 1) - sof (lof x + x✝⁵))
  --> x✝ : x✝¹ ∈ 𝐑 (bof (sof (lof x + x✝⁵) + x✝³ + 1) - bof (sof (lof x + x✝⁵) + x✝³))  ⊢ (long)
  generalize bof _ + _ = t, sp2 _ _ = r, sp3 _ _ = s
  --> t r s : ℕ
  --> ⊢ Dom (vw 0 t r s • vterm 0 1 (tp t) (tq t) r s) (prm 0 • vw 0 t r s • vterm 0 1 (tp t) (tq t) r s - vw 1 t r s • vterm 1 1 (tp t) (tq t) r s + vw 2 t r s • vterm 2 1 (tp t) (tq t) r s + vw 3 t r s • vterm 3 1 (tp t) (tq t) r s + vw 4 t r s • vterm 4 1 (tp t) (tq t) r s + vw 5 t r s • vterm 5 1 (tp t) (tq t) r s)
  convert Dom.lin.smul (vw 0 t r s) ⟨_, fun i => vterm_hw (n := 1) i (by simp) (tp t) (tq t) r s, rfl⟩ using 1
  --> ⊢ … + … = vw 0 t r s • ∑ i, (vterm (2 + ↑i) 1 (tp t) (tq t) r s + eps (![tp t, tq t, r, s] i / 32) • vterm 0 1 (tp t) (tq t) r s)
  rw [show vterm 1 = vterm 0 from rfl]; simp [Fin.sum_univ_four, vw]; module
lemma src_dom2 (x : ℕ) : Dom (Src x 0 2) (prm 0 • Src x 0 2 - Src x 1 2 + Src x 4 2 + Src x 5 2 + Src x 10 0 + Src x 11 0 + Src x 12 0 + Src x 13 0 + Src x 14 0 + Src x 15 0 + Src x 16 0 + Src x 17 0 + Src x 18 0 + Src x 19 0) := by
  simp only [Src, tsm, Finset.smul_sum, ← Finset.sum_sub_distrib, ← Finset.sum_add_distrib]
  refine Dom.lin.sum _ fun _ _ => Dom.lin.sum _ fun _ _ => Dom.lin.sum _ fun _ _ => ?_
  --> x✝⁴ : x✝⁵ ∈ 𝐑 (lof (x + 1) - lof x);  x✝² : x✝³ ∈ 𝐑 (sof (lof x + x✝⁵ + 1) - sof (lof x + x✝⁵))
  --> x✝ : x✝¹ ∈ 𝐑 (bof (sof (lof x + x✝⁵) + x✝³ + 1) - bof (sof (lof x + x✝⁵) + x✝³))  ⊢ (long)
  generalize bof _ + _ = t, sp2 _ _ = r, sp3 _ _ = s
  --> t r s : ℕ  ⊢ (long)
  have k : ∀ {f a b c d : F4}, HW 0 f a → HW 1 f b → HW 2 f c → HW 3 f d → Dom f (a + b + c + d) := fun {f a b c d} _ _ _ _ => ⟨![a, b, c, d], fun i => by fin_cases i <;> assumption, by simp [Fin.sum_univ_four]⟩
  convert Dom.lin.smul (vw 0 t r s) (k (vterm_hx 0 (by simp) (tp t) (tq t) r s) (vterm_hx 1 (by simp) _ _ _ _) (vterm_hw 2 (by simp) _ _ _ _) (vterm_hw 3 (by simp) _ _ _ _)) using 1
  rw [show vterm 1 = vterm 0 from rfl]; simp [Finset.sum_range_succ, vw]; module
macro "compx" : tactic => `(tactic| simp only [Comp, Item, nit, iw, ipl, irole, ivr, ikn, item, Finset.sum_range_succ, Finset.sum_range_zero, Nat.reduceEqDiff, Nat.reduceLT, ↓reduceIte, Nat.reduceDiv, Nat.reduceMod, Nat.reduceAdd, Nat.reduceSub, Nat.cast_ofNat, Nat.cast_zero])
lemma comp_dom (k : ℕ) : Dom (Comp 0 5 k) (prm 0 • Comp 0 5 k - Comp 1 5 k - Comp 2 5 k - Comp 3 5 k) := by
  have a : Bijective (pl 123) := by decide +kernel
  have b : Bijective (pl 2301) := by decide +kernel
  convert Dom.lin.add (Dom.lin.add ((src_dom1 (10 * k + 0)).pm a) ((src_dom1 (10 * k + 1)).pm b)) (Dom.lin.add ((src_dom2 (10 * k + 2)).pm a) ((src_dom2 (10 * k + 3)).pm b)) using 1
  --> ⊢ Comp 0 5 k = (pm (pl 123)) (Src (10 * k + 0) 0 1) + (pm (pl 2301)) (Src (10 * k + 1) 0 1) + ((pm (pl 123)) (Src (10 * k + 2) 0 2) + (pm (pl 2301)) (Src (10 * k + 3) 0 2))
  · compx; /-> ⊢ 0 + (6 / 3 - 1) • … + (6 / 3 - 1) • … + (6 / 3 - 1) • … + (6 / 3 - 1) • … = (pm (pl 123)) (Src (10 * k + 0) 0 1) + (pm (pl 2301)) (Src (10 * k + 1) 0 1) + ((pm (pl 123)) (Src (10 * k + 2) 0 2) + (pm (pl 2301)) (Src (10 * k + 3) 0 2)) -/ module
  · compx; simp only [map_add, map_sub, LinearMap.map_smul_of_tower]; module
lemma comp_s0 (k : ℕ) : Sm 12 (Comp 0 5 k) = (1 / 3 : ℝ) • Sm 4 (Comp 2 6 k) + Sm 4 (Comp 4 5 k) + Sm 4 (Comp 6 5 k) := ext4 fun a b c d => by
  --> ⊢ (Sm 12) (Comp 0 5 k) ![a, b, c, d] = ((1 / 3) • (Sm 4) (Comp 2 6 k) + (Sm 4) (Comp 4 5 k) + (Sm 4) (Comp 6 5 k)) ![a, b, c, d]
  simp only [Pi.add_apply, Pi.smul_apply]; smx; compx; simp [map_ofNat]; ring
lemma comp_s1 (k : ℕ) : Sm 12 (Comp 0 5 k) = (1 / 3 : ℝ) • Sm 4 (Comp 3 6 k) + Sm 4 (Comp 5 5 k) + Sm 4 (Comp 7 5 k) + Sm 4 (Comp 8 5 k) := …  -- left out, as it's much like another proof
lemma Lin.comp {R : F4 → F4 → Prop} (L : Lin R) (c m m' k : ℕ) (h : ∀ j < nit c, ivr c m j ≠ 1 ∧ ivr c m' j ≠ 1 ∧
    ∀ p q r s, R (pm (pl (ipl c j)) (vterm (ivr c m j) (ikn c m j) p q r s)) (pm (pl (ipl c j)) (vterm (ivr c m' j) (ikn c m' j) p q r s))) : R (Comp c m k) (Comp c m' k) :=
  L.sum _ fun j hj => by
    --> ⊢ R (Item c m k j) (Item c m' k j)
    obtain ⟨a, b, e⟩ := h j (by simpa using hj)
    --> a : ivr c m j ≠ 1;  b : ivr c m' j ≠ 1
    --> e : ∀ (p q r s : ℕ), R ((pm (pl (ipl c j))) (vterm (ivr c m j) (ikn c m j) p q r s)) ((pm (pl (ipl c j))) (vterm (ivr c m' j) (ikn c m' j) p q r s))
    rw [Item_eq, Item_eq]; /-> ⊢ R (LG.tsm (10 * k + irole c j) fun t r s => (iw c j * vw (ivr c m j) t r s) • (pm (pl (ipl c j))) (vterm (ivr c m j) (ikn c m j) (tp t) (tq t) r s)) (LG.tsm (10 * k + irole c j) fun t r s => (iw c j * vw (ivr c m' j) t r s) • (pm (pl (ipl c j))) (vterm (ivr c m' j) (ikn c m' j) (tp t) (tq t) r s)) -/ exact L.tsm _ fun t r s => by simp only [vw, a, b]; /-> t r s : ℕ  ⊢ R ((iw c j * if False then tc t * (prm 0 - eps (tp t / 32) - eps (tq t / 32) - eps (r / 32) - eps (s / 32)) else tc t) • …) ((iw c j * if False then tc t * (prm 0 - eps (tp t / 32) - eps (tq t / 32) - eps (r / 32) - eps (s / 32)) else tc t) • …) -/ exact L.smul _ (e _ _ _ _)
lemma comp_fw (c : ℕ) (i : Fin 4) (k : ℕ) (h : ∀ j < nit c, Bijective (pl (ipl c j)) ∧ ivr c 5 j = 0 ∧ ikn c i j = ikn c 5 j ∧ ∃ s : Fin 4, pl (ipl c j) s = i ∧ ivr c i j = 6 + s ∧ (ikn c 5 j = 1 ∨ (ikn c 5 j = 2 ∧ 2 ≤ s))) :
    FW i (Comp c 5 k) (Comp c i k) := (FW.lin i).comp _ _ _ _ fun j hj => by
  --> ⊢ ivr c 5 j ≠ 1 ∧ ivr c (↑i) j ≠ 1 ∧ ∀ (p q r s : ℕ), FW i ((pm (pl (ipl c j))) (vterm (ivr c 5 j) (ikn c 5 j) p q r s)) ((pm (pl (ipl c j))) (vterm (ivr c (↑i) j) (ikn c (↑i) j) p q r s))
  obtain ⟨b, e1, e2, s, e3, e4, h⟩ := h j hj
  --> b : Bijective (pl (ipl c j));  e1 : ivr c 5 j = 0;  e2 : ikn c (↑i) j = ikn c 5 j;  s : Fin 4
  --> e3 : pl (ipl c j) s = i;  e4 : ivr c (↑i) j = 6 + ↑s;  h : ikn c 5 j = 1 ∨ ikn c 5 j = 2 ∧ 2 ≤ s
  refine ⟨by omega, by omega, fun p q r t => ?_⟩
  --> p q r t : ℕ
  --> ⊢ FW i ((pm (pl (ipl c j))) (vterm (ivr c 5 j) (ikn c 5 j) p q r t)) ((pm (pl (ipl c j))) (vterm (ivr c (↑i) j) (ikn c (↑i) j) p q r t))
  have := (vterm_fw h p q r t).pm b; rw [e3] at this; /-> this : FW i ((pm (pl (ipl c j))) (vterm 0 (ikn c 5 j) p q r t)) ((pm (pl (ipl c j))) (vterm (6 + ↑s) (ikn c 5 j) p q r t)) -/ rwa [e1, e2, e4]
lemma comp_rv (c m m' : ℕ) (i i' : Fin 4) (k : ℕ) (h : ∀ j < nit c, ivr c m j ≠ 1 ∧ ivr c m' j = ivr c m j ∧ pl (ipl c j) 0 = i ∧ pl (ipl c j) 1 = i' ∧ ikn c m j = ikn c m' j + 1 ∧ ikn c m' j < 2) :
    RV i i' (Comp c m k) (Comp c m' k) := (RV.lin i i').comp _ _ _ _ fun j hj => by
  --> ⊢ ivr c m j ≠ 1 ∧ ivr c m' j ≠ 1 ∧ ∀ (p q r s : ℕ), RV i i' ((pm (pl (ipl c j))) (vterm (ivr c m j) (ikn c m j) p q r s)) ((pm (pl (ipl c j))) (vterm (ivr c m' j) (ikn c m' j) p q r s))
  obtain ⟨a, e1, e2, e3, e4, h⟩ := h j hj
  --> a : ivr c m j ≠ 1;  e1 : ivr c m' j = ivr c m j;  e2 : pl (ipl c j) 0 = i;  e3 : pl (ipl c j) 1 = i'
  --> e4 : ikn c m j = ikn c m' j + 1;  h : ikn c m' j < 2
  refine ⟨a, by omega, fun p q r s x ne => ?_⟩
  --> p q r s : ℕ;  x : X4;  ne : x i ≠ x i'
  --> ⊢ (pm (pl (ipl c j))) … x = ↑(Vp i i' x) * (pm (pl (ipl c j))) (vterm (ivr c m j) (ikn c m j) p q r s) x
  have : (‖x i - x i'‖ : ℂ) ≠ 0 := by simpa [sub_eq_zero]
  simp only [pm_apply, vterm, term, e1, e4, comp_apply, e2, e3, ← mul_assoc]; congr 1
  --> ⊢ ↑(Kn (ikn c m' j) (x i) (x i')) = ↑(Vp i i' x) * ↑(Kn (ikn c m' j + 1) (x i) (x i'))
  generalize ikn c m' j = n at h; interval_cases n <;> simp [Kn, Vp, ri]; /-> n : ℕ;  h : 1 < 2  ⊢ 1 = (↑‖x i - x i'‖)⁻¹ * ↑‖x i - x i'‖ -/ field_simp
lemma comp_axi {k : ℕ} (hk : k < nL + 3) : Axi (Comp 0 5 k) := by
  have sm : ∀ (n : ℕ) (f : ℕ → F4), (∀ i < n, Axi (f i)) → Axi (∑ i ∈ 𝐑 n, f i) := fun n f h => Axi.lin.sum (g := f) _ (by simpa)
  refine sm _ _ fun j hj => Axi.lin.smul (g := 0) _ (Axi.pm ?_ _)
  --> j : ℕ;  hj : j < nit 0  ⊢ Axi (Src (10 * k + irole 0 j) (ivr 0 5 j) (ikn 0 5 j))
  obtain ⟨r4, v0⟩ : irole 0 j < 4 ∧ ivr 0 5 j = 0 := by clear * - hj; revert j; /-> ⊢ ∀ j < nit 0, irole 0 j < 4 ∧ ivr 0 5 j = 0 -/ decide +kernel
  have z := hF.f3.2 k hk _ r4
  --> z : mzs (10 * k + irole 0 j) = 0
  simp only [mzs, Finset.sum_eq_zero_iff, Finset.mem_range] at z
  refine sm _ _ fun s hs => sm _ _ fun b hb => sm _ _ fun t ht => Axi.lin.smul (g := 0) _ ?_
  --> s : ℕ;  hs : s < lof (10 * k + irole 0 j + 1) - lof (10 * k + irole 0 j);  b : ℕ
  --> hb : b < sof (lof (10 * k + irole 0 j) + s + 1) - sof (lof (10 * k + irole 0 j) + s);  t : ℕ
  --> ht : t < bof (sof (lof (10 * k + irole 0 j) + s) + b + 1) - bof (sof (lof (10 * k + irole 0 j) + s) + b)
  --> ⊢ Axi (vterm (ivr 0 5 j) (ikn 0 5 j) (tp (bof (sof (lof (10 * k + irole 0 j) + s) + b) + t)) (tq (bof (sof (lof (10 * k + irole 0 j) + s) + b) + t)) (sp2 (lof (10 * k + irole 0 j) + s) (sof (lof (10 * k + irole 0 j) + s) + b)) (sp3 (lof (10 * k + irole 0 j) + s) (sof (lof (10 * k + irole 0 j) + s) + b)))
  have z := z s hs b hb t ht
  --> z : mz (bof (sof (lof (10 * k + irole 0 j) + s) + b) + t) (sp2 (lof (10 * k + irole 0 j) + s) (sof (lof (10 * k + irole 0 j) + s) + b)) (sp3 (lof (10 * k + irole 0 j) + s) (sof (lof (10 * k + irole 0 j) + s) + b)) = 0
  generalize bof _ + _ = t, sp2 _ _ = r, sp3 _ _ = s at z ⊢
  --> hs : s✝ < lof (10 * k + irole 0 j + 1) - lof (10 * k + irole 0 j)
  --> hb : b < sof (lof (10 * k + irole 0 j) + s✝ + 1) - sof (lof (10 * k + irole 0 j) + s✝)
  --> ht : t✝ < bof (sof (lof (10 * k + irole 0 j) + s✝) + b + 1) - bof (sof (lof (10 * k + irole 0 j) + s✝) + b)
  --> r : ℕ;  z : mz t r s = 0  ⊢ Axi (vterm (ivr 0 5 j) (ikn 0 5 j) (tp t) (tq t) r s)
  have z : mi (wop (tp t) 0) + mi (wop (tq t) 0) + mi (wop r 0) + mi (wop s 0) = 0 := by simp [mz] at z; unfold mi; /-> z : ms (wop (tp t) 0) + ms (wop (tq t) 0) + ms (wop r 0) + ms (wop s 0) = 128  ⊢ ↑(ms (wop (tp t) 0)) - 32 + (↑(ms (wop (tq t) 0)) - 32) + (↑(ms (wop r 0)) - 32) + (↑(ms (wop s 0)) - 32) = 0 -/ omega
  rw [v0, vterm0]; refine ⟨fun θ x => ?_, fun x => by simp [term, T4, Kn_iso, orb, ax_mir]⟩
  --> θ : ℝ;  x : X4
  --> ⊢ term (ikn 0 5 j) (wop (tp t) 0) (wop (tq t) 0) (wop r 0) (wop s 0) (⇑(rot θ) ∘ x) = term (ikn 0 5 j) (wop (tp t) 0) (wop (tq t) 0) (wop r 0) (wop s 0) x
  have := congrArg (Complex.exp (θ * Complex.I) ^ ·) z
  --> this : Complex.exp (↑θ * Complex.I) ^ (mi (wop (tp t) 0) + mi (wop (tq t) 0) + mi (wop r 0) + mi (wop s 0)) = Complex.exp (↑θ * Complex.I) ^ 0
  simp only [zpow_add₀ (Complex.exp_ne_zero _), zpow_zero] at this
  --> this : Complex.exp (↑θ * Complex.I) ^ mi (wop (tp t) 0) * Complex.exp (↑θ * Complex.I) ^ mi (wop (tq t) 0) * Complex.exp (↑θ * Complex.I) ^ mi (wop r 0) * Complex.exp (↑θ * Complex.I) ^ mi (wop s 0) = 1
  rw [← one_mul (term _ _ _ _ _ x), ← this]; simp only [term, T4, comp_apply, Kn_iso, orb, ax_cov _ _ θ]; ring
structure Tr (Z : ℕ → ℕ → F4) : Prop where
  l2 : ∀ c m, OKc c m → L2 (Z c m)
  dom : Dom (Z 0 5) (prm 0 • Z 0 5 - Z 1 5 - Z 2 5 - Z 3 5)
  axi : Axi (Z 0 5)
  r0 : RV 0 1 (Z 2 6) (Z 2 5)
  r1 : RV 2 3 (Z 3 6) (Z 3 5)
  v0 : RV 0 1 (Z 4 5) (Z 4 4)
  v1 : RV 2 3 (Z 5 5) (Z 5 4)
  s0 : Sm 12 (Z 0 5) = (1 / 3 : ℝ) • Sm 4 (Z 2 6) + Sm 4 (Z 4 5) + Sm 4 (Z 6 5)
  s1 : Sm 12 (Z 0 5) = (1 / 3 : ℝ) • Sm 4 (Z 3 6) + Sm 4 (Z 5 5) + Sm 4 (Z 7 5) + Sm 4 (Z 8 5)
  f0 : FW 0 (Z 6 5) (Z 6 0)
  f2 : FW 2 (Z 7 5) (Z 7 2)
  f3 : FW 3 (Z 8 5) (Z 8 3)
  ni : Z 5 5 ∈ Nice
def ZZ (sd : ℕ) (α : Fin (tnum sd) → ℝ) (c m : ℕ) : F4 := ∑ i, α i • Comp c m (tix sd i)
lemma tix_lt {sd i : ℕ} (h : i < tnum sd) : tix sd i < nL + 3 := by have := hF.f4.1; unfold tix tnum at *; /-> h : i < if sd = 0 then nL else 4;  this : 0 < nL  ⊢ (if sd = 0 ∨ i = 0 then i else nL - 1 + i) < nL + 3 -/ split_ifs at * <;> omega
lemma ZZ_tr (sd : ℕ) (α : Fin (tnum sd) → ℝ) : Tr (ZZ sd α) := by
  have k : ∀ {R : F4 → F4 → Prop}, Lin R → ∀ {c m c' m'}, (∀ k, R (Comp c m k) (Comp c' m' k)) → R (ZZ sd α c m) (ZZ sd α c' m') := fun L _ _ _ _ h => L.sum _ fun i _ => L.smul _ (h _)
  refine ⟨fun c m h => L2.sum _ fun i => (h.l2 _).rsmul _, ?_, Axi.lin.sum (g := 0) _ fun i _ => Axi.lin.smul (g := 0) _ (comp_axi (tix_lt i.2)),
    k (RV.lin _ _) fun _ => comp_rv _ _ _ _ _ _ (by decide +kernel), k (RV.lin _ _) fun _ => comp_rv _ _ _ _ _ _ (by decide +kernel),
    k (RV.lin _ _) fun _ => comp_rv _ _ _ _ _ _ (by decide +kernel), k (RV.lin _ _) fun _ => comp_rv _ _ _ _ _ _ (by decide +kernel), ?_, ?_,
    k (FW.lin _) fun _ => comp_fw 6 0 _ (by decide +kernel), k (FW.lin _) fun _ => comp_fw 7 2 _ (by decide +kernel), k (FW.lin _) fun _ => comp_fw 8 3 _ (by decide +kernel),
    Nice.sum_mem fun _ _ => Nice.smul_of_tower_mem _ (five_nice _)⟩
  --> ⊢ Dom (ZZ sd α 0 5) (prm 0 • ZZ sd α 0 5 - ZZ sd α 1 5 - ZZ sd α 2 5 - ZZ sd α 3 5)
  · convert Dom.lin.sum Finset.univ fun (i : Fin (tnum sd)) _ => Dom.lin.smul (α i) (comp_dom (tix sd i)) using 1 <;>
      simp only [ZZ, smul_sub, Finset.sum_sub_distrib, Finset.smul_sum, smul_comm (prm 0)]
  --> ⊢ (Sm 12) (ZZ sd α 0 5) = (1 / 3) • (Sm 4) (ZZ sd α 2 6) + (Sm 4) (ZZ sd α 4 5) + (Sm 4) (ZZ sd α 6 5)
  · simp only [ZZ, map_sum, map_smul, comp_s0, smul_add, Finset.sum_add_distrib, Finset.smul_sum, smul_comm (1 / 3 : ℝ)]
  --> ⊢ (Sm 12) (ZZ sd α 0 5) = (1 / 3) • (Sm 4) (ZZ sd α 3 6) + (Sm 4) (ZZ sd α 5 5) + (Sm 4) (ZZ sd α 7 5) + (Sm 4) (ZZ sd α 8 5)
  · simp only [ZZ, map_sum, map_smul, comp_s1, smul_add, Finset.sum_add_distrib, Finset.smul_sum, smul_comm (1 / 3 : ℝ)]
def QQf (f : ℕ) (Z Z' : ℕ → ℕ → F4) : ℝ := ip (Sm (fy f) (Z (fb f) (fm f))) (PB (if f = 9 then 1 else 0) 2 3 (Z' (fk f) 5))
lemma eg_on {k l : ℕ} (hk : k < nE) (hl : l < nE) : ic (orb (eg k)) (orb (eg l)) = if k = l then 1 else 0 := by
  obtain ⟨-, a, -, -, b⟩ := hF.f0.2.2 k hk
  --> a : fa (eg k) ≠ 0;  b : ∀ l < nE, k = l ∨ zS (Numerics.flip (eg k)) (eg l) = 1
  rw [show ic (orb (eg k)) (orb (eg l)) = SS (Numerics.flip (eg k)) (eg l) by simp [ic, SS, den, orb_flip]]
  --> ⊢ SS (Numerics.flip (eg k)) (eg l) = if k = l then 1 else 0
  split_ifs with h; swap; /-> h : ¬k = l  ⊢ SS (Numerics.flip (eg k)) (eg l) = 0 -/ exact zS_zero ((b l hl).resolve_left h)
  --> h : k = l  ⊢ SS (Numerics.flip (eg k)) (eg l) = 1
  subst h; generalize eg k = c at *
  --> hl : k < nE;  c : ℕ;  a : fa c ≠ 0;  b : ∀ l < nE, k = l ∨ zS (Numerics.flip c) (eg l) = 1
  --> ⊢ SS (Numerics.flip c) c = 1
  have e : Numerics.flip c / 2 = c / 2 := by unfold Numerics.flip; omega
  have e' : Numerics.flip c / 32 = c / 32 := by omega
  have f : fa (Numerics.flip c) = fa c := by simp only [fa, e, e']
  rw [SS_fam (by rw [mi_eq, mi_eq, e, e']; unfold Numerics.flip; split_ifs <;> omega) (f ▸ a) f, if_pos e]
lemma PA_pr : IsPr (PAE 2 3) := by
  have : ic (orb e0) (orb e0) = 1 := eg_on hF.f1.1 hF.f1.1
  exact (PE_pr 2 _ this).mul (PE_pr 3 _ this) (PE_comm (by decide) _ _)
lemma PA_sm {f : F4} (h : f ∈ Nice) : Sm 4 f ∈ Nice ∧ Sm 4 (PA 2 3 f) = PA 2 3 (Sm 4 f) := by
  refine Lin.sm (R := fun f g => f ∈ Nice ∧ g = PA 2 3 f) ⟨⟨Nice.zero_mem, by simpa using (PA_smul 0 0 2 3).symm⟩, fun a b => ⟨Nice.add_mem a.1 b.1, by rw [PA_add a.1 b.1, a.2, b.2]⟩,
    fun c a => ⟨Nice.smul_of_tower_mem c a.1, by rw [PA_smul, a.2]⟩⟩ 4 fun y hy => ⟨Bd.cjn (Bd.pm h (sym_bij y)) y, ?_⟩
  --> y : ℕ;  hy : y < 4
  --> ⊢ (fun x => (cjn y) ((pm (pl (sym y))) (PA 2 3 f) x)) = PA 2 3 fun x => (cjn y) ((pm (pl (sym y))) f x)
  have e : pl (sym y) 2 = 2 ∧ pl (sym y) 3 = 3 := by clear * - hy; revert y; /-> ⊢ ∀ y < 4, pl (sym y) 2 = 2 ∧ pl (sym y) 3 = 3 -/ decide +kernel
  have r : ∀ x, conj (orb e0 x) = orb e0 x := fun x => by rw [orb, ax_conj, show mi e0 = 0 by rw [mi, show ms e0 = 32 from hF.f2.1]; rfl]; /-> x : Space  ⊢ ax (-0) (prof (e0 / 2)) x = ax 0 (prof (e0 / 2)) x -/ rfl
  rw [PA, ← Pj_pm (sym_bij y), ← Pj_pm (sym_bij y), e.1, e.2]; unfold cjn; split_ifs; /-> h✝ : y % 2 = 0  ⊢ (fun x => (RingHom.id ℂ) (Pj 2 (orb e0) (Pj 3 (orb e0) ((pm (pl (sym y))) f)) x)) = PA 2 3 fun x => (RingHom.id ℂ) ((pm (pl (sym y))) f x) -/ rfl
  --> h✝ : ¬y % 2 = 0
  --> ⊢ (fun x => (starRingEnd ℂ) (Pj 2 (orb e0) (Pj 3 (orb e0) ((pm (pl (sym y))) f)) x)) = PA 2 3 fun x => (starRingEnd ℂ) ((pm (pl (sym y))) f x)
  ext x; /-> x : X4  ⊢ … = PA 2 3 (fun x => …) x -/ simp [PA, Pj, ic, ← integral_conj, r]
lemma okf : ∀ f < 16, OKc (fb f) (fm f) ∧ OKc (fk f) 5 ∧ (fy f = 2 ∨ fy f = 4 ∨ fy f = 12) := by decide +kernel
lemma PB_l2 {f : ℕ} (hf : f < 16) (k : ℕ) : L2 (PB (if f = 9 then 1 else 0) 2 3 (Comp (fk f) 5 k)) ∧ L2 (PB (if f = 9 then 1 else 0) 2 3 (Comp (fb f) (fm f) k)) := by
  split_ifs with h; subst h; exact and_self_iff.2 (Nice.l2 (PA_nice (five_nice k) 2 3)); /-> h : ¬f = 9  ⊢ L2 (PB 0 2 3 (Comp (fk f) 5 k)) ∧ L2 (PB 0 2 3 (Comp (fb f) (fm f) k)) -/ exact ⟨(okf f hf).2.1.l2 k, (okf f hf).1.l2 k⟩
lemma Q2_spec {f k l : ℕ} (hf : f < 16) (hk : k < nL + 3) (hl : l < nL + 3) : |QQf f (Comp · · k) (Comp · · l) - Q2 f 0 k l / fy f| ≤ Q2 f 1 k l / fy f := by
  obtain ⟨o1, o2, hy⟩ := okf f hf
  --> o1 : OKc (fb f) (fm f);  o2 : OKc (fk f) 5;  hy : fy f = 2 ∨ fy f = 4 ∨ fy f = 12
  have fin : ∀ {c m d e k' l'}, OKc c m → OKc d e → (f = 9 → c = 5 ∧ m = 5 ∧ d = 5 ∧ e = 5) → L2 (PB (if f = 9 then 1 else 0) 2 3 (Comp d e l')) →
      (∀ md, Q2 f md k l = ∑ y ∈ 𝐑 (fy f), ∑ j ∈ 𝐑 (nit c), bra md (if f = 9 then 1 else 0) y c m j k' d e l') →
      |ip (Sm (fy f) (Comp c m k')) (PB (if f = 9 then 1 else 0) 2 3 (Comp d e l')) - Q2 f 0 k l / fy f| ≤ Q2 f 1 k l / fy f := fun {c m d e k' l'} a b p L q => by
    --> c m d e k' l' : ℕ;  a : OKc c m;  b : OKc d e;  p : f = 9 → c = 5 ∧ m = 5 ∧ d = 5 ∧ e = 5
    --> L : L2 (PB (if f = 9 then 1 else 0) 2 3 (Comp d e l'))
    --> q : ∀ (md : ℕ), Q2 f md k l = ∑ y ∈ 𝐑 (fy f), ∑ j ∈ 𝐑 (nit c), bra md (if f = 9 then 1 else 0) y c m j k' d e l'
    --> ⊢ |ip ((Sm (fy f)) (Comp c m k')) (PB (if f = 9 then 1 else 0) 2 3 (Comp d e l')) - Q2 f 0 k l / ↑(fy f)| ≤ Q2 f 1 k l / ↑(fy f)
    have := (Encl.sum (fy f) fun y hy => Encl.sum (nit c) fun j hj => bra_spec (pr := if f = 9 then 1 else 0) y k' l' a b hj fun h => by
      --> y : ℕ;  hy : y < fy f;  j : ℕ;  hj : j < nit c;  h : (if f = 9 then 1 else 0) = 1
      --> ⊢ c = 5 ∧ m = 5 ∧ d = 5 ∧ e = 5 ∧ y < 4
      obtain rfl : f = 9 := by simpa using h
      have := p rfl; have : y < 4 := hy; omega).2
    simp only [← q] at this
    --> this : Q2 f 1 k l < 1 → ‖∑ i ∈ 𝐑 (fy f), ∑ i_1 ∈ 𝐑 (nit c), ic ((Sy i) (Item c m k' i_1)) (PB (if f = 9 then 1 else 0) 2 3 (Comp d e l')) - ↑(Q2 f 0 k l)‖ ≤ Q2 f 1 k l
    have := (Complex.abs_re_le_norm _).trans (this (hD.f0 f hf k hk l hl))
    --> this : |(… - ↑(Q2 f 0 k l)).re| ≤ Q2 f 1 k l
    rw [Sm_apply, ip_smul_l, ip_sum_l _ L (a.l2 _).sy, inv_mul_eq_div, ← sub_div, abs_div, Nat.abs_cast]; gcongr
    --> ⊢ |∑ i ∈ 𝐑 (fy f), ip ((Sy i) (Comp c m k')) … - Q2 f 0 k l| ≤ Q2 f 1 k l
    refine le_of_eq_of_le (congrArg abs ?_) this; rw [Complex.sub_re, Complex.re_sum, Complex.ofReal_re, sub_left_inj]; refine Finset.sum_congr rfl fun y _ => ?_
    --> y : ℕ;  x✝ : y ∈ 𝐑 (fy f)
    --> ⊢ ip ((Sy y) (Comp c m k')) … = (∑ i ∈ 𝐑 (nit c), ic ((Sy y) (Item c m k' i)) (PB (if f = 9 then 1 else 0) 2 3 (Comp d e l'))).re
    rw [ip, Comp.eq_1 c, map_sum, Finset.sum_range, Finset.sum_range, ic_sum_l _ L fun j : Fin (nit c) => L2.sy (Item_mem L2s c m k' j (a.tl j.2)) y]
  have p1 : f = 9 → fb f = 5 ∧ fm f = 5 ∧ fk f = 5 ∧ 5 = 5 := by rintro rfl; decide +kernel
  by_cases le : l ≤ k
  --> le : l ≤ k
  · refine fin o1 o2 p1 (PB_l2 hf l).1 fun md => ?_
    --> md : ℕ
    --> ⊢ Q2 f md k l = ∑ y ∈ 𝐑 (fy f), ∑ j ∈ 𝐑 (nit (fb f)), bra md (if f = 9 then 1 else 0) y (fb f) (fm f) j k (fk f) 5 l
    simp only [Q2, le, le.not_gt, false_and, if_true, if_false]; congr! 2 with y hy j hj; /-> y : ℕ;  hy : y ∈ 𝐑 (fy f);  j : ℕ;  hj : j ∈ 𝐑 (nit (fb f))  ⊢ Q1 f md j y k l = bra md (if f = 9 then 1 else 0) y (fb f) (fm f) j k (fk f) 5 l -/ simp [Q1, le, Finset.mem_range.1 hy, Finset.mem_range.1 hj]
  --> le : ¬l ≤ k
  have : QQf f (Comp · · k) (Comp · · l) = ip (Sm (fy f) (Comp (fk f) 5 l)) (PB (if f = 9 then 1 else 0) 2 3 (Comp (fb f) (fm f) k)) := by
    unfold QQf; split_ifs with h
    --> h : f = 9
    --> ⊢ ip ((Sm (fy f)) ((fun x1 x2 => Comp x1 x2 k) (fb f) (fm f))) (PB 1 2 3 ((fun x1 x2 => Comp x1 x2 l) (fk f) 5)) = ip ((Sm (fy f)) (Comp (fk f) 5 l)) (PB 1 2 3 (Comp (fb f) (fm f) k))
    · subst h; change ip (Sm 4 (Comp 5 5 k)) (PA 2 3 (Comp 5 5 l)) = ip (Sm 4 (Comp 5 5 l)) (PA 2 3 (Comp 5 5 k))
      --> hf : 9 < 16;  o1 : OKc (fb 9) (fm 9);  o2 : OKc (fk 9) 5;  hy : fy 9 = 2 ∨ fy 9 = 4 ∨ fy 9 = 12
      --> fin : ∀ {c m d e k' l' : ℕ}, OKc c m → OKc d e → (9 = 9 → c = 5 ∧ m = 5 ∧ d = 5 ∧ e = 5) → L2 (PB (if 9 = 9 then 1 else 0) 2 3 (Comp d e l')) → (∀ (md : ℕ), Q2 9 md k l = ∑ y ∈ 𝐑 (fy 9), ∑ j ∈ 𝐑 (nit c), bra md (if 9 = 9 then 1 else 0) y c m j k' d e l') → |ip ((Sm (fy 9)) (Comp c m k')) (PB (if 9 = 9 then 1 else 0) 2 3 (Comp d e l')) - Q2 9 0 k l / ↑(fy 9)| ≤ Q2 9 1 k l / ↑(fy 9)
      --> p1 : 9 = 9 → fb 9 = 5 ∧ fm 9 = 5 ∧ fk 9 = 5 ∧ 5 = 5
      rw [Sm_adj (by simp) (Nice.l2 (five_nice k)) (Nice.l2 (PA_nice (five_nice l) _ _)), (PA_sm (five_nice l)).2, ip_comm]
      --> ⊢ ip (PA 2 3 ((Sm 4) (Comp 5 5 l))) (Comp 5 5 k) = ip ((Sm 4) (Comp 5 5 l)) (PA 2 3 (Comp 5 5 k))
      exact PA_pr.2 ⟨_, (PA_sm (five_nice l)).1⟩ ⟨_, five_nice k⟩
    --> h : ¬f = 9
    --> ⊢ ip ((Sm (fy f)) ((fun x1 x2 => Comp x1 x2 k) (fb f) (fm f))) (PB 0 2 3 ((fun x1 x2 => Comp x1 x2 l) (fk f) 5)) = ip ((Sm (fy f)) (Comp (fk f) 5 l)) (PB 0 2 3 (Comp (fb f) (fm f) k))
    · exact (Sm_adj hy (o1.l2 k) (o2.l2 l)).trans (ip_comm _ _)
  rw [this]; refine fin o2 o1 (by omega) (PB_l2 hf k).2 fun md => ?_
  --> md : ℕ
  --> ⊢ Q2 f md k l = ∑ y ∈ 𝐑 (fy f), ∑ j ∈ 𝐑 (nit (fk f)), bra md (if f = 9 then 1 else 0) y (fk f) 5 j l (fb f) (fm f) k
  simp only [Q2, le, not_le.1 le, true_and, if_false]; congr! 2 with y hy j hj
  --> y : ℕ;  hy : y ∈ 𝐑 (fy f);  j : ℕ;  hj : j ∈ 𝐑 (nit (fk f))
  --> ⊢ (if fb f = fk f ∧ fm f = 5 then Q1 f md j y l k else Q1 f md j y k l) = …
  rw [Finset.mem_range] at hy hj
  --> hy : y < fy f;  hj : j < nit (fk f)
  by_cases s : fb f = fk f ∧ fm f = 5
  --> s : fb f = fk f ∧ fm f = 5
  · simp only [Q1, s, and_self, if_true, hy.not_ge, if_false, (not_le.1 le).le, hj]
  --> s : ¬(fb f = fk f ∧ fm f = 5)
  · simp only [Q1, s, if_true, hy.not_ge, if_false, le, hj, not_false_eq_true, and_self]
lemma num_pos {sd : ℕ} (hs : sd < 2) (α : Fin (tnum sd) → ℝ) : (∑ i, α i ^ 2) / 1000000000000 ≤ ∑ f ∈ 𝐑 16, wgt sd f * QQf f (ZZ sd α) (ZZ sd α) := by
  have e : ∀ f ∈ 𝐑 16, wgt sd f * QQf f (ZZ sd α) (ZZ sd α) = ∑ i : Fin (tnum sd), ∑ j : Fin (tnum sd), α i * (wgt sd f * QQf f (Comp · · (tix sd i)) (Comp · · (tix sd j))) * α j := fun f hf => by
    --> f : ℕ;  hf : f ∈ 𝐑 16
    --> ⊢ … = ∑ i, ∑ j, α i * (wgt sd f * QQf f (fun x1 x2 => Comp x1 x2 (tix sd ↑i)) fun x1 x2 => Comp x1 x2 (tix sd ↑j)) * α j
    rw [Finset.mem_range] at hf
    --> hf : f < 16
    have : PB (if f = 9 then 1 else 0) 2 3 (ZZ sd α (fk f) 5) = ∑ i, α i • PB (if f = 9 then 1 else 0) 2 3 (Comp (fk f) 5 (tix sd i)) := by
      split_ifs with h; swap; /-> h : ¬f = 9  ⊢ PB 0 2 3 (ZZ sd α (fk f) 5) = ∑ x, α x • PB 0 2 3 (Comp (fk f) 5 (tix sd ↑x)) -/ rfl
      --> h : f = 9  ⊢ PB 1 2 3 (ZZ sd α (fk f) 5) = ∑ x, α x • PB 1 2 3 (Comp (fk f) 5 (tix sd ↑x))
      subst h
      --> hf : 9 < 16  ⊢ PB 1 2 3 (ZZ sd α (fk 9) 5) = ∑ x, α x • PB 1 2 3 (Comp (fk 9) 5 (tix sd ↑x))
      exact (Lin.sum (R := fun f g => f ∈ Nice ∧ PA 2 3 f = g) ⟨⟨Nice.zero_mem, by simpa using PA_smul 0 0 2 3⟩, fun a b => ⟨Nice.add_mem a.1 b.1, by rw [PA_add a.1 b.1, a.2, b.2]⟩,
        fun c a => ⟨Nice.smul_of_tower_mem c a.1, by rw [PA_smul, a.2]⟩⟩ _ fun i _ => ⟨Nice.smul_of_tower_mem _ (five_nice _), PA_smul _ _ _ _⟩).2
    rw [QQf, this, ZZ]; simp only [map_sum, map_smul]
    --> ⊢ wgt sd f * ip (∑ x, α x • (Sm (fy f)) (Comp (fb f) (fm f) (tix sd ↑x))) (∑ i, α i • PB (if f = 9 then 1 else 0) 2 3 (Comp (fk f) 5 (tix sd ↑i))) = …
    rw [ip_sum_sum _ _ (fun i => ((okf f hf).1.l2 _).sm _) fun i => (PB_l2 hf _).1]; simp only [Finset.mul_sum, QQf]; congr! 2; /-> x✝¹ : Fin (tnum sd);  a✝¹ : x✝¹ ∈ Finset.univ;  x✝ : Fin (tnum sd);  a✝ : x✝ ∈ Finset.univ  ⊢ wgt sd f * (α x✝¹ * ip ((Sm (fy f)) (Comp (fb f) (fm f) (tix sd ↑x✝¹))) (PB (if f = 9 then 1 else 0) 2 3 (Comp (fk f) 5 (tix sd ↑x✝))) * α x✝) = α x✝¹ * (wgt sd f * ip ((Sm (fy f)) (Comp (fb f) (fm f) (tix sd ↑x✝¹))) (PB (if f = 9 then 1 else 0) 2 3 (Comp (fk f) 5 (tix sd ↑x✝)))) * α x✝ -/ ring
  rw [Finset.sum_congr rfl e]; simp only [Finset.sum_comm (s := 𝐑 16), ← Finset.sum_mul, ← Finset.mul_sum]
  --> ⊢ (∑ i, α i ^ 2) / 1000000000000 ≤ ∑ x, ∑ x_1, (α x * ∑ i ∈ 𝐑 16, wgt sd i * QQf i (fun x1 x2 => Comp x1 x2 (tix sd ↑x)) fun x1 x2 => Comp x1 x2 (tix sd ↑x_1)) * α x_1
  have p := hF.f4.2 sd hs fun i => if h : i < tnum sd then α ⟨i, h⟩ else 0
  --> p : 0 ≤ ∑ i ∈ 𝐑 (tnum sd), ∑ j ∈ 𝐑 (tnum sd), (if h : i < tnum sd then α ⟨i, h⟩ else 0) * (fun i j => Mmid sd i j - if i = j then 1 / 1000000000000 + ∑ l ∈ 𝐑 (tnum sd), (Mrad sd i l + Mrad sd l i) / 2 * ((if l = 0 then 1000 else 1) / if i = 0 then 1000 else 1) else 0) i j * if h : j < tnum sd then α ⟨j, h⟩ else 0
  obtain ⟨w, hw⟩ : ∃ w : ℕ → ℝ, ∀ i, (if i = 0 then 1000 else 1) = w i := ⟨_, fun _ => rfl⟩
  have w0 : ∀ i, 0 < w i := fun i => by rw [← hw]; /-> i : ℕ  ⊢ 0 < if i = 0 then 1000 else 1 -/ positivity
  simp only [hw, Finset.sum_range, Fin.is_lt, dif_pos, Fin.eta, Fin.val_inj, mul_sub, sub_mul, Finset.sum_sub_distrib, mul_ite, ite_mul, mul_zero, zero_mul, Finset.sum_ite_eq, Finset.mem_univ, if_true] at p
  --> p : 0 ≤ ∑ x, ∑ x_1, α x * Mmid sd ↑x ↑x_1 * α x_1 - ∑ x, if ↑x ∈ 𝐑 (tnum sd) then α x * (1 / 1000000000000 + ∑ i, (Mrad sd ↑x ↑i + Mrad sd ↑i ↑x) / 2 * (w ↑i / w ↑x)) * α x else 0
  have b : ∀ i j : Fin (tnum sd), α i * Mmid sd i j * α j - Mrad sd i j / 2 * (w j / w i) * α i ^ 2 - Mrad sd i j / 2 * (w i / w j) * α j ^ 2 ≤ α i * (∑ f ∈ 𝐑 16, wgt sd f * QQf f (Comp · · (tix sd i)) (Comp · · (tix sd j))) * α j := fun i j => by
    --> i j : Fin (tnum sd)
    --> ⊢ α i * Mmid sd ↑i ↑j * α j - Mrad sd ↑i ↑j / 2 * (w ↑j / w ↑i) * α i ^ 2 - Mrad sd ↑i ↑j / 2 * (w ↑i / w ↑j) * α j ^ 2 ≤ (α i * ∑ f ∈ 𝐑 16, wgt sd f * QQf f (fun x1 x2 => Comp x1 x2 (tix sd ↑i)) fun x1 x2 => Comp x1 x2 (tix sd ↑j)) * α j
    have : |∑ f ∈ 𝐑 16, wgt sd f * QQf f (Comp · · (tix sd i)) (Comp · · (tix sd j)) - Mmid sd i j| ≤ Mrad sd i j := by
      rw [Mmid, ← Finset.sum_sub_distrib]; refine (Finset.abs_sum_le_sum_abs _ _).trans (Finset.sum_le_sum fun f hf => ?_)
      --> f : ℕ;  hf : f ∈ 𝐑 16
      --> ⊢ |(wgt sd f * …) - wgt sd f * (Q2 f 0 (tix sd ↑i) (tix sd ↑j) / ↑(fy f))| ≤ |wgt sd f| * (Q2 f 1 (tix sd ↑i) (tix sd ↑j) / ↑(fy f))
      rw [← mul_sub, abs_mul]; gcongr; /-> ⊢ |(QQf f … fun x1 x2 => Comp x1 x2 (tix sd ↑j)) - Q2 f 0 (tix sd ↑i) (tix sd ↑j) / ↑(fy f)| ≤ Q2 f 1 (tix sd ↑i) (tix sd ↑j) / ↑(fy f) -/ exact Q2_spec (by simpa using hf) (tix_lt i.2) (tix_lt j.2)
    generalize ∑ f ∈ 𝐑 16, wgt sd f * QQf f (Comp · · (tix sd i)) (Comp · · (tix sd j)) = T at *
    --> T : ℝ;  this : |T - Mmid sd ↑i ↑j| ≤ Mrad sd ↑i ↑j  ⊢ … ≤ α i * T * α j
    have a := w0 i; have c := w0 j; obtain ⟨l, u⟩ := abs_le.1 this
    --> a : 0 < w ↑i;  c : 0 < w ↑j;  l : -Mrad sd ↑i ↑j ≤ T - Mmid sd ↑i ↑j
    --> u : T - Mmid sd ↑i ↑j ≤ Mrad sd ↑i ↑j
    have l : 0 ≤ Mrad sd i j + (T - Mmid sd i j) := by linarith
    have u : 0 ≤ Mrad sd i j - (T - Mmid sd i j) := by linarith
    rw [← sub_nonneg]; convert show 0 ≤ ((Mrad sd i j + (T - Mmid sd i j)) * (w j * α i + w i * α j) ^ 2 + (Mrad sd i j - (T - Mmid sd i j)) * (w j * α i - w i * α j) ^ 2) / (4 * w i * w j) by positivity using 1
    --> ⊢ α i * T * α j - (… - …) = ((Mrad sd ↑i ↑j + (T - Mmid sd ↑i ↑j)) * (w ↑j * α i + w ↑i * α j) ^ 2 + (Mrad sd ↑i ↑j - (T - Mmid sd ↑i ↑j)) * (w ↑j * α i - w ↑i * α j) ^ 2) / (4 * w ↑i * w ↑j)
    field_simp; /-> ⊢ (α i * T * α j * 2 * w ↑j * w ↑i - (α i * w ↑j * (α j * Mmid sd ↑i ↑j * 2 * w ↑i - α i * Mrad sd ↑i ↑j * w ↑j) - α j ^ 2 * Mrad sd ↑i ↑j * w ↑i ^ 2)) * 4 = 2 * (… * (α i * w ↑j + α j * w ↑i) ^ 2 + … * (α i * w ↑j - α j * w ↑i) ^ 2) -/ ring
  refine le_trans ?_ (Finset.sum_le_sum fun i _ => Finset.sum_le_sum fun j _ => b i j)
  --> ⊢ (∑ i, α i ^ 2) / 1000000000000 ≤ ∑ i, ∑ i_1, (α i * Mmid sd ↑i ↑i_1 * α i_1 - Mrad sd ↑i ↑i_1 / 2 * (w ↑i_1 / w ↑i) * α i ^ 2 - Mrad sd ↑i ↑i_1 / 2 * (w ↑i / w ↑i_1) * α i_1 ^ 2)
  simp only [Finset.sum_sub_distrib]; rw [Finset.sum_comm (f := fun i j : Fin (tnum sd) => Mrad sd i j / 2 * (w i / w j) * α j ^ 2)]
  --> ⊢ (∑ i, α i ^ 2) / 1000000000000 ≤ ∑ x, ∑ x_1, α x * Mmid sd ↑x ↑x_1 * α x_1 - ∑ x, ∑ x_1, Mrad sd ↑x ↑x_1 / 2 * (w ↑x_1 / w ↑x) * α x ^ 2 - ∑ y, ∑ x, Mrad sd ↑x ↑y / 2 * (w ↑x / w ↑y) * α y ^ 2
  have q : ∀ i : Fin (tnum sd), α i * (1 / 1000000000000 + ∑ l : Fin (tnum sd), (Mrad sd i l + Mrad sd l i) / 2 * (w l / w i)) * α i =
      α i ^ 2 / 1000000000000 + (∑ j : Fin (tnum sd), Mrad sd i j / 2 * (w j / w i) * α i ^ 2 + ∑ j : Fin (tnum sd), Mrad sd j i / 2 * (w j / w i) * α i ^ 2) := fun i => by
    --> i : Fin (tnum sd)
    --> ⊢ α i * (1 / 1000000000000 + ∑ l, (Mrad sd ↑i ↑l + Mrad sd ↑l ↑i) / 2 * (w ↑l / w ↑i)) * α i = α i ^ 2 / 1000000000000 + (∑ j, Mrad sd ↑i ↑j / 2 * (w ↑j / w ↑i) * α i ^ 2 + ∑ j, Mrad sd ↑j ↑i / 2 * (w ↑j / w ↑i) * α i ^ 2)
    simp only [add_div, add_mul, Finset.sum_add_distrib, ← Finset.sum_mul]; /-> ⊢ α i * (1 / 1000000000000 + (∑ x, Mrad sd ↑i ↑x / 2 * (w ↑x / w ↑i) + ∑ x, Mrad sd ↑x ↑i / 2 * (w ↑x / w ↑i))) * α i = α i ^ 2 / 1000000000000 + ((∑ i_1, Mrad sd ↑i ↑i_1 / 2 * (w ↑i_1 / w ↑i)) * α i ^ 2 + (∑ i_1, Mrad sd ↑i_1 ↑i / 2 * (w ↑i_1 / w ↑i)) * α i ^ 2) -/ ring
  simp only [q, Finset.mem_range, Fin.is_lt, if_true, Finset.sum_add_distrib, ← Finset.sum_div] at p; /-> p : 0 ≤ … - ((∑ i, α i ^ 2) / 1000000000000 + (∑ x, ∑ j, Mrad sd ↑x ↑j / 2 * (w ↑j / w ↑x) * α x ^ 2 + ∑ x, ∑ j, Mrad sd ↑j ↑x / 2 * (w ↑j / w ↑x) * α x ^ 2)) -/ linarith
end LG
end

open MeasureTheory Filter Topology Set ComplexConjugate
noncomputable section
set_option maxRecDepth 10000
set_option maxHeartbeats 600000
set_option maxSynthPendingDepth 3
namespace LG
open Numerics Function

section
variable {E : Type*} [NormedAddCommGroup E] [NormedSpace ℝ E] {ι : Type*} [Fintype ι] {e : ι → E}
  [FiniteDimensional ℝ E] [mE : MeasureSpace E] [BorelSpace E] [(volume : Measure E).IsAddHaarMeasure] {V V' : E → ℝ} {S : (E → ℂ) → Prop}
lemma mulR_add' {X : Type*} (V W : X → ℝ) (f : X → ℂ) : mulR (fun x => V x + W x) f = mulR V f + mulR W f := by ext; /-> x✝ : X  ⊢ (mulR fun x => V x + W x) f x✝ = ((mulR V) f + (mulR W) f) x✝ -/ simp [mulR_apply, add_mul]
lemma mulR_cmul {X : Type*} (c : ℝ) (V : X → ℝ) (f : X → ℂ) : mulR (fun x => c * V x) f = c • mulR V f := by ext; /-> x✝ : X  ⊢ (mulR fun x => c * V x) f x✝ = (c • (mulR V) f) x✝ -/ simp [mulR_apply, mul_assoc]
lemma mulR_const {X : Type*} (c : ℝ) (f : X → ℂ) : mulR (fun _ => c) f = c • f := by ext; /-> x✝ : X  ⊢ (mulR fun x => c) f x✝ = (c • f) x✝ -/ simp [mulR_apply]
variable (e S) in
def PotOK (V : E → ℝ) : Prop := Measurable V ∧ ∃ W a b, FB e W a b ∧ (∀ x, |V x| ≤ W x) ∧ ∀ f, L2 f → S f → L2 (mulR W f)
lemma PotOK.add (h : PotOK e S V) (k : PotOK e S V') : PotOK e S fun x => V x + V' x := by
  obtain ⟨m, W, a, b, F, l, s⟩ := h; obtain ⟨m', W', a', b', F', l', s'⟩ := k
  --> m : Measurable V;  W : E → ℝ;  a b : ℝ;  F : FB e W a b;  l : ∀ (x : E), |V x| ≤ W x
  --> s : ∀ (f : E → ℂ), L2 f → S f → L2 ((mulR W) f);  m' : Measurable V';  W' : E → ℝ;  a' b' : ℝ
  --> F' : FB e W' a' b';  l' : ∀ (x : E), |V' x| ≤ W' x;  s' : ∀ (f : E → ℂ), L2 f → S f → L2 ((mulR W') f)
  refine ⟨m.add m', fun x => W x + W' x, a + a', b + b', ⟨fun x => add_nonneg (F.1 x) (F'.1 x), fun φ t => ?_⟩, fun x => (abs_add_le _ _).trans (add_le_add (l x) (l' x)), fun f a b => mulR_add' W W' f ▸ (s f a b).add (s' f a b)⟩
  --> φ : E → ℂ;  t : Test φ
  --> ⊢ L2 ((mulR fun x => W x + W' x) φ) ∧ ip φ ((mulR fun x => W x + W' x) φ) ≤ (a + a') * ip φ φ - (b + b') * ip φ (lap e φ)
  obtain ⟨p, q⟩ := F.2 φ t; obtain ⟨p', q'⟩ := F'.2 φ t
  --> p : L2 ((mulR W) φ);  q : ip φ ((mulR W) φ) ≤ a * ip φ φ - b * ip φ (lap e φ);  p' : L2 ((mulR W') φ)
  --> q' : ip φ ((mulR W') φ) ≤ a' * ip φ φ - b' * ip φ (lap e φ)
  rw [mulR_add', ip_add_r t.l2 p p']; /-> ⊢ L2 ((mulR W) φ + (mulR W') φ) ∧ ip φ ((mulR W) φ) + ip φ ((mulR W') φ) ≤ … -/ exact ⟨p.add p', by linarith⟩
lemma PotOK.cmul (h : PotOK e S V) (c : ℝ) : PotOK e S fun x => c * V x := by
  obtain ⟨m, W, a, b, F, l, s⟩ := h
  --> m : Measurable V;  W : E → ℝ;  a b : ℝ;  F : FB e W a b;  l : ∀ (x : E), |V x| ≤ W x
  --> s : ∀ (f : E → ℂ), L2 f → S f → L2 ((mulR W) f)
  refine ⟨m.const_mul c, fun x => |c| * W x, |c| * a, |c| * b, ⟨fun x => mul_nonneg (abs_nonneg _) (F.1 x), fun φ t => ?_⟩, fun x => by rw [abs_mul]; exact mul_le_mul_of_nonneg_left (l x) (abs_nonneg _), fun f a b => mulR_cmul _ W f ▸ (s f a b).rsmul _⟩
  --> φ : E → ℂ;  t : Test φ
  --> ⊢ L2 ((mulR fun x => |c| * W x) φ) ∧ ip φ ((mulR fun x => |c| * W x) φ) ≤ |c| * a * ip φ φ - |c| * b * ip φ (lap e φ)
  obtain ⟨p, q⟩ := F.2 φ t
  --> p : L2 ((mulR W) φ);  q : ip φ ((mulR W) φ) ≤ a * ip φ φ - b * ip φ (lap e φ)
  rw [mulR_cmul, ip_smul_r]; /-> ⊢ L2 (|c| • (mulR W) φ) ∧ |c| * ip φ ((mulR W) φ) ≤ |c| * a * ip φ φ - |c| * b * ip φ (lap e φ) -/ exact ⟨p.rsmul _, by linarith [mul_le_mul_of_nonneg_left q (abs_nonneg c)]⟩
lemma PotOK.const (c : ℝ) : PotOK e S fun _ => c :=
  ⟨measurable_const, fun _ => |c|, |c|, 0, ⟨fun _ => abs_nonneg _, fun φ t => by rw [mulR_const, ip_smul_r]; exact ⟨t.l2.rsmul _, by simp⟩⟩, fun _ => le_rfl, fun f a _ => mulR_const _ f ▸ a.rsmul _⟩
lemma PotOK.l2 (h : PotOK e S V) {f g : E → ℂ} (w : WL e f g) (s : S f ∨ Test f) : L2 (ham V f g) := by
  obtain ⟨m, W, a, b, F, l, q⟩ := h
  --> m : Measurable V;  W : E → ℝ;  a b : ℝ;  F : FB e W a b;  l : ∀ (x : E), |V x| ≤ W x
  --> q : ∀ (f : E → ℂ), L2 f → S f → L2 ((mulR W) f)
  exact (w.hf.mulR_le m l (s.elim (q f w.hf) fun t => (F.2 f t).1)).sub (w.hg.smul _)
lemma PotOK.lim (h : PotOK e S V) {f g f' g' : E → ℂ} {φ ψ : ℕ → E → ℂ} (w : WL e f g) (w' : WL e f' g') (s : S f) (s' : S f') (A : Appr e φ f g) (B : Appr e ψ f' g') :
    Tendsto (fun n => ic (φ n) (ham V (ψ n) (lap e (ψ n)))) atTop (𝓝 (ic f (ham V f' g'))) := by
  obtain ⟨m, W, a, b, F, l, q⟩ := h; /-> m : Measurable V;  W : E → ℝ;  a b : ℝ;  F : FB e W a b;  l : ∀ (x : E), |V x| ≤ W x;  q : ∀ (f : E → ℂ), L2 f → S f → L2 ((mulR W) f) -/ exact ham_tendsto F m l w w' (q f w.hf s) (q f' w'.hf s') A B
end
lemma ip_tri {X : Type*} [MeasureSpace X] {V : X → ℝ} (V0 : ∀ x, 0 ≤ V x) (n : ℕ) (f : Fin n → X → ℂ) (w : Fin n → ℝ) (c : ℝ) (c0 : 0 ≤ c) (w0 : ∀ i, 0 < w i) (hw : c * ∑ i, 1 / w i ≤ 1)
    (l : ∀ i, L2 (f i)) (lv : ∀ i, L2 (mulR V (f i))) : c * ip (∑ i, f i) (mulR V (∑ i, f i)) ≤ ∑ i, w i * ip (f i) (mulR V (f i)) := by
  have a := L2.sum Finset.univ l; have b := L2.sum Finset.univ lv; rw [← map_sum] at b
  --> a : L2 (∑ i, f i);  b : L2 ((mulR V) (∑ x, f x))
  have e := ip_sum_l Finset.univ b l
  --> e : ip (∑ i, f i) ((mulR V) (∑ x, f x)) = ∑ i, ip (f i) ((mulR V) (∑ x, f x))
  generalize ∑ i, f i = F at *
  --> F : X → ℂ;  a : L2 F;  b : L2 ((mulR V) F);  e : ip F ((mulR V) F) = ∑ i, ip (f i) ((mulR V) F)
  --> ⊢ c * ip F ((mulR V) F) ≤ ∑ i, w i * ip (f i) ((mulR V) (f i))
  have p := ip_mulR_nonneg V0 F
  --> p : 0 ≤ ip F ((mulR V) F)
  have k : ∀ i, 2 * c * ip (f i) (mulR V F) - 1 / w i * (c ^ 2 * ip F (mulR V F)) ≤ w i * ip (f i) (mulR V (f i)) := fun i => by
    --> i : Fin n
    --> ⊢ 2 * c * ip (f i) ((mulR V) F) - 1 / w i * (c ^ 2 * ip F ((mulR V) F)) ≤ w i * ip (f i) ((mulR V) (f i))
    have := ip_mulR_nonneg V0 (w i • f i - c • F); have := w0 i
    --> this✝ : 0 ≤ ip (w i • f i - c • F) ((mulR V) (w i • f i - c • F));  this : 0 < w i
    simp only [map_sub, LinearMap.map_smul_of_tower] at *
    --> this : 0 ≤ ip (w i • f i - c • F) (w i • (mulR V) (f i) - c • (mulR V) F)
    ipx at *
    --> this : 0 ≤ w i * (w i * ip (f i) ((mulR V) (f i)) - c * ip F ((mulR V) (f i))) - c * (w i * ip (f i) ((mulR V) F) - c * ip F ((mulR V) F))
    rw [ip_mulR_comm V F (f i)] at *; field_simp; /-> this : 0 ≤ w i * (w i * ip (f i) ((mulR V) (f i)) - c * ip (f i) ((mulR V) F)) - …  ⊢ c * (2 * ip (f i) ((mulR V) F) * w i - c * ip F ((mulR V) F)) ≤ w i ^ 2 * ip (f i) ((mulR V) (f i)) -/ linarith
  have := Finset.sum_le_sum fun i (_ : i ∈ Finset.univ) => k i
  --> this : ∑ i, (2 * c * ip (f i) ((mulR V) F) - 1 / w i * (c ^ 2 * ip F ((mulR V) F))) ≤ ∑ i, w i * ip (f i) ((mulR V) (f i))
  rw [Finset.sum_sub_distrib, ← Finset.mul_sum, ← Finset.sum_mul, ← e] at this; /-> this : 2 * c * ip F ((mulR V) F) - (∑ i, 1 / w i) * (c ^ 2 * ip F ((mulR V) F)) ≤ … -/ linarith [mul_le_mul_of_nonneg_left hw (mul_nonneg c0 p)]

variable [hA : FNa] [hB : FNb] [hC : FNc] [hD : FNd] [hE : FNe] [hF : FNf]
def S1 (f : Space → ℂ) : Prop := ∀ a, L2 (mulR (ri a) f)
lemma pot1 : PotOK ee S1 fun x => Vn x - prm 2 := by
  have k : ∀ a, PotOK ee S1 (ri a) := fun a => ⟨ri_meas a, _, _, _, kato a one_pos, fun x => (abs_of_nonneg (ri_nn a x)).le, fun f _ h => h a⟩
  convert (((k nA).cmul (-14)).add ((k nB).cmul (-8))).add (.const (-prm 2)) using 2; unfold Vn; /-> x✝ : Space  ⊢ -14 * ri nA x✝ - 8 * ri nB x✝ - prm 2 = -14 * ri nA x✝ + -8 * ri nB x✝ + -prm 2 -/ ring
lemma count_wl {κ : Type} [Fintype κ] (hκ : nE < Fintype.card κ) {f g : κ → Space → ℂ} (w : ∀ i, WL ee (f i) (g i)) (s : ∀ i, S1 (f i)) :
    ∃ a : κ → ℂ, a ≠ 0 ∧ 0 ≤ ip (∑ i, a i • f i) (∑ i, a i • ham (fun x => Vn x - prm 2) (f i) (g i)) := by
  by_contra! h
  --> h : ∀ (a : κ → ℂ), a ≠ 0 → ip (∑ i, a i • f i) (∑ i, a i • ham (fun x => Vn x - prm 2) (f i) (g i)) < 0
  --> ⊢ False
  choose φ A using fun i => (w i).appr
  --> φ : κ → ℕ → Space → ℂ;  A : ∀ (i : κ), Appr ee (φ i) (f i) (g i)
  obtain ⟨n, hn⟩ := neg_open (fun i j => pot1.lim (w i) (w j) (s i) (s j) (A i) (A j)) fun a ha => by
    --> a : κ → ℂ;  ha : a ≠ 0
    --> ⊢ RCLike.re (∑ i, ∑ j, (starRingEnd ℂ) (a i) * ic (f i) (ham (fun x => Vn x - prm 2) (f j) (g j)) * a j) < 0
    rw [← ic_sum_sum _ _ (fun i => (w i).hf) fun i => pot1.l2 (w i) (.inl (s i))]; /-> ⊢ RCLike.re (ic (∑ i, a i • f i) (∑ i, a i • ham (fun x => Vn x - prm 2) (f i) (g i))) < 0 -/ exact h a ha
  --> n : ℕ
  --> hn : ∀ (a : κ → ℂ), a ≠ 0 → RCLike.re (∑ i, ∑ j, (starRingEnd ℂ) (a i) * ic (φ i n) (ham (fun x => Vn x - prm 2) (φ j n) (lap ee (φ j n))) * a j) < 0
  have t := fun i => (A i).1 n
  --> t : ∀ (i : κ), Test (φ i n)
  obtain ⟨a, ha, z⟩ := count_test hκ t
  --> a : κ → ℂ;  ha : a ≠ 0;  z : ∀ k < nE, Ell k (∑ i, a i • φ i n) = 0
  have T := Test.sum Finset.univ fun i => (t i).smul (a i)
  --> T : Test (∑ i, a i • φ i n)
  have p := count_pos T z; have q := hn a ha
  --> p : 0 ≤ ∫ (x : Space), ∑ i, ‖dd (ee i) (∑ i, a i • φ i n) x‖ ^ 2 + 2 * ((-14 * ri nA x - 8 * ri nB x - prm 2) * ‖(∑ i, a i • φ i n) x‖ ^ 2)
  --> q : RCLike.re (∑ i, ∑ j, (starRingEnd ℂ) (a i) * ic (φ i n) (ham (fun x => Vn x - prm 2) (φ j n) (lap ee (φ j n))) * a j) < 0
  rw [← ic_sum_sum _ _ (fun i => (t i).l2) fun i => pot1.l2 ((t i).wl ee) (.inr (t i)), ← ham_sum, ← lap_sum _ _ _ t] at q
  --> q : RCLike.re (ic (∑ i, a i • φ i n) (ham (fun x => Vn x - prm 2) (∑ i, a i • φ i n) (lap ee (∑ i, a i • φ i n)))) < 0
  generalize ∑ i, a i • φ i n = ψ at *
  --> ψ : Space → ℂ;  z : ∀ k < nE, Ell k ψ = 0;  T : Test ψ
  --> p : 0 ≤ ∫ (x : Space), ∑ i, ‖dd (ee i) ψ x‖ ^ 2 + 2 * ((-14 * ri nA x - 8 * ri nB x - prm 2) * ‖ψ x‖ ^ 2)
  --> q : RCLike.re (ic ψ (ham (fun x => Vn x - prm 2) ψ (lap ee ψ))) < 0
  have l : L2 (mulR (fun x => Vn x - prm 2) ψ) := by simpa [ham] using (pot1.l2 (T.wl ee) (.inr T)).add ((T.lap ee).l2.smul (1 / 2))
  have sq : ∀ i, Integrable fun x => ‖dd (ee i) ψ x‖ ^ 2 := fun i => MemLp.integrable_norm_pow (p := 2) (T.dd _).l2 (by norm_num)
  change ip ψ _ < 0 at q
  --> q : ip ψ (ham (fun x => Vn x - prm 2) ψ (lap ee ψ)) < 0
  rw [ham, ip_sub_r T.l2 l ((T.lap ee).l2.smul _), show (1 / 2 : ℂ) = (1 / 2 : ℝ) by simp, ← rsmul_eq, ip_smul_r, ip_lap ee T, ip_mulR] at q
  --> q : (∫ (x : Space), (Vn x - prm 2) * ‖ψ x‖ ^ 2) - 1 / 2 * -∑ i, ip (dd (ee i) ψ) (dd (ee i) ψ) < 0
  rw [integral_add (integrable_finset_sum _ fun i _ => sq i) (by exact (int_mulR T.l2 l).const_mul 2), integral_finset_sum _ fun i _ => sq i, integral_const_mul] at p
  --> p : 0 ≤ ∑ i, ∫ (a : Space), ‖dd (ee i) ψ a‖ ^ 2 ∂volume + 2 * ∫ (a : Space), (-14 * ri nA a - 8 * ri nB a - prm 2) * ‖ψ a‖ ^ 2 ∂volume
  simp only [ip_self, Vn] at q; /-> q : (∫ (x : Space), (-14 * ri nA x - 8 * ri nB x - prm 2) * ‖ψ x‖ ^ 2) - 1 / 2 * -∑ x, ∫ (x_1 : Space), ‖dd (ee x) ψ x_1‖ ^ 2 < 0 -/ linarith
lemma one_el {u g : Space → ℂ} (w : WL ee u g) (s : S1 u) : 0 ≤ ip u (ham (fun x => Vn x - prm 2) u g) + prm 4 * ip u u + ∑ k ∈ 𝐑 nE, (dp k : ℝ) / 1000 * ‖ic (orb (eg k)) u‖ ^ 2 := by
  obtain ⟨δ0, rs, H⟩ := hF.f0
  --> δ0 : 0 < prm 4;  rs : ∑ k ∈ 𝐑 nE, mag (rsd k) ≤ prm 4 ^ 2
  --> H : ∀ k < nE, rsd k ≠ 0 ∧ fa (eg k) ≠ 0 ∧ 2 * prm 4 < dep k ∧ 1000 * (dep k ^ 2 / (dep k - 2 * prm 4)) ≤ ↑(dp k) ∧ ∀ l < nE, k = l ∨ zS (Numerics.flip (eg k)) (eg l) = 1
  let e := fun k : Fin nE => orb (eg k); let r := fun k : Fin nE => orb (wop (eig k) 7); let G := fun (k : Fin nE) x => -2 * orb (wop (eig k) 10) x
  have we : ∀ k, WL ee (e k) (G k) := fun k => orb_wl _
  have se : ∀ k, S1 (e k) := fun k a => by
    --> k : Fin nE;  a : Space  ⊢ L2 ((mulR (ri a)) (e k))
    obtain ⟨C, -, b⟩ := orb_reg (eg k) (sing_wop _ (by simp)) 1 (by simp)
    --> C : ℝ;  b : ∀ (x : Space), ‖orb (eg ↑k) x‖ ≤ C * wt x ^ 1
    exact O_lp (y := a) (((Obd (f := fun x => (ri a x : ℂ)) (g := ri a) 1 fun x _ => by simp [abs_of_nonneg (ri_nn a x)]).mul (Obd C fun x _ => b x)).congr_right fun x => by ring)
      (.mul (by fun_prop) (orb_meas _).aestronglyMeasurable) (lp_ri a)
  have he : ∀ k, ham (fun x => Vn x - prm 2) (e k) (G k) = r k - (dep k : ℂ) • e k := fun k => by ext x; simp [ham, e, G, r, orb_h, mulR_apply, dep, eg]; /-> k : Fin nE;  x : Space  ⊢ (↑(Vn x) - ↑(prm 2)) * orb (wop (eig ↑k) 0) x + orb (wop (eig ↑k) 10) x = orb (wop (eig ↑k) 10) x + (↑(Vn x) - ↑(eps (eig ↑k / 32))) * orb (wop (eig ↑k) 0) x - (↑(prm 2) - ↑(eps (eig ↑k / 32))) * orb (wop (eig ↑k) 0) x -/ ring
  obtain ⟨a, ne, p⟩ := count_wl (κ := Option (Fin nE)) (f := fun i => i.elim u e) (g := fun i => i.elim g G) (by simp) (fun i => by cases i; exacts [w, we _]) (fun i => by cases i; /-> ⊢ S1 (none.elim u e) -/ exacts [s, se _])
  --> a : Option (Fin nE) → ℂ;  ne : a ≠ 0
  --> p : 0 ≤ ip (∑ i, a i • i.elim u e) (∑ i, a i • ham (fun x => Vn x - prm 2) (i.elim u e) (i.elim g G))
  simp only [Fintype.sum_option, Option.elim] at p
  --> p : 0 ≤ ip (a none • u + ∑ x, a (some x) • e x) (a none • ham (fun x => Vn x - prm 2) u g + ∑ x, a (some x) • ham (fun x => Vn x - prm 2) (e x) (G x))
  have lu := w.hf; have lh := pot1.l2 w (.inl s); have le : ∀ k, L2 (e k) := fun k => (we k).hf; have lr : ∀ k, L2 (r k) := fun k => (orb_ob _).l2
  --> lu : L2 u;  lh : L2 (ham (fun x => Vn x - prm 2) u g)
  have sy : ∀ k, ic (e k) (ham (fun x => Vn x - prm 2) u g) = ic (r k) u - dep k * ic (e k) u := fun k => by
    --> k : Fin nE  ⊢ ic (e k) (ham (fun x => Vn x - prm 2) u g) = ic (r k) u - ↑(dep ↑k) * ic (e k) u
    have m : ∀ {u g}, WL ee u g → S1 u → L2 (mulR (fun x => Vn x - prm 2) u) := fun w s => by simpa [ham] using (pot1.l2 w (.inl s)).add (w.hg.smul (1 / 2))
    rw [← Complex.conj_ofReal, ← ic_smul_l, ← ic_sub_l lu (lr k) ((le k).smul _), ← he, ham, ham, ic_sub_r (le k) (m w s) (w.hg.smul _), ic_sub_l lu (m (we k) (se k)) ((we k).hg.smul _),
      ic_smul_l, ic_smul_r, ic_mulR_comm, (we k).symm w]; /-> ⊢ ic (e k) ((mulR fun x => Vn x - prm 2) u) - 1 / 2 * ic (e k) g = ic (e k) ((mulR fun x => Vn x - prm 2) u) - (starRingEnd ℂ) (1 / 2) * ic (e k) g -/ simp [map_ofNat]
  have onb : ∀ k l, ic (e k) (e l) = if k = l then 1 else 0 := fun k l => (eg_on k.2 l.2).trans (by simp [Fin.val_inj])
  have rn : ∑ k, ‖toL (r k)‖ ^ 2 ≤ prm 4 ^ 2 := by
    refine le_trans ?_ rs; rw [Finset.sum_range]; gcongr with k
    --> k : Fin nE;  a✝ : k ∈ Finset.univ  ⊢ ‖toL (r k)‖ ^ 2 ≤ mag (rsd ↑k)
    have := (lS_spec (u := Numerics.flip (wop (eig k) 7)) (v := wop (eig k) 7) (by
      --> ⊢ ms (Numerics.flip (wop (eig ↑k) 7)) + ms (wop (eig ↑k) 7) = 64
      generalize wop (eig k) 7 = c
      --> c : ℕ  ⊢ ms (Numerics.flip c) + ms c = 64
      have e : Numerics.flip c / 2 = c / 2 := by unfold Numerics.flip; omega
      have : mi (Numerics.flip c) + mi c = 0 := by rw [mi_eq, mi_eq, e, show Numerics.flip c / 32 = c / 32 by omega]; unfold Numerics.flip; /-> ⊢ ((if (c / 2 * 2 + (1 - c % 2)) % 2 = 0 then ↑(mb (c / 32)) + dl (c / 2 % 16) else -(↑(mb (c / 32)) + dl (c / 2 % 16))) + if c % 2 = 0 then ↑(mb (c / 32)) + dl (c / 2 % 16) else -(↑(mb (c / 32)) + dl (c / 2 % 16))) = 0 -/ split_ifs <;> omega
      unfold mi at this; omega) (H k k.2).1).norm
    --> this : ‖SS (Numerics.flip (wop (eig ↑k) 7)) (wop (eig ↑k) 7)‖ ≤ mag (lS (Numerics.flip (wop (eig ↑k) 7)) (wop (eig ↑k) 7))
    rw [← ip_norm (lr k)]; refine (Complex.re_le_norm _).trans (le_trans ?_ this); /-> ⊢ ‖ic (r k) (r k)‖ ≤ ‖SS (Numerics.flip (wop (eig ↑k) 7)) (wop (eig ↑k) 7)‖ -/ simp [ic, SS, den, orb_flip, r]
  simp only [he] at p
  --> p : 0 ≤ ip … (… + ∑ x, a (some x) • (r x - ↑(dep ↑x) • e x))
  rw [Finset.sum_range]; change 0 ≤ _ + ∑ k : Fin nE, (dp k : ℝ) / 1000 * ‖ic (e k) u‖ ^ 2
  --> ⊢ 0 ≤ ip u (ham (fun x => Vn x - prm 2) u g) + prm 4 * ip u u + ∑ k, ↑(dp ↑k) / 1000 * ‖ic (e k) u‖ ^ 2
  generalize ham (fun x => Vn x - prm 2) u g = h at *
  --> h : Space → ℂ;  lh : L2 h;  sy : ∀ (k : Fin nE), ic (e k) h = ic (r k) u - ↑(dep ↑k) * ic (e k) u
  --> p : 0 ≤ ip (a none • u + ∑ x, a (some x) • e x) (a none • h + ∑ x, a (some x) • (r x - ↑(dep ↑x) • e x))
  --> ⊢ 0 ≤ ip u h + prm 4 * ip u u + ∑ k, ↑(dp ↑k) / 1000 * ‖ic (e k) u‖ ^ 2
  clear he we se; clear_value e r; clear G
  simp only [smul_sub, Finset.sum_sub_distrib] at p
  --> p : 0 ≤ ip … (a none • h + (∑ x, a (some x) • r x - ∑ x, a (some x) • ↑(dep ↑x) • e x))
  have lF : L2 (∑ k, a (some k) • e k) := by ltwo
  have lR : L2 (∑ k, a (some k) • r k) := by ltwo
  have lD : L2 (∑ k : Fin nE, a (some k) • (dep k : ℂ) • e k) := by ltwo
  have lU := lu.smul (a none); have lH := lh.smul (a none)
  --> lU : L2 (a none • u);  lH : L2 (a none • h)
  have n2 : ∀ z : ℂ, (conj z * z).re = ‖z‖ ^ 2 := fun z => by rw [Complex.conj_mul']; /-> z : ℂ  ⊢ (↑‖z‖ ^ 2).re = ‖z‖ ^ 2 -/ norm_cast
  have e1 : ip (∑ k, a (some k) • e k) (∑ k, a (some k) • e k) = ∑ k, ‖a (some k)‖ ^ 2 := by rw [ip, ic_sum_sum _ _ le le]; /-> ⊢ (∑ i, ∑ j, (starRingEnd ℂ) (a (some i)) * ic (e i) (e j) * a (some j)).re = ∑ k, ‖a (some k)‖ ^ 2 -/ simp [onb, -Complex.mul_re, n2]
  have e2 : ip (∑ k, a (some k) • e k) (∑ k : Fin nE, a (some k) • (dep k : ℂ) • e k) = ∑ k : Fin nE, dep k * ‖a (some k)‖ ^ 2 := by
    rw [ip, ic_sum_sum _ _ le fun k => (le k).smul _]; simp only [ic_smul_r]; simp [onb, ← n2]; congr! 1; /-> x✝ : Fin nE;  a✝ : x✝ ∈ Finset.univ  ⊢ (a (some x✝)).re * dep ↑x✝ * (a (some x✝)).re + (a (some x✝)).im * dep ↑x✝ * (a (some x✝)).im = dep ↑x✝ * ((a (some x✝)).re * (a (some x✝)).re + (a (some x✝)).im * (a (some x✝)).im) -/ ring
  have e3 : ip (∑ k, a (some k) • r k) (∑ k, a (some k) • r k) ≤ (∑ k, ‖a (some k)‖ ^ 2) * prm 4 ^ 2 := by
    refine le_trans ?_ ((Finset.sum_mul_sq_le_sq_mul_sq _ _ _).trans (mul_le_mul_of_nonneg_left rn (by positivity)))
    --> ⊢ ip (∑ k, a (some k) • r k) (∑ k, a (some k) • r k) ≤ (∑ i, ‖a (some i)‖ * ‖toL (r i)‖) ^ 2
    rw [ip, ic_sum_sum _ _ lr lr, sq, Finset.sum_mul_sum]; simp only [Complex.re_sum]; gcongr with i _ j
    --> i : Fin nE;  a✝¹ : i ∈ Finset.univ;  j : Fin nE;  a✝ : j ∈ Finset.univ
    --> ⊢ ((starRingEnd ℂ) (a (some i)) * ic (r i) (r j) * a (some j)).re ≤ ‖a (some i)‖ * ‖toL (r i)‖ * (‖a (some j)‖ * ‖toL (r j)‖)
    refine (Complex.re_le_norm _).trans ?_; rw [norm_mul, norm_mul, ic_eq (lr i) (lr j), Complex.norm_conj]; grw [norm_inner_le_norm]; /-> ⊢ ‖a (some i)‖ * (‖toL (r i)‖ * ‖toL (r j)‖) * ‖a (some j)‖ ≤ … -/ linarith
  have e4 : ip (∑ k, a (some k) • e k) (a none • h) = ip (a none • u) (∑ k, a (some k) • r k) - ip (a none • u) (∑ k : Fin nE, a (some k) • (dep k : ℂ) • e k) := by
    simp only [ip_comm (a none • u)]; simp only [ip, ← Complex.sub_re]; congr 1
    --> ⊢ ic (∑ k, a (some k) • e k) (a none • h) = ic (∑ k, a (some k) • r k) (a none • u) - ic (∑ k, a (some k) • ↑(dep ↑k) • e k) (a none • u)
    rw [ic_sum_l _ lH fun _ => by ltwo, ic_sum_l _ lU fun _ => by ltwo, ic_sum_l _ lU fun _ => by ltwo, ← Finset.sum_sub_distrib]; congr! 1; simp only [ic_smul_l, ic_smul_r, sy, Complex.conj_ofReal]; /-> x✝ : Fin nE;  a✝ : x✝ ∈ Finset.univ  ⊢ a none * ((starRingEnd ℂ) (a (some x✝)) * (ic (r x✝) u - ↑(dep ↑x✝) * ic (e x✝) u)) = a none * ((starRingEnd ℂ) (a (some x✝)) * ic (r x✝) u) - a none * ((starRingEnd ℂ) (a (some x✝)) * (↑(dep ↑x✝) * ic (e x✝) u)) -/ ring
  have e5 : -ip (a none • u) (∑ k : Fin nE, a (some k) • (dep k : ℂ) • e k) ≤ ∑ k : Fin nE, dep k * ‖a (some k)‖ * (‖a none‖ * ‖ic (e k) u‖) := by
    rw [ip_comm, ip_sum_l _ lU fun _ => by ltwo, ← Finset.sum_neg_distrib]; gcongr with k
    --> k : Fin nE;  a✝ : k ∈ Finset.univ
    --> ⊢ -ip (a (some k) • ↑(dep ↑k) • e k) (a none • u) ≤ dep ↑k * ‖a (some k)‖ * (‖a none‖ * ‖ic (e k) u‖)
    have : 0 < dep k := by linarith [(H k k.2).2.2.1]
    refine (neg_le_abs _).trans ((Complex.abs_re_le_norm _).trans_eq ?_); simp only [ic_smul_l, ic_smul_r]; simp [abs_of_pos this]; /-> ⊢ ‖a none‖ * (‖a (some k)‖ * (dep ↑k * ‖ic (e k) u‖)) = dep ↑k * ‖a (some k)‖ * (‖a none‖ * ‖ic (e k) u‖) -/ ring
  have e6 : ∀ h : Space → ℂ, ip (a none • u) (a none • h) = ‖a none‖ ^ 2 * ip u h := fun h => by rw [ip, ic_smul_l, ic_smul_r, ← mul_assoc, Complex.conj_mul']; norm_cast; /-> lh : L2 h✝;  sy : ∀ (k : Fin nE), ic (e k) h✝ = ic (r k) u - ↑(dep ↑k) * ic (e k) u;  p : 0 ≤ ip … (a none • h✝ + …);  lH : L2 (a none • h✝);  e4 : ip (∑ k, a (some k) • e k) (a none • h✝) = …  ⊢ (↑(‖a none‖ ^ 2) * ic u h).re = ‖a none‖ ^ 2 * ip u h -/ exact Complex.re_ofReal_mul _ _
  have e7 := e6 u; specialize e6 h
  --> e6 : ip (a none • u) (a none • h) = ‖a none‖ ^ 2 * ip u h
  --> e7 : ip (a none • u) (a none • u) = ‖a none‖ ^ 2 * ip u u
  generalize ∑ k, a (some k) • e k = F at *; generalize ∑ k, a (some k) • r k = R at *; generalize ∑ k : Fin nE, a (some k) • (dep k : ℂ) • e k = Dv at *; generalize a none • u = U at *; generalize a none • h = Hu at *
  --> F : Space → ℂ;  lF : L2 F;  e1 : ip F F = ∑ k, ‖a (some k)‖ ^ 2;  R : Space → ℂ;  lR : L2 R
  --> e3 : ip R R ≤ (∑ k, ‖a (some k)‖ ^ 2) * prm 4 ^ 2;  Dv : Space → ℂ;  lD : L2 Dv
  --> e2 : ip F Dv = ∑ k, dep ↑k * ‖a (some k)‖ ^ 2;  U : Space → ℂ;  lU : L2 U
  --> e7 : ip U U = ‖a none‖ ^ 2 * ip u u
  --> e5 : -ip U Dv ≤ ∑ k, dep ↑k * ‖a (some k)‖ * (‖a none‖ * ‖ic (e k) u‖);  Hu : Space → ℂ;  lH : L2 Hu
  --> e6 : ip U Hu = ‖a none‖ ^ 2 * ip u h;  p : 0 ≤ ip (U + F) (Hu + (R - Dv))
  --> e4 : ip F Hu = ip U R - ip U Dv
  have g1 := ip_amgm lU lR δ0; have g2 := ip_amgm lF lR δ0
  --> g1 : 2 * |ip U R| ≤ prm 4 * ip U U + ip R R / prm 4
  --> g2 : 2 * |ip F R| ≤ prm 4 * ip F F + ip R R / prm 4
  have e3 : ip R R / prm 4 ≤ prm 4 * ∑ k, ‖a (some k)‖ ^ 2 := by rw [div_le_iff₀ δ0]; /-> ⊢ ip R R ≤ (prm 4 * ∑ k, ‖a (some k)‖ ^ 2) * prm 4 -/ linarith
  ipx at p; rw [e7] at g1; rw [e1] at g2
  --> g1 : 2 * |ip U R| ≤ prm 4 * (‖a none‖ ^ 2 * ip u u) + ip R R / prm 4
  --> g2 : 2 * |ip F R| ≤ prm 4 * ∑ k, ‖a (some k)‖ ^ 2 + ip R R / prm 4
  --> p : 0 ≤ ip U Hu + ip F Hu + (ip U R + ip F R - (ip U Dv + ip F Dv))
  have P : 0 ≤ ‖a none‖ ^ 2 * (ip u h + prm 4 * ip u u) + ∑ k : Fin nE, (2 * (dep k * ‖a (some k)‖ * (‖a none‖ * ‖ic (e k) u‖)) - (dep k - 2 * prm 4) * ‖a (some k)‖ ^ 2) := by
    simp only [sub_mul, Finset.sum_sub_distrib, ← Finset.mul_sum]; /-> ⊢ 0 ≤ … + (2 * ∑ i, dep ↑i * ‖a (some i)‖ * (‖a none‖ * ‖ic (e i) u‖) - (∑ x, dep ↑x * ‖a (some x)‖ ^ 2 - 2 * prm 4 * ∑ i, ‖a (some i)‖ ^ 2)) -/ linarith [le_abs_self (ip U R), le_abs_self (ip F R)]
  have c0 : a none ≠ 0 := fun z => ne (funext fun i => by
    --> z : a none = 0;  i : Option (Fin nE)  ⊢ a i = 0 i
    rcases i with _ | k; /-> ⊢ a none = 0 none -/ exact z
    --> k : Fin nE  ⊢ a (some k) = 0 (some k)
    simp only [z, norm_zero, ne_eq, OfNat.ofNat_ne_zero, not_false_eq_true, zero_pow, zero_mul, mul_zero, zero_add, zero_sub, Finset.sum_neg_distrib, neg_nonneg] at P
    --> P : ∑ x, (dep ↑x - 2 * prm 4) * ‖a (some x)‖ ^ 2 ≤ 0
    have := (Finset.single_le_sum (f := fun k : Fin nE => (dep k - 2 * prm 4) * ‖a (some k)‖ ^ 2) (fun k _ => mul_nonneg (sub_pos.2 (H k k.2).2.2.1).le (sq_nonneg _)) (Finset.mem_univ k)).trans P
    --> this : (dep ↑k - 2 * prm 4) * ‖a (some k)‖ ^ 2 ≤ 0
    simpa using nonpos_of_mul_nonpos_right this (sub_pos.2 (H k k.2).2.2.1))
  refine nonneg_of_mul_nonneg_right (a := ‖a none‖ ^ 2) (P.trans ?_) (by positivity)
  --> ⊢ ‖a none‖ ^ 2 * (ip u h + prm 4 * ip u u) + ∑ k, (2 * (dep ↑k * ‖a (some k)‖ * (‖a none‖ * ‖ic (e k) u‖)) - (dep ↑k - 2 * prm 4) * ‖a (some k)‖ ^ 2) ≤ ‖a none‖ ^ 2 * (ip u h + prm 4 * ip u u + …)
  rw [mul_add _ _ (∑ k, _), Finset.mul_sum]; gcongr with k
  --> k : Fin nE;  a✝ : k ∈ Finset.univ  ⊢ … - … ≤ ‖a none‖ ^ 2 * (↑(dp ↑k) / 1000 * ‖ic (e k) u‖ ^ 2)
  obtain ⟨-, -, l, d, -⟩ := H k k.2; have l := sub_pos.2 l
  --> l✝ : 2 * prm 4 < dep ↑k;  d : 1000 * (dep ↑k ^ 2 / (dep ↑k - 2 * prm 4)) ≤ ↑(dp ↑k)
  --> l : 0 < dep ↑k - 2 * prm 4
  have := amgm3 (s := dep k) (b := dp k / 1000) zero_le_one l.le (by positivity) (by rw [← mul_div_assoc, div_le_iff₀ l] at d; linarith) ‖a (some k)‖ (‖a none‖ * ‖ic (e k) u‖)
  --> this : 2 * dep ↑k * ‖a (some k)‖ * (‖a none‖ * ‖ic (e k) u‖) ≤ 1 * ((dep ↑k - 2 * prm 4) * ‖a (some k)‖ ^ 2 + ↑(dp ↑k) / 1000 * (‖a none‖ * ‖ic (e k) u‖) ^ 2)
  linarith
lemma HW.low {i : Fin 4} {f h : F4} (w : HW i f h) : (prm 2 - prm 4) * ip f f ≤ ip f h + ∑ k ∈ 𝐑 nE, (dq k : ℝ) / 1000 * ip f (Pj i (orb (eg k)) f) := by
  have a := Reg.l2 w.hf; have b := w.l2; have c := fun k => Nice.l2 (Nice.pj (Reg.nice w.hf) (orb_ob (eg k)) i)
  --> a : L2 f;  b : L2 h;  c : ∀ (k : ℕ), L2 (Pj i (orb (eg k)) f)
  have := ip_fiber i (g := h - prm 2 • f + prm 4 • f + ∑ k ∈ 𝐑 nE, ((dp k : ℝ) / 1000) • Pj i (orb (eg k)) f) a (by ltwo) fun x => by
    --> x : X4
    --> ⊢ (L2 fun y => f (update x i y)) ∧ (L2 fun y => (h - prm 2 • f + prm 4 • f + ∑ k ∈ 𝐑 nE, (↑(dp k) / 1000) • Pj i (orb (eg k)) f) (update x i y)) ∧ 0 ≤ ip (fun y => f (update x i y)) fun y => (h - prm 2 • f + prm 4 • f + ∑ k ∈ 𝐑 nE, (↑(dp k) / 1000) • Pj i (orb (eg k)) f) (update x i y)
    have a := (w.wl x).hf; have b := pot1.l2 (w.wl x) (.inl (Reg.fib w.hf i x)); have k := one_el (w.wl x) (Reg.fib w.hf i x); have c := fun k => (orb_ob (eg k)).l2
    --> a : L2 fun y => f (update x i y)
    --> b : L2 (ham (fun x => Vn x - prm 2) (fun y => f (update x i y)) (-2 • fun y => (h - (mulR fun x => Vn (x i)) f) (update x i y)))
    --> k : 0 ≤ (ip (fun y => f (update x i y)) (ham (fun x => Vn x - prm 2) (fun y => f (update x i y)) (-2 • fun y => (h - (mulR fun x => Vn (x i)) f) (update x i y))) + prm 4 * ip (fun y => f (update x i y)) fun y => f (update x i y)) + ∑ k ∈ 𝐑 nE, ↑(dp k) / 1000 * ‖ic (orb (eg k)) fun y => f (update x i y)‖ ^ 2
    --> c : ∀ (k : ℕ), L2 (orb (eg k))
    rw [show (fun y => (h - prm 2 • f + prm 4 • f + ∑ k ∈ 𝐑 nE, ((dp k : ℝ) / 1000) • Pj i (orb (eg k)) f) (update x i y)) = ham (fun x => Vn x - prm 2) (fun y => f (update x i y))
      ((-2 : ℂ) • fun y => (h - mulR (fun x => Vn (x i)) f) (update x i y)) + prm 4 • (fun y => f (update x i y)) + ∑ k ∈ 𝐑 nE, ((dp k : ℝ) / 1000) • (ic (orb (eg k)) fun y => f (update x i y)) • orb (eg k) by
        ext y; simp [ham, mulR_apply, Pj, mul_comm (orb _ _)]; /-> y : Space  ⊢ h (update x i y) - ↑(prm 2) * f (update x i y) = (↑(Vn y) - ↑(prm 2)) * f (update x i y) + (h (update x i y) - ↑(Vn y) * f (update x i y)) -/ ring]
    generalize ham _ _ _ = G at *; generalize (fun y => f (update x i y)) = u at *
    --> G : Space → ℂ;  b : L2 G;  u : Space → ℂ;  a : L2 u
    --> k : 0 ≤ ip u G + prm 4 * ip u u + ∑ k ∈ 𝐑 nE, ↑(dp k) / 1000 * ‖ic (orb (eg k)) u‖ ^ 2
    --> ⊢ L2 u ∧ L2 (G + prm 4 • u + ∑ k ∈ 𝐑 nE, (↑(dp k) / 1000) • ic (orb (eg k)) u • orb (eg k)) ∧ 0 ≤ ip u (G + prm 4 • u + ∑ k ∈ 𝐑 nE, (↑(dp k) / 1000) • ic (orb (eg k)) u • orb (eg k))
    refine ⟨a, by ltwo, k.trans_eq ?_⟩
    --> ⊢ ip u G + prm 4 * ip u u + ∑ k ∈ 𝐑 nE, ↑(dp k) / 1000 * ‖ic (orb (eg k)) u‖ ^ 2 = …
    ipx; rw [ip_sum_r _ a fun _ => by ltwo]; congr! 2; rw [ip_smul_r, ip, ic_smul_r, ← ic_conj _ u, Complex.mul_conj']; /-> x✝ : ℕ;  a✝ : x✝ ∈ 𝐑 nE  ⊢ ↑(dp x✝) / 1000 * ‖ic (orb (eg x✝)) u‖ ^ 2 = ↑(dp x✝) / 1000 * (↑‖ic (orb (eg x✝)) u‖ ^ 2).re -/ norm_cast
  --> this : 0 ≤ ip f (h - prm 2 • f + prm 4 • f + ∑ k ∈ 𝐑 nE, (↑(dp k) / 1000) • Pj i (orb (eg k)) f)
  ipx at this; rw [ip_sum_r _ a fun _ => by ltwo] at this
  --> this : 0 ≤ ip f h - prm 2 * ip f f + prm 4 * ip f f + ∑ i_1 ∈ 𝐑 nE, ip f ((↑(dp i_1) / 1000) • Pj i (orb (eg i_1)) f)
  rw [Finset.sum_congr rfl fun k hk => by rw [dq, if_pos (by simpa using hk), ← ip_smul_r]]; /-> ⊢ (prm 2 - prm 4) * ip f f ≤ ip f h + ∑ k ∈ 𝐑 nE, ip f ((↑(dp k) / 1000) • Pj i (orb (eg k)) f) -/ linarith
lemma anti_of {f : F4} (h : Sm 12 f = f) : Anti f ∧ ∀ x, conj (f x) = f x := by
  rw [← h]; refine ⟨fun i j a b c x => ?_, fun x => by rw [vec4 x]; smx; /-> x : X4  ⊢ (long) -/ ring⟩
  --> i j : Fin 4;  a : i ≠ j;  b : i ≠ 3;  c : j ≠ 3;  x : X4
  --> ⊢ (Sm 12) f (x ∘ ⇑(Equiv.swap i j)) = -(Sm 12) f x
  rw [vec4 (x ∘ _)]; conv_rhs => rw [vec4 x]
  --> ⊢ (Sm 12) f ![(x ∘ ⇑(Equiv.swap i j)) 0, (x ∘ ⇑(Equiv.swap i j)) 1, (x ∘ ⇑(Equiv.swap i j)) 2, (x ∘ ⇑(Equiv.swap i j)) 3] = -(Sm 12) f ![x 0, x 1, x 2, x 3]
  fin_cases i <;> fin_cases j <;> simp [Equiv.swap_apply_def] at a b c ⊢ <;> smx <;> ring
def Dt (t : ℕ) : F4 := T4 (orb (eg 0)) (orb (eg (Numerics.det t 0))) (orb (eg (Numerics.det t 1))) (orb (eg 0))
lemma mp4 (R : Space ≃ₗᵢ[ℝ] Space) : MeasurePreserving (fun x : X4 => R ∘ x) := volume_preserving_pi fun _ => R.measurePreserving
lemma int4 (R : Space ≃ₗᵢ[ℝ] Space) (f : F4) : ∫ x : X4, f (R ∘ x) = ∫ x, f x := (mp4 R).integral_comp (MeasurableEquiv.piCongrRight fun _ : Fin 4 => R.toHomeomorph.toMeasurableEquiv).measurableEmbedding f
lemma base {v h : F4} (d : Dom v h) (s : Sm 12 v = v) (ax : Axi v) (z : ∀ t < nL + 3, ip (Dt t) v = 0) :
    (prm 0 + prm 5) * ip v v ≤ ip v h + 3 * ((sz 12 : ℝ) / 1000 * ip (PA 2 3 v) (PA 2 3 v)) := by
  obtain ⟨n0, c, P⟩ := hF.f1; obtain ⟨an, re⟩ := anti_of s
  --> n0 : 0 < nE;  c : ↑(sz 11) ≤ 1000 * (4 * (prm 2 - prm 4) - prm 0 - prm 5)
  --> P : ∀ p < nE + 1, ∀ q < nE + 1, ∀ r < nE + 1, ¬(p ≤ q ∧ q ≤ r) ∨ q < nE ∧ (p = q ∨ q = r) ∨ ∀ s < nE + 1, (dq p + dq q + dq r + dq s ≤ sz 11 + if p = 0 ∧ s = 0 then sz 12 else 0) ∨ r < nE ∧ s < nE ∧ (ms (eg p) + ms (eg q) + ms (eg r) + ms (eg s) ≠ 128 ∨ p = 0 ∧ s = 0 ∧ (eg q = Numerics.flip (eg r) ∨ 0 < ∑ t ∈ 𝐑 (nL + 3), if det t 0 = q ∧ det t 1 = r then 1 else 0))
  --> an : Anti v;  re : ∀ (x : X4), (starRingEnd ℂ) (v x) = v x
  have cr : ∀ p q r s, conj (ic (T4 (orb p) (orb q) (orb r) (orb s)) v) = ic (T4 (orb p) (orb q) (orb r) (orb s)) v := fun p q r s => by
    --> p q r s : ℕ
    --> ⊢ (starRingEnd ℂ) (ic (T4 (orb p) (orb q) (orb r) (orb s)) v) = ic (T4 (orb p) (orb q) (orb r) (orb s)) v
    rw [ic, ← integral_conj, ← int4 mir]; congr 1; ext x; /-> x : X4  ⊢ (starRingEnd ℂ) ((starRingEnd ℂ) (T4 (orb p) (orb q) (orb r) (orb s) (⇑mir ∘ x)) * v (⇑mir ∘ x)) = (starRingEnd ℂ) (T4 (orb p) (orb q) (orb r) (orb s) x) * v x -/ simp [ax.2, re, T4, orb, ax_mir]
  have := patterns nE n0 (fun k => orb (eg k)) (fun _ => orb_ob _) (fun k hk l hl => eg_on hk hl) (Reg.nice d.reg) an (fun k => (dq k : ℝ) / 1000) (by simp [dq]) (sz 11 / 1000) (sz 12 / 1000) (by positivity) fun p q r s a b hr hs => by
    --> p q r s : ℕ;  a : p ≤ q;  b : q ≤ r;  hr : r ≤ nE;  hs : s ≤ nE
    --> ⊢ q < nE ∧ (p = q ∨ q = r) ∨ (↑(dq p) / 1000 + ↑(dq q) / 1000 + ↑(dq r) / 1000 + ↑(dq s) / 1000 ≤ ↑(sz 11) / 1000 + if p = 0 ∧ s = 0 then ↑(sz 12) / 1000 else 0) ∨ r < nE ∧ s < nE ∧ ic (T4 (orb (eg p)) (orb (eg q)) (orb (eg r)) (orb (eg s))) v = 0
    refine ((P p (by omega) q (by omega) r (by omega)).resolve_left (by omega)).imp id fun h => (h s (by omega)).imp (fun h => ?_) fun ⟨a, b, h⟩ => ⟨a, b, ?_⟩
    --> d : Dom v h✝¹
    --> h✝ : ∀ s < nE + 1, (dq p + dq q + dq r + dq s ≤ sz 11 + if p = 0 ∧ s = 0 then sz 12 else 0) ∨ r < nE ∧ s < nE ∧ (ms (eg p) + ms (eg q) + ms (eg r) + ms (eg s) ≠ 128 ∨ p = 0 ∧ s = 0 ∧ (eg q = Numerics.flip (eg r) ∨ 0 < ∑ t ∈ 𝐑 (nL + 3), if det t 0 = q ∧ det t 1 = r then 1 else 0))
    --> h : dq p + dq q + dq r + dq s ≤ sz 11 + if p = 0 ∧ s = 0 then sz 12 else 0
    --> ⊢ ↑(dq p) / 1000 + ↑(dq q) / 1000 + ↑(dq r) / 1000 + ↑(dq s) / 1000 ≤ ↑(sz 11) / 1000 + if p = 0 ∧ s = 0 then ↑(sz 12) / 1000 else 0
    · split_ifs at h ⊢ <;> rify at h <;> linarith
    --> d : Dom v h✝¹
    --> h✝ : ∀ s < nE + 1, (dq p + dq q + dq r + dq s ≤ sz 11 + if p = 0 ∧ s = 0 then sz 12 else 0) ∨ r < nE ∧ s < nE ∧ (ms (eg p) + ms (eg q) + ms (eg r) + ms (eg s) ≠ 128 ∨ p = 0 ∧ s = 0 ∧ (eg q = Numerics.flip (eg r) ∨ 0 < ∑ t ∈ 𝐑 (nL + 3), if det t 0 = q ∧ det t 1 = r then 1 else 0))
    --> x✝ : r < nE ∧ s < nE ∧ (ms (eg p) + ms (eg q) + ms (eg r) + ms (eg s) ≠ 128 ∨ p = 0 ∧ s = 0 ∧ (eg q = Numerics.flip (eg r) ∨ 0 < ∑ t ∈ 𝐑 (nL + 3), if det t 0 = q ∧ det t 1 = r then 1 else 0))
    --> a : r < nE;  b : s < nE
    --> h : ms (eg p) + ms (eg q) + ms (eg r) + ms (eg s) ≠ 128 ∨ p = 0 ∧ s = 0 ∧ (eg q = Numerics.flip (eg r) ∨ 0 < ∑ t ∈ 𝐑 (nL + 3), if det t 0 = q ∧ det t 1 = r then 1 else 0)
    --> ⊢ ic (T4 (orb (eg p)) (orb (eg q)) (orb (eg r)) (orb (eg s))) v = 0
    rcases h with h | ⟨rfl, rfl, h | h⟩
    --> h : ms (eg p) + ms (eg q) + ms (eg r) + ms (eg s) ≠ 128
    · obtain ⟨θ, e⟩ := exists_neg (m := mi (eg p) + mi (eg q) + mi (eg r) + mi (eg s)) (by unfold mi; /-> ⊢ ↑(ms (eg p)) - 32 + (↑(ms (eg q)) - 32) + (↑(ms (eg r)) - 32) + (↑(ms (eg s)) - 32) ≠ 0 -/ omega)
      --> θ : ℝ;  e : Complex.exp (↑θ * Complex.I) ^ (mi (eg p) + mi (eg q) + mi (eg r) + mi (eg s)) = -1
      simp only [zpow_add₀ (Complex.exp_ne_zero _)] at e
      --> e : Complex.exp (↑θ * Complex.I) ^ mi (eg p) * Complex.exp (↑θ * Complex.I) ^ mi (eg q) * Complex.exp (↑θ * Complex.I) ^ mi (eg r) * Complex.exp (↑θ * Complex.I) ^ mi (eg s) = -1
      have : ∀ x : X4, T4 (orb (eg p)) (orb (eg q)) (orb (eg r)) (orb (eg s)) (rot θ ∘ x) = -1 * T4 (orb (eg p)) (orb (eg q)) (orb (eg r)) (orb (eg s)) x := fun x => by
        --> x : X4
        --> ⊢ T4 (orb (eg p)) (orb (eg q)) (orb (eg r)) (orb (eg s)) (⇑(rot θ) ∘ x) = -1 * T4 (orb (eg p)) (orb (eg q)) (orb (eg r)) (orb (eg s)) x
        rw [← e]; simp only [T4, comp_apply, orb, ax_cov _ _ θ]; ring
      have k := int4 (rot θ) fun x => conj (T4 (orb (eg p)) (orb (eg q)) (orb (eg r)) (orb (eg s)) x) * v x
      --> k : ∫ (x : X4), (starRingEnd ℂ) (T4 (orb (eg p)) (orb (eg q)) (orb (eg r)) (orb (eg s)) (⇑(rot θ) ∘ x)) * v (⇑(rot θ) ∘ x) = ∫ (x : X4), (starRingEnd ℂ) (T4 (orb (eg p)) (orb (eg q)) (orb (eg r)) (orb (eg s)) x) * v x
      simp only [this, ax.1, neg_mul, one_mul, map_neg, integral_neg] at k; unfold ic; /-> k : -∫ (a : X4), (starRingEnd ℂ) (T4 (orb (eg p)) (orb (eg q)) (orb (eg r)) (orb (eg s)) a) * v a = …  ⊢ ∫ (x : X4), (starRingEnd ℂ) (T4 (orb (eg p)) (orb (eg q)) (orb (eg r)) (orb (eg s)) x) * v x = 0 -/ linear_combination -k / 2
    --> s : (Sm 12) v = v;  a : 0 ≤ q
    --> h✝ : ∀ s < nE + 1, (dq 0 + dq q + dq r + dq s ≤ sz 11 + if 0 = 0 ∧ s = 0 then sz 12 else 0) ∨ r < nE ∧ s < nE ∧ (ms (eg 0) + ms (eg q) + ms (eg r) + ms (eg s) ≠ 128 ∨ 0 = 0 ∧ …)
    --> hs : 0 ≤ nE;  b : 0 < nE
    --> x✝ : r < nE ∧ 0 < nE ∧ (ms (eg 0) + ms (eg q) + ms (eg r) + ms (eg 0) ≠ 128 ∨ 0 = 0 ∧ 0 = 0 ∧ …)
    --> h : eg q = Numerics.flip (eg r)  ⊢ ic (T4 (orb (eg 0)) (orb (eg q)) (orb (eg r)) (orb (eg 0))) v = 0
    · have r0 : ∀ x, conj (orb (eg 0) x) = orb (eg 0) x := fun x => by rw [orb, ax_conj, show mi (eg 0) = 0 by rw [mi, hF.f2.1]; rfl]; /-> x : Space  ⊢ LG.ax (-0) (prof (eg 0 / 2)) x = LG.ax 0 (prof (eg 0 / 2)) x -/ rfl
      have k := cr (eg 0) (eg q) (eg r) (eg 0)
      --> k : (starRingEnd ℂ) (ic (T4 (orb (eg 0)) (orb (eg q)) (orb (eg r)) (orb (eg 0))) v) = ic (T4 (orb (eg 0)) (orb (eg q)) (orb (eg r)) (orb (eg 0))) v
      have : conj (ic (T4 (orb (eg 0)) (orb (eg q)) (orb (eg r)) (orb (eg 0))) v) = -ic (T4 (orb (eg 0)) (orb (eg q)) (orb (eg r)) (orb (eg 0))) v := by
        rw [ic, ← integral_conj, ← int_pm (Equiv.swap 1 2).bijective, ← integral_neg]; congr 1; ext x
        --> x : X4
        --> ⊢ (starRingEnd ℂ) ((starRingEnd ℂ) (T4 (orb (eg 0)) (orb (eg q)) (orb (eg r)) (orb (eg 0)) (x ∘ ⇑(Equiv.swap 1 2))) * v (x ∘ ⇑(Equiv.swap 1 2))) = -((starRingEnd ℂ) (T4 (orb (eg 0)) (orb (eg q)) (orb (eg r)) (orb (eg 0)) x) * v x)
        rw [an 1 2 (by decide) (by decide) (by decide)]; simp [re, T4, h, orb_flip, r0, Equiv.swap_apply_def, -mul_eq_mul_right_iff]; /-> ⊢ orb (eg 0) (x 0) * (starRingEnd ℂ) (orb (eg r) (x 2)) * orb (eg r) (x 1) * orb (eg 0) (x 3) * v x = orb (eg 0) (x 0) * orb (eg r) (x 1) * (starRingEnd ℂ) (orb (eg r) (x 2)) * orb (eg 0) (x 3) * v x -/ ring
      linear_combination (this - k) / 2
    --> s : (Sm 12) v = v;  a : 0 ≤ q
    --> h✝ : ∀ s < nE + 1, (dq 0 + dq q + dq r + dq s ≤ sz 11 + if 0 = 0 ∧ s = 0 then sz 12 else 0) ∨ r < nE ∧ s < nE ∧ (ms (eg 0) + ms (eg q) + ms (eg r) + ms (eg s) ≠ 128 ∨ 0 = 0 ∧ …)
    --> hs : 0 ≤ nE;  b : 0 < nE
    --> x✝ : r < nE ∧ 0 < nE ∧ (ms (eg 0) + ms (eg q) + ms (eg r) + ms (eg 0) ≠ 128 ∨ 0 = 0 ∧ 0 = 0 ∧ …)
    --> h : 0 < ∑ t ∈ 𝐑 (nL + 3), if det t 0 = q ∧ det t 1 = r then 1 else 0
    --> ⊢ ic (T4 (orb (eg 0)) (orb (eg q)) (orb (eg r)) (orb (eg 0))) v = 0
    · obtain ⟨t, ht, e⟩ := Finset.exists_ne_zero_of_sum_ne_zero h.ne'
      --> t : ℕ;  ht : t ∈ 𝐑 (nL + 3);  e : (if det t 0 = q ∧ det t 1 = r then 1 else 0) ≠ 0
      obtain ⟨⟨rfl, rfl⟩, -⟩ := ite_ne_right_iff.1 e
      --> a✝ : 0 ≤ det t 0;  hr : det t 1 ≤ nE;  a : det t 1 < nE;  b : det t 0 ≤ det t 1
      --> h✝ : ∀ s < nE + 1, (dq 0 + dq (det t 0) + dq (det t 1) + dq s ≤ …) ∨ det t 1 < nE ∧ s < nE ∧ (ms (eg 0) + ms (eg (det t 0)) + ms (eg (det t 1)) + ms (eg s) ≠ 128 ∨ 0 = 0 ∧ s = 0 ∧ (eg (det t 0) = Numerics.flip (eg (det t 1)) ∨ 0 < ∑ t_1 ∈ 𝐑 (nL + 3), if det t_1 0 = det t 0 ∧ det t_1 1 = det t 1 then 1 else 0))
      --> x✝ : det t 1 < nE ∧ 0 < nE ∧ (ms (eg 0) + ms (eg (det t 0)) + ms (eg (det t 1)) + ms (eg 0) ≠ 128 ∨ 0 = 0 ∧ 0 = 0 ∧ (eg (det t 0) = Numerics.flip (eg (det t 1)) ∨ 0 < ∑ t_1 ∈ 𝐑 (nL + 3), if det t_1 0 = det t 0 ∧ det t_1 1 = det t 1 then 1 else 0))
      --> h : 0 < ∑ t_1 ∈ 𝐑 (nL + 3), if det t_1 0 = det t 0 ∧ det t_1 1 = det t 1 then 1 else 0
      --> e : (if det t 0 = det t 0 ∧ det t 1 = det t 1 then 1 else 0) ≠ 0
      --> ⊢ ic (T4 (orb (eg 0)) (orb (eg (det t 0))) (orb (eg (det t 1))) (orb (eg 0))) v = 0
      exact Complex.ext (z t (by simpa using ht)) (Complex.conj_eq_iff_im.1 (cr _ _ _ _))
  --> this : ∑ i, ∑ k ∈ 𝐑 nE, ↑(dq k) / 1000 * ip v (Pj i (orb (eg k)) v) ≤ ↑(sz 11) / 1000 * ip v v + 3 * (↑(sz 12) / 1000) * ip v (Pj 2 (orb (eg 0)) (Pj 3 (orb (eg 0)) v))
  have q : ip v (Pj 2 (orb (eg 0)) (Pj 3 (orb (eg 0)) v)) = ip (PA 2 3 v) (PA 2 3 v) := PA_pr.sq ⟨v, Reg.nice d.reg⟩
  have lv := Reg.l2 d.reg
  --> lv : L2 v
  obtain ⟨H, w, rfl⟩ := d
  --> H : Fin 4 → X4 → ℂ;  w : ∀ (i : Fin 4), HW i v (H i)
  --> ⊢ (prm 0 + prm 5) * ip v v ≤ ip v (∑ i, H i) + 3 * (↑(sz 12) / 1000 * ip (PA 2 3 v) (PA 2 3 v))
  rw [ip_sum_r _ lv fun i => (w i).l2]; rw [Fin.sum_univ_four] at this ⊢; rw [q] at this
  --> this : ∑ k ∈ 𝐑 nE, ↑(dq k) / 1000 * ip v (Pj 0 (orb (eg k)) v) + ∑ k ∈ 𝐑 nE, ↑(dq k) / 1000 * ip v (Pj 1 (orb (eg k)) v) + ∑ k ∈ 𝐑 nE, ↑(dq k) / 1000 * ip v (Pj 2 (orb (eg k)) v) + ∑ k ∈ 𝐑 nE, ↑(dq k) / 1000 * ip v (Pj 3 (orb (eg k)) v) ≤ ↑(sz 11) / 1000 * ip v v + 3 * (↑(sz 12) / 1000) * ip (PA 2 3 v) (PA 2 3 v)
  --> ⊢ (prm 0 + prm 5) * ip v v ≤ ip v (H 0) + ip v (H 1) + ip v (H 2) + ip v (H 3) + …
  linarith [(w 0).low, (w 1).low, (w 2).low, (w 3).low, mul_le_mul_of_nonneg_right c (ip_nonneg v)]
lemma prm_pos {i : ℕ} (h : 5 ≤ i ∧ i < 19 := by omega) : 0 < prm i := by have := hF.f2.2.2.1 (i - 5) (by omega); /-> this : 0 < prm (5 + (i - 5)) -/ rwa [Nat.add_sub_cancel' h.1] at this
def Vf (i j : Fin 4) (f : F4) : ℝ := ip f (mulR (Vp i j) f)
lemma Vp_nn (i j : Fin 4) (x : X4) : 0 ≤ Vp i j x := ri_nn _ _
lemma RV.l2 {i j : Fin 4} {f g : F4} (h : RV i j f g) (ne : j ≠ i) (l : L2 g) : L2 (mulR (Vp i j) f) ∧ ∀ u, ip u (mulR (Vp i j) f) = ip u g :=
  ⟨MemLp.ae_eq (h.ae ne) l, fun u => congrArg Complex.re (ic_congr .rfl (h.ae ne).symm)⟩
lemma RV.sq {i j : Fin 4} {f g u : F4} (h : RV i j f g) (ne : j ≠ i) (lf : L2 f) (lg : L2 g) (lu : L2 u) (lv : L2 (mulR (Vp i j) u)) (c : ℝ) :
    L2 (mulR (Vp i j) (u - c • f)) ∧ Vf i j (u - c • f) = Vf i j u - 2 * c * ip u g + c ^ 2 * ip f g := by
  obtain ⟨l, e⟩ := h.l2 ne lg
  --> l : L2 ((mulR (Vp i j)) f);  e : ∀ (u : X4 → ℂ), ip u ((mulR (Vp i j)) f) = ip u g
  simp only [Vf, map_sub, LinearMap.map_smul_of_tower]; refine ⟨by ltwo, ?_⟩
  --> ⊢ ip (u - c • f) ((mulR (Vp i j)) u - c • (mulR (Vp i j)) f) = ip u ((mulR (Vp i j)) u) - 2 * c * ip u g + c ^ 2 * ip f g
  ipx; rw [ip_mulR_comm _ f u, e, e]; /-> ⊢ ip u ((mulR (Vp i j)) u) - c * ip u g - c * (ip u g - c * ip f g) = … -/ ring
lemma bazley {f : F4} (h : f ∈ Nice) (l : L2 (mulR (Vp 2 3) f)) : prm 6 * ip (PA 2 3 f) (PA 2 3 f) ≤ Vf 2 3 f := by
  obtain ⟨m0, i0, -, le, -⟩ := hF.f2
  --> m0 : ms (eg 0) = 32;  i0 : iaa ≠ 0;  le : prm 6 * mag iaa ≤ 1
  have N := PA_nice h 2 3
  --> N : PA 2 3 f ∈ Nice
  obtain ⟨Y, hY⟩ : ∃ Y : Space → Space → ℂ, ∀ x, PA 2 3 f x = orb e0 (x 2) * orb e0 (x 3) * Y (x 0) (x 1) :=
    ⟨fun a b => ∫ y, ∫ z, conj (orb e0 y) * conj (orb e0 z) * f ![a, b, y, z], fun x => by rw [PA, Pj_two (by decide)]; congr! 7; /-> x : X4;  x✝¹ x✝ : Space  ⊢ update (update x 2 x✝¹) 3 x✝ = ![x 0, x 1, x✝¹, x✝] -/ exact vec4 _⟩
  have n1 : ic (orb e0) (orb e0) = 1 := eg_on hF.f1.1 hF.f1.1
  let r : F4 := fun x => Kn 2 (x 2) (x 3) * PA 2 3 f x
  have lr : L2 r := by
    obtain ⟨p, hp⟩ : ∃ p, orb e0 p ≠ 0 := by by_contra! z; /-> z : ∀ (p : Space), orb e0 p = 0  ⊢ False -/ simp [ic, z] at n1
    obtain ⟨m, C, b⟩ := N; obtain ⟨A, -, a⟩ := orb_bd e0
    --> m : Measurable (PA 2 3 f);  C : ℝ;  b : ∀ (x : X4), ‖PA 2 3 f x‖ ≤ C * ∏ i, (fun x => omg) i (x i)
    --> A : ℝ;  a : ∀ (x : Space), ‖orb e0 x‖ ≤ A * (wt x * omg x)
    have y : ∀ u v, ‖Y u v‖ ≤ C * (omg u * omg v * omg p * omg p) / (‖orb e0 p‖ * ‖orb e0 p‖) := fun u v => by
      --> u v : Space  ⊢ ‖Y u v‖ ≤ C * (omg u * omg v * omg p * omg p) / (‖orb e0 p‖ * ‖orb e0 p‖)
      rw [le_div_iff₀' (by positivity)]; /-> ⊢ ‖orb e0 p‖ * ‖orb e0 p‖ * ‖Y u v‖ ≤ C * (omg u * omg v * omg p * omg p) -/ simpa [hY, Fin.prod_univ_four] using b ![u, v, p, p]
    refine Nice.l2 ⟨Measurable.mul (by simp [Kn]; fun_prop) m, A * A * C * (omg p * omg p) / (‖orb e0 p‖ * ‖orb e0 p‖), fun x => ?_⟩
    --> x : X4
    --> ⊢ ‖r x‖ ≤ A * A * C * (omg p * omg p) / (‖orb e0 p‖ * ‖orb e0 p‖) * ∏ i, (fun x => omg) i (x i)
    simp only [r, hY]; refine (norm_mul_le_of_le (Kn_le (by simp) _ _) (norm_mul_le_of_le (norm_mul_le_of_le (a _) (a _)) (y _ _))).trans_eq ?_
    --> ⊢ (wt (x 2))⁻¹ * (wt (x 3))⁻¹ * (A * (wt (x 2) * omg (x 2)) * (A * (wt (x 3) * omg (x 3))) * (C * (omg (x 0) * omg (x 1) * omg p * omg p) / (‖orb e0 p‖ * ‖orb e0 p‖))) = … * ∏ x_1, omg (x x_1)
    have := wt_pos (x 2); have := wt_pos (x 3); rw [Fin.prod_univ_four]; /-> this✝ : 0 < wt (x 2);  this : 0 < wt (x 3)  ⊢ … = … * (omg (x 0) * omg (x 1) * omg (x 2) * omg (x 3)) -/ field_simp
  have rv : RV 2 3 r (PA 2 3 f) := fun x ne => by have : (‖x 2 - x 3‖ : ℂ) ≠ 0 := (by simpa [sub_eq_zero]); simp [r, Kn, Vp, ri]; /-> x : X4;  ne : x 2 ≠ x 3  ⊢ PA 2 3 f x = (↑‖x 2 - x 3‖)⁻¹ * (↑‖x 2 - x 3‖ * PA 2 3 f x) -/ field_simp
  have k : ∀ n, L2 (fun x : X4 => Kn n (x 2) (x 3) * PA 2 3 f x) → ic (fun x : X4 => Kn n (x 2) (x 3) * PA 2 3 f x) (PA 2 3 f) = (∫ a, ∫ b, conj (Y a b) * Y a b) * EE n (Numerics.flip e0) e0 (Numerics.flip e0) e0 := fun n l => by
    --> n : ℕ;  l : L2 fun x => ↑(Kn n (x 2) (x 3)) * PA 2 3 f x
    --> ⊢ ic (fun x => ↑(Kn n (x 2) (x 3)) * PA 2 3 f x) (PA 2 3 f) = (∫ (a : Space) (b : Space), (starRingEnd ℂ) (Y a b) * Y a b) * EE n (Numerics.flip e0) e0 (Numerics.flip e0) e0
    rw [ic, fub4 (l.int (Nice.l2 N))]; simp only [← integral_mul_const]; simp only [EE, Pot, ← integral_const_mul]; congr! 8; simp [hY, den, orb_flip]; rw [Kn_comm]; /-> x✝³ x✝² x✝¹ x✝ : Space  ⊢ ↑(Kn n x✝ x✝¹) * ((starRingEnd ℂ) (orb e0 x✝¹) * (starRingEnd ℂ) (orb e0 x✝) * (starRingEnd ℂ) (Y x✝³ x✝²)) * (orb e0 x✝¹ * orb e0 x✝ * Y x✝³ x✝²) = (starRingEnd ℂ) (Y x✝³ x✝²) * Y x✝³ x✝² * ((starRingEnd ℂ) (orb e0 x✝¹) * orb e0 x✝¹ * (↑(Kn n x✝ x✝¹) * ((starRingEnd ℂ) (orb e0 x✝) * orb e0 x✝))) -/ ring
  have k1 := k 1 (by simpa [Kn_one] using Nice.l2 N)
  --> k1 : ic (fun x => ↑(Kn 1 (x 2) (x 3)) * PA 2 3 f x) (PA 2 3 f) = (∫ (a : Space) (b : Space), (starRingEnd ℂ) (Y a b) * Y a b) * EE 1 (Numerics.flip e0) e0 (Numerics.flip e0) e0
  simp only [Kn_one, Complex.ofReal_one, one_mul, EE_one, show SS (Numerics.flip e0) e0 = 1 by rw [← n1]; simp [ic, SS, den, orb_flip], mul_one] at k1
  --> k1 : ic (fun x => PA 2 3 f x) (PA 2 3 f) = ∫ (a : Space) (b : Space), (starRingEnd ℂ) (Y a b) * Y a b
  have R : ip r (PA 2 3 f) ≤ ip (PA 2 3 f) (PA 2 3 f) * mag iaa := by
    rw [ip, k 2 lr, ← k1]; refine (Complex.re_le_norm _).trans (norm_mul_le_of_le ?_ (lE_spec (by simp) ?_ i0).norm)
    --> ⊢ ‖ic (fun x => PA 2 3 f x) (PA 2 3 f)‖ ≤ ip (PA 2 3 f) (PA 2 3 f)
    · rw [ip_norm (Nice.l2 N)]; erw [ic_eq (Nice.l2 N) (Nice.l2 N)]; /-> ⊢ ‖inner ℂ (toL (PA 2 3 f)) (toL (PA 2 3 f))‖ ≤ ‖toL (PA 2 3 f)‖ ^ 2 -/ simp
    --> ⊢ ms (Numerics.flip (eg 0)) + ms (eg 0) + ms (Numerics.flip (eg 0)) + ms (eg 0) = 128
    · change ms (Numerics.flip e0) + ms e0 + ms (Numerics.flip e0) + ms e0 = 128
      generalize e0 = c
      --> c : ℕ  ⊢ ms (Numerics.flip c) + ms c + ms (Numerics.flip c) + ms c = 128
      have e : Numerics.flip c / 2 = c / 2 := by unfold Numerics.flip; omega
      have : mi (Numerics.flip c) + mi c = 0 := by rw [mi_eq, mi_eq, e, show Numerics.flip c / 32 = c / 32 by omega]; unfold Numerics.flip; split_ifs <;> omega
      unfold mi at this; /-> this : ↑(ms (Numerics.flip c)) - 32 + (↑(ms c) - 32) = 0 -/ omega
  have p : 0 ≤ Vf 2 3 (f - prm 6 • r) := ip_mulR_nonneg (Vp_nn _ _) _
  rw [(rv.sq (by decide) lr (Nice.l2 N) (Nice.l2 h) l _).2, show ip f (PA 2 3 f) = ip (PA 2 3 f) (PA 2 3 f) from PA_pr.sq ⟨f, h⟩] at p
  --> p : 0 ≤ Vf 2 3 f - 2 * prm 6 * ip (PA 2 3 f) (PA 2 3 f) + prm 6 ^ 2 * ip r (PA 2 3 f)
  linarith [mul_le_mul_of_nonneg_left R (sq_nonneg (prm 6)), mul_le_mul_of_nonneg_left le (mul_nonneg (prm_pos (i := 6)).le (ip_nonneg (PA 2 3 f)))]
def EF (u h : F4) : ℝ := ip u h + 3 * Vf 0 1 u + 3 * Vf 2 3 u
lemma Tr.all {Z : ℕ → ℕ → F4} (T : Tr Z) : L2 (Z 0 5) ∧ L2 (Z 1 5) ∧ L2 (Z 2 5) ∧ L2 (Z 3 5) ∧ L2 (Z 2 6) ∧ L2 (Z 3 6) ∧ L2 (Z 4 5) ∧ L2 (Z 5 5) ∧ L2 (Z 4 4) ∧ L2 (Z 5 4) := by
  refine ⟨?_, ?_, ?_, ?_, ?_, ?_, ?_, ?_, ?_, ?_⟩ <;> exact T.l2 _ _ (by decide +kernel)
lemma QQf_two {Z : ℕ → ℕ → F4} {c m d : ℕ} (f n : ℕ) (a : L2 (Z c m)) (b : L2 (Z d 5)) (h : f ≠ 9 ∧ (n = 2 ∨ n = 4 ∨ n = 12) ∧ fy f = n ∧ fb f = c ∧ fm f = m ∧ fk f = d := by decide +kernel) :
    QQf f Z Z = ip (Sm n (Z c m)) (Sm n (Z d 5)) := by
  obtain ⟨h, k, rfl, rfl, rfl, rfl⟩ := h; rw [QQf, if_neg h]; /-> h : f ≠ 9;  k : fy f = 2 ∨ fy f = 4 ∨ fy f = 12;  a : L2 (Z (fb f) (fm f));  b : L2 (Z (fk f) 5)  ⊢ ip ((Sm (fy f)) (Z (fb f) (fm f))) (PB 0 2 3 (Z (fk f) 5)) = ip ((Sm (fy f)) (Z (fb f) (fm f))) ((Sm (fy f)) (Z (fk f) 5)) -/ exact Sm_two k a b
lemma Tr.ident {Z : ℕ → ℕ → F4} (T : Tr Z) {u h : F4} (d : Dom u h) (s : Sm 12 u = u) : EF u h - prm 0 * ip u u =
    ip (u - Sm 12 (Z 0 5)) (h - Sm 12 (prm 0 • Z 0 5 - Z 1 5 - Z 2 5 - Z 3 5)) - prm 0 * ip (u - Sm 12 (Z 0 5)) (u - Sm 12 (Z 0 5)) - 2 * ip (u - Sm 12 (Z 0 5)) (Sm 12 (Z 1 5))
    + 3 * Vf 0 1 (u - (1 / 3 : ℝ) • Sm 4 (Z 2 6)) + 3 * Vf 2 3 (u - (1 / 3 : ℝ) • Sm 4 (Z 3 6)) + (QQf 0 Z Z + QQf 1 Z Z - QQf 2 Z Z - QQf 5 Z Z / 3 - QQf 6 Z Z / 3) := by
  obtain ⟨l0, l1, l2, l3, l4, l5, -⟩ := T.all
  --> l0 : L2 (Z 0 5);  l1 : L2 (Z 1 5);  l2 : L2 (Z 2 5);  l3 : L2 (Z 3 5);  l4 : L2 (Z 2 6)
  --> l5 : L2 (Z 3 6)
  have lu := Reg.l2 d.reg; have lh := d.l2
  --> lu : L2 u;  lh : L2 h
  rw [((T.r0.sm (by simp)).sq (by decide) (l4.sm 4) (l2.sm 4) lu (Reg.vp d.reg (by decide)) _).2, ((T.r1.sm (by simp)).sq (by decide) (l5.sm 4) (l3.sm 4) lu (Reg.vp d.reg (by decide)) _).2]
  --> ⊢ EF u h - prm 0 * ip u u = … + 3 * (Vf 0 1 u - 2 * (1 / 3) * ip u ((Sm 4) (Z 2 5)) + (1 / 3) ^ 2 * ip ((Sm 4) (Z 2 6)) ((Sm 4) (Z 2 5))) + 3 * (Vf 2 3 u - 2 * (1 / 3) * ip u ((Sm 4) (Z 3 5)) + (1 / 3) ^ 2 * ip ((Sm 4) (Z 3 6)) ((Sm 4) (Z 3 5))) + …
  have a : ∀ {g}, L2 g → ip u (Sm 4 g) = ip u (Sm 12 g) := fun l => by rw [← s, Sm_two (by simp) lu (l.sm 4), Sm_Sm (by simp) (by simp)]; /-> l : L2 g✝  ⊢ ip ((Sm 12) u) ((Sm (max 12 4)) g✝) = ip ((Sm 12) u) ((Sm 12) g✝) -/ rfl
  have y := d.symm (T.dom.sm 12)
  --> y : ip ((Sm 12) (Z 0 5)) h = ip u ((Sm 12) (prm 0 • Z 0 5 - Z 1 5 - Z 2 5 - Z 3 5))
  rw [a l2, a l3, QQf_two 0 12 l0 l2, QQf_two 1 12 l0 l3, QQf_two 2 12 l0 l1, QQf_two 5 4 l4 l2, QQf_two 6 4 l5 l3, EF]
  --> ⊢ ip u h + 3 * Vf 0 1 u + 3 * Vf 2 3 u - prm 0 * ip u u = … + 3 * (Vf 0 1 u - 2 * (1 / 3) * ip u ((Sm 12) (Z 2 5)) + …) + 3 * (Vf 2 3 u - 2 * (1 / 3) * ip u ((Sm 12) (Z 3 5)) + …) + (ip ((Sm 12) (Z 0 5)) ((Sm 12) (Z 2 5)) + ip ((Sm 12) (Z 0 5)) ((Sm 12) (Z 3 5)) - ip ((Sm 12) (Z 0 5)) ((Sm 12) (Z 1 5)) - ip ((Sm 4) (Z 2 6)) ((Sm 4) (Z 2 5)) / 3 - ip ((Sm 4) (Z 3 6)) ((Sm 4) (Z 3 5)) / 3)
  simp only [map_sub, map_smul] at y ⊢
  --> y : ip ((Sm 12) (Z 0 5)) h = ip u (prm 0 • (Sm 12) (Z 0 5) - (Sm 12) (Z 1 5) - (Sm 12) (Z 2 5) - (Sm 12) (Z 3 5))
  --> ⊢ … = ip (u - (Sm 12) (Z 0 5)) (h - (prm 0 • (Sm 12) (Z 0 5) - (Sm 12) (Z 1 5) - (Sm 12) (Z 2 5) - (Sm 12) (Z 3 5))) - … - … + … + … + …
  have := l0.sm 12; have := l1.sm 12; have := l2.sm 12; have := l3.sm 12
  --> this✝² : L2 ((Sm 12) (Z 0 5));  this✝¹ : L2 ((Sm 12) (Z 1 5));  this✝ : L2 ((Sm 12) (Z 2 5))
  --> this : L2 ((Sm 12) (Z 3 5))
  clear a; ipx at y ⊢; rw [y, ip_comm (Sm 12 (Z 0 5)) u]; /-> y : ip ((Sm 12) (Z 0 5)) h = prm 0 * ip u ((Sm 12) (Z 0 5)) - ip u ((Sm 12) (Z 1 5)) - ip u ((Sm 12) (Z 2 5)) - ip u ((Sm 12) (Z 3 5))  ⊢ (long) -/ ring
lemma Reg.sm {f : F4} (h : f ∈ Reg) (n : ℕ) : Sm n f ∈ Reg :=
  Lin.sm (R := fun f _ => f ∈ Reg) (g := f) ⟨Reg.zero_mem, Reg.add_mem, fun c h => Reg.smul_of_tower_mem c h⟩ n fun y _ => Bd.cjn (Bd.pm h (sym_bij y)) y
lemma ip_tri1 (n : ℕ) (f : Fin n → F4) (w : Fin n → ℝ) (c : ℝ) (c0 : 0 ≤ c) (w0 : ∀ i, 0 < w i) (hw : c * ∑ i, 1 / w i ≤ 1) (l : ∀ i, L2 (f i)) : c * ip (∑ i, f i) (∑ i, f i) ≤ ∑ i, w i * ip (f i) (f i) := by
  simpa only [mulR_const, one_smul] using ip_tri (V := fun _ => 1) (by simp) n f w c c0 w0 hw l (by simpa only [mulR_const, one_smul])
lemma Tr.lower {Z : ℕ → ℕ → F4} (T : Tr Z) {u h : F4} (d : Dom u h) (s : Sm 12 u = u) (ax : Axi u) (z : ∀ t < nL + 3, ip (Dt t) (u - Sm 12 (Z 0 5)) = 0) :
    ∑ f ∈ 𝐑 16, wgt 0 f * QQf f Z Z ≤ EF u h - prm 0 * ip u u := by
  obtain ⟨l0, l1, l2, l3, l4, l5, l6, l7, -⟩ := T.all
  --> l0 : L2 (Z 0 5);  l1 : L2 (Z 1 5);  l2 : L2 (Z 2 5);  l3 : L2 (Z 3 5);  l4 : L2 (Z 2 6)
  --> l5 : L2 (Z 3 6);  l6 : L2 (Z 4 5);  l7 : L2 (Z 5 5)
  obtain ⟨-, -, -, -, w1, w2, -⟩ := hF.f2
  --> w1 : ↑(sz 12) / 1000 * (1 / prm 6 + 1 / prm 7) ≤ 1;  w2 : 1 / prm 8 + 1 / prm 9 + 1 / prm 10 ≤ 1
  have dv := Dom.lin.sub d (T.dom.sm 12)
  --> dv : Dom (u - (Sm 12) (Z 0 5)) (h - (Sm 12) (prm 0 • Z 0 5 - Z 1 5 - Z 2 5 - Z 3 5))
  have B := base dv (by rw [map_sub, s, Sm_Sm (by simp) (by simp)]; rfl) (Axi.lin.sub (g := 0) (g' := 0) ax (T.axi.sm 12)) z
  --> B : (prm 0 + prm 5) * ip (u - (Sm 12) (Z 0 5)) (u - (Sm 12) (Z 0 5)) ≤ ip (u - (Sm 12) (Z 0 5)) (h - (Sm 12) (prm 0 • Z 0 5 - Z 1 5 - Z 2 5 - Z 3 5)) + 3 * (↑(sz 12) / 1000 * ip (PA 2 3 (u - (Sm 12) (Z 0 5))) (PA 2 3 (u - (Sm 12) (Z 0 5))))
  have A := ip_amgm (Reg.l2 dv.reg) (l1.sm 12) (prm_pos (i := 5))
  --> A : 2 * |ip (u - (Sm 12) (Z 0 5)) ((Sm 12) (Z 1 5))| ≤ prm 5 * ip (u - (Sm 12) (Z 0 5)) (u - (Sm 12) (Z 0 5)) + ip ((Sm 12) (Z 1 5)) ((Sm 12) (Z 1 5)) / prm 5
  have V0 : 0 ≤ Vf 0 1 (u - (1 / 3 : ℝ) • Sm 4 (Z 2 6)) := ip_mulR_nonneg (Vp_nn _ _) _
  have n5 := (PA_sm T.ni).1; have n7 := Reg.nice (Reg.sm T.f2.hf 4); have n8 := Reg.nice (Reg.sm T.f3.hf 4); have nv := Reg.nice dv.reg
  --> n5 : (Sm 4) (Z 5 5) ∈ Nice;  n7 : (Sm 4) (Z 7 5) ∈ Nice;  n8 : (Sm 4) (Z 8 5) ∈ Nice
  --> nv : u - (Sm 12) (Z 0 5) ∈ Nice
  have ne := Nice.add_mem (Nice.add_mem n5 n7) n8
  --> ne : (Sm 4) (Z 5 5) + (Sm 4) (Z 7 5) + (Sm 4) (Z 8 5) ∈ Nice
  have e : u - (1 / 3 : ℝ) • Sm 4 (Z 3 6) = u - Sm 12 (Z 0 5) + (Sm 4 (Z 5 5) + Sm 4 (Z 7 5) + Sm 4 (Z 8 5)) := by rw [T.s1]; /-> ⊢ u - (1 / 3) • (Sm 4) (Z 3 6) = u - ((1 / 3) • (Sm 4) (Z 3 6) + (Sm 4) (Z 5 5) + (Sm 4) (Z 7 5) + (Sm 4) (Z 8 5)) + … -/ abel
  have V1 := bazley (e ▸ Nice.add_mem nv ne) ((T.r1.sm (by simp)).sq (by decide) (l5.sm 4) (l3.sm 4) (Reg.l2 d.reg) (Reg.vp d.reg (by decide)) (1 / 3)).1
  --> V1 : prm 6 * ip (PA 2 3 (u - (1 / 3) • (Sm 4) (Z 3 6))) (PA 2 3 (u - (1 / 3) • (Sm 4) (Z 3 6))) ≤ Vf 2 3 (u - (1 / 3) • (Sm 4) (Z 3 6))
  have lp := fun {f} (h : f ∈ Nice) => Nice.l2 (PA_nice h 2 3)
  --> lp : ∀ {f : X4 → ℂ}, f ∈ Nice → L2 (PA 2 3 f)
  have t1 := ip_tri1 2 ![PA 2 3 (u - (1 / 3 : ℝ) • Sm 4 (Z 3 6)), (-1 : ℝ) • PA 2 3 (Sm 4 (Z 5 5) + Sm 4 (Z 7 5) + Sm 4 (Z 8 5))] ![prm 6, prm 7] (sz 12 / 1000) (by positivity)
    (fun i => by fin_cases i <;> exact prm_pos) (by simpa only [Fin.sum_univ_two, Matrix.cons_val]) (fun i => by fin_cases i; /-> ⊢ L2 (![PA 2 3 (u - (1 / 3) • (Sm 4) (Z 3 6)), -1 • PA 2 3 ((Sm 4) (Z 5 5) + (Sm 4) (Z 7 5) + (Sm 4) (Z 8 5))] ((fun i => i) ⟨0, ⋯⟩)) -/ exacts [lp (e ▸ Nice.add_mem nv ne), (lp ne).rsmul _])
  have t2 := ip_tri1 3 ![PA 2 3 (Sm 4 (Z 5 5)), PA 2 3 (Sm 4 (Z 7 5)), PA 2 3 (Sm 4 (Z 8 5))] ![prm 8, prm 9, prm 10] 1 zero_le_one
    (fun i => by fin_cases i <;> exact prm_pos) (by simpa only [Fin.sum_univ_three, Matrix.cons_val, one_mul]) (fun i => by fin_cases i; /-> ⊢ L2 (![PA 2 3 ((Sm 4) (Z 5 5)), PA 2 3 ((Sm 4) (Z 7 5)), PA 2 3 ((Sm 4) (Z 8 5))] ((fun i => i) ⟨0, ⋯⟩)) -/ exacts [lp n5, lp n7, lp n8])
  --> t2 : 1 * ip (∑ i, ![PA 2 3 ((Sm 4) (Z 5 5)), PA 2 3 ((Sm 4) (Z 7 5)), PA 2 3 ((Sm 4) (Z 8 5))] i) (∑ i, ![PA 2 3 ((Sm 4) (Z 5 5)), PA 2 3 ((Sm 4) (Z 7 5)), PA 2 3 ((Sm 4) (Z 8 5))] i) ≤ ∑ i, ![prm 8, prm 9, prm 10] i * ip (![PA 2 3 ((Sm 4) (Z 5 5)), PA 2 3 ((Sm 4) (Z 7 5)), PA 2 3 ((Sm 4) (Z 8 5))] i) (![PA 2 3 ((Sm 4) (Z 5 5)), PA 2 3 ((Sm 4) (Z 7 5)), PA 2 3 ((Sm 4) (Z 8 5))] i)
  simp only [Fin.sum_univ_two, Fin.sum_univ_three, Matrix.cons_val, ip_smul_l, ip_smul_r] at t1 t2
  --> t2 : 1 * ip (PA 2 3 ((Sm 4) (Z 5 5)) + PA 2 3 ((Sm 4) (Z 7 5)) + PA 2 3 ((Sm 4) (Z 8 5))) (PA 2 3 ((Sm 4) (Z 5 5)) + PA 2 3 ((Sm 4) (Z 7 5)) + PA 2 3 ((Sm 4) (Z 8 5))) ≤ prm 8 * ip (PA 2 3 ((Sm 4) (Z 5 5))) (PA 2 3 ((Sm 4) (Z 5 5))) + prm 9 * ip (PA 2 3 ((Sm 4) (Z 7 5))) (PA 2 3 ((Sm 4) (Z 7 5))) + prm 10 * ip (PA 2 3 ((Sm 4) (Z 8 5))) (PA 2 3 ((Sm 4) (Z 8 5)))
  rw [show PA 2 3 (u - (1 / 3 : ℝ) • Sm 4 (Z 3 6)) + (-1 : ℝ) • PA 2 3 (Sm 4 (Z 5 5) + Sm 4 (Z 7 5) + Sm 4 (Z 8 5)) = PA 2 3 (u - Sm 12 (Z 0 5)) by rw [e, PA_add nv ne]; module] at t1
  --> t1 : ↑(sz 12) / 1000 * ip (PA 2 3 (u - (Sm 12) (Z 0 5))) (PA 2 3 (u - (Sm 12) (Z 0 5))) ≤ prm 6 * ip (PA 2 3 (u - (1 / 3) • (Sm 4) (Z 3 6))) (PA 2 3 (u - (1 / 3) • (Sm 4) (Z 3 6))) + prm 7 * (-1 * (-1 * ip (PA 2 3 ((Sm 4) (Z 5 5) + (Sm 4) (Z 7 5) + (Sm 4) (Z 8 5))) (PA 2 3 ((Sm 4) (Z 5 5) + (Sm 4) (Z 7 5) + (Sm 4) (Z 8 5)))))
  rw [← PA_add n5 n7, ← PA_add (Nice.add_mem n5 n7) n8] at t2
  --> t2 : 1 * ip (PA 2 3 ((Sm 4) (Z 5 5) + (Sm 4) (Z 7 5) + (Sm 4) (Z 8 5))) (PA 2 3 ((Sm 4) (Z 5 5) + (Sm 4) (Z 7 5) + (Sm 4) (Z 8 5))) ≤ …
  have co : ∀ {f}, L2 f → Sm 4 f ∈ Nice → ip (PA 2 3 (Sm 4 f)) (PA 2 3 (Sm 4 f)) ≤ ip (Sm 4 f) f := fun {f} l n => by
    --> f : X4 → ℂ;  l : L2 f;  n : (Sm 4) f ∈ Nice
    --> ⊢ ip (PA 2 3 ((Sm 4) f)) (PA 2 3 ((Sm 4) f)) ≤ ip ((Sm 4) f) f
    have q : ip (Sm 4 f) (PA 2 3 (Sm 4 f)) = ip (PA 2 3 (Sm 4 f)) (PA 2 3 (Sm 4 f)) := PA_pr.sq ⟨_, n⟩
    rw [Sm_two (by simp) l l]; /-> ⊢ ip (PA 2 3 ((Sm 4) f)) (PA 2 3 ((Sm 4) f)) ≤ ip ((Sm 4) f) ((Sm 4) f) -/ linarith [ip_amgm (l.sm 4) (lp n) one_pos, le_abs_self (ip (Sm 4 f) (PA 2 3 (Sm 4 f)))]
  have q9 : QQf 9 Z Z = ip (PA 2 3 (Sm 4 (Z 5 5))) (PA 2 3 (Sm 4 (Z 5 5))) := by
    refine (Sm_two (n := 4) (by simp) l7 (lp T.ni)).trans ?_; rw [(PA_sm T.ni).2]; /-> ⊢ ip ((Sm 4) (Z 5 5)) (PA 2 3 ((Sm 4) (Z 5 5))) = ip (PA 2 3 ((Sm 4) (Z 5 5))) (PA 2 3 ((Sm 4) (Z 5 5))) -/ exact PA_pr.sq ⟨_, n5⟩
  have q12 : _ ≤ QQf 12 Z Z := co (Reg.l2 T.f2.hf) n7; have q14 : _ ≤ QQf 14 Z Z := co (Reg.l2 T.f3.hf) n8
  --> q12 : ip (PA 2 3 ((Sm 4) (Z (fb 12) (fm 12)))) (PA 2 3 ((Sm 4) (Z (fb 12) (fm 12)))) ≤ QQf 12 Z Z
  --> q14 : ip (PA 2 3 ((Sm 4) (Z (fb 14) (fm 14)))) (PA 2 3 ((Sm 4) (Z (fb 14) (fm 14)))) ≤ QQf 14 Z Z
  have q3 := QQf_two 3 12 l1 l1
  --> q3 : QQf 3 Z Z = ip ((Sm 12) (Z 1 5)) ((Sm 12) (Z 1 5))
  rw [← q3] at A; rw [← q9] at t2
  --> A : … ≤ … + QQf 3 Z Z / prm 5;  t2 : … ≤ prm 8 * QQf 9 Z Z + … + …
  have t3 := mul_le_mul_of_nonneg_left (t2.trans (add_le_add (add_le_add le_rfl (mul_le_mul_of_nonneg_left q12 (prm_pos).le)) (mul_le_mul_of_nonneg_left q14 (prm_pos).le))) (prm_pos (i := 7)).le
  --> t3 : prm 7 * (1 * ip (PA 2 3 ((Sm 4) (Z 5 5) + (Sm 4) (Z 7 5) + (Sm 4) (Z 8 5))) (PA 2 3 ((Sm 4) (Z 5 5) + (Sm 4) (Z 7 5) + (Sm 4) (Z 8 5)))) ≤ prm 7 * (prm 8 * QQf 9 Z Z + prm 9 * QQf 12 Z Z + prm 10 * QQf 14 Z Z)
  rw [T.ident d s]; simp only [Finset.sum_range_succ, Finset.sum_range_zero, wgt, wK, Nat.reduceEqDiff, Nat.reduceLT, ↓reduceIte, or_self, or_true, true_or]
  linear_combination B + A + 3 * V0 + 3 * V1 + 3 * t1 + 3 * t3 + 2 * le_abs_self (ip (u - Sm 12 (Z 0 5)) (Sm 12 (Z 1 5)))
lemma Tr.upper {Z : ℕ → ℕ → F4} (T : Tr Z) :
    EF (Sm 12 (Z 0 5)) (Sm 12 (prm 0 • Z 0 5 - Z 1 5 - Z 2 5 - Z 3 5)) - prm 1 * ip (Sm 12 (Z 0 5)) (Sm 12 (Z 0 5)) ≤ -∑ f ∈ 𝐑 16, wgt 1 f * QQf f Z Z := by
  obtain ⟨l0, l1, l2, l3, l4, l5, l6, l7, l8, l9⟩ := T.all
  --> l0 : L2 (Z 0 5);  l1 : L2 (Z 1 5);  l2 : L2 (Z 2 5);  l3 : L2 (Z 3 5);  l4 : L2 (Z 2 6)
  --> l5 : L2 (Z 3 6);  l6 : L2 (Z 4 5);  l7 : L2 (Z 5 5);  l8 : L2 (Z 4 4);  l9 : L2 (Z 5 4)
  obtain ⟨-, -, -, -, -, -, w1, w2⟩ := hF.f2
  --> w1 : 1 / prm 11 + 1 / prm 12 ≤ 1;  w2 : 1 / prm 13 + 1 / prm 14 + 1 / prm 15 ≤ 1
  have I := T.ident (T.dom.sm 12) (Sm_Sm (by simp) (by simp) _)
  have z : ∀ f : F4, ip 0 f = 0 := by simp [ip, ic]
  rw [sub_self, z, z, z, show Sm 12 (Z 0 5) - (1 / 3 : ℝ) • Sm 4 (Z 2 6) = Sm 4 (Z 4 5) + Sm 4 (Z 6 5) by rw [T.s0]; /-> ⊢ (1 / 3) • (Sm 4) (Z 2 6) + (Sm 4) (Z 4 5) + (Sm 4) (Z 6 5) - (1 / 3) • (Sm 4) (Z 2 6) = (Sm 4) (Z 4 5) + (Sm 4) (Z 6 5) -/ abel,
    show Sm 12 (Z 0 5) - (1 / 3 : ℝ) • Sm 4 (Z 3 6) = Sm 4 (Z 5 5) + Sm 4 (Z 7 5) + Sm 4 (Z 8 5) by rw [T.s1]; abel] at I
  --> I : EF ((Sm 12) (Z 0 5)) ((Sm 12) (prm 0 • Z 0 5 - Z 1 5 - Z 2 5 - Z 3 5)) - prm 0 * ip ((Sm 12) (Z 0 5)) ((Sm 12) (Z 0 5)) = 0 - prm 0 * 0 - 2 * 0 + 3 * Vf 0 1 ((Sm 4) (Z 4 5) + (Sm 4) (Z 6 5)) + 3 * Vf 2 3 ((Sm 4) (Z 5 5) + (Sm 4) (Z 7 5) + (Sm 4) (Z 8 5)) + (QQf 0 Z Z + QQf 1 Z Z - QQf 2 Z Z - QQf 5 Z Z / 3 - QQf 6 Z Z / 3)
  have r6 := Reg.sm T.f0.hf 4; have r7 := Reg.sm T.f2.hf 4; have r8 := Reg.sm T.f3.hf 4
  --> r6 : (Sm 4) (Z 6 5) ∈ Reg;  r7 : (Sm 4) (Z 7 5) ∈ Reg;  r8 : (Sm 4) (Z 8 5) ∈ Reg
  have v0 := (T.v0.sm (by simp)).l2 (by decide) (l8.sm 4); have v1 := (T.v1.sm (by simp)).l2 (by decide) (l9.sm 4)
  --> v0 : L2 ((mulR (Vp 0 1)) ((Sm 4) (Z 4 5))) ∧ ∀ (u : X4 → ℂ), ip u ((mulR (Vp 0 1)) ((Sm 4) (Z 4 5))) = ip u ((Sm 4) (Z 4 4))
  --> v1 : L2 ((mulR (Vp 2 3)) ((Sm 4) (Z 5 5))) ∧ ∀ (u : X4 → ℂ), ip u ((mulR (Vp 2 3)) ((Sm 4) (Z 5 5))) = ip u ((Sm 4) (Z 5 4))
  have t1 := ip_tri (Vp_nn 0 1) 2 ![Sm 4 (Z 4 5), Sm 4 (Z 6 5)] ![prm 11, prm 12] 1 zero_le_one (fun i => by fin_cases i <;> exact prm_pos) (by simpa only [Fin.sum_univ_two, Matrix.cons_val, one_mul])
    (fun i => by fin_cases i; exacts [l6.sm 4, Reg.l2 r6]) fun i => by fin_cases i; /-> ⊢ L2 ((mulR (Vp 0 1)) (![(Sm 4) (Z 4 5), (Sm 4) (Z 6 5)] ((fun i => i) ⟨0, ⋯⟩))) -/ exacts [v0.1, Reg.vp r6 (by decide)]
  --> t1 : 1 * ip (∑ i, ![(Sm 4) (Z 4 5), (Sm 4) (Z 6 5)] i) ((mulR (Vp 0 1)) (∑ i, ![(Sm 4) (Z 4 5), (Sm 4) (Z 6 5)] i)) ≤ ∑ i, ![prm 11, prm 12] i * ip (![(Sm 4) (Z 4 5), (Sm 4) (Z 6 5)] i) ((mulR (Vp 0 1)) (![(Sm 4) (Z 4 5), (Sm 4) (Z 6 5)] i))
  have t2 := ip_tri (Vp_nn 2 3) 3 ![Sm 4 (Z 5 5), Sm 4 (Z 7 5), Sm 4 (Z 8 5)] ![prm 13, prm 14, prm 15] 1 zero_le_one (fun i => by fin_cases i <;> exact prm_pos) (by simpa only [Fin.sum_univ_three, Matrix.cons_val, one_mul])
    (fun i => by fin_cases i; exacts [l7.sm 4, Reg.l2 r7, Reg.l2 r8]) fun i => by fin_cases i; /-> ⊢ L2 ((mulR (Vp 2 3)) (![(Sm 4) (Z 5 5), (Sm 4) (Z 7 5), (Sm 4) (Z 8 5)] ((fun i => i) ⟨0, ⋯⟩))) -/ exacts [v1.1, Reg.vp r7 (by decide), Reg.vp r8 (by decide)]
  --> t2 : 1 * ip (∑ i, ![(Sm 4) (Z 5 5), (Sm 4) (Z 7 5), (Sm 4) (Z 8 5)] i) ((mulR (Vp 2 3)) (∑ i, ![(Sm 4) (Z 5 5), (Sm 4) (Z 7 5), (Sm 4) (Z 8 5)] i)) ≤ ∑ i, ![prm 13, prm 14, prm 15] i * ip (![(Sm 4) (Z 5 5), (Sm 4) (Z 7 5), (Sm 4) (Z 8 5)] i) ((mulR (Vp 2 3)) (![(Sm 4) (Z 5 5), (Sm 4) (Z 7 5), (Sm 4) (Z 8 5)] i))
  simp only [Fin.sum_univ_two, Fin.sum_univ_three, Matrix.cons_val, v0.2, v1.2] at t1 t2
  --> t1 : 1 * ip ((Sm 4) (Z 4 5) + (Sm 4) (Z 6 5)) ((mulR (Vp 0 1)) ((Sm 4) (Z 4 5) + (Sm 4) (Z 6 5))) ≤ prm 11 * ip ((Sm 4) (Z 4 5)) ((Sm 4) (Z 4 4)) + prm 12 * ip ((Sm 4) (Z 6 5)) ((mulR (Vp 0 1)) ((Sm 4) (Z 6 5)))
  --> t2 : 1 * ip ((Sm 4) (Z 5 5) + (Sm 4) (Z 7 5) + (Sm 4) (Z 8 5)) ((mulR (Vp 2 3)) ((Sm 4) (Z 5 5) + (Sm 4) (Z 7 5) + (Sm 4) (Z 8 5))) ≤ prm 13 * ip ((Sm 4) (Z 5 5)) ((Sm 4) (Z 5 4)) + prm 14 * ip ((Sm 4) (Z 7 5)) ((mulR (Vp 2 3)) ((Sm 4) (Z 7 5))) + prm 15 * ip ((Sm 4) (Z 8 5)) ((mulR (Vp 2 3)) ((Sm 4) (Z 8 5)))
  have q7 := (QQf_two 7 4 l8 l6).trans (ip_comm _ _); have q8 := (QQf_two 8 4 l9 l7).trans (ip_comm _ _)
  --> q7 : QQf 7 Z Z = ip ((Sm 4) (Z 4 5)) ((Sm 4) (Z 4 4))
  --> q8 : QQf 8 Z Z = ip ((Sm 4) (Z 5 5)) ((Sm 4) (Z 5 4))
  have q4 := QQf_two 4 12 l0 l0
  --> q4 : QQf 4 Z Z = ip ((Sm 12) (Z 0 5)) ((Sm 12) (Z 0 5))
  have K : ∀ {i j : Fin 4} {f g} (n : ℕ) (a : ℝ), 0 < a → FW i f g → (j ≠ i ∧ (n = 2 ∨ n = 4 ∨ n = 12) ∧ ∀ y < n, pl (sym y) i = i) → Vf i j (Sm n f) ≤ a * ip (Sm n f) f + 1 / (2 * a) * ip (Sm n g) f := fun {i j f g} n a a0 w ⟨ne, hn, p⟩ => by
    --> i j : Fin 4;  f g : X4 → ℂ;  n : ℕ;  a : ℝ;  a0 : 0 < a;  w : FW i f g
    --> x✝ : j ≠ i ∧ (n = 2 ∨ n = 4 ∨ n = 12) ∧ ∀ y < n, pl (sym y) i = i;  ne : j ≠ i
    --> hn : n = 2 ∨ n = 4 ∨ n = 12;  p : ∀ y < n, pl (sym y) i = i
    --> ⊢ Vf i j ((Sm n) f) ≤ a * ip ((Sm n) f) f + 1 / (2 * a) * ip ((Sm n) g) f
    have k := (FW.lin i).sm n fun y hy => by have := (w.pm (sym_bij y)).cjn y; /-> y : ℕ;  hy : y < n;  this : FW (pl (sym y) i) (fun x => (cjn y) ((pm (pl (sym y))) f x)) fun x => (cjn y) ((pm (pl (sym y))) g x)  ⊢ FW i (fun x => (cjn y) ((pm (pl (sym y))) ?m.2730 x)) fun x => (cjn y) ((pm (pl (sym y))) ?m.2731 x) -/ rwa [p y hy] at this
    --> k : FW i ((Sm n) f) ((Sm n) g)
    rw [Sm_two hn (Reg.l2 w.hf) (Reg.l2 w.hf), Sm_two hn w.hg (Reg.l2 w.hf), ip_comm (Sm n g)]; /-> ⊢ Vf i j ((Sm n) f) ≤ a * ip ((Sm n) f) ((Sm n) f) + 1 / (2 * a) * ip ((Sm n) f) ((Sm n) g) -/ exact k.kato (· j) (by simp [ne]) (Reg.vp k.hf ne) a0
  have k0 : Vf 0 1 _ ≤ _ * QQf 10 Z Z + _ * QQf 11 Z Z := K 2 (prm 16) prm_pos T.f0 (by decide +kernel)
  --> k0 : Vf 0 1 ((Sm 2) (Z (fb 10) (fm 10))) ≤ prm 16 * QQf 10 Z Z + 1 / (2 * prm 16) * QQf 11 Z Z
  have k2 : Vf 2 3 (Sm 4 (Z 7 5)) ≤ prm 17 * QQf 12 Z Z + 1 / (2 * prm 17) * QQf 13 Z Z := K 4 (prm 17) prm_pos T.f2 (by decide +kernel)
  have k3 : Vf 3 2 (Sm 4 (Z 8 5)) ≤ prm 18 * QQf 14 Z Z + 1 / (2 * prm 18) * QQf 15 Z Z := K 4 (prm 18) prm_pos T.f3 (by decide +kernel)
  rw [Vf, show Vp 3 2 = Vp 2 3 by ext x; simp [Vp, ri, norm_sub_rev]] at k3
  --> k3 : ip ((Sm 4) (Z 8 5)) ((mulR (Vp 2 3)) ((Sm 4) (Z 8 5))) ≤ prm 18 * QQf 14 Z Z + 1 / (2 * prm 18) * QQf 15 Z Z
  have co : Vf 0 1 (Sm 4 (Z 6 5)) ≤ Vf 0 1 (Sm 2 (Z 6 5)) := by
    have r := Reg.sm T.f0.hf 2
    --> r : (Sm 2) (Z 6 5) ∈ Reg
    have b := (Equiv.swap (0 : Fin 4) 1).bijective
    --> b : Bijective ⇑(Equiv.swap 0 1)
    have := ip_tri (Vp_nn 0 1) 2 ![(1 / 2 : ℝ) • Sm 2 (Z 6 5), (-1 / 2 : ℝ) • pm (Equiv.swap 0 1) (Sm 2 (Z 6 5))] ![2, 2] 1 zero_le_one (fun i => by fin_cases i <;> simp) (by norm_num)
      (fun i => by fin_cases i; exacts [(Reg.l2 r).rsmul _, ((Reg.l2 r).pm b).rsmul _]) fun i => by fin_cases i; /-> ⊢ L2 ((mulR (Vp 0 1)) (![(1 / 2) • (Sm 2) (Z 6 5), (-1 / 2) • (pm ⇑(Equiv.swap 0 1)) ((Sm 2) (Z 6 5))] ((fun i => i) ⟨0, ⋯⟩))) -/ exacts [Reg.vp (Reg.smul_of_tower_mem _ r) (by decide), Reg.vp (Reg.smul_of_tower_mem _ (Bd.pm r b)) (by decide)]
    --> this : 1 * ip (∑ i, ![(1 / 2) • (Sm 2) (Z 6 5), (-1 / 2) • (pm ⇑(Equiv.swap 0 1)) ((Sm 2) (Z 6 5))] i) ((mulR (Vp 0 1)) (∑ i, ![(1 / 2) • (Sm 2) (Z 6 5), (-1 / 2) • (pm ⇑(Equiv.swap 0 1)) ((Sm 2) (Z 6 5))] i)) ≤ ∑ i, ![2, 2] i * ip (![(1 / 2) • (Sm 2) (Z 6 5), (-1 / 2) • (pm ⇑(Equiv.swap 0 1)) ((Sm 2) (Z 6 5))] i) ((mulR (Vp 0 1)) (![(1 / 2) • (Sm 2) (Z 6 5), (-1 / 2) • (pm ⇑(Equiv.swap 0 1)) ((Sm 2) (Z 6 5))] i))
    simp only [Fin.sum_univ_two, Matrix.cons_val, LinearMap.map_smul_of_tower, ip_smul_l, ip_smul_r] at this
    --> this : 1 * ip ((1 / 2) • (Sm 2) (Z 6 5) + …) ((mulR (Vp 0 1)) ((1 / 2) • (Sm 2) (Z 6 5) + …)) ≤ 2 * (1 / 2 * (1 / 2 * ip ((Sm 2) (Z 6 5)) ((mulR (Vp 0 1)) ((Sm 2) (Z 6 5))))) + 2 * (-1 / 2 * (-1 / 2 * ip ((pm ⇑(Equiv.swap 0 1)) ((Sm 2) (Z 6 5))) ((mulR (Vp 0 1)) ((pm ⇑(Equiv.swap 0 1)) ((Sm 2) (Z 6 5))))))
    rw [show (1 / 2 : ℝ) • Sm 2 (Z 6 5) + (-1 / 2 : ℝ) • pm (Equiv.swap 0 1) (Sm 2 (Z 6 5)) = Sm 4 (Z 6 5) from ext4 fun a b c d => by simp [Sm4, pm_vec, Equiv.swap_apply_def]; /-> a b c d : Space  ⊢ 2⁻¹ * (Sm 2) (Z 6 5) ![a, b, c, d] + -1 / 2 * (Sm 2) (Z 6 5) ![b, a, c, d] = ((Sm 2) (Z 6 5) ![a, b, c, d] - (Sm 2) (Z 6 5) ![b, a, c, d]) / 2 -/ ring,
      show mulR (Vp 0 1) (pm (Equiv.swap 0 1) (Sm 2 (Z 6 5))) = pm (Equiv.swap 0 1) (mulR (Vp 0 1) (Sm 2 (Z 6 5))) by ext x; simp [pm_apply, mulR_apply, Vp, ri, norm_sub_rev], ip_pm b] at this
    --> this : 1 * ip ((Sm 4) (Z 6 5)) ((mulR (Vp 0 1)) ((Sm 4) (Z 6 5))) ≤ … + 2 * (-1 / 2 * (-1 / 2 * ip ((Sm 2) (Z 6 5)) ((mulR (Vp 0 1)) ((Sm 2) (Z 6 5)))))
    unfold Vf; /-> ⊢ ip ((Sm 4) (Z 6 5)) ((mulR (Vp 0 1)) ((Sm 4) (Z 6 5))) ≤ ip ((Sm 2) (Z 6 5)) ((mulR (Vp 0 1)) ((Sm 2) (Z 6 5))) -/ linarith
  rw [← q7] at t1; rw [← q8] at t2; rw [← q4] at I ⊢
  --> I : … - prm 0 * QQf 4 Z Z = …;  t1 : … ≤ prm 11 * QQf 7 Z Z + …;  t2 : … ≤ prm 13 * QQf 8 Z Z + … + …
  --> ⊢ … - prm 1 * QQf 4 Z Z ≤ -∑ f ∈ 𝐑 16, wgt 1 f * QQf f Z Z
  simp only [Finset.sum_range_succ, Finset.sum_range_zero, wgt, wK, Nat.reduceEqDiff, Nat.reduceLT, ↓reduceIte, or_self, or_true, true_or]
  unfold Vf at I k0 k2 co
  --> I : … = 0 - prm 0 * 0 - 2 * 0 + 3 * ip ((Sm 4) (Z 4 5) + (Sm 4) (Z 6 5)) ((mulR (Vp 0 1)) ((Sm 4) (Z 4 5) + (Sm 4) (Z 6 5))) + 3 * ip … ((mulR (Vp 2 3)) ((Sm 4) (Z 5 5) + (Sm 4) (Z 7 5) + (Sm 4) (Z 8 5))) + …
  --> k0 : ip ((Sm 2) (Z (fb 10) (fm 10))) ((mulR (Vp 0 1)) ((Sm 2) (Z (fb 10) (fm 10)))) ≤ …
  --> k2 : ip ((Sm 4) (Z 7 5)) ((mulR (Vp 2 3)) ((Sm 4) (Z 7 5))) ≤ prm 17 * QQf 12 Z Z + 1 / (2 * prm 17) * QQf 13 Z Z
  --> co : ip ((Sm 4) (Z 6 5)) ((mulR (Vp 0 1)) ((Sm 4) (Z 6 5))) ≤ ip ((Sm 2) (Z 6 5)) ((mulR (Vp 0 1)) ((Sm 2) (Z 6 5)))
  --> ⊢ (long)
  linear_combination I + 3 * t1 + 3 * t2 + 3 * mul_le_mul_of_nonneg_left (co.trans k0) (prm_pos (i := 12)).le + 3 * mul_le_mul_of_nonneg_left k2 (prm_pos (i := 14)).le + 3 * mul_le_mul_of_nonneg_left k3 (prm_pos (i := 15)).le
end LG
end

open MeasureTheory Filter Topology Set ComplexConjugate
noncomputable section
set_option maxRecDepth 10000
set_option maxHeartbeats 300000
set_option maxSynthPendingDepth 3
namespace LG
open Numerics Function

variable [hA : FNa] [hB : FNb] [hC : FNc] [hD : FNd] [hE : FNe] [hF : FNf]
def e12 (p : Fin 4 × Fin 3) : X4 := Pi.single p.1 (ee p.2)
def Ti (i : Fin 4) (φ : F4) : F4 := (-1 / 2 : ℂ) • lap (fun k => e12 (i, k)) φ
section
variable {φ ψ f g : F4}
lemma Test.reg (t : Test φ) : φ ∈ Reg := by
  have := t.1.continuous
  --> this : Continuous φ
  obtain ⟨C, hC⟩ := (t.2.norm.mul_right (f' := fun x : X4 => ∏ i, (1 + ‖x i‖) ^ 2)).exists_bound_of_continuous (by fun_prop)
  --> C : ℝ;  hC : ∀ (x : X4), ‖((fun x => ‖φ x‖) * fun x => ∏ i, (1 + ‖x i‖) ^ 2) x‖ ≤ C
  refine ⟨this.measurable, C, fun x => ?_⟩
  --> x : X4  ⊢ ‖φ x‖ ≤ C * ∏ i, (fun x x_1 => wt x_1 ^ 2) i (x i)
  simp only [wt, inv_pow, Finset.prod_inv_distrib]; rw [le_mul_inv_iff₀ (by positivity)]; /-> ⊢ ‖φ x‖ * ∏ x_1, (1 + ‖x x_1‖) ^ 2 ≤ C -/ exact (le_abs_self _).trans (hC x)
lemma Test.fw (t : Test φ) (i : Fin 4) : FW i φ (Ti i φ) := by
  refine ⟨t.reg, (t.lap _).l2.smul _, fun x => ?_⟩
  --> x : X4  ⊢ WL ee (fun y => φ (update x i y)) (-2 • fun y => Ti i φ (update x i y))
  have c : ContDiff ℝ (⊤ : ℕ∞) (update x i) := contDiff_update _ x i
  have T : Test fun y => φ (update x i y) := ⟨t.1.comp c, t.2.comp_isClosedEmbedding (isClosedEmbedding_update x i)⟩
  convert T.wl ee using 1; ext y
  --> y : Space  ⊢ (-2 • fun y => Ti i φ (update x i y)) y = LG.lap ee (fun y => φ (update x i y)) y
  have hv : ∀ k (y : Space) (s : ℝ), update x i (y + s • ee k) = update x i y + s • e12 (i, k) := fun k y s => by funext j; /-> k : Fin 3;  s : ℝ;  j : Fin 4  ⊢ update x i (y + s • ee k) j = (update x i y + s • e12 (i, k)) j -/ by_cases h : j = i <;> simp [e12, h]
  simp [Ti, LG.lap, dd_comp t.diff (c.differentiable (by simp)) _ _ (hv _), dd_comp (t.dd _).diff (c.differentiable (by simp)) _ _ (hv _)]; /-> ⊢ -(2 * (-1 / 2 * ∑ c, LG.dd (e12 (i, c)) (LG.dd (e12 (i, c)) φ) (update x i y))) = ∑ c, LG.dd (e12 (i, c)) (LG.dd (e12 (i, c)) φ) (update x i y) -/ ring
lemma Ti_sum (φ : F4) : ∑ i, Ti i φ = (-1 / 2 : ℂ) • lap e12 φ := by simp only [Ti, ← Finset.smul_sum, lap, Fintype.sum_prod_type]
def VN (x : X4) : ℝ := ∑ i, Vn (x i)
lemma VN_sum (f : F4) : mulR VN f = ∑ i, mulR (fun x : X4 => Vn (x i)) f := by ext; /-> x✝ : X4  ⊢ (mulR VN) f x✝ = (∑ i, (mulR fun x => Vn (x i)) f) x✝ -/ simp [VN, mulR_apply, Finset.sum_mul]
lemma Test.dom (t : Test φ) : Dom φ (ham VN φ (LG.lap e12 φ)) :=
  ⟨fun i => Ti i φ + mulR (fun x => Vn (x i)) φ, fun i => by simpa [HW] using t.fw i, by rw [Finset.sum_add_distrib, Ti_sum, ← VN_sum, ham]; /-> ⊢ (mulR VN) φ - (1 / 2) • LG.lap e12 φ = (-1 / 2) • LG.lap e12 φ + (mulR VN) φ -/ module⟩
lemma Dom.wl (d : Dom f g) : WL e12 f ((-2 : ℂ) • (g - mulR VN f)) := by
  have l := Reg.l2 d.reg
  --> l : L2 f
  obtain ⟨H, w, rfl⟩ := d
  --> H : Fin 4 → X4 → ℂ;  w : ∀ (i : Fin 4), HW i f (H i)  ⊢ WL e12 f (-2 • (∑ i, H i - (mulR VN) f))
  rw [VN_sum, ← Finset.sum_sub_distrib]
  --> ⊢ WL e12 f (-2 • ∑ x, (H x - (mulR fun x_1 => Vn (x_1 x)) f))
  refine ⟨l, (L2.sum _ fun i => (w i).hg).smul _, fun φ t => ?_⟩
  --> φ : X4 → ℂ;  t : Test φ  ⊢ ic (lap e12 φ) f = ic φ (-2 • ∑ x, (H x - (mulR fun x_1 => Vn (x_1 x)) f))
  rw [ic_smul_r, ic_sum_r _ t.l2 fun i => (w i).hg]; simp only [← (t.fw _).symm (w _)]
  --> ⊢ ic (lap e12 φ) f = -2 * ∑ x, ic (Ti x φ) f
  rw [← ic_sum_l _ l fun i => (t.fw i).hg, Ti_sum, ic_smul_l]; simp [map_ofNat]; /-> ⊢ ic (lap e12 φ) f = -(2 * (-1 / 2 * ic (lap e12 φ) f)) -/ ring
def Vee (x : X4) : ℝ := Vp 0 1 x + Vp 0 2 x + Vp 1 2 x + Vp 0 3 x + Vp 1 3 x + Vp 2 3 x
def VT (c : ℝ) (x : X4) : ℝ := VN x + (Vee x + -c)
lemma pot12 (c : ℝ) : PotOK e12 (· ∈ Reg) (VT c) := by
  have k : ∀ (i : Fin 4) (y : X4 → Space), Measurable y → (∀ x z, y (update x i z) = y x) → (∀ f ∈ Reg, L2 (mulR (fun x => ri (y x) (x i)) f)) → PotOK e12 (· ∈ Reg) fun x => ri (y x) (x i) := fun i y m hy l => by
    --> i : Fin 4;  y : X4 → Space;  m : Measurable y
    --> hy : ∀ (x : Fin 4 → Space) (z : Space), y (update x i z) = y x
    --> l : ∀ f ∈ Reg, L2 ((mulR fun x => ri (y x) (x i)) f)
    --> ⊢ PotOK e12 (fun x => x ∈ Reg) fun x => ri (y x) (x i)
    refine ⟨by unfold ri; fun_prop, fun x => ri (y x) (x i), 1, 1 / 4, ⟨fun _ => ri_nn _ _, fun φ t => ⟨l _ t.reg, ?_⟩⟩, fun x => (abs_of_nonneg (ri_nn _ _)).le, fun f _ => l f⟩
    --> φ : X4 → ℂ;  t : Test φ
    --> ⊢ ip φ ((mulR fun x => ri (y x) (x i)) φ) ≤ 1 * ip φ φ - 1 / 4 * ip φ (lap e12 φ)
    have := (t.fw i).kato y hy (l _ t.reg) one_pos
    --> this : ip φ ((mulR fun x => ri (y x) (x i)) φ) ≤ 1 * ip φ φ + 1 / (2 * 1) * ip φ (Ti i φ)
    rw [Ti, show (-1 / 2 : ℂ) = (-1 / 2 : ℝ) by simp, ← rsmul_eq, ip_smul_r, ip_lap _ t] at this; rw [ip_lap _ t, Fintype.sum_prod_type]
    --> this : … ≤ 1 * ip φ φ + 1 / (2 * 1) * (-1 / 2 * -∑ i_1, ip (dd (e12 (i, i_1)) φ) (dd (e12 (i, i_1)) φ))
    --> ⊢ … ≤ 1 * ip φ φ - 1 / 4 * -∑ x, ∑ y, ip (dd (e12 (x, y)) φ) (dd (e12 (x, y)) φ)
    linarith [Finset.single_le_sum (f := fun i => ∑ k, ip (dd (e12 (i, k)) φ) (dd (e12 (i, k)) φ)) (fun _ _ => Finset.sum_nonneg fun _ _ => ip_nonneg _) (Finset.mem_univ i)]
  have n : ∀ i : Fin 4, PotOK e12 (· ∈ Reg) fun x => Vn (x i) := fun i => by
    --> i : Fin 4  ⊢ PotOK e12 (fun x => x ∈ Reg) fun x => Vn (x i)
    have a := fun a => k i (fun _ => a) measurable_const (by simp) fun f h => Reg.ri h i a
    --> a : ∀ (a : Space), PotOK e12 (fun x => x ∈ Reg) fun x => ri a (x i)
    convert ((a nA).cmul (-14)).add ((a nB).cmul (-8)) using 2; unfold Vn; /-> x✝ : X4  ⊢ -14 * ri nA (x✝ i) - 8 * ri nB (x✝ i) = -14 * ri nA (x✝ i) + -8 * ri nB (x✝ i) -/ ring
  have p : ∀ i j : Fin 4, j ≠ i → PotOK e12 (· ∈ Reg) (Vp i j) := fun i j h => k i (· j) (by fun_prop) (by simp [h]) fun f r => Reg.vp r h
  unfold VT VN Vee; simp only [Fin.sum_univ_four]
  --> ⊢ PotOK e12 (fun x => x ∈ Reg) fun x => Vn (x 0) + Vn (x 1) + Vn (x 2) + Vn (x 3) + (Vp 0 1 x + Vp 0 2 x + Vp 1 2 x + Vp 0 3 x + Vp 1 3 x + Vp 2 3 x + -c)
  exact ((((n 0).add (n 1)).add (n 2)).add (n 3)).add (((((((p 0 1 (by decide)).add (p 0 2 (by decide))).add (p 1 2 (by decide))).add (p 0 3 (by decide))).add (p 1 3 (by decide))).add (p 2 3 (by decide))).add (.const _))
def hamE (c : ℝ) (f h : F4) : F4 := h + mulR (fun x => Vee x + -c) f
lemma Dom.lE (d : Dom f g) (c : ℝ) : ham (VT c) f ((-2 : ℂ) • (g - mulR VN f)) = hamE c f g ∧ L2 (hamE c f g) := by
  have : ham (VT c) f ((-2 : ℂ) • (g - mulR VN f)) = hamE c f g := by ext; simp [ham, hamE, VT, mulR_apply]; /-> x✝ : X4  ⊢ (↑(VN x✝) + (↑(Vee x✝) + -↑c)) * f x✝ - (↑(VN x✝) * f x✝ - g x✝) = g x✝ + (↑(Vee x✝) + -↑c) * f x✝ -/ ring
  exact ⟨this, this ▸ (pot12 c).l2 d.wl (.inl d.reg)⟩
lemma hamE_test (c : ℝ) (φ : F4) : hamE c φ (ham VN φ (lap e12 φ)) = ham (VT c) φ (lap e12 φ) := by ext; simp [ham, hamE, VT, mulR_apply]; /-> x✝ : X4  ⊢ ↑(VN x✝) * φ x✝ - 2⁻¹ * lap e12 φ x✝ + (↑(Vee x✝) + -↑c) * φ x✝ = (↑(VN x✝) + (↑(Vee x✝) + -↑c)) * φ x✝ - 2⁻¹ * lap e12 φ x✝ -/ ring
lemma Dom.ef (d : Dom f g) (a : Anti f) (c : ℝ) : ip f (hamE c f g) = EF f g - c * ip f f := by
  have l := Reg.l2 d.reg; have lg := d.l2
  --> l : L2 f;  lg : L2 g
  have p : ∀ i j : Fin 4, i ≠ j → i ≠ 3 → j ≠ 3 → ∀ k l, Vf k l f = Vf (Equiv.swap i j k) (Equiv.swap i j l) f := fun i j h1 h2 h3 k l => by
    --> i j : Fin 4;  h1 : i ≠ j;  h2 : i ≠ 3;  h3 : j ≠ 3;  k l : Fin 4
    --> ⊢ Vf k l f = Vf ((Equiv.swap i j) k) ((Equiv.swap i j) l) f
    rw [Vf, ← ip_pm (Equiv.swap i j).bijective]; /-> ⊢ ip ((LG.pm ⇑(Equiv.swap i j)) f) ((LG.pm ⇑(Equiv.swap i j)) ((mulR (Vp k l)) f)) = … -/ simp [Vf, ip, ic, pm_apply, mulR_apply, a i j h1 h2 h3, Vp]
  have a1 : Vf 0 1 f = Vf 0 2 f := p 1 2 (by decide) (by decide) (by decide) 0 1
  have a2 : Vf 0 2 f = Vf 1 2 f := p 0 1 (by decide) (by decide) (by decide) 0 2
  have a3 : Vf 2 3 f = Vf 0 3 f := p 0 2 (by decide) (by decide) (by decide) 2 3
  have a4 : Vf 2 3 f = Vf 1 3 f := p 1 2 (by decide) (by decide) (by decide) 2 3
  have v := fun i j h => Reg.vp d.reg (i := i) (j := j) h
  --> v : ∀ (i j : Fin 4), j ≠ i → L2 ((mulR (Vp i j)) f)
  have := v 0 1 (by decide); have := v 0 2 (by decide); have := v 1 2 (by decide); have := v 0 3 (by decide); have := v 1 3 (by decide); have := v 2 3 (by decide)
  --> this✝⁴ : L2 ((mulR (Vp 0 1)) f);  this✝³ : L2 ((mulR (Vp 0 2)) f);  this✝² : L2 ((mulR (Vp 1 2)) f)
  --> this✝¹ : L2 ((mulR (Vp 0 3)) f);  this✝ : L2 ((mulR (Vp 1 3)) f);  this : L2 ((mulR (Vp 2 3)) f)
  clear v p; simp only [hamE, Vee, mulR_add', mulR_const]; ipx; unfold EF Vf at *; linarith
def cx' (ψ : X4 → ℝ) : F4 := fun x => ψ x
lemma energy_eq {ψ : X4 → ℝ} (t : Test (cx' ψ)) : states.energy ψ = ip (cx' ψ) (ham (VT (-224 / 3)) (cx' ψ) (lap e12 (cx' ψ))) ∧ ip (cx' ψ) (cx' ψ) = ∫ x, ψ x ^ 2 := by
  refine ⟨?_, by simp [ip_self, cx']⟩
  --> ⊢ states.energy ψ = ip (cx' ψ) (ham (VT (-224 / 3)) (cx' ψ) (lap e12 (cx' ψ)))
  have l : L2 (mulR (VT (-224 / 3)) (cx' ψ)) := by simpa [ham] using ((pot12 _).l2 (t.wl e12) (.inr t)).add ((t.lap e12).l2.smul (1 / 2))
  have sq : ∀ i, Integrable fun x => ‖dd (e12 i) (cx' ψ) x‖ ^ 2 := fun i => MemLp.integrable_norm_pow (p := 2) (t.dd _).l2 (by norm_num)
  rw [ham, ip_sub_r t.l2 l ((t.lap e12).l2.smul _), show (1 / 2 : ℂ) = (1 / 2 : ℝ) by simp, ← rsmul_eq, ip_smul_r, ip_lap e12 t, ip_mulR]
  --> ⊢ states.energy ψ = (∫ (x : X4), VT (-224 / 3) x * ‖cx' ψ x‖ ^ 2) - 1 / 2 * -∑ i, ip (dd (e12 i) (cx' ψ)) (dd (e12 i) (cx' ψ))
  simp only [ip_self]; rw [← integral_finset_sum _ fun i _ => sq i, mul_neg, sub_neg_eq_add, ← integral_const_mul, ← integral_add (int_mulR t.l2 l) ((integrable_finset_sum _ fun i _ => sq i).const_mul _)]
  --> ⊢ states.energy ψ = ∫ (a : X4), VT (-224 / 3) a * ‖cx' ψ a‖ ^ 2 + 1 / 2 * ∑ i, ‖dd (e12 i) (cx' ψ) a‖ ^ 2
  refine integral_congr_ae (ae_of_all _ fun x => ?_)
  --> x : Fin 4 → Space
  --> ⊢ (fun x => kinetic states.mass ψ x + states.potential x * ψ x ^ 2) x = (fun a => …) x
  have df : Differentiable ℝ ψ := Complex.reCLM.differentiable.comp t.diff
  have e : ∀ v, dd v (cx' ψ) x = fderiv ℝ ψ x v := fun v => congrArg (· v) (Complex.ofRealCLM.hasFDerivAt.comp x (df x).hasFDerivAt).fderiv
  have n : ‖nA - nB‖ = 3 / 2 := by rw [← sq_eq_sq₀ (norm_nonneg _) (by norm_num), dB]; simp [nA]; /-> ⊢ (-0.545 - 0.955) ^ 2 = (3 / 2) ^ 2 -/ norm_num
  have p : states.potential x = VT (-224 / 3) x := by
    change coulomb [(14, nA), (8, nB)] x + nuclearRepulsion [(14, nA), (8, nB)] = _
    --> ⊢ coulomb [(14, nA), (8, nB)] x + nuclearRepulsion [(14, nA), (8, nB)] = VT (-224 / 3) x
    simp [coulomb, nuclearRepulsion, n, Fin.sum_univ_four, VT, VN, Vee, Vp, Vn, ri, show Finset.Iio (1 : Fin 4) = {0} by decide, show Finset.Iio (2 : Fin 4) = {0, 1} by decide,
      show Finset.Iio (3 : Fin 4) = {0, 1, 2} by decide, show Finset.Iio (0 : Fin 4) = ∅ by decide, norm_sub_rev (x _) (x _)]; ring
  simp only [p, kinetic, show ∀ i, states.mass i = 1 from fun _ => rfl, e, Fintype.sum_prod_type, ← Finset.sum_div]; simp [cx', e12, ee]; /-> ⊢ (∑ i, ∑ i_1, (fderiv ℝ ψ x) (Pi.single i (EuclideanSpace.single i_1 1)) ^ 2) / 2 + VT (-224 / 3) x * ψ x ^ 2 = VT (-224 / 3) x * ψ x ^ 2 + 2⁻¹ * ∑ x_1, ∑ x_2, (fderiv ℝ ψ x) (Pi.single x_1 (EuclideanSpace.single x_2 1)) ^ 2 -/ ring
lemma Dom.energy {ψ : X4 → ℝ} (t : Test (cx' ψ)) (a : Anti (cx' ψ)) (n : ∫ x, ψ x ^ 2 = 1) (c : ℝ) : states.energy ψ = ip (cx' ψ) (ham (VT c) (cx' ψ) (lap e12 (cx' ψ))) + c + 224 / 3 := by
  rw [(energy_eq t).1, ← hamE_test, ← hamE_test, t.dom.ef a, t.dom.ef a, (energy_eq t).2, n]; /-> ⊢ EF (cx' ψ) (ham VN (cx' ψ) (lap e12 (cx' ψ))) - -224 / 3 * 1 = EF (cx' ψ) (ham VN (cx' ψ) (lap e12 (cx' ψ))) - c * 1 + c + 224 / 3 -/ ring

def Sml (ε : ℝ) (d : F4) : Prop := L2 d ∧ ∀ ψ, Test ψ → ‖ic (ψ - lap e12 ψ) d‖ ≤ ε * ‖toL ψ‖
def Cs (φ : ℕ → F4) (f : F4) : Prop := (∀ n, Test (φ n)) ∧ ∃ ε : ℕ → ℝ, Tendsto ε atTop (𝓝 0) ∧ ∀ n, Sml (ε n) (φ n - f)
lemma cs_inner (w : WL e12 f g) (t : Test φ) (s : Test ψ) : ic (ψ - lap e12 ψ) (φ - f) = inner ℂ (toL ψ) (toL φ - toL (lap e12 φ) - (toL f - toL g)) := by
  have k := (t.wl e12).sub w
  --> k : WL e12 (φ - f) (lap e12 φ - g)
  rw [ic_eq (s.l2.sub (s.lap _).l2) k.hf, toL_sub s.l2 (s.lap _).l2, k.inn s, toL_sub t.l2 w.hf, toL_sub (t.lap _).l2 w.hg, sub_sub_sub_comm]
lemma WL.cs (w : WL e12 f g) : ∃ φ, Cs φ f := by
  obtain ⟨φ, t, a, b⟩ := w.appr
  --> φ : ℕ → X4 → ℂ;  t : ∀ (n : ℕ), Test (φ n);  a : Tendsto (fun n => toL (φ n)) atTop (𝓝 (toL f))
  --> b : Tendsto (fun n => toL (lap e12 (φ n))) atTop (𝓝 (toL g))
  exact ⟨φ, t, _, tendsto_iff_norm_sub_tendsto_zero.1 (a.sub b), fun n => ⟨(t n).l2.sub w.hf, fun ψ s => by rw [cs_inner w (t n) s, mul_comm]; /-> n : ℕ;  ψ : X4 → ℂ;  s : Test ψ  ⊢ ‖inner ℂ (toL ψ) (toL (φ n) - toL (lap e12 (φ n)) - (toL f - toL g))‖ ≤ ‖toL ψ‖ * ‖toL (φ n) - toL (lap e12 (φ n)) - (toL f - toL g)‖ -/ exact norm_inner_le_norm _ _⟩⟩
lemma Cs.appr {φ : ℕ → F4} (c : Cs φ f) (w : WL e12 f g) : Appr e12 φ f g := by
  obtain ⟨t, ε, l, h⟩ := c
  --> t : ∀ (n : ℕ), Test (φ n);  ε : ℕ → ℝ;  l : Tendsto ε atTop (𝓝 0);  h : ∀ (n : ℕ), Sml (ε n) (φ n - f)
  refine w.appr_of t (tendsto_iff_norm_sub_tendsto_zero.2 (squeeze_zero (fun _ => norm_nonneg _) (fun n => norm_le_of_core e12 (abs_nonneg (ε n)) fun ψ s => ?_) (by simpa using l.abs)))
  --> n : ℕ;  ψ : X4 → ℂ;  s : Test ψ
  --> ⊢ ‖inner ℂ (toL ψ - toL (lap e12 ψ)) (toL (φ n) - toL (lap e12 (φ n)) - (toL f - toL g))‖ ≤ ‖toL ψ - toL (lap e12 ψ)‖ * |ε n|
  have u := s.sub (s.lap e12)
  --> u : Test (ψ - lap e12 ψ)
  rw [← toL_sub s.l2 (s.lap _).l2, ← cs_inner w (t n) u, mul_comm]; /-> ⊢ ‖ic (ψ - lap e12 ψ - lap e12 (ψ - lap e12 ψ)) (φ n - f)‖ ≤ |ε n| * ‖toL (ψ - lap e12 ψ)‖ -/ exact ((h n).2 _ u).trans (by gcongr; /-> ⊢ ε n ≤ |ε n| -/ exact le_abs_self _)
lemma Cs.add {φ ψ : ℕ → F4} (c : Cs φ f) (d : Cs ψ g) : Cs (fun n => φ n + ψ n) (f + g) := by
  obtain ⟨t, ε, l, h⟩ := c; obtain ⟨t', ε', l', h'⟩ := d
  --> t : ∀ (n : ℕ), Test (φ n);  ε : ℕ → ℝ;  l : Tendsto ε atTop (𝓝 0);  h : ∀ (n : ℕ), Sml (ε n) (φ n - f)
  --> t' : ∀ (n : ℕ), Test (ψ n);  ε' : ℕ → ℝ;  l' : Tendsto ε' atTop (𝓝 0)
  --> h' : ∀ (n : ℕ), Sml (ε' n) (ψ n - g)
  refine ⟨fun n => (t n).add (t' n), fun n => ε n + ε' n, by simpa using l.add l', fun n => ?_⟩
  --> n : ℕ  ⊢ Sml ((fun n => ε n + ε' n) n) ((fun n => φ n + ψ n) n - (f + g))
  rw [add_sub_add_comm]
  --> ⊢ Sml ((fun n => ε n + ε' n) n) (φ n - f + (ψ n - g))
  exact ⟨(h n).1.add (h' n).1, fun ψ s => by rw [ic_add_r (s.l2.sub (s.lap _).l2) (h n).1 (h' n).1, add_mul]; /-> t' : ∀ (n : ℕ), Test (ψ✝ n);  h' : ∀ (n : ℕ), Sml (ε' n) (ψ✝ n - g);  ψ : X4 → ℂ;  s : Test ψ  ⊢ ‖ic (ψ - lap e12 ψ) (φ n - f) + ic (ψ - lap e12 ψ) (ψ✝ n - g)‖ ≤ ε n * ‖toL ψ‖ + ε' n * ‖toL ψ‖ -/ exact norm_add_le_of_le ((h n).2 ψ s) ((h' n).2 ψ s)⟩
lemma Cs.smul {φ : ℕ → F4} (c : Cs φ f) (a : ℝ) : Cs (fun n => a • φ n) (a • f) := by
  obtain ⟨t, ε, l, h⟩ := c
  --> t : ∀ (n : ℕ), Test (φ n);  ε : ℕ → ℝ;  l : Tendsto ε atTop (𝓝 0);  h : ∀ (n : ℕ), Sml (ε n) (φ n - f)
  simp only [rsmul_eq]
  --> ⊢ Cs (fun n => ↑a • φ n) (↑a • f)
  refine ⟨fun n => (t n).smul _, fun n => |a| * ε n, by simpa using l.const_mul |a|, fun n => ?_⟩
  --> n : ℕ  ⊢ Sml ((fun n => |a| * ε n) n) ((fun n => ↑a • φ n) n - ↑a • f)
  rw [← smul_sub]; /-> ⊢ Sml ((fun n => |a| * ε n) n) (↑a • (φ n - f)) -/ exact ⟨(h n).1.smul _, fun ψ s => by rw [ic_smul_r, mul_assoc]; /-> ψ : X4 → ℂ;  s : Test ψ  ⊢ ‖↑a * ic (ψ - lap e12 ψ) (φ n - f)‖ ≤ |a| * (ε n * ‖toL ψ‖) -/ exact norm_mul_le_of_le (by simp) ((h n).2 ψ s)⟩
lemma norm_toL_eq (a : L2 f) (b : L2 g) (h : ip f f = ip g g) : ‖toL f‖ = ‖toL g‖ := by rwa [ip_norm a, ip_norm b, sq_eq_sq₀ (norm_nonneg _) (norm_nonneg _)] at h
lemma Cs.cjn {φ : ℕ → F4} (c : Cs φ f) (y : ℕ) : Cs (fun n x => cjn y (φ n x)) fun x => cjn y (f x) := by
  unfold LG.cjn; split_ifs; /-> h✝ : y % 2 = 0  ⊢ Cs (fun n x => (RingHom.id ℂ) (φ n x)) fun x => (RingHom.id ℂ) (f x) -/ exact c
  --> h✝ : ¬y % 2 = 0  ⊢ Cs (fun n x => (starRingEnd ℂ) (φ n x)) fun x => (starRingEnd ℂ) (f x)
  obtain ⟨t, ε, l, h⟩ := c
  --> t : ∀ (n : ℕ), Test (φ n);  ε : ℕ → ℝ;  l : Tendsto ε atTop (𝓝 0);  h : ∀ (n : ℕ), Sml (ε n) (φ n - f)
  refine ⟨fun n => (t n).cj, ε, l, fun n => ⟨by simpa only [Pi.sub_def, map_sub] using (h n).1.cj, fun ψ s => ?_⟩⟩
  --> n : ℕ;  ψ : X4 → ℂ;  s : Test ψ
  --> ⊢ ‖ic (ψ - lap e12 ψ) ((fun n x => (starRingEnd ℂ) (φ n x)) n - fun x => (starRingEnd ℂ) (f x))‖ ≤ ε n * ‖toL ψ‖
  have := (h n).2 _ s.cj
  --> this : ‖ic ((fun x => (starRingEnd ℂ) (ψ x)) - lap e12 fun x => (starRingEnd ℂ) (ψ x)) (φ n - f)‖ ≤ ε n * ‖toL fun x => (starRingEnd ℂ) (ψ x)‖
  rw [norm_toL_eq s.cj.l2 s.l2 (by simp [ip_self]), ← Complex.norm_conj, ic, ← integral_conj] at this
  --> this : ‖∫ (x : X4), (starRingEnd ℂ) ((starRingEnd ℂ) (… x) * (φ n - f) x)‖ ≤ ε n * ‖toL ψ‖
  simpa [ic, lap, dd_cj] using this
lemma Sml.comp (R : Space ≃ₗᵢ[ℝ] Space) {σ : Fin 4 → Fin 4} (b : Bijective σ) : (∀ φ : F4, Test φ → Test fun x : X4 => φ (R ∘ x ∘ σ)) ∧ ∀ ε d, Sml ε d → Sml ε fun x => d (R ∘ x ∘ σ) := by
  let e := Equiv.ofBijective σ b
  let A : X4 ≃L[ℝ] X4 := LinearEquiv.toContinuousLinearEquiv
    { toFun := fun x => R ∘ x ∘ e, invFun := fun x => R.symm ∘ x ∘ e.symm, map_add' := fun _ _ => by funext; simp, map_smul' := fun _ _ => by funext; simp, left_inv := fun _ => by funext; simp, right_inv := fun _ => by funext; simp }
  have mp : MeasurePreserving A := by obtain ⟨q, m, r⟩ := perm_mp b; convert (mp4 R).comp m; funext x; /-> q : X4 ≃ᵐ X4;  m : MeasurePreserving (⇑q) volume volume;  r : ∀ (x : Fin 4 → Space), x ∘ σ = q x;  x : X4  ⊢ A x = ((fun x => ⇑R ∘ x) ∘ ⇑q) x -/ exact congrArg (R ∘ ·) (r x)
  have T : ∀ (A : X4 ≃L[ℝ] X4) {ψ : F4}, Test ψ → Test fun x => ψ (A x) := fun A _ t => ⟨t.1.comp A.contDiff, t.2.comp_homeomorph A.toHomeomorph⟩
  have I : ∀ f g : F4, ic (fun x => f (A x)) (fun x => g (A x)) = ic f g := fun f g => mp.integral_comp A.toHomeomorph.measurableEmbedding fun x => conj (f x) * g x
  refine ⟨fun _ => T A, fun ε d h => ⟨MemLp.comp_measurePreserving h.1 mp, fun ψ s => ?_⟩⟩
  --> ε : ℝ;  d : X4 → ℂ;  h : Sml ε d;  ψ : X4 → ℂ;  s : Test ψ
  --> ⊢ ‖ic (ψ - lap e12 ψ) fun x => d (⇑R ∘ x ∘ σ)‖ ≤ ε * ‖toL ψ‖
  obtain ⟨ψ, u, rfl⟩ : ∃ χ : F4, Test χ ∧ ψ = fun x => χ (A x) := ⟨_, T A.symm s, by simp⟩
  --> ⊢ ‖ic ((fun x => ψ (A x)) - lap e12 fun x => ψ (A x)) fun x => d (⇑R ∘ x ∘ σ)‖ ≤ ε * ‖toL fun x => ψ (A x)‖
  have L : lap e12 (fun x => ψ (A x)) = fun x => lap e12 ψ (A x) := by
    funext x
    --> x : X4  ⊢ lap e12 (fun x => ψ (A x)) x = lap e12 ψ (A x)
    have k : ∀ {ψ : F4}, Test ψ → ∀ v, dd v (fun x => ψ (A x)) = fun x => dd (A v) ψ (A x) := fun u v => dd_comp u.diff A.differentiable v (A v) fun _ _ => by rw [map_add, map_smul]
    simp only [lap, Finset.sum_apply]; rw [Finset.sum_congr rfl fun p _ => by rw [k u, k (u.dd _)]]
    --> ⊢ ∑ p, (fun x => dd (A (e12 p)) (dd (A (e12 p)) ψ) (A x)) x = ∑ c, dd (e12 c) (dd (e12 c) ψ) (A x)
    beta_reduce; generalize A x = y
    --> y : X4  ⊢ ∑ p, dd (A (e12 p)) (dd (A (e12 p)) ψ) y = ∑ c, dd (e12 c) (dd (e12 c) ψ) y
    have B : ∀ v, dd v (dd v ψ) y = fderiv ℝ (fderiv ℝ ψ) y v v := fun v => by
      --> v : X4  ⊢ dd v (dd v ψ) y = ((fderiv ℝ (fderiv ℝ ψ) y) v) v
      unfold dd; rw [fderiv_clm_apply ((u.1.fderiv_right (m := 1) (by norm_cast)).differentiable (by simp) y) (differentiableAt_const _)]; /-> ⊢ (fderiv ℝ ψ y ∘SL fderiv ℝ (fun x => v) y + (fderiv ℝ (fderiv ℝ ψ) y).flip v) v = ((fderiv ℝ (fderiv ℝ ψ) y) v) v -/ simp
    simp only [B, Fintype.sum_prod_type]; generalize fderiv ℝ (fderiv ℝ ψ) y = B
    --> B : X4 →L[ℝ] X4 →L[ℝ] ℂ
    --> ⊢ ∑ x, ∑ y, (B (A (e12 (x, y)))) (A (e12 (x, y))) = ∑ x, ∑ y, (B (e12 (x, y))) (e12 (x, y))
    rw [← e.sum_comp]; refine Finset.sum_congr rfl fun i _ => ?_
    --> i : Fin 4;  x✝ : i ∈ Finset.univ
    --> ⊢ ∑ y, (B (A (e12 (e i, y)))) (A (e12 (e i, y))) = ∑ y, (B (e12 (i, y))) (e12 (i, y))
    have q : ∀ k, A (e12 (e i, k)) = ∑ j, R (ee k) j • e12 (i, j) := fun k => by
      --> k : Fin 3  ⊢ A (e12 (e i, k)) = ∑ j, (R (ee k)).ofLp j • e12 (i, j)
      change R ∘ e12 (e i, k) ∘ e = _; funext m; by_cases h : m = i <;> simp [e12, h]
      --> m : Fin 4;  h : m = i  ⊢ R (ee k) = ∑ x, (R (ee k)).ofLp x • ee x
      ext j; /-> j : Fin 3  ⊢ (R (ee k)).ofLp j = (∑ x, (R (ee k)).ofLp x • ee x).ofLp j -/ fin_cases j <;> simp [Fin.sum_univ_three, ee]
    have o : ∀ j l, ∑ k, R (ee k) j * R (ee k) l = if j = l then 1 else 0 := fun j l => by
      --> j l : Fin 3  ⊢ ∑ k, (R (ee k)).ofLp j * (R (ee k)).ofLp l = if j = l then 1 else 0
      simpa [ee, EuclideanSpace.inner_single_left, EuclideanSpace.inner_single_right, eq_comm] using ((EuclideanSpace.basisFun (Fin 3) ℝ).map R).sum_inner_mul_inner (ee j) (ee l)
    simp only [q, map_sum, map_smul, ContinuousLinearMap.sum_apply, ContinuousLinearMap.smul_apply, Finset.smul_sum, smul_smul]
    --> ⊢ ∑ x, ∑ x_1, ∑ x_2, ((R (ee x)).ofLp x_1 * (R (ee x)).ofLp x_2) • (B (e12 (i, x_2))) (e12 (i, x_1)) = ∑ y, (B (e12 (i, y))) (e12 (i, y))
    rw [Finset.sum_comm]; refine Finset.sum_congr rfl fun j _ => ?_
    --> j : Fin 3;  x✝ : j ∈ Finset.univ
    --> ⊢ ∑ x, ∑ x_1, ((R (ee x)).ofLp j * (R (ee x)).ofLp x_1) • (B (e12 (i, x_1))) (e12 (i, j)) = (B (e12 (i, j))) (e12 (i, j))
    rw [Finset.sum_comm]; simp only [← Finset.sum_smul, o]; /-> ⊢ ∑ x, (if j = x then 1 else 0) • (B (e12 (i, x))) (e12 (i, j)) = (B (e12 (i, j))) (e12 (i, j)) -/ simp
  rw [L, norm_toL_eq s.l2 u.l2 (congrArg Complex.re (I _ _))]; /-> ⊢ ‖ic ((fun x => ψ (A x)) - fun x => lap e12 ψ (A x)) fun x => d (⇑R ∘ x ∘ σ)‖ ≤ ε * ‖toL ψ‖ -/ exact (congrArg _ (I (ψ - lap e12 ψ) d)).trans_le (h.2 ψ u)
lemma Cs.comp {φ : ℕ → F4} (c : Cs φ f) (R : Space ≃ₗᵢ[ℝ] Space) {σ : Fin 4 → Fin 4} (b : Bijective σ) : Cs (fun n x => φ n (R ∘ x ∘ σ)) fun x => f (R ∘ x ∘ σ) :=
  let ⟨t, ε, l, h⟩ := c; ⟨fun n => (Sml.comp R b).1 _ (t n), ε, l, fun n => (Sml.comp R b).2 _ _ (h n)⟩
lemma Cs.pm {φ : ℕ → F4} (c : Cs φ f) {σ : Fin 4 → Fin 4} (b : Bijective σ) : Cs (fun n => pm σ (φ n)) (pm σ f) := c.comp (.refl _ _) b
lemma Cs.sm {φ : ℕ → F4} (c : Cs φ f) (m : ℕ) : Cs (fun n => Sm m (φ n)) (Sm m f) := by
  simp only [Sm_apply]; apply Cs.smul
  --> ⊢ Cs (fun n => ∑ y ∈ 𝐑 m, (Sy y) (φ n)) (∑ y ∈ 𝐑 m, (Sy y) f)
  induction m with
  --> ⊢ Cs (fun n => ∑ y ∈ 𝐑 0, (Sy y) (φ n)) (∑ y ∈ 𝐑 0, (Sy y) f)
  | zero => simpa using c.smul 0
  --> ih : Cs (fun n => ∑ y ∈ 𝐑 m, (Sy y) (φ n)) (∑ y ∈ 𝐑 m, (Sy y) f)
  --> ⊢ Cs (fun n => ∑ y ∈ 𝐑 (m + 1), (Sy y) (φ n)) (∑ y ∈ 𝐑 (m + 1), (Sy y) f)
  | succ m ih => simp only [Finset.sum_range_succ]; /-> ⊢ Cs (fun n => ∑ y ∈ 𝐑 m, (Sy y) (φ n) + (Sy m) (φ n)) (∑ y ∈ 𝐑 m, (Sy y) f + (Sy m) f) -/ exact ih.add (((c.pm (sym_bij m)).cjn m).smul _)
open Real Convolution in
lemma Cs.avg {φ : ℕ → F4} (c : Cs φ f) (hf : ∀ (θ : ℝ) (x : X4), f (rot θ ∘ x) = f x) (key : ∀ (θ ε : ℝ) d, Sml ε d → Sml ε fun x => d (rot θ ∘ x)) :
    ∃ ψ, Cs ψ f ∧ ∀ n (θ : ℝ) (x : X4), ψ n (rot θ ∘ x) = ψ n x := by
  obtain ⟨t, ε, l, h⟩ := c
  --> t : ∀ (n : ℕ), Test (φ n);  ε : ℕ → ℝ;  l : Tendsto ε atTop (𝓝 0);  h : ∀ (n : ℕ), Sml (ε n) (φ n - f)
  have sm : ContDiff ℝ (⊤ : ℕ∞) fun p : X4 × ℝ => (rot p.2 ∘ p.1 : X4) := contDiff_pi.2 fun i => (contDiff_piLp 2).2 fun k => by
    --> i : Fin 4;  k : Fin 3  ⊢ ContDiff ℝ ↑⊤ fun x => ((⇑(rot x.2) ∘ x.1) i).ofLp k
    fin_cases k <;> simp [rot_apply, rotateAboutZ] <;> fun_prop
  have ra : ∀ (a b : ℝ) (x : X4), rot a ∘ rot b ∘ x = rot (a + b) ∘ x := fun a b x => by
    --> a b : ℝ;  x : X4  ⊢ ⇑(rot a) ∘ ⇑(rot b) ∘ x = ⇑(rot (a + b)) ∘ x
    funext i; ext k; /-> i : Fin 4;  k : Fin 3  ⊢ ((⇑(rot a) ∘ ⇑(rot b) ∘ x) i).ofLp k = ((⇑(rot (a + b)) ∘ x) i).ofLp k -/ fin_cases k <;> simp [rot_apply, rotateAboutZ, sin_add, cos_add] <;> ring
  have p2 : 0 < 2 * π := by positivity
  have T : ∀ n, Test fun x => ∫ θ in 0..2 * π, φ n (rot θ ∘ x) := fun n => by
    --> n : ℕ  ⊢ Test fun x => ∫ (θ : ℝ) in 0..2 * π, φ n (⇑(rot θ) ∘ x)
    constructor
    --> ⊢ ContDiff ℝ ↑⊤ fun x => ∫ (θ : ℝ) in 0..2 * π, φ n (⇑(rot θ) ∘ x)
    · let χ : ContDiffBump (0:ℝ) := ⟨2 * π, 3 * π, p2, by linarith⟩
      have := contDiffOn_convolution_right_with_param (𝕜 := ℝ) (μ := volume) (n := ⊤) (ContinuousLinearMap.lsmul ℝ ℝ) (f := (Ioc 0 (2 * π)).indicator fun _ => (1:ℝ)) (g := fun (x : X4) (s : ℝ) => χ s • φ n (rot (-s) ∘ x))
        isOpen_univ χ.hasCompactSupport (fun _ s _ h => by simp [image_eq_zero_of_notMem_tsupport h]) ((locallyIntegrable_const _).indicator measurableSet_Ioc)
        ((χ.contDiff.comp contDiff_snd).smul ((t n).1.comp (sm.comp (contDiff_fst.prodMk contDiff_snd.neg)))).contDiffOn
      --> this : ContDiffOn ℝ (↑⊤) (fun q => (((Ioc 0 (2 * π)).indicator fun x => 1) ⋆[ContinuousLinearMap.lsmul ℝ ℝ, volume] fun s => ↑χ s • φ n (⇑(rot (-s)) ∘ q.1)) q.2) (univ ×ˢ univ)
      rw [univ_prod_univ, contDiffOn_univ] at this
      --> this : ContDiff ℝ ↑⊤ fun q => …
      convert this.comp (contDiff_id.prodMk (contDiff_const (c := (0:ℝ)))) using 1; funext x
      --> x : Fin 4 → Space
      --> ⊢ … = ((fun q => (((Ioc 0 (2 * π)).indicator fun x => 1) ⋆[ContinuousLinearMap.lsmul ℝ ℝ, volume] fun s => ↑χ s • φ n (⇑(rot (-s)) ∘ q.1)) q.2) ∘ fun x => (id x, 0)) x
      rw [intervalIntegral.integral_of_le p2.le, ← integral_indicator measurableSet_Ioc]
      --> ⊢ ∫ (x_1 : ℝ), (Ioc 0 (2 * π)).indicator (fun x_2 => φ n (⇑(rot x_2) ∘ x)) x_1 ∂volume = …
      refine integral_congr_ae (ae_of_all _ fun s => ?_)
      --> s : ℝ
      --> ⊢ (Ioc 0 (2 * π)).indicator (fun x_1 => φ n (⇑(rot x_1) ∘ x)) s = (fun t => ((ContinuousLinearMap.lsmul ℝ ℝ) ((Ioc 0 (2 * π)).indicator (fun x => 1) t)) ((fun s => ↑χ s • φ n (⇑(rot (-s)) ∘ ((fun x => (id x, 0)) x).1)) (((fun x => (id x, 0)) x).2 - t))) s
      by_cases hs : s ∈ Ioc 0 (2 * π) <;> simp [hs, -mem_Ioc]
      --> hs : s ∈ Ioc 0 (2 * π)  ⊢ φ n (⇑(rot s) ∘ x) = ↑(↑χ (-s)) * φ n (⇑(rot s) ∘ x)
      rw [χ.one_of_mem_closedBall (by simpa [abs_of_pos hs.1] using hs.2)]; /-> ⊢ φ n (⇑(rot s) ∘ x) = ↑1 * φ n (⇑(rot s) ∘ x) -/ simp
    --> ⊢ HasCompactSupport fun x => ∫ (θ : ℝ) in 0..2 * π, φ n (⇑(rot θ) ∘ x)
    · obtain ⟨r, -, hr⟩ := (t n).2.exists_pos_le_norm
      --> r : ℝ;  hr : ∀ (x : X4), r ≤ ‖x‖ → φ n x = 0
      refine .intro (isCompact_closedBall 0 r) fun x hx => ?_
      --> x : Fin 4 → Space;  hx : x ∉ Metric.closedBall 0 r  ⊢ ∫ (θ : ℝ) in 0..2 * π, φ n (⇑(rot θ) ∘ x) = 0
      have : ∀ θ : ℝ, φ n (rot θ ∘ x) = 0 := fun θ => hr _ (by rw [show ‖rot θ ∘ x‖ = ‖x‖ by simp [Pi.norm_def]]; simp at hx; /-> θ : ℝ;  hx : r < ‖x‖  ⊢ r ≤ ‖x‖ -/ exact hx.le)
      simp [this]
  refine ⟨fun n => ((2 * π)⁻¹ : ℂ) • fun x => ∫ θ in 0..2 * π, φ n (rot θ ∘ x), ⟨fun n => (T n).smul _, ε, l, fun n => ?_⟩, fun n θ x => congrArg (fun z : ℂ => ((2 * π)⁻¹ : ℂ) * z) ?_⟩
  --> n : ℕ  ⊢ Sml (ε n) ((fun n => (2 * ↑π)⁻¹ • fun x => ∫ (θ : ℝ) in 0..2 * π, φ n (⇑(rot θ) ∘ x)) n - f)
  · have lf : L2 f := by simpa using (t n).l2.sub (h n).1
    refine ⟨((T n).l2.smul _).sub lf, fun ψ s => ?_⟩
    --> ψ : X4 → ℂ;  s : Test ψ  ⊢ ‖ic (ψ - lap e12 ψ) …‖ ≤ ε n * ‖toL ψ‖
    have k := fun θ => key θ _ _ (h n)
    --> k : ∀ (θ : ℝ), Sml (ε n) fun x => (φ n - f) (⇑(rot θ) ∘ x)
    simp only [Pi.sub_apply, hf] at k
    --> k : ∀ (θ : ℝ), Sml (ε n) fun x => φ n (⇑(rot θ) ∘ x) - f x
    have u := s.sub (s.lap e12)
    --> u : Test (ψ - lap e12 ψ)
    have b := intervalIntegral.norm_integral_le_of_norm_le_const (a := 0) (b := 2 * π) fun θ _ => (k θ).2 ψ s
    --> b : ‖∫ (x : ℝ) in 0..2 * π, ic (ψ - lap e12 ψ) fun x_1 => φ n (⇑(rot x) ∘ x_1) - f x_1‖ ≤ ε n * ‖toL ψ‖ * |2 * π - 0|
    generalize ψ - lap e12 ψ = w at *
    --> w : X4 → ℂ;  u : Test w
    --> b : ‖∫ (x : ℝ) in 0..2 * π, ic w fun x_1 => φ n (⇑(rot x) ∘ x_1) - f x_1‖ ≤ ε n * ‖toL ψ‖ * |2 * π - 0|
    --> ⊢ ‖ic w ((fun n => (2 * ↑π)⁻¹ • fun x => ∫ (θ : ℝ) in 0..2 * π, φ n (⇑(rot θ) ∘ x)) n - f)‖ ≤ ε n * ‖toL ψ‖
    have cj : Continuous fun p : ℝ × X4 => φ n (rot p.1 ∘ p.2) := by
      have := (t n).1.continuous.comp' (sm.continuous.comp' (continuous_swap (X := ℝ) (Y := X4)))
      --> this : Continuous fun x => φ n (⇑(rot x.swap.2) ∘ x.swap.1)
      simpa only [Prod.fst_swap, Prod.snd_swap] using this
    obtain ⟨C, hC⟩ := (t n).2.exists_bound_of_continuous (t n).1.continuous
    --> C : ℝ;  hC : ∀ (x : X4), ‖φ n x‖ ≤ C
    have I : Integrable (uncurry fun (θ : ℝ) (x : X4) => conj (w x) * φ n (rot θ ∘ x)) ((volume.restrict (Ioc 0 (2 * π))).prod volume) :=
      ((u.cj.1.continuous.integrable_of_hasCompactSupport u.cj.2).comp_snd _).mul_bdd cj.aestronglyMeasurable (ae_of_all _ fun _ => hC _)
    have e : ∀ θ : ℝ, ic w (fun x => φ n (rot θ ∘ x) - f x) = ic w (fun x => φ n (rot θ ∘ x)) - ic w f := fun θ => ic_sub_r u.l2 (MemLp.comp_measurePreserving (t n).l2 (mp4 _)) lf
    simp only [e] at b
    --> b : ‖∫ (x : ℝ) in 0..2 * π, (ic w fun x_1 => φ n (⇑(rot x) ∘ x_1)) - ic w f‖ ≤ ε n * ‖toL ψ‖ * |2 * π - 0|
    rw [intervalIntegral.integral_sub ((intervalIntegrable_iff_integrableOn_Ioc_of_le p2.le).2 (by exact I.integral_prod_left)) intervalIntegrable_const,
      show ∫ θ in 0..2 * π, ic w (fun x => φ n (rot θ ∘ x)) = ic w fun x => ∫ θ in 0..2 * π, φ n (rot θ ∘ x) by
        simp only [ic, intervalIntegral.integral_of_le p2.le, ← integral_const_mul]; exact integral_integral_swap I, sub_zero, abs_of_pos p2, ← div_le_iff₀ p2] at b
    --> b : ‖(ic w fun x => ∫ (θ : ℝ) in 0..2 * π, φ n (⇑(rot θ) ∘ x)) - ∫ (x : ℝ) in 0..2 * π, ic w f‖ / (2 * π) ≤ ε n * ‖toL ψ‖
    refine le_trans (le_of_eq ?_) b
    --> ⊢ … = ‖(ic w fun x => ∫ (θ : ℝ) in 0..2 * π, φ n (⇑(rot θ) ∘ x)) - ∫ (x : ℝ) in 0..2 * π, ic w f‖ / (2 * π)
    rw [ic_sub_r u.l2 ((T n).l2.smul _) lf, ic_smul_r]; generalize ic w (fun x => ∫ θ in 0..2 * π, φ n (rot θ ∘ x)) = z
    --> z : ℂ  ⊢ ‖(2 * ↑π)⁻¹ * z - ic w f‖ = ‖z - ∫ (x : ℝ) in 0..2 * π, ic w f‖ / (2 * π)
    conv_rhs => rhs; rw [← Complex.norm_of_nonneg p2.le]
    --> ⊢ ‖(2 * ↑π)⁻¹ * z - ic w f‖ = ‖z - ∫ (x : ℝ) in 0..2 * π, ic w f‖ / ‖↑(2 * π)‖
    rw [← norm_div]; congr 1; have : (π : ℂ) ≠ 0 := by simp
    --> ⊢ (2 * ↑π)⁻¹ * z - ic w f = (z - ∫ (x : ℝ) in 0..2 * π, ic w f) / ↑(2 * π)
    simp; /-> ⊢ (↑π)⁻¹ * 2⁻¹ * z - ic w f = (z - 2 * ↑π * ic w f) / (2 * ↑π) -/ field_simp
  --> n : ℕ;  θ : ℝ;  x : X4
  --> ⊢ (fun x => ∫ (θ : ℝ) in 0..2 * π, φ n (⇑(rot θ) ∘ x)) (⇑(rot θ) ∘ x) = (fun x => ∫ (θ : ℝ) in 0..2 * π, φ n (⇑(rot θ) ∘ x)) x
  · simp only [ra]; rw [intervalIntegral.integral_comp_add_right fun a => φ n (rot a ∘ x), zero_add, add_comm]
    --> ⊢ ∫ (x_1 : ℝ) in θ..θ + 2 * π, φ n (⇑(rot x_1) ∘ x) = ∫ (θ : ℝ) in 0..2 * π, φ n (⇑(rot θ) ∘ x)
    simpa using Periodic.intervalIntegral_add_eq (f := fun a : ℝ => φ n (rot a ∘ x)) (T := 2 * π) (fun a => by simp [comp_def, rot_apply, rotateAboutZ]) θ 0
def Qn : F4 →ₗ[ℂ] F4 := (1 / 4 : ℝ) • (LinearMap.id + (-1 : ℝ) • (pm (Equiv.swap 0 3) + pm (Equiv.swap 1 3) + pm (Equiv.swap 2 3)))
lemma Qn_vec (f : F4) (a b c d : Space) : Qn f ![a, b, c, d] = (f ![a, b, c, d] - f ![d, b, c, a] - f ![a, d, c, b] - f ![a, b, d, c]) / 4 := by simp [Qn, pm_vec, Equiv.swap_apply_def]; /-> ⊢ 4⁻¹ * f ![a, b, c, d] + (-(4⁻¹ * f ![d, b, c, a]) + -(4⁻¹ * f ![a, d, c, b]) + -(4⁻¹ * f ![a, b, d, c])) = … -/ ring
lemma Lin.qn {R : F4 → F4 → Prop} (L : Lin R) (h : R f g) (k : ∀ σ, Bijective σ → R (pm σ f) (pm σ g)) : R (Qn f) (Qn g) :=
  L.smul _ (L.add h (L.smul _ (L.add (L.add (k _ (Equiv.bijective _)) (k _ (Equiv.bijective _))) (k _ (Equiv.bijective _)))))
lemma Qn_facts (h : Sm 12 f = f) : Sm 12 (Qn f) = Qn f ∧ Qn (Qn f) = Qn f ∧ pm (Equiv.swap 0 3) (Qn f) = (-1 : ℝ) • Qn f := by
  rw [← h]; refine ⟨ext4 fun a b c d => ?_, ext4 fun a b c d => ?_, ext4 fun a b c d => ?_⟩
  --> a b c d : Space  ⊢ (Sm 12) (Qn ((Sm 12) f)) ![a, b, c, d] = Qn ((Sm 12) f) ![a, b, c, d]
  · smx; simp only [Qn_vec]; smx; ring
  --> a b c d : Space  ⊢ Qn (Qn ((Sm 12) f)) ![a, b, c, d] = Qn ((Sm 12) f) ![a, b, c, d]
  · simp only [Qn_vec]; smx; ring
  --> a b c d : Space
  --> ⊢ (pm ⇑(Equiv.swap 0 3)) (Qn ((Sm 12) f)) ![a, b, c, d] = (-1 • Qn ((Sm 12) f)) ![a, b, c, d]
  · simp [pm_vec, Equiv.swap_apply_def, Qn_vec]; smx; ring
def Gd (f : F4) : Prop := Sm 12 f = f ∧ Axi f ∧ Qn f = 0
lemma gd_of (h : Sm 12 f = f) (a : Axi f) : Gd (f - Qn f) :=
  ⟨by rw [map_sub, h, (Qn_facts h).1], Axi.lin.sub (g := f) (g' := f) a (Axi.lin.qn (g := f) a fun σ _ => a.pm σ), by rw [map_sub, (Qn_facts h).2.1, sub_self]⟩
lemma WL.gd (w : WL e12 f g) (G : Gd f) : ∃ φ, Appr e12 φ f g ∧ ∀ n, Gd (φ n) := by
  obtain ⟨φ, c⟩ := w.cs
  --> φ : ℕ → X4 → ℂ;  c : Cs φ f
  obtain ⟨φ, c, r⟩ := c.avg G.2.1.1 fun θ ε d h => (Sml.comp (rot θ) bijective_id).2 ε d h
  --> c✝ : Cs φ✝ f;  r : ∀ (n : ℕ) (θ : ℝ) (x : X4), φ n (⇑(rot θ) ∘ x) = φ n x
  have c1 := ((c.add ((c.comp mir bijective_id).cjn 1)).smul (1 / 2)).sm 12
  --> c1 : Cs (fun n => (Sm 12) ((1 / 2) • (φ n + fun x => (LG.cjn 1) (φ n (⇑mir ∘ x ∘ id))))) ((Sm 12) ((1 / 2) • (f + fun x => (LG.cjn 1) (f (⇑mir ∘ x ∘ id)))))
  rw [show (1 / 2 : ℝ) • (f + fun x => LG.cjn 1 (f (mir ∘ x ∘ id))) = f by ext; simp [LG.cjn, G.2.1.2]; ring, G.1] at c1
  --> c1 : Cs (fun n => (Sm 12) ((1 / 2) • (φ n + fun x => (LG.cjn 1) (φ n (⇑mir ∘ x ∘ id))))) f
  have c2 : Cs (fun n => _ + (-1 : ℝ) • Qn _) (f + (-1 : ℝ) • Qn f) := c1.add (((c1.add ((((c1.pm (Equiv.swap 0 3).bijective).add (c1.pm (Equiv.swap 1 3).bijective)).add (c1.pm (Equiv.swap 2 3).bijective)).smul (-1))).smul (1 / 4)).smul (-1))
  --> c2 : Cs (fun n => (Sm 12) ((1 / 2) • (φ n + fun x => (LG.cjn 1) (φ n (⇑mir ∘ x ∘ id)))) + -1 • Qn ((Sm 12).toAddHom.1 ((1 / 2) • (φ n + fun x => (LG.cjn 1) (φ n (⇑mir ∘ x ∘ id)))))) (f + -1 • Qn f)
  simp only [neg_one_smul, ← sub_eq_add_neg, G.2.2, sub_zero] at c2
  --> c2 : Cs (fun n => … - …) f
  refine ⟨_, c2.appr w, fun n => gd_of (Sm_Sm (by simp) (by simp) _) (Axi.sm ⟨fun θ x => ?_, fun x => ?_⟩ 12)⟩
  --> n : ℕ;  θ : ℝ;  x : X4
  --> ⊢ ((1 / 2) • (φ n + fun x => (LG.cjn 1) (φ n (⇑mir ∘ x ∘ id)))) (⇑(rot θ) ∘ x) = ((1 / 2) • (φ n + fun x => (LG.cjn 1) (φ n (⇑mir ∘ x ∘ id)))) x
  · have : mir ∘ rot θ ∘ x = rot (-θ) ∘ mir ∘ x := by funext i; ext k; fin_cases k <;> simp [rot_apply, rotateAboutZ, mir_apply]; /-> i : Fin 4  ⊢ -(Real.cos θ * (x i).ofLp 1) + -(Real.sin θ * (x i).ofLp 0) = -(Real.sin θ * (x i).ofLp 0) + -(Real.cos θ * (x i).ofLp 1) -/ ring
    simp [this, r]
  --> n : ℕ;  x : X4
  --> ⊢ ((1 / 2) • (φ n + fun x => (LG.cjn 1) (φ n (⇑mir ∘ x ∘ id)))) (⇑mir ∘ x) = (starRingEnd ℂ) (((1 / 2) • (φ n + fun x => (LG.cjn 1) (φ n (⇑mir ∘ x ∘ id)))) x)
  · have : mir ∘ mir ∘ x = x := by funext i; ext k; /-> i : Fin 4;  k : Fin 3  ⊢ ((⇑mir ∘ ⇑mir ∘ x) i).ofLp k = (x i).ofLp k -/ fin_cases k <;> simp [mir_apply]
    simp [this, LG.cjn, map_ofNat, add_comm]
end

def Lev : Set ℝ := {E | ∃ ψ : Fin 4 → X4 → ℝ, ∀ c : Fin 4 → ℝ, ∑ a, c a ^ 2 = 1 → states.IsState (∑ a, c a • ψ a) ∧ states.energy (∑ a, c a • ψ a) ≤ E}
lemma state_facts {ψ : X4 → ℝ} (h : states.IsState ψ) : Test (cx' ψ) ∧ Sm 12 (cx' ψ) = cx' ψ ∧ Axi (cx' ψ) := by
  obtain ⟨a, b, ⟨p, -, r, m⟩, -⟩ := h
  --> a : ContDiff ℝ (↑⊤) ψ;  b : HasCompactSupport ψ;  p : (molecule 4 3 nuclei).Allowed ψ
  --> r : HasAxialMomentum 0 ψ;  m : HasSign (fun r => !₂[r.ofLp 0, -r.ofLp 1, r.ofLp 2]) 1 ψ
  refine ⟨⟨Complex.ofRealCLM.contDiff.comp a, b.comp_left Complex.ofReal_zero⟩, ?_, fun θ x => congrArg Complex.ofReal ?_, fun x => by simpa [cx'] using (show ψ (mir ∘ x) = _ from m x)⟩
  --> ⊢ (Sm 12) (cx' ψ) = cx' ψ
  · have p1 : ∀ a b c d, ψ ![b, a, c, d] = -ψ ![a, b, c, d] := fun a b c d => by rw [← p 0 1 (by decide) (by decide)]; /-> a b c d : Space  ⊢ ψ ![b, a, c, d] = ψ (![a, b, c, d] ∘ ⇑(Equiv.swap 0 1)) -/ exact congrArg ψ (vec4 (![a, b, c, d] ∘ Equiv.swap 0 1)).symm
    have p2 : ∀ a b c d, ψ ![a, c, b, d] = -ψ ![a, b, c, d] := fun a b c d => by rw [← p 1 2 (by decide) (by decide)]; /-> a b c d : Space  ⊢ ψ ![a, c, b, d] = ψ (![a, b, c, d] ∘ ⇑(Equiv.swap 1 2)) -/ exact congrArg ψ (vec4 (![a, b, c, d] ∘ Equiv.swap 1 2)).symm
    refine ext4 fun a b c d => ?_
    --> a b c d : Space  ⊢ (Sm 12) (cx' ψ) ![a, b, c, d] = cx' ψ ![a, b, c, d]
    smx; simp [cx', p1 b c a d, p2 b a c d, p1 a c b d, p1 a b c d, p2 a b c d]; /-> ⊢ (↑(ψ ![a, b, c, d]) + ↑(ψ ![a, b, c, d]) + ↑(ψ ![a, b, c, d])) / 3 = ↑(ψ ![a, b, c, d]) -/ ring
  --> θ : ℝ;  x : X4  ⊢ ψ (⇑(rot θ) ∘ x) = ψ x
  · have ra : ∀ (a b : ℝ), rotateAboutZ a ∘ rotateAboutZ b ∘ x = rotateAboutZ (a + b) ∘ x := fun a b => by
      --> a b : ℝ  ⊢ rotateAboutZ a ∘ rotateAboutZ b ∘ x = rotateAboutZ (a + b) ∘ x
      funext i; ext k; /-> i : Fin 4;  k : Fin 3  ⊢ ((rotateAboutZ a ∘ rotateAboutZ b ∘ x) i).ofLp k = ((rotateAboutZ (a + b) ∘ x) i).ofLp k -/ fin_cases k <;> simp [rotateAboutZ, Real.sin_add, Real.cos_add] <;> ring
    have z : rotateAboutZ 0 ∘ x = x := by funext i; ext k; /-> i : Fin 4;  k : Fin 3  ⊢ ((rotateAboutZ 0 ∘ x) i).ofLp k = (x i).ofLp k -/ fin_cases k <;> simp [rotateAboutZ]
    have l : ∀ n : ℕ, ψ (rotateAboutZ (n * θ) ∘ x) = ψ x + n * (ψ (rotateAboutZ θ ∘ x) - ψ x) := fun n => by
      --> n : ℕ  ⊢ ψ (rotateAboutZ (↑n * θ) ∘ x) = ψ x + ↑n * (ψ (rotateAboutZ θ ∘ x) - ψ x)
      induction n using Nat.twoStepInduction with
      --> ⊢ ψ (rotateAboutZ (↑0 * θ) ∘ x) = ψ x + ↑0 * (ψ (rotateAboutZ θ ∘ x) - ψ x)
      | zero => simp [z]
      --> ⊢ ψ (rotateAboutZ (↑1 * θ) ∘ x) = ψ x + ↑1 * (ψ (rotateAboutZ θ ∘ x) - ψ x)
      | one => simp
      | more n h k =>
        --> h : ψ (rotateAboutZ (↑n * θ) ∘ x) = ψ x + ↑n * (ψ (rotateAboutZ θ ∘ x) - ψ x)
        --> k : ψ (rotateAboutZ (↑(n + 1) * θ) ∘ x) = ψ x + ↑(n + 1) * (ψ (rotateAboutZ θ ∘ x) - ψ x)
        --> ⊢ ψ (rotateAboutZ (↑(n + 2) * θ) ∘ x) = ψ x + ↑(n + 2) * (ψ (rotateAboutZ θ ∘ x) - ψ x)
        have := r θ (rotateAboutZ ((n + 1 : ℕ) * θ) ∘ x)
        --> this : ψ (rotateAboutZ θ ∘ rotateAboutZ (↑(n + 1) * θ) ∘ x) + ψ (rotateAboutZ (-θ) ∘ rotateAboutZ (↑(n + 1) * θ) ∘ x) = 2 * Real.cos (↑0 * θ) * ψ (rotateAboutZ (↑(n + 1) * θ) ∘ x)
        rw [ra, ra, k, show -θ + (n + 1 : ℕ) * θ = n * θ by push_cast; ring, h, show θ + (n + 1 : ℕ) * θ = (n + 2 : ℕ) * θ by push_cast; ring] at this
        --> this : ψ (rotateAboutZ (↑(n + 2) * θ) ∘ x) + (ψ x + ↑n * (ψ (rotateAboutZ θ ∘ x) - ψ x)) = 2 * Real.cos (↑0 * θ) * (ψ x + ↑(n + 1) * (ψ (rotateAboutZ θ ∘ x) - ψ x))
        simp at this ⊢; /-> this : ψ (rotateAboutZ ((↑n + 2) * θ) ∘ x) + … = 2 * (ψ x + (↑n + 1) * (ψ (rotateAboutZ θ ∘ x) - ψ x))  ⊢ ψ (rotateAboutZ ((↑n + 2) * θ) ∘ x) = ψ x + (↑n + 2) * (ψ (rotateAboutZ θ ∘ x) - ψ x) -/ linarith
    obtain ⟨C, hC⟩ := b.exists_bound_of_continuous a.continuous
    --> C : ℝ;  hC : ∀ (x : Fin 4 → Space), ‖ψ x‖ ≤ C
    change ψ (rotateAboutZ θ ∘ x) = ψ x
    by_contra ne
    --> ne : ¬ψ (rotateAboutZ θ ∘ x) = ψ x  ⊢ False
    obtain ⟨n, hn⟩ := exists_nat_gt (2 * C / |ψ (rotateAboutZ θ ∘ x) - ψ x|)
    --> n : ℕ;  hn : 2 * C / |ψ (rotateAboutZ θ ∘ x) - ψ x| < ↑n
    rw [div_lt_iff₀ (abs_pos.2 (sub_ne_zero.2 ne))] at hn
    --> hn : 2 * C < ↑n * |ψ (rotateAboutZ θ ∘ x) - ψ x|
    have := norm_sub_le_of_le (hC (rotateAboutZ (n * θ) ∘ x)) (hC x); simp [l] at this; /-> this : ↑n * |ψ (rotateAboutZ θ ∘ x) - ψ x| ≤ C + C -/ linarith
lemma cx_sum (c : Fin 4 → ℝ) (ψ : Fin 4 → X4 → ℝ) : cx' (∑ a, c a • ψ a) = ∑ a, c a • cx' (ψ a) := by ext; /-> x✝ : X4  ⊢ cx' (∑ a, c a • ψ a) x✝ = (∑ a, c a • cx' (ψ a)) x✝ -/ simp [cx']
lemma lev_lower {E : ℝ} (h : E ∈ Lev) : prm 0 + 224 / 3 ≤ E := by
  obtain ⟨ψ, h⟩ := h
  --> ψ : Fin 4 → X4 → ℝ
  --> h : ∀ (c : Fin 4 → ℝ), ∑ a, c a ^ 2 = 1 → states.IsState (∑ a, c a • ψ a) ∧ states.energy (∑ a, c a • ψ a) ≤ E
  have lψ : ∀ a, L2 (cx' (ψ a)) := fun a => (state_facts (by simpa [Pi.single_apply] using (h (Pi.single a 1) (by simp [Pi.single_apply])).1)).1.l2
  have lF : ∀ i : Fin (tnum 0), L2 (Sm 12 (Comp 0 5 (tix 0 i))) := fun i => (OKc.l2 (by decide +kernel) _).sm 12
  obtain ⟨a, k, ne⟩ := (Submodule.ne_bot_iff _).1 (LinearMap.ker_ne_bot_of_finrank_lt (f := (Matrix.of fun (t : Fin (nL + 3)) (i : Fin 4 ⊕ Fin (tnum 0)) =>
    i.elim (fun a => ip (Dt t) (cx' (ψ a))) fun i : Fin (tnum 0) => -ip (Dt t) (Sm 12 (Comp 0 5 (tix 0 i)))).mulVecLin) (by have : tnum 0 = nL := rfl; simp; /-> ⊢ nL + 3 < 4 + tnum 0 -/ omega))
  --> a : Fin 4 ⊕ Fin (tnum 0) → ℝ
  --> k : a ∈ (Matrix.of fun t i => Sum.elim (fun a => ip (Dt ↑t) (cx' (ψ a))) (fun i => -ip (Dt ↑t) ((Sm 12) (Comp 0 5 (tix 0 ↑i)))) i).mulVecLin.ker
  --> ne : a ≠ 0
  have z : ∀ s : ℝ, ∀ t < nL + 3, ip (Dt t) (cx' (∑ i, (s * a (.inl i)) • ψ i) - Sm 12 (ZZ 0 (fun i => s * a (.inr i)) 0 5)) = 0 := fun s t ht => by
    --> s : ℝ;  t : ℕ;  ht : t < nL + 3
    --> ⊢ ip (Dt t) (cx' (∑ i, (s * a (Sum.inl i)) • ψ i) - (Sm 12) (ZZ 0 (fun i => s * a (Sum.inr i)) 0 5)) = 0
    have lD : L2 (Dt t) := by have := term_l2 (n := 1) (p := eg 0) (q := eg (Numerics.det t 0)) (by simp [OKt]) (eg (Numerics.det t 1)) (eg 0); unfold term at this; /-> this : L2 fun x => ↑(Kn 1 (x 0) (x 1)) * T4 (orb (eg 0)) (orb (eg (det t 0))) (orb (eg (det t 1))) (orb (eg 0)) x -/ simpa [Kn_one, Dt] using this
    have := congrArg (s * ·) (congrFun k ⟨t, ht⟩)
    --> this : s * (Matrix.of fun t i => Sum.elim (fun a => ip (Dt ↑t) (cx' (ψ a))) (fun i => -ip (Dt ↑t) ((Sm 12) (Comp 0 5 (tix 0 ↑i)))) i).mulVecLin a ⟨t, ht⟩ = s * 0 ⟨t, ht⟩
    simp only [cx_sum, ZZ, map_sum, map_smul]; ipx; rw [ip_sum_r _ lD fun _ => by ltwo, ip_sum_r _ lD fun _ => by ltwo]
    --> ⊢ ∑ i, ip (Dt t) ((s * a (Sum.inl i)) • cx' (ψ i)) - ∑ i, ip (Dt t) ((s * a (Sum.inr i)) • (Sm 12) (Comp 0 5 (tix 0 ↑i))) = 0
    simpa [Matrix.mulVec, dotProduct, ip_smul_r, mul_add, Finset.mul_sum, sub_eq_add_neg, mul_assoc, mul_comm (ip _ _), -mul_eq_zero] using this
  by_cases c0 : ∑ i, a (.inl i) ^ 2 = 0
  --> c0 : ∑ i, a (Sum.inl i) ^ 2 = 0
  · have c : ∀ i, a (.inl i) = 0 := by simpa [Finset.sum_eq_zero_iff_of_nonneg, sq_nonneg] using c0
    have := (num_pos (by simp) _).trans ((ZZ_tr 0 fun i => 1 * a (.inr i)).lower Dom.lin.zero (map_zero _) Axi.lin.zero fun t ht => by have := z 1 t ht; rw [cx_sum] at this; /-> t : ℕ;  ht : t < nL + 3;  this : ip (Dt t) (∑ a_1, (1 * a (Sum.inl a_1)) • cx' (ψ a_1) - (Sm 12) (ZZ 0 (fun i => 1 * a (Sum.inr i)) 0 5)) = 0  ⊢ ip (Dt t) (0 - (Sm 12) (ZZ 0 (fun i => 1 * a (Sum.inr i)) 0 5)) = 0 -/ simpa only [c, mul_zero, zero_smul, Finset.sum_const_zero] using this)
    --> this : (∑ i, (1 * a (Sum.inr i)) ^ 2) / 1000000000000 ≤ EF 0 0 - prm 0 * ip 0 0
    simp [EF, Vf, ip, ic] at this
    --> this : (∑ x, a (Sum.inr x) ^ 2) / 1000000000000 ≤ 0
    have d : ∑ i, a (.inr i) ^ 2 = 0 := le_antisymm (by linarith) (by positivity)
    simp [Finset.sum_eq_zero_iff_of_nonneg, sq_nonneg] at d
    --> d : ∀ (i : Fin (tnum 0)), a (Sum.inr i) = 0
    exact (ne (funext fun i => by cases i; exacts [c _, d _])).elim
  --> c0 : ¬∑ i, a (Sum.inl i) ^ 2 = 0
  obtain ⟨s, hs⟩ : ∃ s : ℝ, ∑ i, (s * a (.inl i)) ^ 2 = 1 := ⟨(√(∑ i, a (.inl i) ^ 2))⁻¹, by simp only [mul_pow, ← Finset.mul_sum, inv_pow]; /-> ⊢ (√(∑ i, a (Sum.inl i) ^ 2) ^ 2)⁻¹ * ∑ i, a (Sum.inl i) ^ 2 = 1 -/ rw [Real.sq_sqrt (by positivity), inv_mul_cancel₀ c0]⟩
  obtain ⟨S, e⟩ := h _ hs; obtain ⟨t, sm, ax⟩ := state_facts S
  --> S : states.IsState (∑ a_1, (s * a (Sum.inl a_1)) • ψ a_1)
  --> e : states.energy (∑ a_1, (s * a (Sum.inl a_1)) • ψ a_1) ≤ E
  --> t : Test (cx' (∑ a_1, (s * a (Sum.inl a_1)) • ψ a_1))
  --> sm : (Sm 12) (cx' (∑ a_1, (s * a (Sum.inl a_1)) • ψ a_1)) = cx' (∑ a_1, (s * a (Sum.inl a_1)) • ψ a_1)
  --> ax : Axi (cx' (∑ a_1, (s * a (Sum.inl a_1)) • ψ a_1))
  have := (num_pos (by simp) _).trans ((ZZ_tr 0 _).lower t.dom sm ax (z s))
  --> this : (∑ i, (s * a (Sum.inr i)) ^ 2) / 1000000000000 ≤ EF (cx' (∑ a_1, (s * a (Sum.inl a_1)) • ψ a_1)) (ham VN (cx' (∑ a_1, (s * a (Sum.inl a_1)) • ψ a_1)) (lap e12 (cx' (∑ a_1, (s * a (Sum.inl a_1)) • ψ a_1)))) - prm 0 * ip (cx' (∑ a_1, (s * a (Sum.inl a_1)) • ψ a_1)) (cx' (∑ a_1, (s * a (Sum.inl a_1)) • ψ a_1))
  rw [← t.dom.ef (anti_of sm).1, hamE_test] at this; rw [Dom.energy t (anti_of sm).1 S.2.2.2 (prm 0)] at e
  --> e : ip (cx' …) (ham (VT (prm 0)) (cx' (∑ a_1, (s * a (Sum.inl a_1)) • ψ a_1)) (lap e12 (cx' (∑ a_1, (s * a (Sum.inl a_1)) • ψ a_1)))) + prm 0 + 224 / 3 ≤ E
  --> this : … ≤ ip … (ham (VT (prm 0)) … …)
  linarith [le_trans (by positivity : (0:ℝ) ≤ _) this]
lemma Tr.trip {Z : ℕ → ℕ → F4} (T : Tr Z) {f h : F4} (ef : Sm 12 (Z 0 5) = f) (eh : Sm 12 (prm 0 • Z 0 5 - Z 1 5 - Z 2 5 - Z 3 5) = h) :
    ip (f - Qn f) (hamE (prm 1) (f - Qn f) (h - Qn h)) ≤ -∑ f ∈ 𝐑 16, wgt 1 f * QQf f Z Z := by
  have U := T.upper; have d := T.dom.sm 12; have a := T.axi.sm 12; have s : Sm 12 (Sm 12 (Z 0 5)) = Sm 12 (Z 0 5) := Sm_Sm (by simp) (by simp) _
  --> U : EF ((Sm 12) (Z 0 5)) ((Sm 12) (prm 0 • Z 0 5 - Z 1 5 - Z 2 5 - Z 3 5)) - prm 1 * ip ((Sm 12) (Z 0 5)) ((Sm 12) (Z 0 5)) ≤ -∑ f ∈ 𝐑 16, wgt 1 f * QQf f Z Z
  --> d : Dom ((Sm 12) (Z 0 5)) ((Sm 12) (prm 0 • Z 0 5 - Z 1 5 - Z 2 5 - Z 3 5))
  --> a : Axi ((Sm 12) (Z 0 5))
  rw [ef, eh] at U d; rw [ef] at a s
  --> U : EF f h - prm 1 * ip f f ≤ -∑ f ∈ 𝐑 16, wgt 1 f * QQf f Z Z;  d : Dom f h;  a : Axi f
  --> s : (Sm 12) f = f
  obtain ⟨s5, qq, sw⟩ := Qn_facts s
  --> s5 : (Sm 12) (Qn f) = Qn f;  qq : Qn (Qn f) = Qn f;  sw : (pm ⇑(Equiv.swap 0 3)) (Qn f) = -1 • Qn f
  have d5 := Dom.lin.qn d fun _ => d.pm
  --> d5 : Dom (Qn f) (Qn h)
  have B := base d5 s5 (Axi.lin.qn (g := f) a fun σ _ => a.pm σ) fun t _ => by
    --> t : ℕ;  x✝ : t < nL + 3  ⊢ ip (Dt t) (Qn f) = 0
    have := ip_pm (Equiv.swap 0 3).bijective (Dt t) (Qn f)
    --> this : ip ((pm ⇑(Equiv.swap 0 3)) (Dt t)) ((pm ⇑(Equiv.swap 0 3)) (Qn f)) = ip (Dt t) (Qn f)
    rw [sw, ip_smul_r, show pm (Equiv.swap 0 3) (Dt t) = Dt t by ext; simp [Dt, T4, pm_apply, Equiv.swap_apply_def]; ring] at this; /-> this : -1 * ip (Dt t) (Qn f) = ip (Dt t) (Qn f) -/ linarith
  --> B : (prm 0 + prm 5) * ip (Qn f) (Qn f) ≤ ip (Qn f) (Qn h) + 3 * (↑(sz 12) / 1000 * ip (PA 2 3 (Qn f)) (PA 2 3 (Qn f)))
  have P : 0 ≤ ip (Qn f) (hamE (prm 1) (Qn f) (Qn h)) := by
    rw [d5.ef (anti_of s5).1, EF]
    --> ⊢ 0 ≤ ip (Qn f) (Qn h) + 3 * Vf 0 1 (Qn f) + 3 * Vf 2 3 (Qn f) - prm 1 * ip (Qn f) (Qn f)
    have c : (sz 12 : ℝ) / 1000 ≤ prm 6 := by
      have := prm_pos (i := 7); rw [← div_le_one prm_pos, div_eq_mul_one_div _ (prm 6)]; /-> this : 0 < prm 7  ⊢ ↑(sz 12) / 1000 * (1 / prm 6) ≤ 1 -/ exact le_trans (by gcongr; simp [this.le]) hF.f2.2.2.2.2.1
    linarith [bazley (Reg.nice d5.reg) (Reg.vp d5.reg (by decide)), show 0 ≤ Vf 0 1 (Qn f) from ip_mulR_nonneg (Vp_nn _ _) _, mul_le_mul_of_nonneg_right c (ip_nonneg (PA 2 3 (Qn f))), mul_le_mul_of_nonneg_right hF.f3.1 (ip_nonneg (Qn f))]
  rw [← d.ef (anti_of s).1] at U
  --> U : ip f (hamE (prm 1) f h) ≤ -∑ f ∈ 𝐑 16, wgt 1 f * QQf f Z Z
  have e5 : hamE (prm 1) (Qn f) (Qn h) = Qn (hamE (prm 1) f h) := ext4 fun a b c d => by simp [hamE, Qn_vec, mulR_apply, Vee, Vp, ri, norm_sub_rev]; /-> a b c d : Space  ⊢ (long) -/ ring
  rw [show hamE (prm 1) (f - Qn f) (h - Qn h) = hamE (prm 1) f h - hamE (prm 1) (Qn f) (Qn h) by simp only [hamE, map_sub]; /-> ⊢ h - Qn h + ((mulR fun x => Vee x + -prm 1) f - (mulR fun x => Vee x + -prm 1) (Qn f)) = h + (mulR fun x => Vee x + -prm 1) f - (Qn h + (mulR fun x => Vee x + -prm 1) (Qn f)) -/ abel]
  --> ⊢ ip (f - Qn f) (hamE (prm 1) f h - hamE (prm 1) (Qn f) (Qn h)) ≤ -∑ f ∈ 𝐑 16, wgt 1 f * QQf f Z Z
  have l1 := Reg.l2 d.reg; have l2 := Reg.l2 d5.reg; have l3 := (d.lE (prm 1)).2; have l4 := (d5.lE (prm 1)).2
  --> l1 : L2 f;  l2 : L2 (Qn f);  l3 : L2 (hamE (prm 1) f h);  l4 : L2 (hamE (prm 1) (Qn f) (Qn h))
  rw [e5] at P l4 ⊢; generalize hamE (prm 1) f h = g at *
  --> g : X4 → ℂ;  U : ip f g ≤ -∑ f ∈ 𝐑 16, wgt 1 f * QQf f Z Z;  P : 0 ≤ ip (Qn f) (Qn g)
  --> e5 : hamE (prm 1) (Qn f) (Qn h) = Qn g;  l3 : L2 g;  l4 : L2 (Qn g)
  --> ⊢ ip (f - Qn f) (g - Qn g) ≤ -∑ f ∈ 𝐑 16, wgt 1 f * QQf f Z Z
  have adj : ∀ {f g : F4}, L2 f → L2 g → ip f (Qn g) = ip (Qn f) g := fun {f g} a b => by
    --> ef : (Sm 12) (Z 0 5) = f✝;  d : Dom f✝ h;  a✝ : Axi f✝;  s : (Sm 12) f✝ = f✝
    --> s5 : (Sm 12) (Qn f✝) = Qn f✝;  qq : Qn (Qn f✝) = Qn f✝
    --> sw : (pm ⇑(Equiv.swap 0 3)) (Qn f✝) = -1 • Qn f✝;  d5 : Dom (Qn f✝) (Qn h)
    --> B : (prm 0 + prm 5) * ip (Qn f✝) (Qn f✝) ≤ ip (Qn f✝) (Qn h) + 3 * (↑(sz 12) / 1000 * ip (PA 2 3 (Qn f✝)) (PA 2 3 (Qn f✝)))
    --> l1 : L2 f✝;  l2 : L2 (Qn f✝);  U : ip f✝ g✝ ≤ -∑ f ∈ 𝐑 16, wgt 1 f * QQf f Z Z
    --> P : 0 ≤ ip (Qn f✝) (Qn g✝);  e5 : hamE (prm 1) (Qn f✝) (Qn h) = Qn g✝;  l3 : L2 g✝;  l4 : L2 (Qn g✝)
    --> a : L2 f;  b : L2 g  ⊢ ip f (Qn g) = ip (Qn f) g
    have k : ∀ i j, ip f (pm (Equiv.swap i j) g) = ip (pm (Equiv.swap i j) f) g := fun i j => by rw [← ip_pm (Equiv.swap i j).bijective]; congr 1; ext; /-> i j : Fin 4;  x✝ : X4  ⊢ (pm ⇑(Equiv.swap i j)) ((pm ⇑(Equiv.swap i j)) g) x✝ = g x✝ -/ simp [pm_apply, comp_def]
    have a' := fun i j => a.pm (Equiv.swap i j).bijective; have b' := fun i j => b.pm (Equiv.swap i j).bijective
    --> a' : ∀ (i j : Fin 4), L2 ((pm ⇑(Equiv.swap i j)) f)
    --> b' : ∀ (i j : Fin 4), L2 ((pm ⇑(Equiv.swap i j)) g)
    simp only [Qn, LinearMap.smul_apply, LinearMap.add_apply, LinearMap.id_apply]; ipx; /-> ⊢ 1 / 4 * (ip f g + -1 * (ip f ((pm ⇑(Equiv.swap 0 3)) g) + ip f ((pm ⇑(Equiv.swap 1 3)) g) + ip f ((pm ⇑(Equiv.swap 2 3)) g))) = 1 / 4 * (ip f g + -1 * (ip ((pm ⇑(Equiv.swap 0 3)) f) g + ip ((pm ⇑(Equiv.swap 1 3)) f) g + ip ((pm ⇑(Equiv.swap 2 3)) f) g)) -/ simp only [k]
  have a1 := adj l1 l3; have a2 := adj l2 l3; rw [qq] at a2; clear adj
  --> a1 : ip f (Qn g) = ip (Qn f) g;  a2 : ip (Qn f) (Qn g) = ip (Qn f) g
  ipx; /-> ⊢ ip f g - ip (Qn f) g - (ip f (Qn g) - ip (Qn f) (Qn g)) ≤ -∑ f ∈ 𝐑 16, wgt 1 f * QQf f Z Z -/ linarith
lemma lev_upper : prm 1 + 224 / 3 ∈ Lev := by
  let F := fun i : Fin 4 => Sm 12 (Comp 0 5 (tix 1 i)); let H := fun i : Fin 4 => Sm 12 (prm 0 • Comp 0 5 (tix 1 i) - Comp 1 5 (tix 1 i) - Comp 2 5 (tix 1 i) - Comp 3 5 (tix 1 i))
  have d : ∀ i, Dom (F i - Qn (F i)) (H i - Qn (H i)) := fun i => Dom.lin.sub ((comp_dom _).sm 12) (Dom.lin.qn ((comp_dom _).sm 12) fun _ => ((comp_dom _).sm 12).pm)
  choose φ A G using fun i : Fin 4 => (d i).wl.gd (gd_of (Sm_Sm (by simp) (by simp) _) ((comp_axi (tix_lt (sd := 1) i.2)).sm 12))
  --> φ : Fin 4 → ℕ → X4 → ℂ
  --> A : ∀ (i : Fin 4), Appr e12 (φ i) (F i - Qn (F i)) (-2 • (H i - Qn (H i) - (mulR VN) (F i - Qn (F i))))
  --> G : ∀ (i : Fin 4) (n : ℕ), Gd (φ i n)
  obtain ⟨n, hn⟩ := neg_open (𝕜 := ℝ) (fun i j => tre ((pot12 (prm 1)).lim (d i).wl (d j).wl (d i).reg (d j).reg (A i) (A j))) fun a ha => by
    --> a : Fin 4 → ℝ;  ha : a ≠ 0
    --> ⊢ RCLike.re (∑ i, ∑ j, (starRingEnd ℝ) (a i) * (ic (F i - Qn (F i)) (ham (VT (prm 1)) (F j - Qn (F j)) (-2 • (H j - Qn (H j) - (mulR VN) (F j - Qn (F j)))))).re * a j) < 0
    simp only [((d _).lE _).1, RCLike.re_to_real, conj_trivial]
    --> ⊢ ∑ x, ∑ x_1, a x * (ic (F x - Qn (F x)) (hamE (prm 1) (F x_1 - Qn (F x_1)) (H x_1 - Qn (H x_1)))).re * a x_1 < 0
    refine (ip_sum_sum Finset.univ a (fun i => Reg.l2 (d i).reg) fun i => ((d i).lE (prm 1)).2).symm.trans_lt ?_
    --> ⊢ ip (∑ i, a i • (F i - Qn (F i))) (∑ i, a i • hamE (prm 1) (F i - Qn (F i)) (H i - Qn (H i))) < 0
    have T := (ZZ_tr 1 a).trip (f := ∑ i, a i • F i) (h := ∑ i, a i • H i) (by simp only [ZZ, map_sum, map_smul]; /-> ⊢ ∑ x, a x • (Sm 12) (Comp 0 5 (tix 1 ↑x)) = ∑ i, a i • F i -/ rfl)
      (by simp only [ZZ, H, map_sum, map_sub, map_smul, smul_sub, Finset.sum_sub_distrib, Finset.smul_sum, smul_comm (prm 0)]; /-> ⊢ ∑ x, a x • prm 0 • (Sm 12) (Comp 0 5 (tix 1 ↑x)) - ∑ x, a x • (Sm 12) (Comp 1 5 (tix 1 ↑x)) - ∑ x, a x • (Sm 12) (Comp 2 5 (tix 1 ↑x)) - ∑ x, a x • (Sm 12) (Comp 3 5 (tix 1 ↑x)) = ∑ x, a x • prm 0 • (Sm 12) (Comp 0 5 (tix 1 ↑x)) - ∑ x, a x • (Sm 12) (Comp 1 5 (tix 1 ↑x)) - ∑ x, a x • (Sm 12) (Comp 2 5 (tix 1 ↑x)) - ∑ x, a x • (Sm 12) (Comp 3 5 (tix 1 ↑x)) -/ rfl)
    --> T : ip (∑ i, a i • F i - Qn (∑ i, a i • F i)) (hamE (prm 1) (∑ i, a i • F i - Qn (∑ i, a i • F i)) (∑ i, a i • H i - Qn (∑ i, a i • H i))) ≤ -∑ f ∈ 𝐑 16, wgt 1 f * QQf f (ZZ 1 a) (ZZ 1 a)
    refine lt_of_le_of_lt (le_of_eq_of_le ?_ T) (neg_neg_of_pos (lt_of_lt_of_le (div_pos ?_ (by norm_num)) (num_pos (sd := 1) (by simp) a)))
    --> ⊢ … = ip (∑ i, a i • F i - Qn (∑ i, a i • F i)) (hamE (prm 1) (∑ i, a i • F i - Qn (∑ i, a i • F i)) (∑ i, a i • H i - Qn (∑ i, a i • H i)))
    · simp only [hamE, map_sum, map_sub, LinearMap.map_smul_of_tower, smul_sub, smul_add, Finset.sum_sub_distrib, Finset.sum_add_distrib]
    --> ⊢ 0 < ∑ i, a i ^ 2
    · obtain ⟨i, hi⟩ := Function.ne_iff.1 ha; /-> i : Fin 4;  hi : a i ≠ 0 i -/ exact Finset.sum_pos' (fun _ _ => sq_nonneg _) ⟨i, Finset.mem_univ _, sq_pos_of_ne_zero hi⟩
  --> n : ℕ
  --> hn : ∀ (a : Fin 4 → ℝ), a ≠ 0 → RCLike.re (∑ i, ∑ j, (starRingEnd ℝ) (a i) * (ic (φ i n) (ham (VT (prm 1)) (φ j n) (lap e12 (φ j n)))).re * a j) < 0
  simp only [RCLike.re_to_real, conj_trivial] at hn
  --> hn : ∀ (a : Fin 4 → ℝ), a ≠ 0 → ∑ x, ∑ x_1, a x * (ic (φ x n) (ham (VT (prm 1)) (φ x_1 n) (lap e12 (φ x_1 n)))).re * a x_1 < 0
  have t := fun i => (A i).1 n
  --> t : ∀ (i : Fin 4), Test (φ i n)
  clear A d F H
  obtain ⟨Φ, eΦ⟩ : ∃ Φ : (Fin 4 → ℝ) →ₗ[ℝ] F4, ∀ a, Φ a = ∑ i, a i • φ i n := ⟨Fintype.linearCombination ℝ fun i => φ i n, fun _ => rfl⟩
  have T : ∀ a, Test (Φ a) := fun a => by simp only [eΦ, rsmul_eq]; /-> a : Fin 4 → ℝ  ⊢ Test (∑ x, ↑(a x) • φ x n) -/ exact Test.sum _ fun i => (t i).smul _
  have N : ∀ a ≠ 0, ip (Φ a) (ham (VT (prm 1)) (Φ a) (lap e12 (Φ a))) < 0 := fun a ha => by
    --> a : Fin 4 → ℝ;  ha : a ≠ 0  ⊢ ip (Φ a) (ham (VT (prm 1)) (Φ a) (lap e12 (Φ a))) < 0
    refine lt_of_eq_of_lt ?_ ((ip_sum_sum Finset.univ a (fun i => (t i).l2) fun i => (pot12 (prm 1)).l2 ((t i).wl e12) (.inr (t i))).trans_lt (hn a ha))
    --> ⊢ … = ip (∑ i, a i • φ i n) (∑ i, a i • ham (VT (prm 1)) (φ i n) (lap e12 (φ i n)))
    simp only [eΦ, rsmul_eq]; /-> ⊢ ip (∑ x, ↑(a x) • φ x n) (ham (VT (prm 1)) (∑ x, ↑(a x) • φ x n) (lap e12 (∑ x, ↑(a x) • φ x n))) = ip (∑ x, ↑(a x) • φ x n) (∑ x, ↑(a x) • ham (VT (prm 1)) (φ x n) (lap e12 (φ x n))) -/ rw [lap_sum _ _ _ t, ham_sum]
  have GΦ : ∀ a, Gd (Φ a) := fun a => ⟨by simp only [eΦ, map_sum, map_smul, (G _ n).1], eΦ a ▸ Axi.lin.sum (g := 0) Finset.univ fun i _ => Axi.lin.smul (g := 0) (a i) (G i n).2.1, by simp [eΦ, (G _ n).2.2]⟩
  clear * - T N GΦ hA hB hC hD hE hF
  let B : LinearMap.BilinForm ℝ (Fin 4 → ℝ) := LinearMap.mk₂ ℝ (fun a b => ip (Φ a) (Φ b)) (fun _ _ _ => by rw [map_add, ip_add_l (T _).l2 (T _).l2 (T _).l2]) (fun _ _ _ => by rw [map_smul, ip_smul_l]; /-> x✝² : ℝ;  x✝¹ x✝ : Fin 4 → ℝ  ⊢ x✝² * ip (Φ x✝¹) (Φ x✝) = x✝² • ip (Φ x✝¹) (Φ x✝) -/ rfl)
    (fun _ _ _ => by rw [map_add, ip_add_r (T _).l2 (T _).l2 (T _).l2]) fun _ _ _ => by rw [map_smul, ip_smul_r]; rfl
  obtain ⟨v, hv⟩ : ∃ v : Fin 4 → Fin 4 → ℝ, ∀ i j, B (v i) (v j) = if i = j then 1 else 0 := by
    obtain ⟨b, hb⟩ := LinearMap.BilinForm.exists_orthogonal_basis (B := B) ⟨fun a b => ip_comm _ _⟩
    --> b : Module.Basis (Fin (Module.finrank ℝ (Fin 4 → ℝ))) ℝ (Fin 4 → ℝ);  hb : LinearMap.IsOrthoᵢ B ⇑b
    have p : ∀ i, 0 < B (b i) (b i) := fun i => (ip_nonneg _).lt_of_ne' fun z => by
      --> i : Fin (Module.finrank ℝ (Fin 4 → ℝ));  z : ip (Φ (b i)) (Φ (b i)) = 0  ⊢ False
      have := N _ (b.ne_zero i)
      --> this : ip (Φ (b i)) (ham (VT (prm 1)) (Φ (b i)) (lap e12 (Φ (b i)))) < 0
      rw [ip_norm (T _).l2, sq_eq_zero_iff, norm_eq_zero] at z; rw [ip, ic_eq (T _).l2 ((pot12 _).l2 ((T _).wl e12) (.inr (T _))), z] at this; /-> z : toL (Φ (b i)) = 0;  this : (inner ℂ 0 (toL (ham (VT (prm 1)) (Φ (b i)) (lap e12 (Φ (b i)))))).re < 0 -/ simp at this
    let e : Fin 4 ≃ Fin (Module.finrank ℝ (Fin 4 → ℝ)) := finCongr (by simp)
    refine ⟨fun i => (√(B (b (e i)) (b (e i))))⁻¹ • b (e i), fun i j => ?_⟩
    --> i j : Fin 4
    --> ⊢ (B ((fun i => (√((B (b (e i))) (b (e i))))⁻¹ • b (e i)) i)) ((fun i => (√((B (b (e i))) (b (e i))))⁻¹ • b (e i)) j) = if i = j then 1 else 0
    simp only [map_smul, LinearMap.smul_apply, smul_eq_mul]; split_ifs with h
    --> h : i = j
    --> ⊢ (√((B (b (e j))) (b (e j))))⁻¹ * ((√((B (b (e i))) (b (e i))))⁻¹ * (B (b (e i))) (b (e j))) = 1
    · rw [h, ← mul_assoc, ← mul_inv, Real.mul_self_sqrt (p _).le, inv_mul_cancel₀ (p _).ne']
    --> h : ¬i = j
    --> ⊢ (√((B (b (e j))) (b (e j))))⁻¹ * ((√((B (b (e i))) (b (e i))))⁻¹ * (B (b (e i))) (b (e j))) = 0
    · rw [show B (b (e i)) (b (e j)) = 0 from hb (e.injective.ne h)]; /-> ⊢ (√((B (b (e j))) (b (e j))))⁻¹ * ((√((B (b (e i))) (b (e i))))⁻¹ * 0) = 0 -/ simp
  refine ⟨fun i x => (Φ (v i) x).re, fun c hc => ?_⟩
  --> c : Fin 4 → ℝ;  hc : ∑ a, c a ^ 2 = 1
  --> ⊢ states.IsState (∑ a, c a • (fun i x => (Φ (v i) x).re) a) ∧ states.energy (∑ a, c a • (fun i x => (Φ (v i) x).re) a) ≤ prm 1 + 224 / 3
  have n1 : B (∑ i, c i • v i) (∑ i, c i • v i) = 1 := by simpa [hv, sq] using hc
  have N := N (∑ i, c i • v i) fun z => by rw [z] at n1; /-> n1 : (B 0) 0 = 1;  z : ∑ i, c i • v i = 0  ⊢ False -/ simp at n1
  --> N : ip (Φ (∑ i, c i • v i)) (ham (VT (prm 1)) (Φ (∑ i, c i • v i)) (lap e12 (Φ (∑ i, c i • v i)))) < 0
  have t := T (∑ i, c i • v i); obtain ⟨s, ax, q⟩ := GΦ (∑ i, c i • v i); obtain ⟨an, re⟩ := anti_of s
  --> t : Test (Φ (∑ i, c i • v i));  s : (Sm 12) (Φ (∑ i, c i • v i)) = Φ (∑ i, c i • v i)
  --> ax : Axi (Φ (∑ i, c i • v i));  q : Qn (Φ (∑ i, c i • v i)) = 0;  an : Anti (Φ (∑ i, c i • v i))
  --> re : ∀ (x : X4), (starRingEnd ℂ) (Φ (∑ i, c i • v i) x) = Φ (∑ i, c i • v i) x
  have e : Φ (∑ i, c i • v i) = cx' (∑ i, c i • fun x => (Φ (v i) x).re) := by ext x; rw [← Complex.conj_eq_iff_re.1 (re x)]; /-> x : X4  ⊢ ↑(Φ (∑ i, c i • v i) x).re = cx' (∑ i, c i • fun x => (Φ (v i) x).re) x -/ simp [cx']
  change ip (Φ _) (Φ _) = 1 at n1
  --> n1 : ip (Φ (∑ i, c i • v i)) (Φ (∑ i, c i • v i)) = 1
  rw [e] at n1 N t ax q an; generalize (∑ i, c i • fun x => (Φ (v i) x).re) = ψ at *
  --> ψ : X4 → ℝ;  N : ip (cx' ψ) (ham (VT (prm 1)) (cx' ψ) (lap e12 (cx' ψ))) < 0;  t : Test (cx' ψ)
  --> ax : Axi (cx' ψ);  q : Qn (cx' ψ) = 0;  an : Anti (cx' ψ);  e : Φ (∑ i, c i • v i) = cx' ψ
  --> n1 : ip (cx' ψ) (cx' ψ) = 1  ⊢ states.IsState ψ ∧ states.energy ψ ≤ prm 1 + 224 / 3
  rw [(energy_eq t).2] at n1
  --> n1 : ∫ (x : X4), ψ x ^ 2 = 1
  have r : ∀ θ x, ψ (rotateAboutZ θ ∘ x) = ψ x := fun θ x => Complex.ofReal_injective (ax.1 θ x)
  refine ⟨⟨Complex.reCLM.contDiff.comp t.1, t.2.comp_left Complex.zero_re, ⟨fun i j ne h x => ?_, fun j hj x => ?_, fun θ x => by simp [r]; ring, fun x => ?_⟩, n1⟩, by rw [Dom.energy t an n1 (prm 1)]; /-> ⊢ ip (cx' ψ) (ham (VT (prm 1)) (cx' ψ) (lap e12 (cx' ψ))) + prm 1 + 224 / 3 ≤ prm 1 + 224 / 3 -/ linarith⟩
  --> i j : Fin 4;  ne : i ≠ j;  h : ↑i < 3 ↔ ↑j < 3;  x : Fin 4 → Space
  --> ⊢ ψ (x ∘ ⇑(Equiv.swap i j)) = -ψ x
  · have := an i j ne (by omega) (by omega) x; simp only [cx'] at this; /-> this : ↑(ψ (x ∘ ⇑(Equiv.swap i j))) = -↑(ψ x) -/ exact_mod_cast this
  --> j : Fin 4;  hj : 3 ≤ ↑j;  x : Fin 4 → Space  ⊢ ψ x = ∑ i with ↑i < 3, ψ (x ∘ ⇑(Equiv.swap i j))
  · obtain rfl : j = 3 := by omega
    --> ⊢ ψ x = ∑ i with ↑i < 3, ψ (x ∘ ⇑(Equiv.swap i 3))
    have := congrArg Complex.re (congrFun q x)
    --> this : (Qn (cx' ψ) x).re = (0 x).re
    simp [Qn, pm_apply, cx'] at this; simp [Finset.sum_filter, Fin.sum_univ_four]; /-> this : 4⁻¹ * ψ x + (-(4⁻¹ * ψ (x ∘ ⇑(Equiv.swap 0 3))) + -(4⁻¹ * ψ (x ∘ ⇑(Equiv.swap 1 3))) + -(4⁻¹ * ψ (x ∘ ⇑(Equiv.swap 2 3)))) = 0  ⊢ ψ x = ψ (x ∘ ⇑(Equiv.swap 0 3)) + ψ (x ∘ ⇑(Equiv.swap 1 3)) + ψ (x ∘ ⇑(Equiv.swap 2 3)) -/ linarith
  --> x : Fin 4 → Space  ⊢ ψ ((fun r => !₂[r.ofLp 0, -r.ofLp 1, r.ofLp 2]) ∘ x) = 1 * ψ x
  · rw [one_mul]; /-> ⊢ ψ ((fun r => !₂[r.ofLp 0, -r.ofLp 1, r.ofLp 2]) ∘ x) = ψ x -/ exact congrArg Complex.re (ax.2 x)
theorem bounds : prm 0 + 224 / 3 ≤ quantity ∧ quantity ≤ prm 1 + 224 / 3 :=
  ⟨le_csInf ⟨_, lev_upper⟩ fun _ => lev_lower, csInf_le ⟨_, fun _ => lev_lower⟩ lev_upper⟩
end LG
end

theorem main : Facts → Claim (-176.4251057533) ∧ ¬Claim (-176.4250558394) := by
  rintro ⟨a0, a1, b0, c0, c1, c2, c3, c4, c5, c6, d0, e0, e1, e2, f0, f1, f2, f3, f4, g0, -⟩
  --> a0 : ∀ g < 3, ∀ ax < 2, ∀ i < Numerics.NN g, -↑ax < Numerics.node g ax i ∧ Numerics.node g ax i < 1 ∧ ∀ j < i, Numerics.node g ax j < Numerics.node g ax i
  --> a1 : ∀ M < Numerics.MX, ∀ l < Numerics.D, ∀ K < Numerics.D, 0 < Numerics.nrt M l K
  --> b0 : ∀ f < Numerics.nF, ∀ p < Numerics.fn f, 0 < Numerics.Ch f p p ∧ Numerics.mb (Numerics.fs f + p) = Numerics.mb (Numerics.fs f)
  --> c0 : (∀ g < 3, ∀ ax < 2, ∀ i < Numerics.NN g, 0 < Numerics.sgm g ax i ∧ 0 < Numerics.tau g ax i) ∧ (∀ M < Numerics.MX, ∀ l < Numerics.D, ∀ K < Numerics.D, 0 < Numerics.Tn M l K ∧ 0 < Numerics.An M l) ∧ (∀ u < 6, 0 < Numerics.nu u) ∧ (∀ g < 3, ∀ c < 3, 0 < Numerics.tn g c ∧ 0 < Numerics.gain g c ∧ Numerics.gain g c ≤ 10000) ∧ (∀ i < Numerics.NN 2, ∀ j < Numerics.NN 2, 0 < Numerics.Wk 2 i j) ∧ Numerics.D ≤ 120
  --> c1 : ∀ s < Numerics.sz 7, 0 < Numerics.onr (Numerics.oi s) ∧ (∀ i < Numerics.NN (Numerics.og s), ∀ j < Numerics.NN (Numerics.og s), Numerics.bad (Numerics.ob s i j) = 0) ∧ ∑ i ∈ 𝐑 (Numerics.NN (Numerics.og s)), ∑ j ∈ 𝐑 (Numerics.NN (Numerics.og s)), (↑(Numerics.ob s i j) / 2305843009213693952 - 1) ^ 2 ≤ 0.999
  --> c2 : ∀ u < 4, ∀ i < Numerics.D, ∀ j < Numerics.D, Numerics.bad (Numerics.msr u i j) = 0 ∧ Numerics.bad (Numerics.gw i j) = 0
  --> c3 : ∀ M < Numerics.MX, ∀ g < 3, ∀ l < Numerics.D, ∀ i < Numerics.NN g, Numerics.bad (Numerics.eb g M i l) = 0 ∧ ∀ k < Numerics.D, Numerics.bad (Numerics.tb g M l i k) = 0
  --> c4 : ∀ M < Numerics.MX, ∑ l ∈ 𝐑 (Numerics.nK M 0), ∑ k ∈ 𝐑 (Numerics.nK M l), |Numerics.wr M l (l + k)| ≤ 1 ∧ ∀ l < Numerics.D, ∀ k < Numerics.D, Numerics.bad (Numerics.wb M l k) = 0
  --> c5 : ∀ g < 3, ∀ c < 3, ∀ a < 4, ∀ i < Numerics.NN g, ∀ j < Numerics.NN g, Numerics.bad (Numerics.mt g c a i j) = 0
  --> c6 : (∀ kd < 4, ∀ n < Numerics.jk (kd + 1) - Numerics.jk kd, Numerics.job kd (Numerics.jk kd + n) = 0) ∧ ∀ kd < 4, Numerics.jk kd ≤ Numerics.jk (kd + 1)
  --> d0 : ∀ f < 16, ∀ k < Numerics.nL + 3, ∀ l < Numerics.nL + 3, Numerics.Q2 f 1 k l < 1
  --> e0 : 0 < Numerics.NC ∧ Numerics.cx 0 0 = 1 ∧ Numerics.cx 1 0 = -1 ∧ Numerics.cx 1 Numerics.NC = 1 ∧ 6 ≤ Numerics.cx 0 Numerics.NC ∧ 6.5 ≤ Numerics.P2 ∧ Numerics.P2 ≤ 9 ∧ 0 ≤ Numerics.prm 3 ∧ ∀ ax < 2, ∀ k < Numerics.NC, 0 < Numerics.ch ax k ∧ 240 * Numerics.ch ax k ^ 2 ≤ (1 - Numerics.prm 3) * max (Numerics.cp ax k) (Numerics.cp ax (k + 1)) ∧ ∀ m < 8, 24 * ↑ax - 42 ≤ Numerics.cq ax m k
  --> e1 : ∀ m < 8, (Numerics.psd Numerics.NC fun i j => (if i = j then Numerics.ch 0 i else 0) - ∑ r ∈ 𝐑 (Numerics.cnr m), Numerics.ce m r i * Numerics.ce m r j) ∧ (Numerics.psd Numerics.NC fun i j => Numerics.tri 0 m (-Numerics.cal m) i j + ∑ r ∈ 𝐑 (Numerics.cnr m), Numerics.cd m r * (Numerics.ce m r i * Numerics.ce m r j)) ∧ Numerics.psd Numerics.NC fun i j => Numerics.tri 1 m (Numerics.cal m) i j
  --> f0 : 0 < Numerics.prm 4 ∧ ∑ k ∈ 𝐑 Numerics.nE, Numerics.mag (Numerics.rsd k) ≤ Numerics.prm 4 ^ 2 ∧ ∀ k < Numerics.nE, Numerics.rsd k ≠ 0 ∧ Numerics.fa (Numerics.eg k) ≠ 0 ∧ 2 * Numerics.prm 4 < Numerics.dep k ∧ 1000 * (Numerics.dep k ^ 2 / (Numerics.dep k - 2 * Numerics.prm 4)) ≤ ↑(Numerics.dp k) ∧ ∀ l < Numerics.nE, k = l ∨ Numerics.zS (Numerics.flip (Numerics.eg k)) (Numerics.eg l) = 1
  --> f2 : Numerics.ms (Numerics.eg 0) = 32 ∧ Numerics.iaa ≠ 0 ∧ (∀ i < 14, 0 < Numerics.prm (5 + i)) ∧ Numerics.prm 6 * Numerics.mag Numerics.iaa ≤ 1 ∧ ↑(Numerics.sz 12) / 1000 * (1 / Numerics.prm 6 + 1 / Numerics.prm 7) ≤ 1 ∧ 1 / Numerics.prm 8 + 1 / Numerics.prm 9 + 1 / Numerics.prm 10 ≤ 1 ∧ 1 / Numerics.prm 11 + 1 / Numerics.prm 12 ≤ 1 ∧ 1 / Numerics.prm 13 + 1 / Numerics.prm 14 + 1 / Numerics.prm 15 ≤ 1
  --> f3 : Numerics.prm 1 ≤ Numerics.prm 0 + Numerics.prm 5 ∧ ∀ k < Numerics.nL + 3, ∀ r < 4, Numerics.mzs (10 * k + r) = 0
  --> f4 : 0 < Numerics.nL ∧ ∀ sd < 2, Numerics.psd (Numerics.tnum sd) fun i j => Numerics.Mmid sd i j - if i = j then 1 / 1000000000000 + ∑ l ∈ 𝐑 (Numerics.tnum sd), (Numerics.Mrad sd i l + Numerics.Mrad sd l i) / 2 * ((if l = 0 then 1000 else 1) / if i = 0 then 1000 else 1) else 0
  --> g0 : -176.4251057533 ≤ Numerics.prm 0 + 224 / 3 ∧ Numerics.prm 1 + 224 / 3 < -176.4250558394
  have : FNa := ⟨a0, a1⟩
  have : FNb := ⟨b0⟩
  have : FNc := ⟨c0, c1, c2, c3, c4, c5, c6⟩
  have : FNd := ⟨d0⟩
  have : FNe := ⟨e0, e1, e2⟩
  have : FNf := ⟨f0, f1, f2, f3, f4⟩
  exact ⟨g0.1.trans LG.bounds.1, not_le.2 (LG.bounds.2.trans_lt g0.2)⟩
```
